# Entropy of proper seven-colourings of the cubic lattice: bounds proved in Lean

## Problem

Let N(L) be the number of ways to give each site of an L by L by L cube of the cubic lattice one of seven colours, so that nearest neighbours have different colours. The number is the entropy per site: the limit of log N(L) / L³, with the natural logarithm.

## Result

The exact value is between 1.498360836730 and 1.498360854763. The gap is 1.2e-8 of its size. This result is probabilistic: some of the numerical facts use random numbers, and the proof shows that the chance of a false bound passing is at most 10⁻⁹.

## The claim in Lean 4

```lean
import Mathlib

namespace Problem

noncomputable section

abbrev Site := Fin 3 → ℤ

def cube (L : ℕ) : Finset Site := Fintype.piFinset fun _ => Finset.Ico (0 : ℤ) L

/-- `fromRel` makes the relation symmetric. -/
def grid (L : ℕ) : SimpleGraph (cube L) :=
  SimpleGraph.fromRel fun x y => ∃ i : Fin 3, y.val = x.val + Pi.single i 1

def count (L : ℕ) : ℕ := Nat.card {c : cube L → Fin 7 // ∀ x y, (grid L).Adj x y → c x ≠ c y}

end

end Problem

noncomputable def value : ℝ :=
  Filter.limsup (fun L : ℕ => Real.log (Problem.count L) / (L : ℝ) ^ 3) Filter.atTop

def Lower (b : ℝ) : Prop := b ≤ value

def Upper (b : ℝ) : Prop := value ≤ b
```

## Numerical facts for the lower bound

The proof assumes some finite numerical facts, as the proposition `Facts`, with their definitions in the namespace `Numerics`. They were checked in ball arithmetic by a generated program, which isn't shown.

Some assertions are random. `Passes d` says that those hold for a draw `d` of independent uniform numbers, whose law is `Chance.law`. Of them, `Facts` says only that they hold with probability above 10⁻⁹.

## Proof for the lower bound

Comments that start with `-->` or `/->` are Lean's own output: what is new in the first goal and its hypotheses before the next tactic, apart from very long entries. In them, … is a subterm that hasn't changed since that goal or hypothesis was last shown.

```lean
section -- E.Pre


class Ok : Prop where
  out : Facts

end

section -- E.Spec

noncomputable section
namespace E
open Finset Matrix

section
variable {ι : Type*} [Fintype ι] [DecidableEq ι] {𝕜 : Type*} [RCLike 𝕜] {e : ι → ℝ} {m n : ℕ}

lemma herm_pow {A : Matrix ι ι 𝕜} (h : A.IsHermitian) (n : ℕ) :
    A ^ n = h.eigenvectorUnitary * diagonal (fun i => (h.eigenvalues i : 𝕜) ^ n) *
      star (h.eigenvectorUnitary : Matrix ι ι 𝕜) := by
  conv_lhs => rw [h.spectral_theorem, ← map_pow, diagonal_pow]
  --> ⊢ ((Unitary.conjStarAlgAut 𝕜 (Matrix ι ι 𝕜)) h.eigenvectorUnitary) (diagonal (RCLike.ofReal ∘ h.eigenvalues ^ n)) = …
  rfl

lemma herm_trace {A : Matrix ι ι 𝕜} (h : A.IsHermitian) (n : ℕ) :
    (A ^ n).trace = ((∑ i, h.eigenvalues i ^ n : ℝ) : 𝕜) := by
  rw [herm_pow h, trace_mul_cycle]; /-> ⊢ (star ↑h.eigenvectorUnitary * ↑h.eigenvectorUnitary * diagonal fun i => ↑(h.eigenvalues i) ^ n).trace = ↑(∑ i, h.eigenvalues i ^ n) -/ simp

lemma herm_mom {A : Matrix ι ι ℝ} (h : A.IsHermitian) (v : ι → ℝ) :
    ∃ w : ι → ℝ, ∀ k, v ⬝ᵥ (A ^ k) *ᵥ v = ∑ i, w i ^ 2 * h.eigenvalues i ^ k := by
  refine ⟨v ᵥ* h.eigenvectorUnitary, fun k => ?_⟩
  --> k : ℕ  ⊢ v ⬝ᵥ A ^ k *ᵥ v = ∑ i, (v ᵥ* ↑h.eigenvectorUnitary) i ^ 2 * h.eigenvalues i ^ k
  rw [herm_pow h, ← mulVec_mulVec, ← mulVec_mulVec, dotProduct_mulVec, star_eq_conjTranspose,
    conjTranspose_eq_transpose_of_trivial, mulVec_transpose]
  --> ⊢ v ᵥ* ↑h.eigenvectorUnitary ⬝ᵥ (diagonal fun i => ↑(h.eigenvalues i) ^ k) *ᵥ v ᵥ* ↑h.eigenvectorUnitary = …
  exact sum_congr rfl fun i _ => by simp [mulVec_diagonal]; /-> i : ι;  x✝ : i ∈ univ  ⊢ (v ᵥ* ↑h.eigenvectorUnitary) i * (h.eigenvalues i ^ k * (v ᵥ* ↑h.eigenvectorUnitary) i) = … -/ ring

lemma sup_ind (P : ℝ → Prop) (h0 : P 0) (h : ∀ i, P |e i|) : P ‖e‖ := by
  cases isEmpty_or_nonempty ι
  --> h✝ : IsEmpty ι
  · rwa [Subsingleton.elim e 0, norm_zero]
  --> h✝ : Nonempty ι
  obtain ⟨i, hi⟩ := Finite.exists_max fun i => |e i|
  --> i : ι;  hi : ∀ (x : ι), |e x| ≤ |e i|
  rw [le_antisymm ((pi_norm_le_iff_of_nonneg (abs_nonneg _)).2 hi) (norm_le_pi_norm e i)]
  --> ⊢ P |e i|
  exact h i

lemma herm_le {A : Matrix ι ι ℝ} (h : A.IsHermitian) (v : ι → ℝ) (k : ℕ) :
    v ⬝ᵥ (A ^ k) *ᵥ v ≤ ‖h.eigenvalues‖ ^ k * (v ⬝ᵥ (A ^ 0) *ᵥ v) := by
  obtain ⟨w, hw⟩ := herm_mom h v
  --> w : ι → ℝ;  hw : ∀ (k : ℕ), v ⬝ᵥ A ^ k *ᵥ v = ∑ i, w i ^ 2 * h.eigenvalues i ^ k
  rw [hw, hw, mul_sum]
  --> ⊢ ∑ i, w i ^ 2 * h.eigenvalues i ^ k ≤ ∑ i, ‖h.eigenvalues‖ ^ k * (w i ^ 2 * h.eigenvalues i ^ 0)
  refine sum_le_sum fun i _ => ?_
  --> i : ι;  x✝ : i ∈ univ
  --> ⊢ w i ^ 2 * h.eigenvalues i ^ k ≤ ‖h.eigenvalues‖ ^ k * (w i ^ 2 * h.eigenvalues i ^ 0)
  rw [pow_zero, mul_one, mul_comm]
  --> ⊢ h.eigenvalues i ^ k * w i ^ 2 ≤ ‖h.eigenvalues‖ ^ k * w i ^ 2
  gcongr ?_ * _
  --> ⊢ h.eigenvalues i ^ k ≤ ‖h.eigenvalues‖ ^ k
  exact (le_abs_self _).trans (by rw [abs_pow]; gcongr; /-> ⊢ |h.eigenvalues i| ≤ ‖h.eigenvalues‖ -/ exact norm_le_pi_norm h.eigenvalues i)

/-- Even and positive. -/
class Ev (n : ℕ) : Prop where
  ev : Even n
  pos : 0 < n
instance [h : Ev n] : NeZero n := ⟨h.pos.ne'⟩
instance : Ev 4 := ⟨by decide, by decide⟩
instance : Ev 6 := ⟨by decide, by decide⟩
instance [NeZero n] : Ev (2 * n) := ⟨by simp, by simp [NeZero.pos]⟩

lemma sup_pow_le [h : Ev n] : ‖e‖ ^ n ≤ ∑ i, e i ^ n := by
  refine sup_ind (fun r => r ^ n ≤ _) ?_ fun i => ?_
  --> ⊢ 0 ^ n ≤ ∑ i, e i ^ n
  · rw [zero_pow h.pos.ne']; /-> ⊢ 0 ≤ ∑ i, e i ^ n -/ exact sum_nonneg fun i _ => h.ev.pow_nonneg _
  --> i : ι  ⊢ |e i| ^ n ≤ ∑ i, e i ^ n
  · rw [h.ev.pow_abs]; /-> ⊢ e i ^ n ≤ ∑ i, e i ^ n -/ exact single_le_sum (fun i _ => h.ev.pow_nonneg (e i)) (mem_univ i)

lemma karamata {p B R x : ℝ} (hp : 1 ≤ p) (hB : 0 ≤ B) (h1 : B ≤ x) (h2 : x ≤ R) :
    x ^ p + (R + B - x) ^ p ≤ R ^ p + B ^ p := by
  obtain ⟨a, b, ha, hb, hab, rfl⟩ := Icc_subset_segment (𝕜 := ℝ) ⟨h1, h2⟩
  --> a b : ℝ;  ha : 0 ≤ a;  hb : 0 ≤ b;  hab : a + b = 1;  h1 : B ≤ a • B + b • R;  h2 : a • B + b • R ≤ R
  --> ⊢ (a • B + b • R) ^ p + (R + B - (a • B + b • R)) ^ p ≤ R ^ p + B ^ p
  have hR : 0 ≤ R := by linarith
  have c1 := (convexOn_rpow hp).2 hB hR ha hb hab
  --> c1 : (fun x => x ^ p) (a • B + b • R) ≤ a • (fun x => x ^ p) B + b • (fun x => x ^ p) R
  have c2 := (convexOn_rpow hp).2 hR hB ha hb hab
  --> c2 : (fun x => x ^ p) (a • R + b • B) ≤ a • (fun x => x ^ p) R + b • (fun x => x ^ p) B
  obtain rfl : a = 1 - b := by linarith
  --> ⊢ ((1 - b) • B + b • R) ^ p + (R + B - ((1 - b) • B + b • R)) ^ p ≤ R ^ p + B ^ p
  simp only [smul_eq_mul] at *
  --> h1 : B ≤ (1 - b) * B + b * R;  h2 : (1 - b) * B + b * R ≤ R
  --> c1 : ((1 - b) * B + b * R) ^ p ≤ (1 - b) * B ^ p + b * R ^ p
  --> c2 : ((1 - b) * R + b * B) ^ p ≤ (1 - b) * R ^ p + b * B ^ p
  --> ⊢ ((1 - b) * B + b * R) ^ p + (R + B - ((1 - b) * B + b * R)) ^ p ≤ R ^ p + B ^ p
  rw [show R + B - ((1 - b) * B + b * R) = (1 - b) * R + b * B by ring]; /-> ⊢ ((1 - b) * B + b * R) ^ p + ((1 - b) * R + b * B) ^ p ≤ R ^ p + B ^ p -/ linarith

lemma sum_rpow_le {p : ℝ} (hp : 1 ≤ p) (h0 : ∀ i, 0 ≤ e i) (s : Finset ι) :
    ∑ i ∈ s, e i ^ p ≤ (∑ i ∈ s, e i) ^ p := by
  induction s using Finset.induction with
  --> ⊢ ∑ i ∈ ∅, e i ^ p ≤ (∑ i ∈ ∅, e i) ^ p
  | empty => simp [Real.rpow_nonneg]
  | insert a s ha ih =>
    --> a : ι;  ha : a ∉ s;  ih : ∑ i ∈ s, e i ^ p ≤ (∑ i ∈ s, e i) ^ p
    --> ⊢ ∑ i ∈ insert a s, e i ^ p ≤ (∑ i ∈ insert a s, e i) ^ p
    rw [sum_insert ha, sum_insert ha]
    --> ⊢ e a ^ p + ∑ x ∈ s, e x ^ p ≤ (e a + ∑ x ∈ s, e x) ^ p
    grw [ih]
    --> ⊢ e a ^ p + (∑ i ∈ s, e i) ^ p ≤ (e a + ∑ x ∈ s, e x) ^ p
    exact Real.add_rpow_le_rpow_add (h0 a) (sum_nonneg fun i _ => h0 i) hp

lemma ext_rpow {p R B : ℝ} (hp : 1 ≤ p) (h0 : ∀ i, 0 ≤ e i) (hR : 0 ≤ R) (h1 : ∀ i, e i ≤ R) (s : Finset ι)
    (hB : 0 ≤ B) (h : ∑ i ∈ s, e i ≤ R + B) : ∑ i ∈ s, e i ^ p ≤ R ^ p + B ^ p := by
  induction s using Finset.induction generalizing B with
  --> h : ∑ i ∈ ∅, e i ≤ R + B  ⊢ ∑ i ∈ ∅, e i ^ p ≤ R ^ p + B ^ p
  | empty => simp; /-> ⊢ 0 ≤ R ^ p + B ^ p -/ positivity
  | insert a s ha ih =>
    --> a : ι;  ha : a ∉ s;  ih : ∀ {B : ℝ}, 0 ≤ B → ∑ i ∈ s, e i ≤ R + B → ∑ i ∈ s, e i ^ p ≤ R ^ p + B ^ p
    --> h : ∑ i ∈ insert a s, e i ≤ R + B  ⊢ ∑ i ∈ insert a s, e i ^ p ≤ R ^ p + B ^ p
    rw [sum_insert ha] at h ⊢
    --> h : e a + ∑ x ∈ s, e x ≤ R + B  ⊢ e a ^ p + ∑ x ∈ s, e x ^ p ≤ R ^ p + B ^ p
    rcases le_total (e a) B with c | c
    --> c : e a ≤ B
    · have := Real.add_rpow_le_rpow_add (h0 a) (sub_nonneg.2 c) hp
      --> this : e a ^ p + (B - e a) ^ p ≤ (e a + (B - e a)) ^ p
      rw [add_sub_cancel] at this
      --> this : e a ^ p + (B - e a) ^ p ≤ B ^ p
      linarith [ih (sub_nonneg.2 c) (by linarith)]
    --> c : B ≤ e a
    · grw [← karamata hp hB c (h1 a), sum_rpow_le hp h0]
      --> ⊢ e a ^ p + (∑ i ∈ s, e i) ^ p ≤ e a ^ p + (R + B - e a) ^ p
      gcongr
      --> ⊢ 0 ≤ ∑ i ∈ s, e i
      · exact sum_nonneg fun i _ => h0 i
      --> ⊢ ∑ i ∈ s, e i ≤ R + B - e a
      · linarith

lemma ext_pow [hm : Ev m] [hn : Ev n] (hmn : m ≤ n) {r b : ℝ} (hr : ‖e‖ ≤ r) (hb : 0 ≤ b)
    (h : ∑ i, e i ^ m ≤ r ^ m + b ^ m) : ∑ i, e i ^ n ≤ r ^ n + b ^ n := by
  have m0 : (0 : ℝ) < m := by exact_mod_cast hm.pos
  have k (x : ℝ) : (x ^ m) ^ (n / m : ℝ) = x ^ n := by
    rw [← hm.ev.pow_abs, ← Real.rpow_natCast_mul (abs_nonneg _), mul_div_cancel₀ _ m0.ne',
      Real.rpow_natCast, hn.ev.pow_abs]
  simpa only [k] using ext_rpow (p := n / m) ((one_le_div m0).2 (by exact_mod_cast hmn))
    (fun i => hm.ev.pow_nonneg (e i)) (hm.ev.pow_nonneg r)
    (fun i => by rw [← hm.ev.pow_abs]; gcongr; exact (norm_le_pi_norm e i).trans hr) univ (by positivity) h

lemma lp_pow [hm : Ev m] [hn : Ev n] (hmn : m ≤ n) {r : ℝ} (hr : 0 ≤ r)
    (h : ∑ i, e i ^ m ≤ r ^ m) : ∑ i, e i ^ n ≤ r ^ n := by
  simpa [hn.pos.ne'] using ext_pow hmn (le_of_pow_le_pow_left₀ hm.pos.ne' hr (sup_pow_le.trans h)) le_rfl
    (by simpa [hm.pos.ne'])

lemma temple0 [hm : Ev m] {r b : ℝ} (w : ι → ℝ) (M : ℕ → ℝ) (hM : ∀ k, M k = ∑ i, w i ^ 2 * e i ^ k)
    (hb : 0 ≤ b) (hr : b ≤ r) (h : ∑ i, e i ^ m ≤ r ^ m + b ^ m) (h0 : 0 < M 0) (h1 : r * M 0 ≤ M 1) :
    ‖e‖ * (M 1 - b * M 0) ≤ M 2 - b * M 1 := by
  cases isEmpty_or_nonempty ι
  --> h✝ : IsEmpty ι
  · simp [hM]
  --> h✝ : Nonempty ι
  obtain ⟨i, hi⟩ := Finite.exists_max e
  --> i : ι;  hi : ∀ (x : ι), e x ≤ e i
  have a : r ≤ e i := by
    refine le_of_mul_le_mul_right (h1.trans ?_) h0
    --> ⊢ M 1 ≤ e i * M 0
    rw [hM, hM, mul_sum]
    --> ⊢ ∑ i, w i ^ 2 * e i ^ 1 ≤ ∑ i_1, e i * (w i_1 ^ 2 * e i_1 ^ 0)
    exact sum_le_sum fun j _ => by nlinarith [hi j, sq_nonneg (w j)]
  have c j (hj : j ≠ i) : |e j| ≤ b := by
    refine le_of_pow_le_pow_left₀ hm.pos.ne' hb ?_
    --> ⊢ |e j| ^ m ≤ b ^ m
    rw [hm.ev.pow_abs]
    --> ⊢ e j ^ m ≤ b ^ m
    linarith [add_le_sum (fun i _ => hm.ev.pow_nonneg (e i)) (mem_univ j) (mem_univ i) hj,
      pow_le_pow_left₀ (hb.trans hr) a m]
  have d : ‖e‖ ≤ e i := sup_ind (· ≤ e i) (by linarith) fun j => by
    --> j : ι  ⊢ |e j| ≤ e i
    by_cases hj : j = i
    --> hj : j = i
    · rw [hj, abs_of_nonneg (by linarith)]
    --> hj : ¬j = i
    · linarith [c j hj]
  refine (mul_le_mul_of_nonneg_right d (by nlinarith)).trans ?_
  --> ⊢ e i * (M 1 - b * M 0) ≤ M 2 - b * M 1
  simp only [hM, mul_sum, ← sum_sub_distrib]
  --> ⊢ ∑ i_1, e i * (w i_1 ^ 2 * e i_1 ^ 1 - b * (w i_1 ^ 2 * e i_1 ^ 0)) ≤ ∑ x, (w x ^ 2 * e x ^ 2 - b * (w x ^ 2 * e x ^ 1))
  refine sum_le_sum fun j _ => ?_
  --> j : ι;  x✝ : j ∈ univ
  --> ⊢ e i * (w j ^ 2 * e j ^ 1 - b * (w j ^ 2 * e j ^ 0)) ≤ w j ^ 2 * e j ^ 2 - b * (w j ^ 2 * e j ^ 1)
  have : 0 ≤ (e i - e j) * (b - e j) := by
    by_cases hj : j = i
    --> hj : j = i
    · simp [hj]
    --> hj : ¬j = i
    · exact mul_nonneg (sub_nonneg.2 (hi j)) (sub_nonneg.2 (le_of_abs_le (c j hj)))
  nlinarith [mul_nonneg (sq_nonneg (w j)) this]
end

abbrev Col := ZMod 7
abbrev G := Equiv.Perm Col
instance : Fact (Nat.Prime 7) := ⟨by norm_num⟩
def sh (γ : Col) : G := Equiv.addRight γ
@[simp] lemma sh_apply (γ c : Col) : sh γ c = c + γ := rfl
@[simp] lemma sh_zero : sh 0 = 1 := by ext; /-> x✝ : Col  ⊢ (sh 0) x✝ = 1 x✝ -/ simp
lemma sh_add (a b : Col) : sh (a + b) = sh a * sh b := by ext; simp; /-> ⊢ x✝ + (a + b) = x✝ + b + a -/ ring
lemma sh_conj {u : Col} (h : u ≠ 0) : ∃ g : G, ∀ γ, g * sh γ = sh (u * γ) * g :=
  ⟨Equiv.mulLeft₀ u h, fun γ => by ext; simp; /-> ⊢ u * (x✝ + γ) = u * x✝ + u * γ -/ ring⟩

open Classical
variable {X : Type} [MulAction G X]
lemma sh_comm (a b : Col) (x : X) : sh a • sh b • x = sh b • sh a • x := by
  simp only [smul_smul, ← sh_add, add_comm]

def Full (S : Finset X) : Prop := ∀ g : G, ∀ x ∈ S, g • x ∈ S
lemma Full.iff {S : Finset X} (h : Full S) (g : G) (x : X) : g • x ∈ S ↔ x ∈ S :=
  ⟨fun k => by simpa using h g⁻¹ _ k, h g x⟩
lemma Full.sum {S : Finset X} (h : Full S) (g : G) (f : X → ℝ) : ∑ x ∈ S, f x = ∑ x ∈ S, f (g • x) :=
  (sum_equiv (MulAction.toPerm g) (fun x => (h.iff g x).symm) fun _ _ => rfl).symm

structure Sys (X : Type) [MulAction G X] where
  S : Finset X
  T : X → X → ℝ
  symm : ∀ x y, T x y = T y x
  inv : ∀ (g : G) x y, T (g • x) (g • y) = T x y
  mem : ∀ γ, ∀ x ∈ S, sh γ • x ∈ S

namespace Sys
variable (Y : Sys X) {H : Type} [AddCommGroup H] [Fintype H] {σ : H → X → X} {m n : ℕ}
  (𝕜 : Type) [RCLike 𝕜]

def pw : ℕ → X → X → ℝ
  | 0, x, y => if x = y then 1 else 0
  | n + 1, x, y => ∑ z ∈ Y.S, Y.T x z * pw n z y
def tw (n : ℕ) (σ : X → X) : ℝ := ∑ x ∈ Y.S, Y.pw n x (σ x)
def t (n : ℕ) (γ : Col) : ℝ := Y.tw n (sh γ • ·)
def mom (v : X → ℝ) (k : ℕ) : ℝ := ∑ x ∈ Y.S, v x * ∑ y ∈ Y.S, Y.pw k x y * v y
def mat : Matrix Y.S Y.S 𝕜 := of fun x y => Y.T x y
lemma herm : (Y.mat 𝕜).IsHermitian := by ext x y; /-> x y : ↥Y.S  ⊢ (Y.mat 𝕜)ᴴ x y = Y.mat 𝕜 x y -/ simp [mat, Y.symm x y]
def rad : ℝ := ‖(Y.herm ℝ).eigenvalues‖
lemma rad_nn : 0 ≤ Y.rad := norm_nonneg _
lemma mat_pow (n : ℕ) (x y : Y.S) : (Y.mat 𝕜 ^ n) x y = Y.pw n x y := by
  induction n generalizing x with
  --> ⊢ (Y.mat 𝕜 ^ 0) x y = ↑(Y.pw 0 ↑x ↑y)
  | zero => simp [pw, one_apply, apply_ite]
  --> ih : ∀ (x : ↥Y.S), (Y.mat 𝕜 ^ n) x y = ↑(Y.pw n ↑x ↑y)
  --> ⊢ (Y.mat 𝕜 ^ (n + 1)) x y = ↑(Y.pw (n + 1) ↑x ↑y)
  | succ n ih => rw [pw, ← sum_coe_sort, pow_succ', mul_apply]; simp only [ih]; /-> ⊢ ∑ x_1, Y.mat 𝕜 x x_1 * ↑(Y.pw n ↑x_1 ↑y) = ↑(∑ i, Y.T ↑x ↑i * Y.pw n ↑i ↑y) -/ simp [mat]
lemma mom_eq (v : X → ℝ) (k : ℕ) : Y.mom v k = (v ·.1) ⬝ᵥ (Y.mat ℝ ^ k) *ᵥ (v ·.1) := by
  simp only [mom, ← sum_coe_sort Y.S, dotProduct, mulVec, mat_pow]; /-> ⊢ ∑ i, v ↑i * ∑ i_1, Y.pw k ↑i ↑i_1 * v ↑i_1 = ∑ x, v ↑x * ∑ x_1, ↑(Y.pw k ↑x ↑x_1) * v ↑x_1 -/ rfl
lemma pw_one (x : X) {y : X} (h : y ∈ Y.S) : Y.pw 1 x y = Y.T x y := by simp [pw, h]
lemma mom0 (v : X → ℝ) : Y.mom v 0 = ∑ x ∈ Y.S, v x * v x := sum_congr rfl fun x h => by simp [pw, h]
lemma mom1 (v : X → ℝ) : Y.mom v 1 = ∑ x ∈ Y.S, v x * ∑ y ∈ Y.S, Y.T x y * v y := by
  simp +contextual only [mom, pw_one]
lemma mom2 (v : X → ℝ) : Y.mom v 2 = ∑ x ∈ Y.S, (∑ y ∈ Y.S, Y.T x y * v y) ^ 2 := by
  rw [mom_eq, sq, ← mulVec_mulVec, dotProduct_mulVec]
  --> ⊢ ((fun x => v ↑x) ᵥ* Y.mat ℝ ⬝ᵥ Y.mat ℝ *ᵥ fun x => v ↑x) = ∑ x ∈ Y.S, (∑ y ∈ Y.S, Y.T x y * v y) ^ 2
  simp only [← sum_coe_sort Y.S, dotProduct, mulVec, vecMul, sq]
  --> ⊢ ∑ x, (∑ x_1, v ↑x_1 * Y.mat ℝ x_1 x) * ∑ x_1, Y.mat ℝ x x_1 * v ↑x_1 = ∑ i, (∑ i_1, Y.T ↑i ↑i_1 * v ↑i_1) * ∑ i_1, Y.T ↑i ↑i_1 * v ↑i_1
  congr! 3
  --> x✝¹ : ↥Y.S;  a✝¹ : x✝¹ ∈ univ;  x✝ : ↥Y.S;  a✝ : x✝ ∈ univ
  --> ⊢ v ↑x✝ * Y.mat ℝ x✝ x✝¹ = Y.T ↑x✝¹ ↑x✝ * v ↑x✝
  rw [mul_comm, Y.symm]; /-> ⊢ Y.mat ℝ x✝ x✝¹ * v ↑x✝ = Y.T ↑x✝ ↑x✝¹ * v ↑x✝ -/ rfl
lemma mom0_nn (v : X → ℝ) : 0 ≤ Y.mom v 0 := by rw [mom0]; /-> ⊢ 0 ≤ ∑ x ∈ Y.S, v x * v x -/ exact sum_nonneg fun _ _ => mul_self_nonneg _
lemma mom_le (v : X → ℝ) (k : ℕ) : Y.mom v k ≤ Y.rad ^ k * Y.mom v 0 := by
  rw [mom_eq, mom_eq]; /-> ⊢ ((fun x => v ↑x) ⬝ᵥ Y.mat ℝ ^ k *ᵥ fun x => v ↑x) ≤ Y.rad ^ k * (fun x => v ↑x) ⬝ᵥ Y.mat ℝ ^ 0 *ᵥ fun x => v ↑x -/ exact herm_le ..
lemma t_eq (n : ℕ) : Y.t n 0 = ∑ i, (Y.herm ℝ).eigenvalues i ^ n := by
  refine Eq.trans ?_ (herm_trace (Y.herm ℝ) n)
  --> ⊢ Y.t n 0 = (Y.mat ℝ ^ n).trace
  rw [t, tw, ← sum_coe_sort]; /-> ⊢ ∑ i, Y.pw n (↑i) (sh 0 • ↑i) = (Y.mat ℝ ^ n).trace -/ simp [trace, mat_pow]
lemma rad_le [Ev n] : Y.rad ^ n ≤ Y.t n 0 := by rw [t_eq]; /-> ⊢ Y.rad ^ n ≤ ∑ i, ⋯.eigenvalues i ^ n -/ exact sup_pow_le
lemma t_ext [Ev m] [Ev n] (hmn : m ≤ n) {r b : ℝ} (hr : Y.rad ≤ r) (hb : 0 ≤ b)
    (h : Y.t m 0 ≤ r ^ m + b ^ m) : Y.t n 0 ≤ r ^ n + b ^ n := by
  rw [t_eq] at *; /-> h : ∑ i, ⋯.eigenvalues i ^ m ≤ r ^ m + b ^ m  ⊢ ∑ i, ⋯.eigenvalues i ^ n ≤ r ^ n + b ^ n -/ exact ext_pow hmn hr hb h
lemma t_lp [Ev m] [Ev n] (hmn : m ≤ n) {r : ℝ} (hr : 0 ≤ r) (h : Y.t m 0 ≤ r ^ m) : Y.t n 0 ≤ r ^ n := by
  rw [t_eq] at *; /-> h : ∑ i, ⋯.eigenvalues i ^ m ≤ r ^ m  ⊢ ∑ i, ⋯.eigenvalues i ^ n ≤ r ^ n -/ exact lp_pow hmn hr h
lemma t_card [h : Ev n] : Y.t n 0 ≤ Y.S.card * Y.rad ^ n := by
  rw [t_eq]
  --> ⊢ ∑ i, ⋯.eigenvalues i ^ n ≤ ↑(#Y.S) * Y.rad ^ n
  refine (sum_le_card_nsmul _ _ (Y.rad ^ n) fun i _ => ?_).trans (by simp)
  --> i : ↥Y.S;  x✝ : i ∈ univ  ⊢ ⋯.eigenvalues i ^ n ≤ Y.rad ^ n
  rw [← h.ev.pow_abs]; gcongr; /-> ⊢ |⋯.eigenvalues i| ≤ Y.rad -/ exact norm_le_pi_norm (Y.herm ℝ).eigenvalues i

structure Grp (σ : H → X → X) : Prop where
  mem : ∀ h, ∀ x ∈ Y.S, σ h x ∈ Y.S
  zero : ∀ x, σ 0 x = x
  add : ∀ h k, ∀ x ∈ Y.S, σ h (σ k x) = σ (h + k) x
  inv : ∀ h x y, x ∈ Y.S → y ∈ Y.S → Y.T (σ h x) (σ h y) = Y.T x y

lemma z7 : Y.Grp fun γ x => sh γ • x :=
  ⟨Y.mem, by simp, by simp [sh_add, mul_smul], fun _ _ _ _ _ => Y.inv ..⟩

def U (σ : X → X) : Matrix Y.S Y.S 𝕜 := of fun x y => if x.1 = σ y then 1 else 0
variable {𝕜}
def P (σ : H → X → X) (χ : AddChar H 𝕜) : Matrix Y.S Y.S 𝕜 :=
  (Fintype.card H : 𝕜)⁻¹ • ∑ h, χ h • Y.U 𝕜 (σ h)

namespace Grp
variable {Y} (g : Y.Grp σ) (χ : AddChar H 𝕜)
include g
lemma flip (h : H) (x y : Y.S) : x.1 = σ h y ↔ y.1 = σ (-h) x := by
  constructor <;> intro k <;> simp [k, g.add, g.zero]
lemma mul_U (A : Matrix Y.S Y.S 𝕜) (h : H) (x y) : (A * Y.U 𝕜 (σ h)) x y = A x ⟨_, g.mem h _ y.2⟩ := by
  rw [mul_apply, sum_eq_single ⟨_, g.mem h _ y.2⟩] <;> simp +contextual [U]
lemma U_vec (v : Y.S → 𝕜) (h : H) (x) : (Y.U 𝕜 (σ h) *ᵥ v) x = v ⟨_, g.mem (-h) _ x.2⟩ := by
  simp only [mulVec, dotProduct, U, of_apply, g.flip h]
  --> ⊢ ∑ x_1, (if ↑x_1 = σ (-h) ↑x then 1 else 0) * v x_1 = v ⟨σ (-h) ↑x, ⋯⟩
  rw [sum_eq_single ⟨_, g.mem (-h) _ x.2⟩] <;> simp +contextual
lemma comm : Commute (Y.mat 𝕜) (Y.P σ χ) := by
  refine .smul_right (.sum_right _ _ _ fun h _ => .smul_right ?_ _) _
  --> h : H;  x✝ : h ∈ univ  ⊢ Commute (Y.mat 𝕜) (Y.U 𝕜 (σ h))
  ext x y
  --> x y : ↥Y.S  ⊢ (Y.mat 𝕜 * Y.U 𝕜 (σ h)) x y = (Y.U 𝕜 (σ h) * Y.mat 𝕜) x y
  refine (g.mul_U ..).trans (Eq.trans ?_ (g.U_vec (Y.mat 𝕜 · y) h x).symm)
  --> ⊢ Y.mat 𝕜 x ⟨σ h ↑y, ⋯⟩ = Y.mat 𝕜 ⟨σ (-h) ↑x, ⋯⟩ y
  simp [mat, ← g.inv h _ y (g.mem (-h) _ x.2) y.2, g.add, g.zero]
lemma idem : IsIdempotentElem (Y.P σ χ) := by
  have a (h k) : χ h • Y.U 𝕜 (σ h) * χ k • Y.U 𝕜 (σ k) = χ (h + k) • Y.U 𝕜 (σ (h + k)) := by
    rw [smul_mul_smul, χ.map_add_eq_mul]; congr 1; ext x y; rw [g.mul_U]; /-> x y : ↥Y.S  ⊢ Y.U 𝕜 (σ h) x ⟨σ k ↑y, ⋯⟩ = Y.U 𝕜 (σ (h + k)) x y -/ simp [U, g.add]
  have b (h) : ∑ k, χ (h + k) • Y.U 𝕜 (σ (h + k)) = ∑ k, χ k • Y.U 𝕜 (σ k) :=
    Fintype.sum_equiv (.addLeft h) _ _ fun _ => rfl
  rw [IsIdempotentElem, P, smul_mul_smul, sum_mul_sum]
  --> ⊢ ((↑(Fintype.card H))⁻¹ * (↑(Fintype.card H))⁻¹) • ∑ i, ∑ j, χ i • Y.U 𝕜 (σ i) * χ j • Y.U 𝕜 (σ j) = (↑(Fintype.card H))⁻¹ • ∑ h, χ h • Y.U 𝕜 (σ h)
  simp only [a, b, sum_const, ← Nat.cast_smul_eq_nsmul 𝕜, smul_smul]; /-> ⊢ ((↑(Fintype.card H))⁻¹ * (↑(Fintype.card H))⁻¹ * ↑(#univ)) • ∑ k, χ k • Y.U 𝕜 (σ k) = (↑(Fintype.card H))⁻¹ • ∑ k, χ k • Y.U 𝕜 (σ k) -/ simp
lemma P_herm : (Y.P σ χ).IsHermitian := by
  ext x y
  --> x y : ↥Y.S  ⊢ (Y.P σ χ)ᴴ x y = Y.P σ χ x y
  simp only [P, conjTranspose_apply, Matrix.smul_apply, Matrix.sum_apply, U, of_apply, g.flip _ y]
  --> ⊢ star ((↑(Fintype.card H))⁻¹ • ∑ x_1, χ x_1 • if ↑x = σ (-x_1) ↑y then 1 else 0) = (↑(Fintype.card H))⁻¹ • ∑ c, χ c • if ↑x = σ c ↑y then 1 else 0
  rw [← Equiv.sum_comp (.neg H)]
  --> ⊢ star ((↑(Fintype.card H))⁻¹ • ∑ i, χ ((Equiv.neg H) i) • if ↑x = σ (-(Equiv.neg H) i) ↑y then 1 else 0) = …
  simp [apply_ite, χ.map_neg_eq_conj]
lemma herm : (Y.mat 𝕜 * Y.P σ χ).IsHermitian := ((Y.herm 𝕜).commute_iff (g.P_herm χ)).1 (g.comm χ)
lemma trace [NeZero n] :
    ((∑ i, (g.herm χ).eigenvalues i ^ n : ℝ) : 𝕜) = (∑ h, χ h * Y.tw n (σ h)) / Fintype.card H := by
  rw [← herm_trace, (g.comm χ).mul_pow, (g.idem χ).pow_eq (NeZero.ne n), P, Matrix.mul_smul, trace_smul,
    Finset.mul_sum, trace_sum, div_eq_inv_mul]
  --> ⊢ (↑(Fintype.card H))⁻¹ • ∑ i, (Y.mat 𝕜 ^ n * χ i • Y.U 𝕜 (σ i)).trace = (↑(Fintype.card H))⁻¹ * ∑ h, χ h * ↑(Y.tw n (σ h))
  congr 2; ext h
  --> h : H  ⊢ (Y.mat 𝕜 ^ n * χ h • Y.U 𝕜 (σ h)).trace = χ h * ↑(Y.tw n (σ h))
  rw [Matrix.mul_smul, trace_smul, tw, ← sum_coe_sort]
  --> ⊢ χ h • (Y.mat 𝕜 ^ n * Y.U 𝕜 (σ h)).trace = χ h * ↑(∑ i, Y.pw n (↑i) (σ h ↑i))
  simp only [Matrix.trace, Matrix.diag, g.mul_U, mat_pow]; push_cast; /-> ⊢ χ h • ∑ i, ↑(Y.pw n (↑i) (σ h ↑i)) = χ h * ∑ i, ↑(Y.pw n (↑i) (σ h ↑i)) -/ rfl
def rad : ℝ := ‖(g.herm (1 : AddChar H ℝ)).eigenvalues‖
lemma rad_nn : 0 ≤ g.rad := norm_nonneg _
lemma avg [NeZero n] : (∑ h, Y.tw n (σ h)) / Fintype.card H = ∑ i, (g.herm (1 : AddChar H ℝ)).eigenvalues i ^ n := by
  simpa using (g.trace (n := n) (1 : AddChar H ℝ)).symm
lemma rad_le [Ev n] : g.rad ^ n ≤ (∑ h, Y.tw n (σ h)) / Fintype.card H := by rw [g.avg]; /-> ⊢ g.rad ^ n ≤ ∑ i, ⋯.eigenvalues i ^ n -/ exact sup_pow_le
variable {v : X → ℝ} (hv : ∀ h, ∀ x ∈ Y.S, v (σ h x) = v x)
include hv
lemma mom_eq (k : ℕ) : Y.mom v k = (v ·.1) ⬝ᵥ ((Y.mat ℝ * Y.P σ 1) ^ k) *ᵥ (v ·.1) := by
  have a : Y.P σ 1 *ᵥ (v ·.1) = (v ·.1) := by
    ext x; /-> x : ↥Y.S  ⊢ (Y.P σ 1 *ᵥ fun x => v ↑x) x = v ↑x -/ simp [P, smul_mulVec, sum_mulVec, g.U_vec, hv]
  rw [Y.mom_eq, (g.comm 1).mul_pow, ← mulVec_mulVec]
  --> ⊢ ((fun x => v ↑x) ⬝ᵥ Y.mat ℝ ^ k *ᵥ fun x => v ↑x) = (fun x => v ↑x) ⬝ᵥ Y.mat ℝ ^ k *ᵥ Y.P σ 1 ^ k *ᵥ fun x => v ↑x
  cases k
  --> ⊢ ((fun x => v ↑x) ⬝ᵥ Y.mat ℝ ^ 0 *ᵥ fun x => v ↑x) = (fun x => v ↑x) ⬝ᵥ Y.mat ℝ ^ 0 *ᵥ Y.P σ 1 ^ 0 *ᵥ fun x => v ↑x
  · simp
  --> ⊢ ((fun x => v ↑x) ⬝ᵥ Y.mat ℝ ^ (n✝ + 1) *ᵥ fun x => v ↑x) = (fun x => v ↑x) ⬝ᵥ Y.mat ℝ ^ (n✝ + 1) *ᵥ Y.P σ 1 ^ (n✝ + 1) *ᵥ fun x => v ↑x
  · rw [(g.idem (1 : AddChar H ℝ)).pow_succ_eq, a]
lemma mom_le (k : ℕ) : Y.mom v k ≤ g.rad ^ k * Y.mom v 0 := by
  rw [g.mom_eq hv, g.mom_eq hv]; /-> ⊢ ((fun x => v ↑x) ⬝ᵥ (Y.mat ℝ * Y.P σ 1) ^ k *ᵥ fun x => v ↑x) ≤ g.rad ^ k * (fun x => v ↑x) ⬝ᵥ (Y.mat ℝ * Y.P σ 1) ^ 0 *ᵥ fun x => v ↑x -/ exact herm_le ..
lemma temple [Ev m] {r b : ℝ} (hb : 0 ≤ b) (hr : b ≤ r) (h : (∑ h, Y.tw m (σ h)) / Fintype.card H ≤ r ^ m + b ^ m)
    (h0 : 0 < Y.mom v 1) (h1 : r * Y.mom v 0 ≤ Y.mom v 1) :
    g.rad * (Y.mom v 1 - b * Y.mom v 0) ≤ Y.mom v 2 - b * Y.mom v 1 := by
  obtain ⟨w, hw⟩ := herm_mom (g.herm 1) (v ·.1)
  --> w : ↥Y.S → ℝ
  --> hw : ∀ (k : ℕ), ((fun x => v ↑x) ⬝ᵥ (Y.mat ℝ * Y.P σ 1) ^ k *ᵥ fun x => v ↑x) = ∑ i, w i ^ 2 * ⋯.eigenvalues i ^ k
  exact temple0 w _ (fun k => (g.mom_eq hv k).trans (hw k)) hb hr (g.avg.ge.trans h)
    (pos_of_mul_pos_right (h0.trans_le (Y.mom_le v 1)) (pow_nonneg Y.rad_nn _)) h1
omit hv
lemma sum (h : H) (f : X → ℝ) : ∑ x ∈ Y.S, f (σ h x) = ∑ x ∈ Y.S, f x :=
  sum_nbij' (σ h) (σ (-h)) (g.mem _) (g.mem _) (by simp +contextual [g.add, g.zero])
    (by simp +contextual [g.add, g.zero]) fun _ _ => rfl
lemma perron (nn : ∀ x y, 0 ≤ Y.T x y) : Y.rad ≤ g.rad := by
  refine sup_ind (· ≤ g.rad) g.rad_nn fun i => ?_
  --> i : ↥Y.S  ⊢ |⋯.eigenvalues i| ≤ g.rad
  obtain ⟨v, hv⟩ := Subtype.val_injective.surjective_comp_right (γ := ℝ) ((Y.herm ℝ).eigenvectorBasis i)
  --> v : X → ℝ;  hv : (fun g => g ∘ Subtype.val) v = (⋯.eigenvectorBasis i).ofLp
  replace hv : (fun x : Y.S => v x.1) = _ := hv
  --> hv : (fun x => v ↑x) = (⋯.eigenvectorBasis i).ofLp
  have a : Y.mom v 0 = 1 := by
    rw [Y.mom_eq, hv, pow_zero, one_mulVec]
    --> ⊢ (⋯.eigenvectorBasis i).ofLp ⬝ᵥ (⋯.eigenvectorBasis i).ofLp = 1
    exact (Y.herm ℝ).eigenvectorBasis.inner_eq_one i
  have b : Y.mom v 1 = (Y.herm ℝ).eigenvalues i * Y.mom v 0 := by
    simp [Y.mom_eq, hv, IsHermitian.mulVec_eigenvectorBasis]
  have c := g.mom_le (v := fun x => √(∑ h, |v (σ h x)| ^ 2)) (fun h x hx => by
    --> h : H;  x : X;  hx : x ∈ Y.S  ⊢ √(∑ h_1, |v (σ h_1 (σ h x))| ^ 2) = √(∑ h, |v (σ h x)| ^ 2)
    simp only [g.add _ _ x hx]; congr 1; exact Fintype.sum_equiv (.addRight h) _ _ fun _ => rfl) 1
  --> c : Y.mom (fun x => √(∑ h, |v (σ h x)| ^ 2)) 1 ≤ g.rad ^ 1 * Y.mom (fun x => √(∑ h, |v (σ h x)| ^ 2)) 0
  rw [a, mul_one] at b
  --> b : Y.mom v 1 = ⋯.eigenvalues i
  refine le_of_mul_le_mul_right (a := (Fintype.card H : ℝ)) (le_trans ?_ (c.trans_eq ?_)) (by positivity)
  --> ⊢ |⋯.eigenvalues i| * ↑(Fintype.card H) ≤ Y.mom (fun x => √(∑ h, |v (σ h x)| ^ 2)) 1
  · calc _ = ∑ h : H, |Y.mom v 1| := by simp [b, mul_comm]
      _ ≤ ∑ h, ∑ x ∈ Y.S, ∑ y ∈ Y.S, Y.T x y * (|v (σ h x)| * |v (σ h y)|) := by
        gcongr with h
        --> h : H;  a✝ : h ∈ univ  ⊢ |Y.mom v 1| ≤ ∑ x ∈ Y.S, ∑ y ∈ Y.S, Y.T x y * (|v (σ h x)| * |v (σ h y)|)
        grw [mom1, ← g.sum h, abs_sum_le_sum_abs]
        --> ⊢ ∑ i ∈ Y.S, |v (σ h i) * ∑ y ∈ Y.S, Y.T (σ h i) y * v y| ≤ …
        gcongr with x hx
        --> x : X;  hx : x ∈ Y.S
        --> ⊢ |v (σ h x) * ∑ y ∈ Y.S, Y.T (σ h x) y * v y| ≤ ∑ y ∈ Y.S, Y.T x y * (|v (σ h x)| * |v (σ h y)|)
        grw [← g.sum h, mul_sum, abs_sum_le_sum_abs]
        --> ⊢ ∑ i ∈ Y.S, |v (σ h x) * (Y.T (σ h x) (σ h i) * v (σ h i))| ≤ ∑ y ∈ Y.S, Y.T x y * (|v (σ h x)| * |v (σ h y)|)
        gcongr with y hy
        --> y : X;  hy : y ∈ Y.S
        --> ⊢ |v (σ h x) * (Y.T (σ h x) (σ h y) * v (σ h y))| ≤ Y.T x y * (|v (σ h x)| * |v (σ h y)|)
        rw [g.inv h x y hx hy, abs_mul, abs_mul, abs_of_nonneg (nn x y), mul_left_comm]
      _ ≤ _ := by
        rw [mom1, sum_comm]; gcongr with x
        --> x : X;  a✝ : x ∈ Y.S
        --> ⊢ ∑ x_1, ∑ y ∈ Y.S, Y.T x y * (|v (σ x_1 x)| * |v (σ x_1 y)|) ≤ √(∑ h, |v (σ h x)| ^ 2) * ∑ y ∈ Y.S, Y.T x y * √(∑ h, |v (σ h y)| ^ 2)
        rw [sum_comm, mul_sum]; gcongr 1 with y
        --> y : X;  a✝ : y ∈ Y.S  ⊢ ∑ x_1, … ≤ √(∑ h, |v (σ h x)| ^ 2) * (Y.T x y * √(∑ h, |v (σ h y)| ^ 2))
        rw [← mul_sum, mul_left_comm]
        --> ⊢ Y.T x y * ∑ i, |v (σ i x)| * |v (σ i y)| ≤ Y.T x y * (√(∑ h, |v (σ h x)| ^ 2) * √(∑ h, |v (σ h y)| ^ 2))
        exact mul_le_mul_of_nonneg_left (Real.sum_mul_le_sqrt_mul_sqrt ..) (nn x y)
  --> ⊢ g.rad ^ 1 * Y.mom (fun x => √(∑ h, |v (σ h x)| ^ 2)) 0 = g.rad * ↑(Fintype.card H)
  · rw [mom0] at a
    --> a : ∑ x ∈ Y.S, v x * v x = 1
    rw [pow_one, mom0, sum_congr rfl fun x _ => Real.mul_self_sqrt (by positivity), sum_comm]
    --> ⊢ g.rad * ∑ y, ∑ x ∈ Y.S, |v (σ y x)| ^ 2 = g.rad * ↑(Fintype.card H)
    simp [sq, g.sum _ fun x => v x * v x, a]
lemma tw_le [hn : Ev n] (h : H) : Y.tw n (σ h) ≤ Y.t n 0 := by
  obtain ⟨k, rfl⟩ := hn.ev
  --> k : ℕ;  hn : Ev (k + k)  ⊢ Y.tw (k + k) (σ h) ≤ Y.t (k + k) 0
  have a (h) : Y.tw (k + k) (σ h) = ∑ z ∈ Y.S, ∑ x ∈ Y.S, Y.pw k z x * Y.pw k z (σ h x) := by
    rw [sum_comm]; refine sum_congr rfl fun x hx => ?_
    --> x : X;  hx : x ∈ Y.S  ⊢ Y.pw (k + k) x (σ h x) = ∑ x_1 ∈ Y.S, Y.pw k x_1 x * Y.pw k x_1 (σ h x)
    refine (Y.mat_pow ℝ _ ⟨x, hx⟩ ⟨_, g.mem h x hx⟩).symm.trans ?_
    --> ⊢ (Y.mat ℝ ^ (k + k)) ⟨x, hx⟩ ⟨σ h x, ⋯⟩ = ∑ x_1 ∈ Y.S, Y.pw k x_1 x * Y.pw k x_1 (σ h x)
    rw [pow_add, mul_apply, ← sum_coe_sort Y.S]
    --> ⊢ ∑ j, (Y.mat ℝ ^ k) ⟨x, hx⟩ j * (Y.mat ℝ ^ k) j ⟨σ h x, ⋯⟩ = ∑ i, Y.pw k (↑i) x * Y.pw k (↑i) (σ h x)
    refine sum_congr rfl fun z _ => ?_
    --> z : ↥Y.S;  x✝ : z ∈ univ
    --> ⊢ (Y.mat ℝ ^ k) ⟨x, hx⟩ z * (Y.mat ℝ ^ k) z ⟨σ h x, ⋯⟩ = Y.pw k (↑z) x * Y.pw k (↑z) (σ h x)
    rw [← ((Y.herm ℝ).pow k).apply _ z]; /-> ⊢ star ((Y.mat ℝ ^ k) z ⟨x, hx⟩) * (Y.mat ℝ ^ k) z ⟨σ h x, ⋯⟩ = Y.pw k (↑z) x * Y.pw k (↑z) (σ h x) -/ simp [mat_pow]
  rw [show Y.t _ 0 = Y.tw (k + k) (σ 0) by simp [t, tw, g.zero], a, a]
  --> ⊢ ∑ z ∈ Y.S, ∑ x ∈ Y.S, Y.pw k z x * Y.pw k z (σ h x) ≤ ∑ z ∈ Y.S, ∑ x ∈ Y.S, Y.pw k z x * Y.pw k z (σ 0 x)
  gcongr 1 with z
  --> z : X;  a✝ : z ∈ Y.S
  --> ⊢ ∑ x ∈ Y.S, Y.pw k z x * Y.pw k z (σ h x) ≤ ∑ x ∈ Y.S, Y.pw k z x * Y.pw k z (σ 0 x)
  have := sum_le_sum fun x (_ : x ∈ Y.S) => two_mul_le_add_sq (Y.pw k z x) (Y.pw k z (σ h x))
  --> this : ∑ i ∈ Y.S, 2 * Y.pw k z i * Y.pw k z (σ h i) ≤ ∑ i ∈ Y.S, (Y.pw k z i ^ 2 + Y.pw k z (σ h i) ^ 2)
  simp only [sum_add_distrib, g.sum h (Y.pw k z · ^ 2), mul_assoc, ← mul_sum] at this
  --> this : 2 * ∑ i ∈ Y.S, Y.pw k z i * Y.pw k z (σ h i) ≤ ∑ x ∈ Y.S, Y.pw k z x ^ 2 + ∑ x ∈ Y.S, Y.pw k z x ^ 2
  simp only [g.zero, ← sq]; /-> ⊢ ∑ x ∈ Y.S, Y.pw k z x * Y.pw k z (σ h x) ≤ ∑ x ∈ Y.S, Y.pw k z x ^ 2 -/ linarith
end Grp

variable {Y}
lemma t_conj (f : Full Y.S) (n : ℕ) {γ : Col} (h : γ ≠ 0) : Y.t n γ = Y.t n 1 := by
  obtain ⟨g, hg⟩ := sh_conj h
  --> g : G;  hg : ∀ (γ_1 : Col), g * sh γ_1 = sh (γ * γ_1) * g
  have a (x y) : Y.pw n (g • x) (g • y) = Y.pw n x y := by
    induction n generalizing x with
    --> ⊢ Y.pw 0 (g • x) (g • y) = Y.pw 0 x y
    | zero => simp [pw]
    --> ih : ∀ (x : X), Y.pw n (g • x) (g • y) = Y.pw n x y
    --> ⊢ Y.pw (n + 1) (g • x) (g • y) = Y.pw (n + 1) x y
    | succ n ih => rw [pw, f.sum g]; /-> ⊢ ∑ x_1 ∈ Y.S, Y.T (g • x) (g • x_1) * Y.pw n (g • x_1) (g • y) = Y.pw (n + 1) x y -/ simp only [Y.inv, ih, pw]
  rw [t, tw, f.sum g]
  --> ⊢ ∑ x ∈ Y.S, Y.pw n (g • x) (sh γ • g • x) = Y.t n 1
  exact sum_congr rfl fun x _ => by rw [← a x, smul_smul, smul_smul, hg, mul_one]
lemma t_sum (f : Full Y.S) (n : ℕ) (c : Col → 𝕜) :
    ∑ γ, c γ * Y.t n γ = (∑ γ, c γ) * Y.t n 1 + c 0 * (Y.t n 0 - Y.t n 1) := by
  rw [← sub_eq_iff_eq_add', sum_mul, ← sum_sub_distrib, sum_eq_single 0, mul_sub]
  --> ⊢ ∀ b ∈ univ, b ≠ 0 → c b * ↑(Y.t n b) - c b * ↑(Y.t n 1) = 0
  · intro γ _ h; /-> γ : Col;  a✝ : γ ∈ univ;  h : γ ≠ 0  ⊢ c γ * ↑(Y.t n γ) - c γ * ↑(Y.t n 1) = 0 -/ simp [t_conj f n h]
  --> ⊢ 0 ∉ univ → c 0 * ↑(Y.t n 0) - c 0 * ↑(Y.t n 1) = 0
  · simp
variable (Y) in def s (n : ℕ) : ℝ := (∑ γ, Y.t n γ) / 7
lemma s_avg (n : ℕ) : Y.s n = (∑ γ, Y.tw n (sh γ • ·)) / Fintype.card Col := by simp [s, t]
lemma s_eq (f : Full Y.S) (n : ℕ) : Y.s n = (Y.t n 0 + 6 * Y.t n 1) / 7 := by
  have := t_sum f n fun _ => (1 : ℝ)
  --> this : ∑ γ, 1 * ↑(Y.t n γ) = (∑ γ, 1) * ↑(Y.t n 1) + 1 * (↑(Y.t n 0) - ↑(Y.t n 1))
  simp at this; rw [s, this]; /-> this : ∑ x, Y.t n x = 7 * Y.t n 1 + (Y.t n 0 - Y.t n 1)  ⊢ (7 * Y.t n 1 + (Y.t n 0 - Y.t n 1)) / 7 = (Y.t n 0 + 6 * Y.t n 1) / 7 -/ ring
lemma mult (f : Full Y.S) [Ev m] [Ev n] (hmn : m ≤ n) {c : ℝ} (hc : 0 ≤ c)
    (h : Y.t m 0 ≤ Y.s m + 6 * c ^ m) : Y.t n 0 ≤ Y.s n + 6 * c ^ n := by
  have z : ∑ γ : Col, ZMod.stdAddChar γ = 0 := by
    simpa using AddChar.sum_mulShift (1 : Col) (ZMod.isPrimitive_stdAddChar 7)
  have a (n) [Ev n] : ∑ i, (Y.z7.herm ZMod.stdAddChar).eigenvalues i ^ n = (Y.t n 0 - Y.t n 1) / 7 := by
    apply RCLike.ofReal_injective (K := ℂ)
    --> ⊢ ↑(∑ i, ⋯.eigenvalues i ^ n) = ↑((Y.t n 0 - Y.t n 1) / 7)
    rw [Y.z7.trace]; erw [t_sum f]; /-> ⊢ ((∑ γ, ZMod.stdAddChar γ) * ↑(Y.t n 1) + ZMod.stdAddChar 0 * (↑(Y.t n 0) - ↑(Y.t n 1))) / ↑(Fintype.card Col) = ↑((Y.t n 0 - Y.t n 1) / 7) -/ simp [z]
  have := lp_pow hmn hc ((a m).trans_le (by linarith [s_eq f m]))
  --> this : ∑ i, ⋯.eigenvalues i ^ n ≤ c ^ n
  linarith [a n, s_eq f n]
end Sys

end E
end
end

section -- E.Cyc

noncomputable section
namespace E
open Finset Classical

open Lean in
/-- Matches the nested sums on the right with the listed ones on the left. -/
macro "sums" ks:(colGt num)* : tactic => do
  let mut t ← `(tactic| skip)
  let mut seen : List ℕ := []
  for k in ks do
    let mut e ← `(tactic| with_reducible rfl)
    for _ in [:k.getNat - (seen.filter (· < k.getNat)).length] do
      e ← `(tactic| (apply Eq.trans; (· apply Finset.sum_congr rfl; intro _ _; $e:tactic); exact Finset.sum_comm))
    seen := k.getNat :: seen
    t ← `(tactic| ($t:tactic; apply Eq.trans; (· $e:tactic); refine Finset.sum_congr rfl fun _ _ => ?_))
  return t

variable {X Y : Type} {S : Finset X} {n m : ℕ} [NeZero n] [NeZero m] {σ : Equiv.Perm X} {f g : ℤ → X}

lemma per_ind (n : ℕ) [NeZero n] {P : ℤ → Prop} (h : ∀ i : ℤ, P (i + n) ↔ P i) (k : ∀ i : ℕ, i < n → P i) (i : ℤ) : P i := by
  obtain ⟨⟨q, r⟩, rfl⟩ := (Int.divModEquiv n).symm.surjective i
  --> q : ℤ;  r : Fin n  ⊢ P ((Int.divModEquiv n).symm (q, r))
  have := (Function.Periodic.int_mul (fun i => propext (h i)) q r).mpr (k r r.2)
  --> this : P (↑↑r + ↑q * ↑n)
  simpa [add_comm]
lemma per_ext (hf : ∀ i : ℤ, f (i + n) = σ (f i)) (hg : ∀ i : ℤ, g (i + n) = σ (g i))
    (h : (fun i : Fin n => f i) = fun i : Fin n => g i) : f = g :=
  funext <| per_ind n (by simp [hf, hg]) fun i hi => congrFun h ⟨i, hi⟩

def Cy (S : Finset X) (n : ℕ) (σ : Equiv.Perm X) : Finset (ℤ → X) :=
  if h : {f : ℤ → X | (∀ i, f i ∈ S) ∧ ∀ i : ℤ, f (i + n) = σ (f i)}.Finite then h.toFinset else ∅
lemma mem_cy : f ∈ Cy S n σ ↔ (∀ i, f i ∈ S) ∧ ∀ i : ℤ, f (i + n) = σ (f i) := by
  rw [Cy, dif_pos, Set.Finite.mem_toFinset]; /-> ⊢ f ∈ {f | …} ↔ (∀ (i : ℤ), f i ∈ S) ∧ ∀ (i : ℤ), f (i + ↑n) = σ (f i) -/ rfl
  --> ⊢ {f | (∀ (i : ℤ), f i ∈ S) ∧ ∀ (i : ℤ), f (i + ↑n) = σ (f i)}.Finite
  exact .of_injOn (f := fun (f : ℤ → X) (i : Fin n) => f i) (fun f h => by simp [h.1])
    (fun f hf g hg => per_ext hf.2 hg.2) (Fintype.piFinset fun _ => S).finite_toSet
attribute [irreducible] Cy

lemma sum_cy (h : ∀ x, σ x ∈ S ↔ x ∈ S) (Φ : (Fin n → X) → ℝ) :
    ∑ f ∈ Cy S n σ, Φ (fun i => f i) = ∑ v ∈ Fintype.piFinset fun _ => S, Φ v := by
  refine sum_bij (fun f _ i => f i) (by simp +contextual [mem_cy])
    (fun f hf g hg => per_ext (mem_cy.1 hf).2 (mem_cy.1 hg).2) (fun v hv => ?_) fun _ _ => rfl
  --> v : Fin n → X;  hv : v ∈ Fintype.piFinset fun x => S
  --> ⊢ ∃ a, ∃ (_ : a ∈ Cy S n σ), (fun i => a ↑↑i) = v
  let f (i : ℤ) := (σ ^ (Int.divModEquiv n i).1) (v (Int.divModEquiv n i).2)
  have a (q : ℤ) (r : Fin n) : f (q * n + r) = (σ ^ q) (v r) :=
    congrArg (fun p => (σ ^ p.1) (v p.2)) ((Int.divModEquiv n).apply_symm_apply (q, r))
  have b (r : Fin n) : f r = v r := by simpa using a 0 r
  have c (i : ℤ) : f (i + n) = σ (f i) := by
    obtain ⟨⟨q, r⟩, rfl⟩ := (Int.divModEquiv n).symm.surjective i
    --> q : ℤ;  r : Fin n
    --> ⊢ f ((Int.divModEquiv n).symm (q, r) + ↑n) = σ (f ((Int.divModEquiv n).symm (q, r)))
    rw [Int.divModEquiv_symm_apply, a, ← σ.mul_apply, ← zpow_one_add, ← a]; congr 1; /-> ⊢ (q, r).1 * ↑n + ↑↑(q, r).2 + ↑n = (1 + (q, r).1) * ↑n + ↑↑(q, r).2 -/ ring
  exact ⟨f, mem_cy.2 ⟨per_ind n (by simp [c, h]) fun i hi => b ⟨i, hi⟩ ▸ Fintype.mem_piFinset.1 hv _, c⟩, funext b⟩

lemma sum_pi_cons {n} (Φ : (Fin (n + 1) → X) → ℝ) : ∑ v ∈ Fintype.piFinset fun _ => S, Φ v =
    ∑ x ∈ S, ∑ v ∈ Fintype.piFinset fun _ => S, Φ (Fin.cons x v) := by
  rw [← sum_product']
  --> ⊢ ∑ v ∈ Fintype.piFinset fun x => S, Φ v = ∑ x ∈ S ×ˢ Fintype.piFinset fun x => S, Φ (Fin.cons x.1 x.2)
  exact (sum_equiv (Fin.consEquiv fun _ => X) (by simp [Fin.forall_fin_succ]) fun _ _ => rfl).symm

variable [MulAction G X] [MulAction G Y] {β γ : Col}

lemma Sys.pw_path (Y : Sys X) (n : ℕ) (x : X) {y : X} (h : y ∈ Y.S) : Y.pw (n + 1) x y =
    ∑ v ∈ Fintype.piFinset fun _ : Fin n => Y.S,
      ∏ i, Y.T ((Fin.cons x v : _ → X) i) ((Fin.snoc v y : _ → X) i) := by
  induction n generalizing x with
  --> ⊢ Y.pw (0 + 1) x y = ∑ v ∈ Fintype.piFinset fun x => Y.S, ∏ i, Y.T (Fin.cons x v i) (Fin.snoc v y i)
  | zero => simp [pw, h, Fin.snoc_zero]
  | succ n ih =>
    --> ih : ∀ (x : X), Y.pw (n + 1) x y = ∑ v ∈ Fintype.piFinset fun x => Y.S, ∏ i, Y.T (Fin.cons x v i) (Fin.snoc v y i)
    --> ⊢ Y.pw (n + 1 + 1) x y = ∑ v ∈ Fintype.piFinset fun x => Y.S, ∏ i, Y.T (Fin.cons x v i) (Fin.snoc v y i)
    rw [pw, sum_pi_cons]; simp only [ih, mul_sum]; sums 0 1
    --> x✝² : x✝³ ∈ Y.S;  x✝¹ : Fin n → X;  x✝ : x✝¹ ∈ Fintype.piFinset fun x => Y.S
    --> ⊢ Y.T x x✝³ * ∏ i, Y.T (Fin.cons x✝³ x✝¹ i) (Fin.snoc x✝¹ y i) = ∏ i, Y.T (Fin.cons x (Fin.cons x✝³ x✝¹) i) (Fin.snoc (Fin.cons x✝³ x✝¹) y i)
    rw [Fin.prod_univ_succ (n := n + 1), ← Fin.cons_snoc_eq_snoc_cons]; /-> ⊢ … = Y.T (Fin.cons x (Fin.cons x✝³ x✝¹) 0) (Fin.cons x✝³ (Fin.snoc x✝¹ y) 0) * ∏ i, Y.T (Fin.cons x (Fin.cons x✝³ x✝¹) i.succ) (Fin.cons x✝³ (Fin.snoc x✝¹ y) i.succ) -/ simp

lemma Sys.tw_cy (Y : Sys X) (h : ∀ x ∈ Y.S, σ x ∈ Y.S) :
    Y.tw n σ = ∑ f ∈ Cy Y.S n σ, ∏ i ∈ range n, Y.T (f i) (f (i + 1)) := by
  obtain ⟨n, rfl⟩ := Nat.exists_eq_add_one_of_ne_zero (NeZero.ne n)
  --> ⊢ Y.tw (n + 1) ⇑σ = ∑ f ∈ Cy Y.S (n + 1) σ, ∏ i ∈ range (n + 1), Y.T (f ↑i) (f (↑i + 1))
  have := sum_cy (n := n + 1) (fun x => ⟨fun k => by simpa using σ.perm_symm_on_of_perm_on_finset h k, h x⟩)
    fun v => ∏ i, Y.T (v i) ((Fin.snoc (Fin.tail v) (σ (v 0)) : _ → X) i)
  --> this : ∑ f ∈ Cy Y.S (n + 1) σ, ∏ i, Y.T ((fun i => f ↑↑i) i) (Fin.snoc (Fin.tail fun i => f ↑↑i) (σ ((fun i => f ↑↑i) 0)) i) = ∑ v ∈ Fintype.piFinset fun x => Y.S, ∏ i, Y.T (v i) (Fin.snoc (Fin.tail v) (σ (v 0)) i)
  refine Eq.trans ?_ (this.symm.trans (sum_congr rfl fun f hf => ?_))
  --> ⊢ Y.tw (n + 1) ⇑σ = ∑ v ∈ Fintype.piFinset fun x => Y.S, ∏ i, Y.T (v i) (Fin.snoc (Fin.tail v) (σ (v 0)) i)
  · rw [sum_pi_cons]; /-> ⊢ Y.tw (n + 1) ⇑σ = ∑ x ∈ Y.S, ∑ v ∈ Fintype.piFinset fun x => Y.S, ∏ i, Y.T (Fin.cons x v i) (Fin.snoc (Fin.tail (Fin.cons x v)) (σ (Fin.cons x v 0)) i) -/ exact sum_congr rfl fun x hx => Y.pw_path _ _ (h x hx)
  --> f : ℤ → X;  hf : f ∈ Cy Y.S (n + 1) σ
  --> ⊢ ∏ i, Y.T ((fun i => f ↑↑i) i) (Fin.snoc (Fin.tail fun i => f ↑↑i) (σ ((fun i => f ↑↑i) 0)) i) = …
  · rw [prod_range]; congr! 2 with i
    --> i : Fin (n + 1);  a✝ : i ∈ univ
    --> ⊢ Fin.snoc (Fin.tail fun i => f ↑↑i) (σ ((fun i => f ↑↑i) 0)) i = f (↑↑i + 1)
    cases i using Fin.lastCases <;> simp [Fin.tail, ← (mem_cy.1 hf).2]

def Cyc (S : Finset X) (n : ℕ) (γ : Col) : Finset (ℤ → X) := Cy S n (MulAction.toPerm (sh γ))
lemma mem_cyc : f ∈ Cyc S n γ ↔ (∀ i, f i ∈ S) ∧ ∀ i : ℤ, f (i + n) = sh γ • f i := mem_cy
lemma Sys.t_cyc (Y : Sys X) : Y.t n γ = ∑ f ∈ Cyc Y.S n γ, ∏ i ∈ range n, Y.T (f i) (f (i + 1)) :=
  Y.tw_cy (σ := MulAction.toPerm (sh γ)) (Y.mem γ)
lemma Full.cyc (h : Full S) : Full (Cyc S n 0) := fun g f => by simp +contextual [mem_cyc, h.iff]

variable [Fintype X] [Fintype Y]
lemma full_univ : Full (univ : Finset X) := fun _ _ _ => mem_univ _
lemma sum_cyc_prod (Φ : (ℤ → X × Y) → ℝ) : ∑ f ∈ Cyc univ n γ, Φ f =
    ∑ f ∈ Cyc univ n γ, ∑ g ∈ Cyc univ n γ, Φ fun i => (f i, g i) := by
  rw [← sum_product']
  --> ⊢ ∑ f ∈ Cyc univ n γ, Φ f = ∑ x ∈ Cyc univ n γ ×ˢ Cyc univ n γ, Φ fun i => (x.1 i, x.2 i)
  exact sum_equiv (.arrowProdEquivProdArrow ..) (by simp [mem_cyc, Prod.ext_iff, forall_and]) fun _ _ => rfl

variable (X) in
def Tor (n : ℕ) (β : Col) (m : ℕ) (γ : Col) : Finset (ℤ → ℤ → X) := Cyc (Cyc univ m γ) n β
lemma mem_tor {f} : f ∈ Tor X n β m γ ↔
    (∀ i j : ℤ, f (i + n) j = sh β • f i j) ∧ ∀ i j : ℤ, f i (j + m) = sh γ • f i j := by
  simp [Tor, mem_cyc, funext_iff, and_comm]

variable (X) in
structure Face where
  w : X → X → X → X → ℝ
  tr : ∀ a b c e, w a b c e = w a c b e
  fl : ∀ a b c e, w a b c e = w c e a b
  inv : ∀ (g : G) a b c e, w (g • a) (g • b) (g • c) (g • e) = w a b c e
  nn : ∀ a b c e, 0 ≤ w a b c e

namespace Face
variable (A : Face X)
lemma fl2 (a b c e) : A.w a b c e = A.w b a e c := by rw [A.tr, A.fl, A.tr]
variable (n : ℕ) (β : Col) (m : ℕ) (γ : Col) [NeZero n] [NeZero m]
@[simps] def row : Sys (ℤ → X) where
  S := Cyc univ m γ
  T f g := ∏ i ∈ range m, A.w (f i) (f (i + 1)) (g i) (g (i + 1))
  symm _ _ := prod_congr rfl fun _ _ => A.fl ..
  inv _ _ _ := by simp [A.inv]
  mem δ f := by simp +contextual [mem_cyc, sh_comm δ]
def wt (f : ℤ → ℤ → X) : ℝ :=
  ∏ i ∈ range n, ∏ j ∈ range m, A.w (f i j) (f i (j + 1)) (f (i + 1) j) (f (i + 1) (j + 1))
lemma wt_nn (f) : 0 ≤ A.wt n m f := prod_nonneg fun _ _ => prod_nonneg fun _ _ => A.nn ..
lemma t_eq : (A.row m γ).t n β = ∑ f ∈ Tor X n β m γ, A.wt n m f := Sys.t_cyc _
lemma swap : (A.row m γ).t n β = (A.row n β).t m γ := by
  rw [t_eq, t_eq]
  --> ⊢ ∑ f ∈ Tor X n β m γ, A.wt n m f = ∑ f ∈ Tor X m γ n β, A.wt m n f
  refine sum_equiv (.piComm _) (fun f => by simp only [mem_tor, Equiv.piComm_apply, Function.swap]; tauto) fun f _ => ?_
  --> f : ℤ → ℤ → X;  x✝ : f ∈ Tor X n β m γ  ⊢ A.wt n m f = A.wt m n ((Equiv.piComm fun a a_1 => X) f)
  rw [wt, prod_comm]
  --> ⊢ ∏ y ∈ range m, ∏ x ∈ range n, A.w (f ↑x ↑y) (f (↑x) (↑y + 1)) (f (↑x + 1) ↑y) (f (↑x + 1) (↑y + 1)) = …
  exact prod_congr rfl fun _ _ => prod_congr rfl fun _ _ => A.tr ..
variable {n β m γ A}
lemma wt_ne {f} (hf : f ∈ Tor X n β m γ) (h : A.wt n m f ≠ 0) :
    ∀ i j, A.w (f i j) (f i (j + 1)) (f (i + 1) j) (f (i + 1) (j + 1)) ≠ 0 := by
  obtain ⟨a, b⟩ := mem_tor.1 hf
  --> a : ∀ (i j : ℤ), f (i + ↑n) j = sh β • f i j;  b : ∀ (i j : ℤ), f i (j + ↑m) = sh γ • f i j
  simp only [wt, prod_ne_zero_iff, mem_range] at h
  --> h : ∀ a < n, ∀ a_2 < m, A.w (f ↑a ↑a_2) (f (↑a) (↑a_2 + 1)) (f (↑a + 1) ↑a_2) (f (↑a + 1) (↑a_2 + 1)) ≠ 0
  exact per_ind n (by simp [add_right_comm _ (n : ℤ), a, A.inv]) fun i hi =>
    per_ind m (by simp [add_right_comm _ (m : ℤ), b, A.inv]) (h i hi)
end Face

end E
end
end

section -- E.Mps

noncomputable section
namespace E
open Finset Classical Matrix

structure Mps (X ι : Type) [MulAction G X] extends Face X where
  p : G → X → Equiv.Perm ι
  p_mul : ∀ g h a, p (g * h) a = p g (h • a) * p h a
  F : X → X → Matrix ι ι ℝ
  C : X → Matrix ι ι ℝ
  F_t : ∀ a b, (F a b)ᵀ = F b a
  C_t : ∀ a, (C a)ᵀ = C a
  F_inv : ∀ (g : G) a b i j, F (g • a) (g • b) (p g a i) (p g b j) = F a b i j
  C_inv : ∀ (g : G) a i j, C (g • a) (p g a i) (p g a j) = C a i j

variable {X ι : Type} [MulAction G X] [Fintype X] [Fintype ι] (M : Mps X ι)

def dot (A B : Matrix ι ι ℝ) : ℝ := ∑ i, ∑ j, A i j * B i j
lemma dot_tr (A B : Matrix ι ι ℝ) : dot A B = (A * Bᵀ).trace := rfl
lemma mul_sub_inv {A B A' B' : Matrix ι ι ℝ} {p r : Equiv.Perm ι} {q : Equiv.Perm ι}
    (h : ∀ i j, A' (p i) (q j) = A i j) (k : ∀ i j, B' (q i) (r j) = B i j) (i j) :
    (A' * B') (p i) (r j) = (A * B) i j := by
  rw [mul_apply, ← Equiv.sum_comp q]; simp only [h, k]; /-> ⊢ ∑ x, A i x * B x j = (A * B) i j -/ rfl

namespace Mps
@[ext] structure O (M : Mps X ι) where
  a : X
  i : ι
def oe : X × ι ≃ M.O := ⟨fun x => ⟨x.1, x.2⟩, fun x => ⟨x.1, x.2⟩, fun _ => rfl, fun _ => rfl⟩
instance : Fintype M.O := .ofEquiv _ M.oe
lemma sum_O (f : M.O → ℝ) : ∑ x, f x = ∑ a, ∑ i, f ⟨a, i⟩ := by
  rw [← M.oe.sum_comp, Fintype.sum_prod_type]; /-> ⊢ ∑ x, ∑ y, f (M.oe (x, y)) = ∑ a, ∑ i, f { a := a, i := i } -/ rfl
instance : SMul G M.O := ⟨fun g x => ⟨g • x.a, M.p g x.a x.i⟩⟩
@[simp] lemma smul_a (g : G) (x : M.O) : (g • x).a = g • x.a := rfl
@[simp] lemma smul_i (g : G) (x : M.O) : (g • x).i = M.p g x.a x.i := rfl
instance : MulAction G M.O where
  one_smul x := by have := M.p_mul 1 1 x.a; simp at this; /-> this : M.p 1 x.a = 1  ⊢ 1 • x = x -/ ext <;> simp [this]
  mul_smul g h x := by ext <;> simp [mul_smul, M.p_mul]

def f (x y : M.O) : ℝ := M.F x.a y.a x.i y.i
lemma F_s (a b i j) : M.F a b i j = M.F b a j i := by rw [← M.F_t]; /-> ⊢ (M.F b a)ᵀ i j = M.F b a j i -/ rfl
lemma f_s (x y) : M.f x y = M.f y x := M.F_s ..
lemma f_inv (g : G) (x y) : M.f (g • x) (g • y) = M.f x y := M.F_inv ..
@[simps] def K1 : Sys (M.O × M.O) where
  S := {x | x.2.a = x.1.a}
  T x y := M.f x.1 y.1 * M.f x.2 y.2
  symm x y := by rw [M.f_s, M.f_s x.2]
  inv := by simp [f_inv]
  mem := by simp
@[simps] def K2 : Sys (M.O × M.O) where
  S := univ
  T x y := M.f x.1 y.1 * (M.w x.1.a y.1.a x.2.a y.2.a * M.f x.2 y.2)
  symm x y := by rw [M.f_s, M.f_s x.2, M.fl2]
  inv := by simp [f_inv, M.inv]
  mem := by simp
@[simps] def K3 : Sys (X × M.O × M.O) where
  S := univ
  T x y := M.w x.1 y.1 x.2.1.a y.2.1.a * M.f x.2.1 y.2.1 * (M.w x.1 y.1 x.2.2.a y.2.2.a * M.f x.2.2 y.2.2)
  symm x y := by rw [M.f_s, M.f_s x.2.2, M.fl2, M.fl2 x.1]
  inv := by simp [f_inv, M.inv]
  mem := by simp
lemma K1_full : Full M.K1.S := by simp [Full]

section
variable (n : ℕ) [NeZero n] (γ : Col)
def phi (s : ℤ → X) : ℝ :=
  ∑ u ∈ Cyc (univ : Finset M.O) n γ, if (fun i : ℤ => (u i).a) = s then ∏ i ∈ range n, M.f (u i) (u (i + 1)) else 0
lemma sum_phi (g : (ℤ → X) → ℝ) : ∑ s ∈ Cyc univ n γ, g s * M.phi n γ s =
    ∑ u ∈ Cyc (univ : Finset M.O) n γ, g (fun i => (u i).a) * ∏ i ∈ range n, M.f (u i) (u (i + 1)) := by
  simp only [phi, mul_sum]; sums 1; /-> x✝¹ : ℤ → M.O;  x✝ : x✝¹ ∈ Cyc univ n γ  ⊢ (∑ x ∈ Cyc univ n γ, g x * if (fun i => (x✝¹ i).a) = x then ∏ i ∈ range n, M.f (x✝¹ ↑i) (x✝¹ (↑i + 1)) else 0) = (g fun i => (x✝¹ i).a) * ∏ i ∈ range n, M.f (x✝¹ ↑i) (x✝¹ (↑i + 1)) -/ simp_all [mem_cyc]
lemma phi_inv (g : G) (s) : M.phi n 0 (g • s) = M.phi n 0 s := by
  rw [phi, full_univ.cyc.sum g]; /-> ⊢ (∑ x ∈ Cyc univ n 0, if (fun i => ((g • x) i).a) = g • s then ∏ i ∈ range n, M.f ((g • x) ↑i) ((g • x) (↑i + 1)) else 0) = M.phi n 0 s -/ simp [phi, funext_iff, f_inv]
lemma phi0 : (M.row n γ).mom (M.phi n γ) 0 = M.K1.t n γ := by
  have : Cyc M.K1.S n γ = {u ∈ Cyc (univ : Finset (M.O × M.O)) n γ | ∀ i, (u i).2.a = (u i).1.a} := by
    ext; /-> a✝ : ℤ → M.O × M.O  ⊢ a✝ ∈ Cyc M.K1.S n γ ↔ a✝ ∈ {u ∈ Cyc univ n γ | ∀ (i : ℤ), (u i).2.a = (u i).1.a} -/ simp [mem_cyc, and_comm]
  rw [Sys.mom0, Sys.t_cyc, this, sum_filter, sum_cyc_prod, Face.row_S, sum_phi]
  --> ⊢ ∑ u ∈ Cyc univ n γ, (M.phi n γ fun i => (u i).a) * ∏ i ∈ range n, M.f (u ↑i) (u (↑i + 1)) = ∑ f ∈ Cyc univ n γ, ∑ g ∈ Cyc univ n γ, if ∀ (i : ℤ), ((fun i => (f i, g i)) i).2.a = ((fun i => (f i, g i)) i).1.a then ∏ i ∈ range n, M.K1.T ((fun i => (f i, g i)) ↑i) ((fun i => (f i, g i)) (↑i + 1)) else 0
  simp only [phi, sum_mul, funext_iff, K1_T, prod_mul_distrib]; sums 0 1; /-> x✝³ : ℤ → M.O;  x✝² : x✝³ ∈ Cyc univ n γ;  x✝¹ : ℤ → M.O;  x✝ : x✝¹ ∈ Cyc univ n γ  ⊢ (if ∀ (x : ℤ), (x✝¹ x).a = (x✝³ x).a then ∏ i ∈ range n, M.f (x✝¹ ↑i) (x✝¹ (↑i + 1)) else 0) * ∏ i ∈ range n, M.f (x✝³ ↑i) (x✝³ (↑i + 1)) = if ∀ (i : ℤ), (x✝¹ i).a = (x✝³ i).a then (∏ x ∈ range n, M.f (x✝³ ↑x) (x✝³ (↑x + 1))) * ∏ x ∈ range n, M.f (x✝¹ ↑x) (x✝¹ (↑x + 1)) else 0 -/ split_ifs <;> ring
lemma phi1 : (M.row n γ).mom (M.phi n γ) 1 = M.K2.t n γ := by
  simp only [Sys.mom1, Sys.t_cyc, K2_S, sum_cyc_prod, Face.row, mul_comm (M.phi ..), sum_phi]
  --> ⊢ ∑ x ∈ Cyc univ n γ, (∑ x_1 ∈ Cyc univ n γ, (∏ x_2 ∈ range n, M.w (x ↑x_2).a (x (↑x_2 + 1)).a (x_1 ↑x_2).a (x_1 (↑x_2 + 1)).a) * ∏ i ∈ range n, M.f (x_1 ↑i) (x_1 (↑i + 1))) * ∏ i ∈ range n, M.f (x ↑i) (x (↑i + 1)) = ∑ x ∈ Cyc univ n γ, ∑ x_1 ∈ Cyc univ n γ, ∏ x_2 ∈ range n, M.K2.T (x ↑x_2, x_1 ↑x_2) (x (↑x_2 + 1), x_1 (↑x_2 + 1))
  simp only [sum_mul, K2_T, prod_mul_distrib]; sums 0 1; ring
lemma phi2 : (M.row n γ).mom (M.phi n γ) 2 = M.K3.t n γ := by
  simp only [Sys.mom2, Sys.t_cyc, K3, sum_cyc_prod, Face.row, sum_phi, sq, sum_mul_sum, prod_mul_distrib]
end

def V (b a : X) := M.C b * M.F b a
def Q (a : X) := M.C a * M.C a
def H (a : X) := ∑ b, (M.V b a)ᵀ * M.V b a
def Y (b a : X) := M.V b a * M.C a
def S (a b c : X) := ∑ e, M.w a b c e • (M.F b e * M.V e c)
def R (b a : X) := ∑ c, M.S a b c * M.V c a
def VV (a b c : X) := M.V b a * (M.V c a)ᵀ
def SS (a b c : X) := ∑ d, M.S a b d * M.S a d c
lemma S_t (a b c) : (M.S a b c)ᵀ = M.S a c b := by
  simp [S, V, transpose_sum, F_t, C_t, mul_assoc, M.tr a b c]

lemma Y_t (a b) : (M.Y a b)ᵀ = M.Y b a := by simp [Y, V, F_t, C_t, mul_assoc]
lemma R_t (a b) : (M.R a b)ᵀ = M.R b a := by
  simp [R, S, V, sum_mul, transpose_sum, F_t, C_t, mul_assoc, M.fl2 a b]; /-> ⊢ ∑ x, ∑ i, M.w b a x i • (M.F b x * (M.C x * (M.F x i * (M.C i * M.F i a)))) = ∑ c, ∑ x, M.w b a x c • (M.F b x * (M.C x * (M.F x c * (M.C c * M.F c a)))) -/ exact sum_comm
def v1 (x : M.O × M.O) := M.Q x.1.a x.1.i x.2.i
def v2 (x : M.O × M.O) := M.Y x.1.a x.2.a x.1.i x.2.i
def v3 (x : X × M.O × M.O) := M.VV x.1 x.2.1.a x.2.2.a x.2.1.i x.2.2.i
lemma V_inv (g : G) (a b) : ∀ i j, M.V (g • a) (g • b) (M.p g a i) (M.p g b j) = M.V a b i j :=
  mul_sub_inv (M.C_inv g a) (M.F_inv g a b)
lemma v1_inv (g : G) (x) (h : x ∈ M.K1.S) : M.v1 (g • x) = M.v1 x := by
  simp at h; simp [v1, h]; /-> h : x.2.a = x.1.a  ⊢ M.Q (g • x.1.a) ((M.p g x.1.a) x.1.i) ((M.p g x.1.a) x.2.i) = M.Q x.1.a x.1.i x.2.i -/ exact mul_sub_inv (M.C_inv g _) (M.C_inv g _) ..
lemma v3_inv (g : G) (x) : M.v3 (g • x) = M.v3 x :=
  mul_sub_inv (B' := (M.V _ _)ᵀ) (M.V_inv g _ _) (fun i j => M.V_inv g x.2.2.a x.1 j i) ..

lemma sum1 (f : M.O × M.O → ℝ) : ∑ x ∈ M.K1.S, f x = ∑ a, ∑ i, ∑ j, f (⟨a, i⟩, ⟨a, j⟩) := by
  simp only [K1_S, sum_filter, Fintype.sum_prod_type, sum_O]; sums 0 1 3; /-> x✝⁵ : X;  x✝⁴ : x✝⁵ ∈ univ;  x✝³ : ι;  x✝² : x✝³ ∈ univ;  x✝¹ : ι;  x✝ : x✝¹ ∈ univ  ⊢ (∑ x, if x = x✝⁵ then f ({ a := x✝⁵, i := x✝³ }, { a := x, i := x✝¹ }) else 0) = f ({ a := x✝⁵, i := x✝³ }, { a := x✝⁵, i := x✝¹ }) -/ simp
lemma sum2 (f : M.O × M.O → ℝ) : ∑ x ∈ M.K2.S, f x = ∑ a, ∑ b, ∑ i, ∑ j, f (⟨b, i⟩, ⟨a, j⟩) := by
  simp only [K2_S, Fintype.sum_prod_type, sum_O]; sums 2 0; /-> x✝³ : X;  x✝² : x✝³ ∈ univ;  x✝¹ : X;  x✝ : x✝¹ ∈ univ  ⊢ ∑ x, ∑ i, f ({ a := x✝¹, i := x }, { a := x✝³, i := i }) = ∑ i, ∑ j, f ({ a := x✝¹, i := i }, { a := x✝³, i := j }) -/ rfl
lemma sum3 (f : X × M.O × M.O → ℝ) :
    ∑ x ∈ M.K3.S, f x = ∑ a, ∑ b, ∑ c, ∑ i, ∑ j, f (a, ⟨b, i⟩, ⟨c, j⟩) := by
  simp only [K3_S, Fintype.sum_prod_type, sum_O]; sums 0 1 3; /-> x✝⁵ : X;  x✝⁴ : x✝⁵ ∈ univ;  x✝³ : X;  x✝² : x✝³ ∈ univ;  x✝¹ : X;  x✝ : x✝¹ ∈ univ  ⊢ ∑ x, ∑ i, f (x✝⁵, { a := x✝³, i := x }, { a := x✝¹, i := i }) = ∑ i, ∑ j, f (x✝⁵, { a := x✝³, i := i }, { a := x✝¹, i := j }) -/ rfl
lemma sand (a b c d i j) (A : Matrix ι ι ℝ) :
    (M.F a b * A * M.F d c) i j = ∑ k, ∑ l, M.F a b i k * M.F c d j l * A k l := by
  simp only [mul_apply, sum_mul, M.F_s d c]; sums 1 0; /-> x✝² : x✝³ ∈ univ;  x✝ : x✝¹ ∈ univ  ⊢ M.F a b i x✝³ * A x✝³ x✝¹ * M.F c d j x✝¹ = M.F a b i x✝³ * M.F c d j x✝¹ * A x✝³ x✝¹ -/ ring
lemma K1_v (a i j) : ∑ y ∈ M.K1.S, M.K1.T (⟨a, i⟩, ⟨a, j⟩) y * M.v1 y = M.H a i j := by
  have : M.H a = ∑ b, M.F a b * M.Q b * M.F b a := by simp [H, V, Q, F_t, C_t, mul_assoc]
  simp only [sum1, this, Matrix.sum_apply, sand]; /-> ⊢ ∑ a_1, ∑ i_1, ∑ j_1, M.K1.T … ({ a := a_1, i := i_1 }, { a := a_1, i := j_1 }) * M.v1 ({ a := a_1, i := i_1 }, { a := a_1, i := j_1 }) = ∑ x, ∑ k, ∑ l, M.F a x i k * M.F a x j l * M.Q x k l -/ rfl
lemma K2_v (a b i j) : ∑ y ∈ M.K2.S, M.K2.T (⟨b, i⟩, ⟨a, j⟩) y * M.v2 y = M.R b a i j := by
  have : M.R b a = ∑ c, ∑ e, M.w b e a c • (M.F b e * M.Y e c * M.F c a) := by
    simp [R, S, V, Y, sum_mul, mul_assoc, M.fl2 a b, M.tr b a]
  simp only [sum2, this, Matrix.sum_apply, Matrix.smul_apply, sand, smul_eq_mul, mul_sum, K2_T, v2, f]
  --> ⊢ ∑ x, ∑ x_1, ∑ x_2, ∑ x_3, M.F b x_1 i x_2 * (M.w b x_1 a x * M.F a x j x_3) * M.Y x_1 x x_2 x_3 = ∑ x, ∑ x_1, ∑ x_2, ∑ i_1, M.w b x_1 a x * (M.F b x_1 i x_2 * M.F a x j i_1 * M.Y x_1 x x_2 i_1)
  sums 0 1 2 3; /-> x✝⁶ : x✝⁷ ∈ univ;  x✝⁴ : x✝⁵ ∈ univ;  x✝² : x✝³ ∈ univ;  x✝ : x✝¹ ∈ univ  ⊢ M.F b x✝⁵ i x✝³ * (M.w b x✝⁵ a x✝⁷ * M.F a x✝⁷ j x✝¹) * M.Y x✝⁵ x✝⁷ x✝³ x✝¹ = M.w b x✝⁵ a x✝⁷ * (M.F b x✝⁵ i x✝³ * M.F a x✝⁷ j x✝¹ * M.Y x✝⁵ x✝⁷ x✝³ x✝¹) -/ ring
lemma K3_v (a b c i j) : ∑ y ∈ M.K3.S, M.K3.T (a, ⟨b, i⟩, ⟨c, j⟩) y * M.v3 y = M.SS a b c i j := by
  have : M.SS a b c = ∑ d, ∑ e, ∑ g, (M.w a d b e * M.w a d c g) • (M.F b e * M.VV d e g * M.F g c) := by
    simp only [SS, S, sum_mul_sum, smul_mul_smul]; /-> ⊢ ∑ d, ∑ x, ∑ x_1, (M.w a b d x * M.w a d c x_1) • (M.F b x * M.V x d * (M.F d x_1 * M.V x_1 c)) = … -/ simp [VV, V, F_t, C_t, mul_assoc, M.tr a b]
  simp only [sum3, this, Matrix.sum_apply, Matrix.smul_apply, sand, smul_eq_mul, mul_sum, K3_T, v3, f]
  --> ⊢ ∑ x, ∑ x_1, ∑ x_2, ∑ x_3, ∑ x_4, M.w a x b x_1 * M.F b x_1 i x_3 * (M.w a x c x_2 * M.F c x_2 j x_4) * M.VV x x_1 x_2 x_3 x_4 = ∑ x, ∑ x_1, ∑ x_2, ∑ x_3, ∑ i_1, M.w a x b x_1 * M.w a x c x_2 * (M.F b x_1 i x_3 * M.F c x_2 j i_1 * M.VV x x_1 x_2 x_3 i_1)
  sums 0 1 2 3 4; /-> x✝⁸ : x✝⁹ ∈ univ;  x✝⁶ : x✝⁷ ∈ univ;  x✝⁴ : x✝⁵ ∈ univ;  x✝² : x✝³ ∈ univ;  x✝ : x✝¹ ∈ univ  ⊢ M.w a x✝⁹ b x✝⁷ * M.F b x✝⁷ i x✝³ * (M.w a x✝⁹ c x✝⁵ * M.F c x✝⁵ j x✝¹) * M.VV x✝⁹ x✝⁷ x✝⁵ x✝³ x✝¹ = M.w a x✝⁹ b x✝⁷ * M.w a x✝⁹ c x✝⁵ * (M.F b x✝⁷ i x✝³ * M.F c x✝⁵ j x✝¹ * M.VV x✝⁹ x✝⁷ x✝⁵ x✝³ x✝¹) -/ ring

def Z11 := ∑ a, dot (M.Q a) (M.Q a)
def Z12 := ∑ a, dot (M.Q a) (M.H a)
def Z13 := ∑ a, dot (M.H a) (M.H a)
def Z22 := ∑ a, ∑ b, dot (M.Y b a) (M.R b a)
def Z23 := ∑ a, ∑ b, dot (M.R b a) (M.R b a)
def Z33 := ∑ a, ∑ b, ∑ c, dot (M.SS a b c) (M.SS a b c)
lemma Z21 : ∑ a, ∑ b, dot (M.Y b a) (M.Y b a) = M.Z12 := by
  simp only [Z12, dot_tr, H, Y, Q, transpose_sum, Finset.mul_sum, trace_sum, transpose_mul, C_t, transpose_transpose]
  --> ⊢ ∑ x, ∑ b, (M.V b x * M.C x * (M.C x * (M.V b x)ᵀ)).trace = ∑ a, ∑ i, (M.C a * M.C a * ((M.V i a)ᵀ * M.V i a)).trace
  sums 0 1; rw [mul_assoc, trace_mul_comm]; /-> x✝³ : X;  x✝² : x✝³ ∈ univ;  x✝¹ : X;  x✝ : x✝¹ ∈ univ  ⊢ (M.C x✝³ * (M.C x✝³ * (M.V x✝¹ x✝³)ᵀ) * M.V x✝¹ x✝³).trace = (M.C x✝³ * M.C x✝³ * ((M.V x✝¹ x✝³)ᵀ * M.V x✝¹ x✝³)).trace -/ simp only [mul_assoc]
lemma Z31 : ∑ a, ∑ b, ∑ c, dot (M.VV a b c) (M.VV a b c) = M.Z13 := by
  simp only [Z13, dot_tr, H, VV, transpose_sum, sum_mul_sum, trace_sum, transpose_mul, transpose_transpose]
  --> ⊢ ∑ x, ∑ x_1, ∑ c, (M.V x_1 x * (M.V c x)ᵀ * (M.V c x * (M.V x_1 x)ᵀ)).trace = ∑ a, ∑ x, ∑ i, ((M.V x a)ᵀ * M.V x a * ((M.V i a)ᵀ * M.V i a)).trace
  sums 0 2 1; rw [mul_assoc, trace_mul_comm]; /-> x✝⁵ : X;  x✝⁴ : x✝⁵ ∈ univ;  x✝³ : X;  x✝² : x✝³ ∈ univ;  x✝¹ : X;  x✝ : x✝¹ ∈ univ  ⊢ ((M.V x✝³ x✝⁵)ᵀ * (M.V x✝³ x✝⁵ * (M.V x✝¹ x✝⁵)ᵀ) * M.V x✝¹ x✝⁵).trace = ((M.V x✝³ x✝⁵)ᵀ * M.V x✝³ x✝⁵ * ((M.V x✝¹ x✝⁵)ᵀ * M.V x✝¹ x✝⁵)).trace -/ simp only [mul_assoc]
lemma Z32 : ∑ a, ∑ b, ∑ c, dot (M.VV a b c) (M.SS a b c) = M.Z23 := by
  simp only [Z23, dot_tr, R, SS, VV, transpose_sum, Finset.mul_sum, sum_mul, trace_sum, transpose_mul, S_t]
  --> ⊢ ∑ x, ∑ x_1, ∑ c, ∑ i, (M.V x_1 x * (M.V c x)ᵀ * (M.S x c i * M.S x i x_1)).trace = ∑ x, ∑ b, ∑ x_1, ∑ i, (M.S x b i * M.V i x * ((M.V x_1 x)ᵀ * M.S x x_1 b)).trace
  sums 0 3 1 2; rw [← mul_assoc, trace_mul_comm, ← trace_transpose]
  --> x✝⁷ : X;  x✝⁶ : x✝⁷ ∈ univ;  x✝⁵ : X;  x✝⁴ : x✝⁵ ∈ univ;  x✝³ : X;  x✝² : x✝³ ∈ univ;  x✝¹ : X
  --> x✝ : x✝¹ ∈ univ
  --> ⊢ (M.S x✝⁷ x✝⁵ x✝³ * (M.V x✝³ x✝⁷ * (M.V x✝¹ x✝⁷)ᵀ * M.S x✝⁷ x✝¹ x✝⁵))ᵀ.trace = (M.S x✝⁷ x✝⁵ x✝¹ * M.V x✝¹ x✝⁷ * ((M.V x✝³ x✝⁷)ᵀ * M.S x✝⁷ x✝³ x✝⁵)).trace
  simp only [mul_assoc, transpose_mul, S_t, transpose_transpose]
lemma moms : M.K1.mom M.v1 0 = M.Z11 ∧ M.K1.mom M.v1 1 = M.Z12 ∧ M.K1.mom M.v1 2 = M.Z13 ∧
    M.K2.mom M.v2 0 = M.Z12 ∧ M.K2.mom M.v2 1 = M.Z22 ∧ M.K2.mom M.v2 2 = M.Z23 ∧
    M.K3.mom M.v3 0 = M.Z13 ∧ M.K3.mom M.v3 1 = M.Z23 ∧ M.K3.mom M.v3 2 = M.Z33 := by
  refine ⟨?_, ?_, ?_, .trans ?_ M.Z21, ?_, ?_, .trans ?_ M.Z31, .trans ?_ M.Z32, ?_⟩
  --> ⊢ M.K1.mom M.v1 0 = M.Z11
  all_goals
    simp only [Sys.mom0, Sys.mom1, Sys.mom2, sq]
    first | rw [sum1] | rw [sum2] | rw [sum3]
    try simp only [K1_v, K2_v, K3_v]
    rfl
end Mps

end E
end
end

section -- E.Cube

noncomputable section
namespace E
open Finset Classical

abbrev Lay := ℤ → ℤ → Col
def Good (x : Lay) : Prop := ∀ i j, x i j ≠ x (i + 1) j ∧ x i j ≠ x i (j + 1)
def Near (x y : Lay) : Prop := Good x ∧ Good y ∧ ∀ i j, x i j ≠ y i j
lemma good_smul (g : G) (x : Lay) : Good (g • x) ↔ Good x := by simp [Good]

variable (l : ℕ) (a b : ℤ) (α : Col) (n : ℕ) (β : Col) (m : ℕ) (γ : Col)
@[simps] def layer : Sys Lay where
  S := if n = 0 ∨ m = 0 then ∅ else Tor Col n β m γ
  T x y := if Near x y then 1 else 0
  symm x y := by simp only [Near, ne_comm (a := x _ _), and_left_comm]
  inv _ _ _ := if_congr (by simp [Near, good_smul]) rfl rfl
  mem δ x := by
    --> ⊢ (x ∈ if n = 0 ∨ m = 0 then ∅ else Tor Col n β m γ) → sh δ • x ∈ if n = 0 ∨ m = 0 then ∅ else Tor Col n β m γ
    rcases n with _ | n <;> rcases m with _ | m <;> simp +contextual [mem_tor, add_right_comm _ δ]
def mv : Equiv.Perm Lay where
  toFun x i j := x (i + a) (j + b) + α
  invFun x i j := x (i - a) (j - b) - α
  left_inv x := by simp
  right_inv x := by simp
@[simp] lemma mv_apply (x i j) : mv a b α x i j = x (i + a) (j + b) + α := rfl
def Cub : Finset (ℤ → Lay) := {c ∈ Cy (Tor Col n β m γ) l (mv a b α) | ∀ k, Near (c k) (c (k + 1))}
def Z3 : ℝ := (layer n β m γ).t l α

variable {l a b α n β m γ} [NeZero l] [NeZero n] [NeZero m]
@[simp high] lemma layer_tor : (layer n β m γ).S = Tor Col n β m γ := by simp [NeZero.ne]
lemma layer_nn (x y) : 0 ≤ (layer n β m γ).T x y := by simp only [layer_T]; /-> ⊢ 0 ≤ if Near x y then 1 else 0 -/ positivity
lemma layer_full : Full (layer n 0 m 0).S := by rw [layer_tor]; /-> ⊢ Full (Tor Col n 0 m 0) -/ exact full_univ.cyc.cyc
lemma near_mv (x y) : Near (mv a b α x) (mv a b α y) ↔ Near x y := by
  refine and_congr ?_ (and_congr ?_ ?_) <;>
  exact (Equiv.addRight a).forall_congr fun i => (Equiv.addRight b).forall_congr fun j => by
    simp [add_right_comm _ (1 : ℤ)]
lemma mv_mem {x} (h : x ∈ Tor Col n β m γ) : mv a b α x ∈ Tor Col n β m γ := by
  simp [mem_tor, add_right_comm _ (n : ℤ), add_right_comm _ (m : ℤ), mem_tor.1 h, add_right_comm _ α]
lemma mem_cub {c} : c ∈ Cub l a b α n β m γ ↔ (∀ k i j : ℤ, c (k + l) i j = c k (i + a) (j + b) + α) ∧
    (∀ k i j : ℤ, c k (i + n) j = c k i j + β) ∧ (∀ k i j : ℤ, c k i (j + m) = c k i j + γ) ∧
    ∀ k i j, c k i j ≠ c (k + 1) i j ∧ c k i j ≠ c k (i + 1) j ∧ c k i j ≠ c k i (j + 1) := by
  simp only [Cub, mem_filter, mem_cy, mem_tor, Near, Good, funext_iff, forall_and]
  simp only [mv_apply, Equiv.Perm.smul_def, sh_apply]; tauto
lemma tw_cub : (layer n β m γ).tw l (mv a b α) = (Cub l a b α n β m γ).card := by
  rw [Sys.tw_cy _ (by rw [layer_tor]; exact fun _ => mv_mem), layer_tor, Cub, ← sum_boole]
  --> ⊢ ∑ f ∈ Cy (Tor Col n β m γ) l (mv a b α), ∏ i ∈ range l, (layer n β m γ).T (f ↑i) (f (↑i + 1)) = ∑ x ∈ Cy (Tor Col n β m γ) l (mv a b α), if ∀ (k : ℤ), Near (x k) (x (k + 1)) then 1 else 0
  refine sum_congr rfl fun c h => ?_
  --> c : ℤ → Lay;  h : c ∈ Cy (Tor Col n β m γ) l (mv a b α)
  --> ⊢ ∏ i ∈ range l, (layer n β m γ).T (c ↑i) (c (↑i + 1)) = if ∀ (k : ℤ), Near (c k) (c (k + 1)) then 1 else 0
  simp only [layer_T, prod_boole, mem_range]
  --> ⊢ (if ∀ i < l, Near (c ↑i) (c (↑i + 1)) then 1 else 0) = if ∀ (k : ℤ), Near (c k) (c (k + 1)) then 1 else 0
  congr 1; apply propext; refine ⟨per_ind l (P := fun k => Near (c k) (c (k + 1))) ?_, fun h _ _ => h _⟩
  --> ⊢ ∀ (i : ℤ), Near (c (i + ↑l)) (c (i + ↑l + 1)) ↔ Near (c i) (c (i + 1))
  simp [add_right_comm _ (l : ℤ), mem_cy.1 h, near_mv]
lemma mv_zero : ⇑(mv 0 0 α) = (sh α • ·) := by ext; /-> x✝² : Lay;  x✝¹ x✝ : ℤ  ⊢ (mv 0 0 α) x✝² x✝¹ x✝ = (sh α • x✝²) x✝¹ x✝ -/ simp
lemma Z3_eq : Z3 l α n β m γ = (Cub l 0 0 α n β m γ).card := by rw [← tw_cub, mv_zero]; /-> ⊢ Z3 l α n β m γ = (layer n β m γ).tw l fun x => sh α • x -/ rfl
lemma Z3_nn : 0 ≤ Z3 l α n β m γ := by simp [Z3_eq]
lemma Z3_12 : Z3 l α n β m γ = Z3 n β l α m γ := by
  rw [Z3_eq, Z3_eq, card_nbij' (fun c k i => c i k) (fun c k i => c i k)] <;>
  exact fun c h => by simp [mem_cub, mem_cub.1 h]
lemma Z3_23 : Z3 l α n β m γ = Z3 l α m γ n β := by
  rw [Z3_eq, Z3_eq, card_nbij' (fun c k i j => c k j i) (fun c k i j => c k j i)] <;>
  exact fun c h => by simp [mem_cub, mem_cub.1 h]
lemma Z3_unit {u : Col} (hu : u ≠ 0) : Z3 l 0 n β m γ ≤ Z3 l 0 n (u * β) m (u * γ) := by
  rw [Z3_eq, Z3_eq, Nat.cast_le]
  --> ⊢ #(Cub l 0 0 0 n β m γ) ≤ #(Cub l 0 0 0 n (u * β) m (u * γ))
  exact card_le_card_of_injOn (fun c k i j => u * c k i j)
    (fun c h => by simp [mem_cub, mem_cub.1 h, hu, mul_add]) fun c _ d _ => by simp [funext_iff, hu]
lemma Z3_neg : Z3 l α n β m γ ≤ Z3 l α n β m (-γ) := by
  rw [Z3_eq, Z3_eq, Nat.cast_le]
  --> ⊢ #(Cub l 0 0 α n β m γ) ≤ #(Cub l 0 0 α n β m (-γ))
  refine card_le_card_of_injOn (fun c k i j => c k i (-j)) (fun c h => ?_)
    (Function.Involutive.injective fun c => by simp).injOn
  --> c : ℤ → Lay;  h : c ∈ ↑(Cub l 0 0 α n β m γ)
  --> ⊢ (fun c k i j => c k i (-j)) c ∈ ↑(Cub l 0 0 α n β m (-γ))
  have h := mem_cub.1 h
  --> h : (∀ (k i j : ℤ), c (k + ↑l) i j = c k (i + 0) (j + 0) + α) ∧ (∀ (k i j : ℤ), c k (i + ↑n) j = c k i j + β) ∧ (∀ (k i j : ℤ), c k i (j + ↑m) = c k i j + γ) ∧ ∀ (k i j : ℤ), c k i j ≠ c (k + 1) i j ∧ c k i j ≠ c k (i + 1) j ∧ c k i j ≠ c k i (j + 1)
  simp [mem_cub, h]
  --> ⊢ (∀ (k i j : ℤ), c k i (-↑m + -j) = c k i (-j) + -γ) ∧ ∀ (k i j : ℤ), ¬c k i (-j) = c k i (-1 + -j)
  exact ⟨fun k i j => by simp [eq_add_neg_iff_add_eq, ← h.2.2.1],
    fun k i j => by simpa using (h.2.2.2 k i (-1 + -j)).2.2.symm⟩

lemma per_mul {f : ℤ → Col} {n : ℤ} (h : ∀ i, f (i + n) = f i + γ) (i q : ℤ) : f (i + n * q) = f i + q * γ := by
  have : Function.Periodic (fun q : ℤ => f (i + n * q) - q * γ) 1 := fun q => by
    --> ⊢ (fun q => f (i + n * q) - ↑q * γ) (q + 1) = (fun q => f (i + n * q) - ↑q * γ) q
    simp [mul_add, ← add_assoc, h]; /-> ⊢ f (i + n * q) + γ - (↑q + 1) * γ = f (i + n * q) - ↑q * γ -/ ring
  simpa [sub_eq_iff_eq_add] using this.int_mul q 0
lemma tor_mul {x} (h : x ∈ Tor Col n β m γ) (i j p q : ℤ) : x (i + n * p) (j + m * q) = x i j + p * β + q * γ := by
  rw [per_mul ((mem_tor.1 h).2 _), per_mul (f := (x · j)) fun i => (mem_tor.1 h).1 i j]; /-> ⊢ x i j + ↑p * (toAddUnits β).1 + ↑q * (toAddUnits γ).1 = x i j + ↑p * β + ↑q * γ -/ rfl
lemma mv_congr {x} (h : x ∈ Tor Col n β m γ) (K : ℕ) (hK : K * β = 0 ∧ K * γ = 0) {a' b' : ℤ}
    (ha : a ≡ a' [ZMOD n * K]) (hb : b ≡ b' [ZMOD m * K]) : mv a b α x = mv a' b' α x := by
  obtain ⟨p, rfl⟩ := Int.modEq_iff_add_fac.1 ha
  --> p : ℤ;  ha : a ≡ a + ↑n * ↑K * p [ZMOD ↑n * ↑K]  ⊢ (mv a b α) x = (mv (a + ↑n * ↑K * p) b' α) x
  obtain ⟨q, rfl⟩ := Int.modEq_iff_add_fac.1 hb
  --> q : ℤ;  hb : b ≡ b + ↑m * ↑K * q [ZMOD ↑m * ↑K]
  --> ⊢ (mv a b α) x = (mv (a + ↑n * ↑K * p) (b + ↑m * ↑K * q) α) x
  ext i j; simp only [mv_apply, ← add_assoc, mul_assoc, tor_mul h]; push_cast
  --> i j : ℤ  ⊢ x (i + a) (j + b) + α = x (i + a) (j + b) + ↑K * ↑p * β + ↑K * ↑q * γ + α
  linear_combination -p * hK.1 - q * hK.2
lemma mv_grp {H : Type} [AddCommGroup H] (a b : H → ℕ) (K : ℕ) (hK : K * β = 0 ∧ K * γ = 0) (h0 : a 0 = 0 ∧ b 0 = 0)
    (ha : ∀ h k, a h + a k ≡ a (h + k) [MOD n * K]) (hb : ∀ h k, b h + b k ≡ b (h + k) [MOD m * K]) :
    (layer n β m γ).Grp fun h : H × Col => mv (a h.1) (b h.1) h.2 where
  mem h x := by rw [layer_tor]; /-> ⊢ x ∈ Tor Col n β m γ → (mv (↑(a h.1)) (↑(b h.1)) h.2) x ∈ Tor Col n β m γ -/ exact mv_mem
  zero x := by ext; /-> x✝¹ x✝ : ℤ  ⊢ (mv (↑(a 0.1)) (↑(b 0.1)) 0.2) x x✝¹ x✝ = x x✝¹ x✝ -/ simp [h0]
  inv := by simp [near_mv]
  add h k x hx := by
    --> ⊢ (mv (↑(a h.1)) (↑(b h.1)) h.2) ((mv (↑(a k.1)) (↑(b k.1)) k.2) x) = (mv (↑(a (h + k).1)) (↑(b (h + k).1)) (h + k).2) x
    refine .trans ?_ (mv_congr (layer_tor.le hx) K hK (Int.natCast_modEq_iff.2 (ha ..)) (Int.natCast_modEq_iff.2 (hb ..)))
    --> ⊢ … = (mv (↑(a h.1 + a k.1)) (↑(b h.1 + b k.1)) (h + k).2) x
    ext; /-> x✝¹ x✝ : ℤ  ⊢ (mv (↑(a h.1)) (↑(b h.1)) h.2) ((mv (↑(a k.1)) (↑(b k.1)) k.2) x) x✝¹ x✝ = … x x✝¹ x✝ -/ simp [add_assoc, add_comm k.2]

lemma tw_mv_le [Ev l] (a b : ℕ) : (layer n β m γ).tw l (mv a b α) ≤ Z3 l 0 n β m γ := by
  have hK : (7 : ℕ) * β = 0 ∧ (7 : ℕ) * γ = 0 := by rw [ZMod.natCast_self]; /-> ⊢ 0 * β = 0 ∧ 0 * γ = 0 -/ simp
  refine le_trans (sum_congr rfl fun x hx => ?_).ge ((mv_grp (H := ZMod (n * 7) × ZMod (m * 7)) (·.1.val) (·.2.val) 7 hK
    (by simp) (by simp [Nat.ModEq, ZMod.val_add]) (by simp [Nat.ModEq, ZMod.val_add])).tw_le ((a, b), α))
  --> x : Lay;  hx : x ∈ (layer n β m γ).S
  --> ⊢ (layer n β m γ).pw l x ((mv ↑((↑a, ↑b), α).1.1.val ↑((↑a, ↑b), α).1.2.val ((↑a, ↑b), α).2) x) = (layer n β m γ).pw l x ((mv (↑a) (↑b) α) x)
  congr 1
  --> ⊢ (mv ↑((↑a, ↑b), α).1.1.val ↑((↑a, ↑b), α).1.2.val ((↑a, ↑b), α).2) x = (mv (↑a) (↑b) α) x
  apply mv_congr (layer_tor.le hx) 7 hK <;> simp [Int.ModEq]

lemma halve [Ev n] (b : ℕ) : ∑ α, (layer (2 * n) 0 (2 * m) 0).tw 6 (mv n (m * b) α) ≤ ∑ α, Z3 12 α n 0 (2 * m) 0 := by
  rw [← Equiv.sum_comp (Equiv.mulLeft₀ (2 : Col) (by decide)) (Z3 _ · _ _ _ _)]
  --> ⊢ … ≤ ∑ i, Z3 12 ((Equiv.mulLeft₀ 2 ⋯) i) n 0 (2 * m) 0
  gcongr with α
  --> α : Col;  a✝ : α ∈ univ
  --> ⊢ (layer (2 * n) 0 (2 * m) 0).tw 6 ⇑(mv (↑n) (↑m * ↑b) α) ≤ Z3 12 ((Equiv.mulLeft₀ 2 ⋯) α) n 0 (2 * m) 0
  rw [Z3_12]
  --> ⊢ (layer (2 * n) 0 (2 * m) 0).tw 6 ⇑(mv (↑n) (↑m * ↑b) α) ≤ Z3 n 0 12 ((Equiv.mulLeft₀ 2 ⋯) α) (2 * m) 0
  refine le_trans ?_ (tw_mv_le (α := -α) 6 (m * b))
  --> ⊢ … ≤ (layer 12 ((Equiv.mulLeft₀ 2 ⋯) α) (2 * m) 0).tw n ⇑(mv (↑6) (↑(m * b)) (-α))
  rw [tw_cub, tw_cub, Nat.cast_le]
  --> ⊢ #(Cub 6 (↑n) (↑m * ↑b) α (2 * n) 0 (2 * m) 0) ≤ #(Cub n (↑6) (↑(m * b)) (-α) 12 ((Equiv.mulLeft₀ 2 ⋯) α) (2 * m) 0)
  refine card_le_card_of_injOn (fun c k i => c i k) (fun c h => ?_) (Function.Involutive.injective fun c => rfl).injOn
  --> c : ℤ → Lay;  h : c ∈ ↑(Cub 6 (↑n) (↑m * ↑b) α (2 * n) 0 (2 * m) 0)
  --> ⊢ (fun c k i => c i k) c ∈ ↑(Cub n (↑6) (↑(m * b)) (-α) 12 ((Equiv.mulLeft₀ 2 ⋯) α) (2 * m) 0)
  obtain ⟨h1, h2, h3, h4⟩ := mem_cub.1 h
  --> h1 : ∀ (k i j : ℤ), c (k + ↑6) i j = c k (i + ↑n) (j + ↑m * ↑b) + α
  --> h2 : ∀ (k i j : ℤ), c k (i + ↑(2 * n)) j = c k i j + 0
  --> h3 : ∀ (k i j : ℤ), c k i (j + ↑(2 * m)) = c k i j + 0
  --> h4 : ∀ (k i j : ℤ), c k i j ≠ c (k + 1) i j ∧ c k i j ≠ c k (i + 1) j ∧ c k i j ≠ c k i (j + 1)
  have h5 (k i j) := per_mul (h3 k i) j b
  --> h5 : ∀ (k i j : ℤ), c k i (j + ↑(2 * m) * ↑b) = c k i j + ↑↑b * 0
  simp [two_mul, add_mul, ← add_assoc] at h1 h2 h3 h5
  --> h1 : ∀ (k i j : ℤ), c (k + 6) i j = c k (i + ↑n) (j + ↑m * ↑b) + α
  --> h2 : ∀ (k i j : ℤ), c k (i + ↑n + ↑n) j = c k i j;  h3 : ∀ (k i j : ℤ), c k i (j + ↑m + ↑m) = c k i j
  --> h5 : ∀ (k i j : ℤ), c k i (j + ↑m * ↑b + ↑m * ↑b) = c k i j
  simp [mem_cub, two_mul, ← add_assoc, h1, h2, h3, h4, h5, show ∀ k : ℤ, k + 12 = k + 6 + 6 by omega]
lemma tw_23 : (layer n β m γ).tw l (mv a b α) = (layer m γ n β).tw l (mv b a α) := by
  rw [tw_cub, tw_cub, card_nbij' (fun c k i j => c k j i) (fun c k i j => c k j i)] <;>
  exact fun c h => by simp [mem_cub, mem_cub.1 h]

variable (n m) in
lemma half_grp : (layer (2 * n) 0 (2 * m) 0).Grp fun h : (Fin 2 × Fin 2) × Col =>
    mv (n * h.1.1 : ℕ) (m * h.1.2 : ℕ) h.2 := by
  apply mv_grp (H := Fin 2 × Fin 2) (n * ·.1) (m * ·.2) 1 <;> simp [Nat.ModEq, ← two_mul]
lemma half_le [Ev n] [Ev m] : (∑ h : (Fin 2 × Fin 2) × Col,
    (layer (2 * n) 0 (2 * m) 0).tw 6 (mv (n * h.1.1 : ℕ) (m * h.1.2 : ℕ) h.2)) / Fintype.card ((Fin 2 × Fin 2) × Col) ≤
    ((layer (2 * n) 0 (2 * m) 0).s 6 + (layer (2 * m) 0 n 0).s 12 + 2 * (layer (2 * n) 0 m 0).s 12) / 4 := by
  have a := halve (n := n) (m := m) 0
  --> a : ∑ α, (layer (2 * n) 0 (2 * m) 0).tw 6 ⇑(mv (↑n) (↑m * ↑0) α) ≤ ∑ α, Z3 12 α n 0 (2 * m) 0
  have b := halve (n := m) (m := n) 0
  --> b : ∑ α, (layer (2 * m) 0 (2 * n) 0).tw 6 ⇑(mv (↑m) (↑n * ↑0) α) ≤ ∑ α, Z3 12 α m 0 (2 * n) 0
  have c := halve (n := m) (m := n) 1
  --> c : ∑ α, (layer (2 * m) 0 (2 * n) 0).tw 6 ⇑(mv (↑m) (↑n * ↑1) α) ≤ ∑ α, Z3 12 α m 0 (2 * n) 0
  simp only [tw_23 (n := 2 * m), Z3_23 (n := n), Z3_23 (n := m)] at a b c
  --> a : ∑ α, (layer (2 * n) 0 (2 * m) 0).tw 6 ⇑(mv (↑n) (↑m * ↑0) α) ≤ ∑ x, Z3 12 x (2 * m) 0 n 0
  --> b : ∑ x, (layer (2 * n) 0 (2 * m) 0).tw 6 ⇑(mv (↑n * ↑0) (↑m) x) ≤ ∑ x, Z3 12 x (2 * n) 0 m 0
  --> c : ∑ x, (layer (2 * n) 0 (2 * m) 0).tw 6 ⇑(mv (↑n * ↑1) (↑m) x) ≤ ∑ x, Z3 12 x (2 * n) 0 m 0
  simp [Fintype.sum_prod_type, Sys.s, Z3, Sys.t, mv_zero] at a b c ⊢
  --> a : ∑ x, (layer (2 * n) 0 (2 * m) 0).tw 6 ⇑(mv (↑n) 0 x) ≤ ∑ x, (layer (2 * m) 0 n 0).tw 12 fun x_1 => sh x • x_1
  --> b : ∑ x, (layer (2 * n) 0 (2 * m) 0).tw 6 ⇑(mv 0 (↑m) x) ≤ ∑ x, (layer (2 * n) 0 m 0).tw 12 fun x_1 => sh x • x_1
  --> c : ∑ x, (layer (2 * n) 0 (2 * m) 0).tw 6 ⇑(mv (↑n) (↑m) x) ≤ ∑ x, (layer (2 * n) 0 m 0).tw 12 fun x_1 => sh x • x_1
  --> ⊢ (long)
  linarith

def QA (β γ : Col) : ℝ :=
  (∑ p : Fin 42, ∑ q : Fin 21, ∑ α, (layer 6 β 6 γ).tw 4 (mv (p : ℕ) (p + 2 * q : ℕ) α)) / 6174
lemma rad_QA : (layer 6 β 6 γ).rad ^ 4 ≤ QA β γ := by
  have g := mv_grp (n := 6) (m := 6) (β := β) (γ := γ) (H := Fin 42 × Fin 21) (·.1) (fun h => h.1 + 2 * h.2) 7
    (by rw [ZMod.natCast_self]; simp) (by simp) (by simp [Nat.ModEq, Fin.val_add])
    (by intro h k; simp only [Nat.ModEq, Prod.fst_add, Prod.snd_add, Fin.val_add]; /-> h k : Fin 42 × Fin 21  ⊢ (↑h.1 + 2 * ↑h.2 + (↑k.1 + 2 * ↑k.2)) % (6 * 7) = ((↑h.1 + ↑k.1) % 42 + 2 * ((↑h.2 + ↑k.2) % 21)) % (6 * 7) -/ omega)
  --> g : (layer 6 β 6 γ).Grp fun h => ⇑(mv (↑↑h.1.1) (↑(↑h.1.1 + 2 * ↑h.1.2)) h.2)
  refine (pow_le_pow_left₀ (Sys.rad_nn _) (g.perron layer_nn) 4).trans (g.rad_le.trans_eq ?_)
  --> ⊢ (∑ h, (layer 6 β 6 γ).tw 4 ⇑(mv (↑↑h.1.1) (↑(↑h.1.1 + 2 * ↑h.1.2)) h.2)) / ↑(Fintype.card ((Fin 42 × Fin 21) × Col)) = QA β γ
  simp only [QA, Fintype.sum_prod_type]; /-> ⊢ (∑ x, ∑ x_1, ∑ x_2, (layer 6 β 6 γ).tw 4 ⇑(mv (↑↑x) (↑(↑x + 2 * ↑x_1)) x_2)) / … = (∑ p, ∑ q, ∑ α, (layer 6 β 6 γ).tw 4 ⇑(mv (↑↑p) (↑(↑p + 2 * ↑q)) α)) / 6174 -/ simp

/-! Slabs -/
variable (hv : Prop) (W : Face (Col × Col)) (k : ℕ) {X : Type} [MulAction G X] [Fintype X]
def Valid (v : ℕ → Col) : Prop := (∀ l < k, v (l + 1) ≠ v (l + 2)) ∧ (hv → v 0 ≠ v 1) ∧ (hv → v (k + 2) ≠ v (k + 1))
structure Slab (A : Face X) where
  d : X → ℕ → Col
  adj : X → X → Prop
  adj_iff : ∀ a b, adj a b ↔ ∀ l < k + 3, d a l ≠ d b l
  eqv : ∀ (g : G) a, ∀ l < k + 3, d (g • a) l = g (d a l)
  inj : ∀ a b, (∀ l < k + 3, d a l = d b l) → a = b
  val : ∀ a, Valid hv k (d a)
  sur : ∀ v, Valid hv k v → ∃ a, ∀ l < k + 3, d a l = v l
  w : ∀ a b c e, A.w a b c e = if adj a b ∧ adj a c ∧ adj b e ∧ adj c e then
    W.w (d a 0, d a 1) (d b 0, d b 1) (d c 0, d c 1) (d e 0, d e 1) *
    W.w (d a (k + 2), d a (k + 1)) (d b (k + 2), d b (k + 1)) (d c (k + 2), d c (k + 1)) (d e (k + 2), d e (k + 1)) else 0

variable (n β m γ)
def ker (y x : Lay) : ℝ :=
  if Good y ∧ Good x ∧ ∀ i j, hv → y i j ≠ x i j then W.wt n m fun i j => (y i j, x i j) else 0
def psi (x : Lay) : ℝ := ∑ y ∈ Tor Col n β m γ, ker n m hv W y x
def stack (x : ℕ → Lay) : ℝ := ker n m hv W (x 0) (x 1) * ker n m hv W (x (k + 2)) (x (k + 1)) *
  ∏ l ∈ range k, (layer n β m γ).T (x (l + 1)) (x (l + 2))
variable {n β m γ hv W k} {A : Face X} (s : Slab hv W k A)

lemma Slab.wt {f} (hf : f ∈ Tor X n β m γ) {x : ℕ → Lay} (hx : ∀ l < k + 3, x l = fun i j => s.d (f i j) l) :
    A.wt n m f = stack n β m γ hv W k x := by
  have v (i j) := s.val (f i j)
  --> v : ∀ (i j : ℤ), Valid hv k (s.d (f i j))
  by_cases h : ∀ l < k + 3, Good (x l)
  --> h : ∀ l < k + 3, Good (x l)
  · have a (i j) : s.adj (f i j) (f (i + 1) j) ∧ s.adj (f i j) (f i (j + 1)) := by
      simp only [s.adj_iff, ← forall_and]; /-> ⊢ ∀ x < k + 3, s.d (f i j) x ≠ s.d (f (i + 1) j) x ∧ s.d (f i j) x ≠ s.d (f i (j + 1)) x -/ exact fun l hl => (hx l hl ▸ h l hl) i j
    rw [stack, prod_eq_one, ker, ker, if_pos, if_pos]
    --> ⊢ A.wt n m f = ((W.wt n m fun i j => (x 0 i j, x 1 i j)) * W.wt n m fun i j => (x (k + 2) i j, x (k + 1) i j)) * 1
    · simp [Face.wt, s.w, a, prod_mul_distrib, hx]
    --> ⊢ Good (x (k + 2)) ∧ Good (x (k + 1)) ∧ ∀ (i j : ℤ), hv → x (k + 2) i j ≠ x (k + 1) i j
    · simp [h]; /-> ⊢ ∀ (i j : ℤ), hv → ¬x (k + 2) i j = x (k + 1) i j -/ simpa [hx] using fun i j => (v i j).2.2
    --> ⊢ Good (x 0) ∧ Good (x 1) ∧ ∀ (i j : ℤ), hv → x 0 i j ≠ x 1 i j
    · simp [h]; /-> ⊢ ∀ (i j : ℤ), hv → ¬x 0 i j = x 1 i j -/ simpa [hx] using fun i j => (v i j).2.1
    --> ⊢ ∀ x_1 ∈ range k, (layer n β m γ).T (x (x_1 + 1)) (x (x_1 + 2)) = 1
    · simp only [mem_range]
      --> ⊢ ∀ x_1 < k, (layer n β m γ).T (x (x_1 + 1)) (x (x_1 + 2)) = 1
      refine fun l hl => if_pos ⟨h _ (by omega), h _ (by omega), ?_⟩
      --> l : ℕ;  hl : l < k  ⊢ ∀ (i j : ℤ), x (l + 1) i j ≠ x (l + 2) i j
      rw [hx _ (by omega), hx _ (by omega)]; /-> ⊢ ∀ (i j : ℤ), (fun i j => s.d (f i j) (l + 1)) i j ≠ (fun i j => s.d (f i j) (l + 2)) i j -/ exact fun i j => (v i j).1 l hl
  --> h : ¬∀ l < k + 3, Good (x l)
  · trans 0 <;> contrapose! h <;> intro l hl
    --> h : A.wt n m f ≠ 0;  l : ℕ;  hl : l < k + 3  ⊢ Good (x l)
    · intro i j
      --> i j : ℤ  ⊢ x l i j ≠ x l (i + 1) j ∧ x l i j ≠ x l i (j + 1)
      have := (ite_ne_right_iff.1 (s.w .. ▸ A.wt_ne hf h i j)).1
      --> this : s.adj (f i j) (f i (j + 1)) ∧ s.adj (f i j) (f (i + 1) j) ∧ s.adj (f i (j + 1)) (f (i + 1) (j + 1)) ∧ s.adj (f (i + 1) j) (f (i + 1) (j + 1))
      simp only [s.adj_iff] at this; /-> this : (∀ l < k + 3, s.d (f i j) l ≠ s.d (f i (j + 1)) l) ∧ (∀ l < k + 3, s.d (f i j) l ≠ s.d (f (i + 1) j) l) ∧ (∀ l < k + 3, s.d (f i (j + 1)) l ≠ s.d (f (i + 1) (j + 1)) l) ∧ ∀ l < k + 3, s.d (f (i + 1) j) l ≠ s.d (f (i + 1) (j + 1)) l -/ simp [hx, hl, this]
    --> h : 0 ≠ stack n β m γ hv W k x;  l : ℕ;  hl : l < k + 3  ⊢ Good (x l)
    · replace h := h.symm
      --> h : stack n β m γ hv W k x ≠ 0
      simp only [stack, mul_ne_zero_iff, ker, ite_ne_right_iff, prod_ne_zero_iff, layer_T, mem_range] at h
      --> h : (((Good (x 0) ∧ Good (x 1) ∧ ∀ (i j : ℤ), hv → x 0 i j ≠ x 1 i j) ∧ (W.wt n m fun i j => (x 0 i j, x 1 i j)) ≠ 0) ∧ (Good (x (k + 2)) ∧ Good (x (k + 1)) ∧ ∀ (i j : ℤ), hv → x (k + 2) i j ≠ x (k + 1) i j) ∧ (W.wt n m fun i j => (x (k + 2) i j, x (k + 1) i j)) ≠ 0) ∧ ∀ a < k, Near (x (a + 1)) (x (a + 2)) ∧ 1 ≠ 0
      obtain rfl | rfl | rfl | c : l = 0 ∨ l = k + 1 ∨ l = k + 2 ∨ l - 1 < k ∧ l - 1 + 1 = l := by omega
      --> ⊢ Good (x 0)
      exacts [h.1.1.1.1, h.1.2.1.2.1, h.1.2.1.1, c.2 ▸ (h.2 _ c.1).1.1]

include s in
lemma Slab.eq (hk : k ≤ 2) : (A.row n β).t m γ = (layer n β m γ).mom (psi n β m γ hv W) k := by
  rw [A.swap m γ, A.t_eq]
  --> ⊢ ∑ f ∈ Tor X n β m γ, A.wt n m f = (layer n β m γ).mom (psi n β m γ hv W) k
  trans ∑ x ∈ Fintype.piFinset fun _ : Fin (k + 3) => Tor Col n β m γ, stack n β m γ hv W k fun l => x (.ofNat (k + 3) l)
  --> ⊢ ∑ f ∈ Tor X n β m γ, A.wt n m f = ∑ x ∈ Fintype.piFinset fun x => Tor Col n β m γ, stack n β m γ hv W k fun l => x (Fin.ofNat (k + 3) l)
  · refine sum_of_injOn (fun f l i j => s.d (f i j) l) (fun f _ g _ h => ?_) (fun f h => ?_) (fun x hx h => ?_)
      fun f h => s.wt h fun l hl => by simp [Nat.mod_eq_of_lt hl]
    --> f : ℤ → ℤ → X;  x✝¹ : f ∈ ↑(Tor X n β m γ);  g : ℤ → ℤ → X;  x✝ : g ∈ ↑(Tor X n β m γ)
    --> h : (fun f l i j => s.d (f i j) ↑l) f = (fun f l i j => s.d (f i j) ↑l) g  ⊢ f = g
    · ext i j; /-> i j : ℤ  ⊢ f i j = g i j -/ exact s.inj _ _ fun l hl => congrFun₃ h ⟨l, hl⟩ i j
    --> f : ℤ → ℤ → X;  h : f ∈ ↑(Tor X n β m γ)
    --> ⊢ (fun f l i j => s.d (f i j) ↑l) f ∈ ↑(Fintype.piFinset fun x => Tor Col n β m γ)
    · simp [mem_tor, mem_tor.1 h, s.eqv]
    --> x : Fin (k + 3) → ℤ → ℤ → Col;  hx : x ∈ Fintype.piFinset fun x => Tor Col n β m γ
    --> h : x ∉ (fun f l i j => s.d (f i j) ↑l) '' ↑(Tor X n β m γ)
    --> ⊢ (stack n β m γ hv W k fun l => x (Fin.ofNat (k + 3) l)) = 0
    · contrapose! h
      --> h : (stack n β m γ hv W k fun l => x (Fin.ofNat (k + 3) l)) ≠ 0
      --> ⊢ x ∈ (fun f l i j => s.d (f i j) ↑l) '' ↑(Tor X n β m γ)
      simp only [stack, mul_ne_zero_iff, ker, ite_ne_right_iff, prod_ne_zero_iff, layer_T, mem_range] at h
      choose f hf using fun i j => s.sur (fun l => x (.ofNat (k + 3) l) i j)
        ⟨fun l hl => (h.2 l hl).1.2.2 i j, h.1.1.1.2.2 i j, h.1.2.1.2.2 i j⟩
      --> f : ℤ → ℤ → X;  hf : ∀ (i j : ℤ), ∀ l < k + 3, s.d (f i j) l = x (Fin.ofNat (k + 3) l) i j
      simp [mem_tor] at hx
      --> hx : ∀ (a : Fin (k + 3)), (∀ (i j : ℤ), x a (i + ↑n) j = x a i j + β) ∧ ∀ (i j : ℤ), x a i (j + ↑m) = x a i j + γ
      refine ⟨f, mem_tor.2 ?_, by ext; /-> x✝² : Fin (k + 3);  x✝¹ x✝ : ℤ  ⊢ (fun f l i j => s.d (f i j) ↑l) f x✝² x✝¹ x✝ = x x✝² x✝¹ x✝ -/ simp [hf]⟩
      --> ⊢ (∀ (i j : ℤ), f (i + ↑n) j = sh β • f i j) ∧ ∀ (i j : ℤ), f i (j + ↑m) = sh γ • f i j
      constructor <;> exact fun i j => s.inj _ _ fun l hl => by simp [hf, hl, s.eqv, hx]
  --> ⊢ (∑ x ∈ Fintype.piFinset fun x => Tor Col n β m γ, stack n β m γ hv W k fun l => x (Fin.ofNat (k + 3) l)) = …
  · simp only [Sys.mom, layer_tor, psi]
    --> ⊢ … = ∑ x ∈ Tor Col n β m γ, (∑ y ∈ Tor Col n β m γ, ker n m hv W y x) * ∑ y ∈ Tor Col n β m γ, (layer n β m γ).pw k x y * ∑ y_1 ∈ Tor Col n β m γ, ker n m hv W y_1 y
    interval_cases k <;> simp only [sum_pi_cons, stack, prod_range_succ, Sys.pw] <;>
      simp +contextual [-layer_T] <;> simp only [sum_mul] <;> simp only [mul_sum]
    --> s : Slab hv W 0 A;  hk : 0 ≤ 2
    --> ⊢ ∑ x ∈ Tor Col n β m γ, ∑ x_1 ∈ Tor Col n β m γ, ∑ x_2 ∈ Tor Col n β m γ, ker n m hv W x (Fin.cons x (Fin.cons x_1 (Fin.cons x_2 default)) ↑1) * ker n m hv W (Fin.cons x (Fin.cons x_1 (Fin.cons x_2 default)) 2) (Fin.cons x (Fin.cons x_1 (Fin.cons x_2 default)) ↑1) = ∑ x ∈ Tor Col n β m γ, ∑ x_1 ∈ Tor Col n β m γ, ∑ i ∈ Tor Col n β m γ, ker n m hv W x_1 x * ker n m hv W i x
    · sums 1 0 2; /-> x✝⁵ : ℤ → ℤ → Col;  x✝⁴ : x✝⁵ ∈ Tor Col n β m γ;  x✝³ : ℤ → ℤ → Col;  x✝² : x✝³ ∈ Tor Col n β m γ;  x✝¹ : ℤ → ℤ → Col;  x✝ : x✝¹ ∈ Tor Col n β m γ  ⊢ ker n m hv W x✝³ (Fin.cons x✝³ (Fin.cons x✝⁵ (Fin.cons x✝¹ default)) ↑1) * ker n m hv W (Fin.cons x✝³ (Fin.cons x✝⁵ (Fin.cons x✝¹ default)) 2) (Fin.cons x✝³ (Fin.cons x✝⁵ (Fin.cons x✝¹ default)) ↑1) = ker n m hv W x✝³ x✝⁵ * ker n m hv W x✝¹ x✝⁵ -/ rfl
    --> s : Slab hv W 1 A;  hk : 1 ≤ 2  ⊢ (long)
    · sums 1 0 2 3; /-> x✝⁷ : ℤ → ℤ → Col;  x✝⁶ : x✝⁷ ∈ Tor Col n β m γ;  x✝⁵ : ℤ → ℤ → Col;  x✝⁴ : x✝⁵ ∈ Tor Col n β m γ;  x✝³ : ℤ → ℤ → Col;  x✝² : x✝³ ∈ Tor Col n β m γ;  x✝¹ : ℤ → ℤ → Col;  x✝ : x✝¹ ∈ Tor Col n β m γ  ⊢ (long) -/ exact (mul_right_comm ..).trans (mul_assoc ..)
    --> s : Slab hv W 2 A;  hk : 2 ≤ 2  ⊢ (long)
    · sums 1 0 3 2 4; /-> x✝⁹ : ℤ → ℤ → Col;  x✝⁸ : x✝⁹ ∈ Tor Col n β m γ;  x✝⁷ : ℤ → ℤ → Col;  x✝⁶ : x✝⁷ ∈ Tor Col n β m γ;  x✝⁵ : ℤ → ℤ → Col;  x✝⁴ : x✝⁵ ∈ Tor Col n β m γ;  x✝³ : ℤ → ℤ → Col;  x✝² : x✝³ ∈ Tor Col n β m γ;  x✝¹ : ℤ → ℤ → Col;  x✝ : x✝¹ ∈ Tor Col n β m γ  ⊢ (long) -/ exact (mul_right_comm ..).trans (mul_assoc ..)

lemma prod_shift {f : ℤ → ℝ} (h : ∀ i : ℤ, f (i + n) = f i) (a : ℤ) : ∏ i ∈ range n, f (i + a) = ∏ i ∈ range n, f i := by
  have : Function.Periodic (fun a : ℤ => ∏ i ∈ range n, f (i + a)) 1 := fun a => by
    --> ⊢ (fun a => ∏ i ∈ range n, f (↑i + a)) (a + 1) = (fun a => ∏ i ∈ range n, f (↑i + a)) a
    obtain ⟨n, rfl⟩ := Nat.exists_eq_add_one_of_ne_zero (NeZero.ne n)
    --> h : ∀ (i : ℤ), f (i + ↑(n + 1)) = f i
    --> ⊢ (fun a => ∏ i ∈ range (n + 1), f (↑i + a)) (a + 1) = (fun a => ∏ i ∈ range (n + 1), f (↑i + a)) a
    beta_reduce; rw [prod_range_succ, prod_range_succ', ← h (_ + a)]; push_cast; /-> ⊢ (∏ x ∈ range n, f (↑x + (a + 1))) * f (↑n + (a + 1)) = (∏ x ∈ range n, f (↑x + 1 + a)) * f (0 + a + (↑n + 1)) -/ simp only [add_comm, add_left_comm, add_zero]
  simpa using this.int_mul a 0
lemma psi_inv {x} (hx : x ∈ Tor Col n β m γ) : psi n β m γ hv W (mv a b α x) = psi n β m γ hv W x := by
  refine (sum_equiv (mv a b α) (fun y => ⟨mv_mem, fun k => ?_⟩) fun y hy => ?_).symm
  --> y : Lay;  k : (mv a b α) y ∈ Tor Col n β m γ  ⊢ y ∈ Tor Col n β m γ
  · simpa using (mv a b α).perm_symm_on_of_perm_on_finset (fun _ => mv_mem) k
  --> y : Lay;  hy : y ∈ Tor Col n β m γ  ⊢ ker n m hv W y x = ker n m hv W ((mv a b α) y) ((mv a b α) x)
  refine (if_congr ?_ ?_ rfl).symm
  --> ⊢ (Good ((mv a b α) y) ∧ Good ((mv a b α) x) ∧ ∀ (i j : ℤ), hv → (mv a b α) y i j ≠ (mv a b α) x i j) ↔ Good y ∧ Good x ∧ ∀ (i j : ℤ), hv → y i j ≠ x i j
  · refine and_congr ?_ (and_congr ?_ ?_) <;>
    exact (Equiv.addRight a).forall_congr fun i => (Equiv.addRight b).forall_congr fun j => by
      simp [add_right_comm _ (1 : ℤ)]
  --> ⊢ (W.wt n m fun i j => ((mv a b α) y i j, (mv a b α) x i j)) = W.wt n m fun i j => (y i j, x i j)
  have e (δ a b c d e f g h) : W.w (a + δ, b + δ) (c + δ, d + δ) (e + δ, f + δ) (g + δ, h + δ) = _ :=
    W.inv (sh δ) (a, b) (c, d) (e, f) (g, h)
  --> e : ∀ (δ a b c d e f g h : Col), W.w (a + δ, b + δ) (c + δ, d + δ) (e + δ, f + δ) (g + δ, h + δ) = W.w (a, b) (c, d) (e, f) (g, h)
  let w (i j) := W.w (y i j, x i j) (y i (j + 1), x i (j + 1)) (y (i + 1) j, x (i + 1) j) (y (i + 1) (j + 1), x (i + 1) (j + 1))
  refine .trans (prod_congr rfl fun i _ => .trans ?_ (prod_shift (f := w _) ?_ b))
    (prod_shift (f := fun i => ∏ j ∈ range m, w i j) ?_ a)
  --> i : ℕ;  x✝ : i ∈ range n
  --> ⊢ ∏ j ∈ range m, W.w ((fun i j => …) ↑i ↑j) ((fun i j => ((mv a b α) y i j, (mv a b α) x i j)) (↑i) (↑j + 1)) ((fun i j => ((mv a b α) y i j, (mv a b α) x i j)) (↑i + 1) ↑j) ((fun i j => ((mv a b α) y i j, (mv a b α) x i j)) (↑i + 1) (↑j + 1)) = ∏ i_1 ∈ range m, w (↑i + a) (↑i_1 + b)
  · simp [w, e, add_right_comm _ (1 : ℤ)]
  --> i : ℕ;  x✝ : i ∈ range n  ⊢ ∀ (i_1 : ℤ), w (↑i + a) (i_1 + ↑m) = w (↑i + a) i_1
  all_goals simp [w, e, add_right_comm _ (n : ℤ), add_right_comm _ (m : ℤ), mem_tor.1 hx, mem_tor.1 hy]
omit [NeZero m] in
lemma Face.grp (A : Face X) (k : ℕ) [NeZero k] (c : Col) (e : n = 2 * k) (z : c * k = -1) :
    (A.row n γ).Grp fun (h : Fin k × Col) f i => sh (h.2 + c * h.1.1 * γ) • f (i + 2 * h.1.1) where
  mem h f a := by simp [mem_cyc, add_right_comm _ (n : ℤ), mem_cyc.1 a, sh_comm γ]
  zero := by simp
  add h g f a := by
    --> ⊢ (fun i => sh (h.2 + c * ↑↑h.1 * γ) • (fun i => sh (g.2 + c * ↑↑g.1 * γ) • f (i + 2 * ↑↑g.1)) (i + 2 * ↑↑h.1)) = fun i => sh ((h + g).2 + c * ↑↑(h + g).1 * γ) • f (i + 2 * ↑↑(h + g).1)
    ext i; simp only [Prod.fst_add, Fin.val_add_eq_ite, smul_smul, ← sh_add]; split_ifs with l
    --> i : ℤ;  l : k ≤ ↑h.1 + ↑g.1
    --> ⊢ sh (h.2 + c * ↑↑h.1 * γ + (g.2 + c * ↑↑g.1 * γ)) • f (i + 2 * ↑↑h.1 + 2 * ↑↑g.1) = sh ((h + g).2 + c * ↑(↑h.1 + ↑g.1 - k) * γ) • f (i + 2 * ↑(↑h.1 + ↑g.1 - k))
    · rw [show i + 2 * h.1.1 + 2 * g.1.1 = i + 2 * (h.1.1 + g.1.1 - k : ℕ) + n by omega, (mem_cyc.1 a).2, smul_smul, ← sh_add]
      --> ⊢ sh (h.2 + c * ↑↑h.1 * γ + (g.2 + c * ↑↑g.1 * γ) + γ) • f (i + 2 * ↑(↑h.1 + ↑g.1 - k)) = …
      congr 2; simp [l]; /-> ⊢ h.2 + c * ↑↑h.1 * γ + (g.2 + c * ↑↑g.1 * γ) + γ = h.2 + g.2 + c * (↑↑h.1 + ↑↑g.1 - ↑k) * γ -/ linear_combination γ * z
    --> i : ℤ;  l : ¬k ≤ ↑h.1 + ↑g.1
    --> ⊢ sh (h.2 + c * ↑↑h.1 * γ + (g.2 + c * ↑↑g.1 * γ)) • f (i + 2 * ↑↑h.1 + 2 * ↑↑g.1) = sh ((h + g).2 + c * ↑(↑h.1 + ↑g.1) * γ) • f (i + 2 * ↑(↑h.1 + ↑g.1))
    · simp; /-> ⊢ … = sh (h.2 + g.2 + c * (↑↑h.1 + ↑↑g.1) * γ) • f (i + 2 * (↑↑h.1 + ↑↑g.1)) -/ ring_nf
  inv h x y a b := by
    --> ⊢ ((A.row n γ).T (fun i => sh (h.2 + c * ↑↑h.1 * γ) • x (i + 2 * ↑↑h.1)) fun i => sh (h.2 + c * ↑↑h.1 * γ) • y (i + 2 * ↑↑h.1)) = (A.row n γ).T x y
    refine .trans ?_ (prod_shift (f := fun i => A.w (x i) (x (i + 1)) (y i) (y (i + 1))) ?_ (2 * h.1.1))
    --> ⊢ … = ∏ i ∈ range n, A.w (x (↑i + 2 * ↑↑h.1)) (x (↑i + 2 * ↑↑h.1 + 1)) (y (↑i + 2 * ↑↑h.1)) (y (↑i + 2 * ↑↑h.1 + 1))
    · simp [A.inv, add_right_comm _ (1 : ℤ)]
    --> ⊢ ∀ (i : ℤ), A.w (x (i + ↑n)) (x (i + ↑n + 1)) (y (i + ↑n)) (y (i + ↑n + 1)) = A.w (x i) (x (i + 1)) (y i) (y (i + 1))
    · simp [A.inv, add_right_comm _ (n : ℤ), mem_cyc.1 a, mem_cyc.1 b]

-- Left out here: 8 repetitive declarations (pid_ok, pe_ok, gi_ok, …, TW_ok).
end E
namespace E
open Finset Numerics






… (24 more lines like those above)

macro "abs_lin" : tactic => `(tactic| (rw [abs_le]; constructor <;> linarith))
abbrev Γ := G × Multiplicative (ZMod 2)
def enc (g : Γ) : ℕ := 2 * pid (g.1 0).val (g.1 1).val (g.1 2).val (g.1 3).val (g.1 4).val (g.1 5).val (g.1 6).val + g.2.toAdd.val
lemma enc_mod (g : Γ) : enc g % 2 = g.2.toAdd.val := by have := g.2.toAdd.val_lt; rw [enc]; /-> this : (Multiplicative.toAdd g.2).val < 2  ⊢ (2 * pid (ZMod.val (g.1 0)) (ZMod.val (g.1 1)) (ZMod.val (g.1 2)) (ZMod.val (g.1 3)) (ZMod.val (g.1 4)) (ZMod.val (g.1 5)) (ZMod.val (g.1 6)) + (Multiplicative.toAdd g.2).val) % 2 = (Multiplicative.toAdd g.2).val -/ omega
lemma enc_mul2 (g h : Γ) : enc (g * h) % 2 = (enc g + enc h) % 2 := by
  rw [Nat.add_mod]; simp only [enc_mod]; /-> ⊢ (Multiplicative.toAdd (g * h).2).val = ((Multiplicative.toAdd g.2).val + (Multiplicative.toAdd h.2).val) % 2 -/ exact ZMod.val_add ..
@[simp] lemma val_inj {x y : Col} : x.val = y.val ↔ x = y := (ZMod.val_injective 7).eq_iff
@[simp] lemma ite_one {p : Prop} {_ : Decidable p} {n : ℕ} : (if p then n else 0) = 1 ↔ p ∧ n = 1 := by grind
@[simp] lemma junk_ne (u : ℕ) : u % 8 ≠ 9 := by omega
lemma half_lt (w i) : half w i < 4294967296 := by unfold half; split <;> omega
lemma half_le32 (w i) : half w i ≤ 4294967295 := by have := half_lt w i; /-> this : half w i < 4294967296 -/ omega
lemma dm {n b : ℕ} (h : b < n) (a : ℕ) : (a * n + b) / n = a ∧ (a * n + b) % n = b := by
  rw [Nat.div_mod_unique (by omega)]; exact ⟨by ring, h⟩
lemma idx_lt {a b m n : ℕ} (h : a < m) (k : b < n) : a * n + b < m * n := by nlinarith
lemma sum_chunk (f : ℕ → ℝ) (n h : ℕ) :
    ∑ y ∈ range (n / 16 + 1), ∑ x ∈ range (min 16 (n - y * 16)), f (h + y * 16 + x) = ∑ x ∈ range n, f (h + x) := by
  trans ∑ x ∈ range (min ((n / 16 + 1) * 16) n), f (h + x)
  --> ⊢ … = ∑ x ∈ range (min ((n / 16 + 1) * 16) n), f (h + x)
  · induction n / 16 + 1 with
    --> ⊢ ∑ y ∈ range 0, ∑ x ∈ range (min 16 (n - y * 16)), f (h + y * 16 + x) = ∑ x ∈ range (min (0 * 16) n), f (h + x)
    | zero => simp
    | succ q ih =>
      --> q : ℕ
      --> ih : ∑ y ∈ range q, ∑ x ∈ range (min 16 (n - y * 16)), f (h + y * 16 + x) = ∑ x ∈ range (min (q * 16) n), f (h + x)
      --> ⊢ ∑ y ∈ range (q + 1), … = ∑ x ∈ range (min ((q + 1) * 16) n), f (h + x)
      rw [sum_range_succ, ih, show min ((q + 1) * 16) n = min (q * 16) n + min 16 (n - q * 16) by omega, sum_range_add]
      --> ⊢ ∑ x ∈ range (min (q * 16) n), f (h + x) + ∑ x ∈ range (min 16 (n - q * 16)), f (h + q * 16 + x) = ∑ x ∈ range (min (q * 16) n), f (h + x) + ∑ x ∈ range (min 16 (n - q * 16)), f (h + (min (q * 16) n + x))
      congr! 3 with x hx; rw [mem_range] at hx; /-> x : ℕ;  hx : x < min 16 (n - q * 16)  ⊢ h + q * 16 + x = h + (min (q * 16) n + x) -/ omega
  --> ⊢ ∑ x ∈ range (min ((n / 16 + 1) * 16) n), f (h + x) = ∑ x ∈ range n, f (h + x)
  · congr 2; /-> ⊢ min ((n / 16 + 1) * 16) n = n -/ omega
variable [Ok]
lemma enc_spec (g : Γ) : enc g < 10080 ∧ ∀ x : Col, pe (enc g / 2) x.val = (g.1 x).val := by
  have a := (pid_ok _ (g.1 0).val_lt _ (g.1 1).val_lt _ (g.1 2).val_lt _ (g.1 3).val_lt _ (g.1 4).val_lt _ (g.1 5).val_lt _ (g.1 6).val_lt).resolve_left (by simp +decide)
  --> a : pidOk (pid (ZMod.val (g.1 0)) (ZMod.val (g.1 1)) (ZMod.val (g.1 2)) (ZMod.val (g.1 3)) (ZMod.val (g.1 4)) (ZMod.val (g.1 5)) (ZMod.val (g.1 6))) (ZMod.val (g.1 0)) (ZMod.val (g.1 1)) (ZMod.val (g.1 2)) (ZMod.val (g.1 3)) (ZMod.val (g.1 4)) (ZMod.val (g.1 5)) (ZMod.val (g.1 6)) = 1
  have := g.2.toAdd.val_lt
  --> this : (Multiplicative.toAdd g.2).val < 2
  rw [pidOk, ite_one, show pid _ _ _ _ _ _ _ = enc g / 2 by rw [enc, Nat.mul_add_div two_pos, Nat.div_eq_of_lt this]; rfl] at a
  --> a : (enc g / 2 < 5040 ∧ pe (enc g / 2) 0 = ZMod.val (g.1 0) ∧ pe (enc g / 2) 1 = ZMod.val (g.1 1) ∧ pe (enc g / 2) 2 = ZMod.val (g.1 2) ∧ pe (enc g / 2) 3 = ZMod.val (g.1 3) ∧ pe (enc g / 2) 4 = ZMod.val (g.1 4) ∧ pe (enc g / 2) 5 = ZMod.val (g.1 5) ∧ pe (enc g / 2) 6 = ZMod.val (g.1 6)) ∧ 1 = 1
  refine ⟨by omega, ?_⟩
  --> ⊢ ∀ (x : Col), pe (enc g / 2) (ZMod.val x) = ZMod.val (g.1 x)
  obtain ⟨-, h0,h1,h2,h3,h4,h5,h6⟩ := a.1
  --> h0 : pe (enc g / 2) 0 = ZMod.val (g.1 0);  h1 : pe (enc g / 2) 1 = ZMod.val (g.1 1)
  --> h2 : pe (enc g / 2) 2 = ZMod.val (g.1 2);  h3 : pe (enc g / 2) 3 = ZMod.val (g.1 3)
  --> h4 : pe (enc g / 2) 4 = ZMod.val (g.1 4);  h5 : pe (enc g / 2) 5 = ZMod.val (g.1 5)
  --> h6 : pe (enc g / 2) 6 = ZMod.val (g.1 6)
  intro x; fin_cases x; /-> ⊢ pe (enc g / 2) (ZMod.val ((fun i => i) ⟨0, ⋯⟩)) = ZMod.val (g.1 ((fun i => i) ⟨0, ⋯⟩)) -/ exacts [h0,h1,h2,h3,h4,h5,h6]
lemma enc_lt (g) : enc g < 10080 := (enc_spec g).1
@[simp] lemma pe_enc (g) (x : Col) : pe (enc g / 2) x.val = (g.1 x).val := (enc_spec g).2 x
@[simp] lemma gm_enc (g h) : gm (enc g) (enc h) = enc (g * h) := by
  rw [gm, ← enc_mul2, enc_mod]; erw [pe_enc h 0,pe_enc h 1,pe_enc h 2,pe_enc h 3,pe_enc h 4,pe_enc h 5,pe_enc h 6]; simp only [pe_enc]; /-> ⊢ 2 * pid (ZMod.val (g.1 (h.1 0))) (ZMod.val (g.1 (h.1 1))) (ZMod.val (g.1 (h.1 2))) (ZMod.val (g.1 (h.1 3))) (ZMod.val (g.1 (h.1 4))) (ZMod.val (g.1 (h.1 5))) (ZMod.val (g.1 (h.1 6))) + (Multiplicative.toAdd (g * h).2).val = enc (g * h) -/ rfl
@[simp] lemma enc_one : enc 1 = 0 := congrArg (2 * ·) gi_ok.1
lemma enc_inj {g h} (e : enc g = enc h) : g = h :=
  Prod.ext (Equiv.ext fun x => by rw [← val_inj, ← pe_enc, e, pe_enc])
    (ZMod.val_injective 2 ((enc_mod g).symm.trans (e ▸ enc_mod h)))
lemma enc_sur {k} (h : k < 10080) : ∃ g, enc g = k := by
  obtain ⟨a, b, c⟩ := pe_ok (k / 2) (by omega)
  --> a : pid (pe (k / 2) 0) (pe (k / 2) 1) (pe (k / 2) 2) (pe (k / 2) 3) (pe (k / 2) 4) (pe (k / 2) 5) (pe (k / 2) 6) = k / 2
  --> b : ∀ i < 7, pe (k / 2) i < 7;  c : ∀ i < 7, ∀ j < 7, pe (k / 2) i ≠ pe (k / 2) j ∨ i = j
  have d (x : Col) : (pe (k / 2) x.val : Col).val = _ := ZMod.val_cast_of_lt (b _ x.val_lt)
  --> d : ∀ (x : Col), ZMod.val ↑(pe (k / 2) (ZMod.val x)) = pe (k / 2) (ZMod.val x)
  refine ⟨(.ofBijective (fun x => pe (k / 2) x.val) (Finite.injective_iff_bijective.1 fun x y e => ?_), .ofAdd k), ?_⟩
  --> x y : Col;  e : ↑(pe (k / 2) (ZMod.val x)) = ↑(pe (k / 2) (ZMod.val y))  ⊢ x = y
  · rw [← val_inj] at e ⊢; simp only [d] at e; /-> e : pe (k / 2) (ZMod.val x) = pe (k / 2) (ZMod.val y)  ⊢ ZMod.val x = ZMod.val y -/ simpa [e] using c _ x.val_lt _ y.val_lt
  --> ⊢ enc (Equiv.ofBijective (fun x => ↑(pe (k / 2) (ZMod.val x))) ⋯, Multiplicative.ofAdd ↑k) = k
  · simp only [enc, Equiv.ofBijective_apply, d]; erw [a]; simp; /-> ⊢ 2 * (k / 2) + k % 2 = k -/ omega
@[simp] lemma gi_enc (g) : gi (enc g) = enc g⁻¹ := by
  obtain ⟨a, b⟩ := gi_ok.2 _ (enc_lt g)
  --> a : gi (enc g) < 10080;  b : gm (gi (enc g)) (enc g) = 0
  obtain ⟨h, e⟩ := enc_sur a
  --> h : Γ;  e : enc h = gi (enc g)
  rw [← e, eq_inv_of_mul_eq_one_left (a := h) (b := g) (enc_inj (by rw [← gm_enc, e, b, enc_one]))]

attribute [irreducible] hW
def pn (p : Col × Col) : ℕ := 7 * p.1.val + p.2.val
lemma pn_spec (p) : pn p < 49 ∧ pn p / 7 = p.1.val ∧ pn p % 7 = p.2.val := by
  have := p.1.val_lt; have := p.2.val_lt; rw [pn]; /-> this✝ : ZMod.val p.1 < 7;  this : ZMod.val p.2 < 7  ⊢ 7 * ZMod.val p.1 + ZMod.val p.2 < 49 ∧ (7 * ZMod.val p.1 + ZMod.val p.2) / 7 = ZMod.val p.1 ∧ (7 * ZMod.val p.1 + ZMod.val p.2) % 7 = ZMod.val p.2 -/ omega
lemma pn_inj {p q} : pn p = pn q ↔ p = q :=
  ⟨fun h => by simp only [Prod.ext_iff, ← val_inj, ← (pn_spec _).2.1, ← (pn_spec _).2.2, h, and_self], congrArg _⟩
def WW : Face (Col × Col) :=
  have h (a b c e) := W_ok _ (pn_spec a).1 _ (pn_spec b).1 _ (pn_spec c).1 _ (pn_spec e).1
  ⟨fun a b c e => Wt (pn a) (pn b) (pn c) (pn e), fun _ _ _ _ => by rw [(h ..).1], fun _ _ _ _ => by rw [(h ..).2.1], by
    --> ⊢ ∀ (g : G) (a b c e : Col × Col), ↑(Wt (pn (g • a)) (pn (g • b)) (pn (g • c)) (pn (g • e))) = ↑(Wt (pn a) (pn b) (pn c) (pn e))
    have k : ∀ s : Col, ∀ p, pn (Equiv.swap 0 s • p) = sp s.val (pn p) := by decide
    let P (g : G) := ∀ a b c e, Wt (pn (g • a)) (pn (g • b)) (pn (g • c)) (pn (g • e)) = Wt (pn a) (pn b) (pn c) (pn e)
    have m {g h} (p : P g) (q : P h) : P (g * h) := fun a b c e => by simp only [mul_smul]; /-> g h : G;  p : P g;  q : P h;  a b c e : Col × Col  ⊢ Wt (pn (g • h • a)) (pn (g • h • b)) (pn (g • h • c)) (pn (g • h • e)) = Wt (pn a) (pn b) (pn c) (pn e) -/ rw [p, q]
    have s (x) : P (.swap 0 x) := fun a b c e => by simp only [k]; /-> x : Col;  a b c e : Col × Col  ⊢ Wt (sp (ZMod.val x) (pn a)) (sp (ZMod.val x) (pn b)) (sp (ZMod.val x) (pn c)) (sp (ZMod.val x) (pn e)) = Wt (pn a) (pn b) (pn c) (pn e) -/ exact (h ..).2.2 _ x.val_lt
    intro g; simp only [Nat.cast_inj]
    --> g : G
    --> ⊢ ∀ (a b c e : Col × Col), Wt (pn (g • a)) (pn (g • b)) (pn (g • c)) (pn (g • e)) = Wt (pn a) (pn b) (pn c) (pn e)
    induction g using Equiv.Perm.swap_induction_on with
    --> ⊢ ∀ (a b c e : Col × Col), Wt (pn (1 • a)) (pn (1 • b)) (pn (1 • c)) (pn (1 • e)) = Wt (pn a) (pn b) (pn c) (pn e)
    | one => simp only [one_smul, implies_true]
    | swap_mul f x y ne ih =>
      --> f : Equiv.Perm Col;  x y : Col;  ne : x ≠ y
      --> ih : ∀ (a b c e : Col × Col), Wt (pn (f • a)) (pn (f • b)) (pn (f • c)) (pn (f • e)) = Wt (pn a) (pn b) (pn c) (pn e)
      --> ⊢ ∀ (a b c e : Col × Col), Wt (pn ((Equiv.swap x y * f) • a)) (pn ((Equiv.swap x y * f) • b)) (pn ((Equiv.swap x y * f) • c)) (pn ((Equiv.swap x y * f) • e)) = Wt (pn a) (pn b) (pn c) (pn e)
      refine m ?_ ih
      --> ⊢ P (Equiv.swap x y)
      by_cases z : x = 0
      --> z : x = 0
      · exact z ▸ s y
      --> z : ¬x = 0
      · exact Equiv.swap_mul_swap_mul_swap z ne ▸ m (m (s y) (Equiv.swap_comm 0 x ▸ s x)) (s y) |> (Equiv.swap_comm y x).subst,
    by simp⟩
lemma hW_eq : hW = Wt := rfl
lemma WW_w (a b c e) : WW.w a b c e = Wt (pn a) (pn b) (pn c) (pn e) := rfl

omit [Ok] in
lemma ker_spec {X sh r c d e : ℕ} {K : ℝ} {a b oa ob oa' ob' : ℕ → ℕ}
    (hc : c = ∑ k ∈ range X, (2 * oa k - a k) * ob' k) (hd : d = ∑ k ∈ range X, (2 * ob k - b k) * oa' k)
    (h : ∀ k, a k ≤ 2 * oa k ∧ b k ≤ 2 * ob k ∧ oa k = sh * oa' k ∧ ob k = sh * ob' k)
    (hK : K = (∑ k ∈ range X, 3 * oa k * ob' k : ℕ))
    (hr : sh * r ≤ ∑ k ∈ range X, a k * b k + sh * (c + d) ∧ ∑ k ∈ range X, a k * b k + sh * (c + d) ≤ sh * (r + e)) :
    |(r - K) * sh - ∑ k : Fin X, ((a k : ℝ) - oa k) * (b k - ob k)| ≤ sh * e := by
  rify at hr
  --> hr : ↑sh * ↑r ≤ ∑ x ∈ range X, ↑(a x) * ↑(b x) + ↑sh * (↑c + ↑d) ∧ ∑ x ∈ range X, ↑(a x) * ↑(b x) + ↑sh * (↑c + ↑d) ≤ ↑sh * (↑r + ↑e)
  refine le_trans (le_of_eq (congrArg _ ?_)) (abs_sub_le_iff.2 ⟨by linarith, by linarith⟩ : |(sh : ℝ) * r - sh * (c + d) - ∑ k ∈ range X, (a k : ℝ) * b k| ≤ _)
  --> ⊢ … = ↑sh * ↑r - ↑sh * (↑c + ↑d) - ∑ k ∈ range X, ↑(a k) * ↑(b k)
  rw [sub_mul, mul_comm, sub_sub, sub_sub]
  --> ⊢ ↑sh * ↑r - (K * ↑sh + …) = ↑sh * ↑r - (↑sh * (↑c + ↑d) + ∑ k ∈ range X, ↑(a k) * ↑(b k))
  push_cast [hK, hc, hd, (h _).1, (h _).2.1, sum_range, sum_mul, mul_sum, ← sum_add_distrib]
  --> ⊢ ↑sh * ↑r - ∑ x, (3 * ↑(oa ↑x) * ↑(ob' ↑x) * ↑sh + (↑(a ↑x) - ↑(oa ↑x)) * (↑(b ↑x) - ↑(ob ↑x))) = ↑sh * ↑r - ∑ x, (↑sh * ((2 * ↑(oa ↑x) - ↑(a ↑x)) * ↑(ob' ↑x) + (2 * ↑(ob ↑x) - ↑(b ↑x)) * ↑(oa' ↑x)) + ↑(a ↑x) * ↑(b ↑x))
  congr! 2 with k
  --> k : Fin X;  a✝ : k ∈ univ
  --> ⊢ 3 * ↑(oa ↑k) * ↑(ob' ↑k) * ↑sh + (↑(a ↑k) - ↑(oa ↑k)) * (↑(b ↑k) - ↑(ob ↑k)) = ↑sh * ((2 * ↑(oa ↑k) - ↑(a ↑k)) * ↑(ob' ↑k) + (2 * ↑(ob ↑k) - ↑(b ↑k)) * ↑(oa' ↑k)) + ↑(a ↑k) * ↑(b ↑k)
  rw [(h k).2.2.1, (h k).2.2.2]; push_cast; /-> ⊢ 3 * (↑sh * ↑(oa' ↑k)) * ↑(ob' ↑k) * ↑sh + (↑(a ↑k) - ↑sh * ↑(oa' ↑k)) * (↑(b ↑k) - ↑sh * ↑(ob' ↑k)) = ↑sh * ((2 * (↑sh * ↑(oa' ↑k)) - ↑(a ↑k)) * ↑(ob' ↑k) + (2 * (↑sh * ↑(ob' ↑k)) - ↑(b ↑k)) * ↑(oa' ↑k)) + ↑(a ↑k) * ↑(b ↑k) -/ ring

omit [Ok] in
lemma div_apx (n : ℕ) {d : ℕ} (h : 0 < d) : ((n / d : ℕ) : ℝ) * d ≤ n ∧ (n : ℝ) ≤ (n / d : ℕ) * d + d := by
  exact_mod_cast And.intro (Nat.div_mul_le_self n d) (Nat.lt_div_mul_add h).le
lemma Wf_sum {r} (h : r < 117649) (f : ℕ → ℝ) : ∑ i ∈ range 36, Wf r i * f i = ∑ i ∈ range (TN (r / 49)), Wf r i * f i :=
  (sum_subset (range_mono ((TL_ok _ (by omega)).1.trans (by simp))) (by simp +contextual [Wf, -not_lt])).symm
lemma Wf_avg {r} (h : r < 117649) {x y : ℕ → ℝ} {ε : ℝ} (z : 0 ≤ ε) (e : ∀ i < TN (r / 49), |x i - y i| ≤ ε) :
    |∑ i ∈ range (TN (r / 49)), Wf r i * x i - ∑ i ∈ range (TN (r / 49)), Wf r i * y i| ≤ 520093696 * ε := by
  have := (TW_ok r h).1
  --> this : ∑ i ∈ range 36, Wf r i ≤ 520093696
  rify at this
  --> this : ∑ x ∈ range 36, ↑(Wf r x) ≤ 520093696
  grw [← this, sum_mul, Wf_sum h fun _ => ε, ← sum_sub_distrib, abs_sum_le_sum_abs]
  --> ⊢ ∑ i ∈ range (TN (r / 49)), |↑(Wf r i) * x i - ↑(Wf r i) * y i| ≤ ∑ i ∈ range (TN (r / 49)), ↑(Wf r i) * ε
  gcongr with i hi
  --> i : ℕ;  hi : i ∈ range (TN (r / 49))  ⊢ |↑(Wf r i) * x i - ↑(Wf r i) * y i| ≤ ↑(Wf r i) * ε
  grw [← mul_sub, abs_mul, e i (mem_range.1 hi), Nat.abs_cast]
def kW (T : ℕ → ℕ) (s r v : ℕ) := (∑ i ∈ range 36, half (TW (min (r * 19) 2235312 + i / 2)) i * half (T (v + i / 2 * s)) i + WK r) / 520093696
lemma kW_spec {r} (h : r < 117649) (T s v) : kW T s r v < 4294967296 ∧ ∀ (y : ℕ → ℝ) (ε : ℝ), 0 ≤ ε →
    (∀ i < TN (r / 49), |half (T (v + i / 2 * s)) i - 2147483648 - y i| ≤ ε) →
    |kW T s r v - 2147483648 - (∑ i ∈ range (TN (r / 49)), Wf r i * y i) / 520093696| ≤ ε + 1 / 2 := by
  obtain ⟨a, b, -⟩ := TW_ok r h
  --> a : ∑ i ∈ range 36, Wf r i ≤ 520093696
  --> b : ∀ i < 36, Wf r i = half (TW (min (r * 19) 2235312 + i / 2)) i
  rw [kW, sum_congr rfl fun i hi => by rw [← b i (mem_range.1 hi)]]
  --> ⊢ (∑ i ∈ range 36, Wf r i * half (T (v + i / 2 * s)) i + WK r) / 520093696 < 4294967296 ∧ ∀ (y : ℕ → ℝ) (ε : ℝ), 0 ≤ ε → … → |↑((∑ i ∈ range 36, Wf r i * half (T (v + i / 2 * s)) i + WK r) / 520093696) - 2147483648 - …| ≤ ε + 1 / 2
  refine ⟨?_, fun y ε z e => ?_⟩
  --> ⊢ (∑ i ∈ range 36, Wf r i * half (T (v + i / 2 * s)) i + WK r) / 520093696 < 4294967296
  · have := sum_le_sum fun i (_ : i ∈ range 36) => Nat.mul_le_mul_left (Wf r i) (half_le32 (T (v + i / 2 * s)) i)
    --> this : ∑ i ∈ range 36, Wf r i * half (T (v + i / 2 * s)) i ≤ ∑ i ∈ range 36, Wf r i * 4294967295
    rw [← sum_mul] at this; rw [WK]; /-> this : ∑ i ∈ range 36, Wf r i * half (T (v + i / 2 * s)) i ≤ (∑ i ∈ range 36, Wf r i) * 4294967295  ⊢ (… + ((520093696 - ∑ i ∈ range 36, Wf r i) * 2147483648 + 260046848)) / 520093696 < 4294967296 -/ omega
  --> y : ℕ → ℝ;  ε : ℝ;  z : 0 ≤ ε
  --> e : ∀ i < TN (r / 49), |↑(half (T (v + i / 2 * s)) i) - 2147483648 - y i| ≤ ε
  have c := Wf_avg h z e
  --> c : |∑ i ∈ range (TN (r / 49)), ↑(Wf r i) * (↑(half (T (v + i / 2 * s)) i) - 2147483648) - ∑ i ∈ range (TN (r / 49)), ↑(Wf r i) * y i| ≤ 520093696 * ε
  have d := div_apx (∑ i ∈ range 36, Wf r i * half (T (v + i / 2 * s)) i + WK r) (d := 520093696) (by simp)
  --> d : ↑((∑ i ∈ range 36, Wf r i * half (T (v + i / 2 * s)) i + WK r) / 520093696) * ↑520093696 ≤ ↑(∑ i ∈ range 36, Wf r i * half (T (v + i / 2 * s)) i + WK r) ∧ ↑(∑ i ∈ range 36, Wf r i * half (T (v + i / 2 * s)) i + WK r) ≤ ↑((∑ i ∈ range 36, Wf r i * half (T (v + i / 2 * s)) i + WK r) / 520093696) * ↑520093696 + ↑520093696
  generalize (_ + WK r) / 520093696 = q at d ⊢
  --> q : ℕ;  d : ↑q * ↑520093696 ≤ … ∧ … ≤ ↑q * ↑520093696 + ↑520093696
  --> ⊢ |↑q - 2147483648 - (∑ i ∈ range (TN (r / 49)), ↑(Wf r i) * y i) / 520093696| ≤ ε + 1 / 2
  rw [← Wf_sum h] at c
  --> c : |∑ i ∈ range 36, … - …| ≤ 520093696 * ε
  push_cast [WK, a, mul_sub, sum_sub_distrib, ← sum_mul] at c d
  --> c : |∑ x ∈ range 36, ↑(Wf r x) * ↑(half (T (v + x / 2 * s)) x) - (∑ i ∈ range 36, ↑(Wf r i)) * 2147483648 - …| ≤ 520093696 * ε
  --> d : ↑q * 520093696 ≤ ∑ x ∈ range 36, ↑(Wf r x) * ↑(half (T (v + x / 2 * s)) x) + ((520093696 - ∑ x ∈ range 36, ↑(Wf r x)) * 2147483648 + 260046848) ∧ ∑ x ∈ range 36, ↑(Wf r x) * ↑(half (T (v + x / 2 * s)) x) + ((520093696 - ∑ x ∈ range 36, ↑(Wf r x)) * 2147483648 + 260046848) ≤ ↑q * 520093696 + 520093696
  rw [abs_le] at c ⊢; /-> c : -(520093696 * ε) ≤ … ∧ ∑ x ∈ range 36, ↑(Wf r x) * ↑(half (T (v + x / 2 * s)) x) - (∑ i ∈ range 36, ↑(Wf r i)) * 2147483648 - ∑ i ∈ range (TN (r / 49)), ↑(Wf r i) * y i ≤ 520093696 * ε  ⊢ -(ε + 1 / 2) ≤ … ∧ ↑q - 2147483648 - (∑ i ∈ range (TN (r / 49)), ↑(Wf r i) * y i) / 520093696 ≤ ε + 1 / 2 -/ constructor <;> linarith
omit [Ok] in
lemma sum_mul_range (f : ℕ → ℝ) (n m : ℕ) : ∑ i ∈ range (n * m), f i = ∑ i ∈ range n, ∑ j ∈ range m, f (i * m + j) := by
  induction n <;> simp [add_mul, sum_range_add, *]

-- Left out here: 12 repetitive declarations (dig_ok, cid_ok, orb_ok, …, F_ok).
end E
namespace E.N3
open Finset Numerics Chance
variable [Ok]
abbrev Xc := Fin NN_3
abbrev Ix := Fin 21
abbrev Mat := Matrix Ix Ix ℝ
abbrev Vd := Valid (1 = 1) 0
variable {a b c : Xc} {g h : Γ} {j l : ℕ}
def dd (a : Xc) (l : ℕ) : Col := dig_3 a l
lemma dig_eq (a : Xc) (h : l < 3) : dig_3 a l = (dd a l).val := (ZMod.val_cast_of_lt ((dig_ok a a.2).1 l h)).symm
lemma cid_dd (a : Xc) : cid_3 (dd a 0).val (dd a 1).val (dd a 2).val = a := by simpa [dig_eq] using (dig_ok a a.2).2.1
lemma dd_inj (h : ∀ l < 3, dd a l = dd b l) : a = b := by ext; rw [← cid_dd a, ← cid_dd b]; /-> ⊢ cid_3 (ZMod.val (dd a 0)) (ZMod.val (dd a 1)) (ZMod.val (dd a 2)) = cid_3 (ZMod.val (dd b 0)) (ZMod.val (dd b 1)) (ZMod.val (dd b 2)) -/ simp [h]
lemma vd_iff (v) : Vd v ↔ v 0≠v 1 ∧ v 1≠v 2 := by
  simp [Valid, Nat.forall_lt_succ_right, -Order.lt_two_iff] <;> grind
lemma dd_valid (a) : Vd (dd a) := by simpa [dig_eq, vd_iff] using (dig_ok a a.2).2.2
lemma dd_sur (v) (h : Vd v) : ∃ a, ∀ l < 3, dd a l = v l := by
  have := (cid_ok _ (v 0).val_lt _ (v 1).val_lt _ (v 2).val_lt).resolve_left (by simpa [vd_iff] using h)
  --> this : cid_3 (ZMod.val (v 0)) (ZMod.val (v 1)) (ZMod.val (v 2)) < NN_3 ∧ dig_3 (cid_3 (ZMod.val (v 0)) (ZMod.val (v 1)) (ZMod.val (v 2))) 0 = ZMod.val (v 0) ∧ dig_3 (cid_3 (ZMod.val (v 0)) (ZMod.val (v 1)) (ZMod.val (v 2))) 1 = ZMod.val (v 1) ∧ dig_3 (cid_3 (ZMod.val (v 0)) (ZMod.val (v 1)) (ZMod.val (v 2))) 2 = ZMod.val (v 2)
  exact ⟨⟨_, this.1⟩, fun l hl => by interval_cases l <;> simp [dd, this]⟩
@[simp] lemma mir_lt (h : l < 3) : mir_3 j l < 3 := by unfold mir_3; /-> ⊢ (if j % 2 = 0 then l else 2 - l) < 3 -/ grind
lemma act_ex (g : Γ) (a) : ∃ b, ∀ l < 3, dd b l = g.1 (dd a (mir_3 (enc g) l)) := dd_sur _ <| by
  --> ⊢ Vd fun l => g.1 (dd a (mir_3 (enc g) l))
  have := dd_valid a
  --> this : Vd (dd a)
  simp only [vd_iff, mir_3] at this ⊢ <;> split_ifs <;> simp <;> grind
instance : SMul Γ Xc := ⟨fun g a => (act_ex g a).choose⟩
lemma dd_smul (h : l < 3) : dd (g • a) l = g.1 (dd a (mir_3 (enc g) l)) := (act_ex g a).choose_spec l h
instance : MulAction Γ Xc where
  one_smul a := dd_inj fun l h => by simp [dd_smul h, mir_3]
  mul_smul g k a := dd_inj fun l h => by
    --> ⊢ dd ((g * k) • a) l = dd (g • k • a) l
    have := enc_mul2 g k
    --> this : enc (g * k) % 2 = (enc g + enc k) % 2
    simp [dd_smul, h]; congr 1; unfold mir_3; /-> ⊢ (if enc (g * k) % 2 = 0 then l else 2 - l) = if enc k % 2 = 0 then if enc g % 2 = 0 then l else 2 - l else 2 - if enc g % 2 = 0 then l else 2 - l -/ split_ifs <;> omega
instance : MulAction G Xc := .compHom _ (MonoidHom.inl G (Multiplicative (ZMod 2)))
lemma G_smul (g : G) (a : Xc) : g • a = ((g, 1) : Γ) • a := rfl
@[simp] lemma ac_enc : ac_3 (enc g) a = (g • a).val := by rw [← cid_dd (g • a)]; /-> ⊢ ac_3 (enc g) ↑a = cid_3 (ZMod.val (dd (g • a) 0)) (ZMod.val (dd (g • a) 1)) (ZMod.val (dd (g • a) 2)) -/ simp [ac_3, dig_eq, dd_smul]
def Adj (a b : Xc) : Prop := ∀ l < 3, dd a l ≠ dd b l
instance : Decidable (Adj a b) := Classical.dec _
@[simp] lemma adj_iff : adj_3 a b = 1 ↔ Adj a b := by
  simp only [adj_3, ite_one, Adj, Nat.forall_lt_succ_right]; /-> ⊢ (dig_3 (↑a) 0 ≠ dig_3 (↑b) 0 ∧ dig_3 (↑a) 1 ≠ dig_3 (↑b) 1 ∧ dig_3 (↑a) 2 ≠ dig_3 (↑b) 2) ∧ True ↔ (((∀ m < 0, dd a m ≠ dd b m) ∧ dd a 0 ≠ dd b 0) ∧ dd a 1 ≠ dd b 1) ∧ dd a 2 ≠ dd b 2 -/ simp [dig_eq, and_assoc]
lemma Adj.symm (h : Adj a b) : Adj b a := fun l k => (h l k).symm
lemma adj_comm (a b) : Adj a b ↔ Adj b a := ⟨.symm, .symm⟩
lemma Adj.smul (h : Adj a b) (g : Γ) : Adj (g • a) (g • b) := fun l k => by simpa [dd_smul k] using h _ (mir_lt k)
@[simp] lemma adj_smul : Adj (g • a) (g • b) ↔ Adj a b := ⟨fun h => by simpa using h.smul g⁻¹, (·.smul g)⟩
def tpp (a : Xc) (h : ℕ) := (dd a (mir_3 h 0), dd a (mir_3 h 1))
lemma tp_eq (a : Xc) (h) : tp_3 a h = pn (tpp a h) := by simp [tp_3, dig_eq]; /-> ⊢ 7 * ZMod.val (dd a (mir_3 h 0)) + ZMod.val (dd a (mir_3 h 1)) = pn (tpp a h) -/ rfl
lemma tp_lt (a : Xc) (h) : tp_3 a h < 49 := by simp [tp_eq, pn_spec]
lemma tpp_smul (g : Γ) : (∀ a, tpp (g • a) 0 = g.1 • tpp a 0 ∧ tpp (g • a) 1 = g.1 • tpp a 1) ∨
    ∀ a, tpp (g • a) 0 = g.1 • tpp a 1 ∧ tpp (g • a) 1 = g.1 • tpp a 0 := by
  by_cases h : enc g % 2 = 0 <;> simp [tpp, mir_3, dd_smul, h]
def wgt (a b c e : Xc) : ℝ := WW.w (tpp a 0) (tpp b 0) (tpp c 0) (tpp e 0)*WW.w (tpp a 1) (tpp b 1) (tpp c 1) (tpp e 1)
lemma wgt_smul (e) : wgt (g • a) (g • b) (g • c) (g • e) = wgt a b c e := by
  obtain h | h := tpp_smul g <;> simp only [wgt, h, WW.inv, mul_comm]
lemma wgt_tr (a b c e) : wgt a b c e = wgt a c b e := congrArg₂ _ (WW.tr ..) (WW.tr ..)
def FA : Face Xc where
  w a b c e := if Adj a b ∧ Adj a c ∧ Adj b e ∧ Adj c e then wgt a b c e else 0
  tr a b c e := if_congr (by tauto) (wgt_tr ..) rfl
  fl a b c e := if_congr (by rw [adj_comm a c, adj_comm b e]; tauto) (congrArg₂ _ (WW.fl ..) (WW.fl ..)) rfl
  inv := by simp [G_smul, wgt_smul]
  «nn» _ _ _ _ := by simp only [wgt, WW_w]; /-> ⊢ 0 ≤ if Adj x✝³ x✝² ∧ Adj x✝³ x✝¹ ∧ Adj x✝² x✝ ∧ Adj x✝¹ x✝ then ↑(Wt (pn (tpp x✝³ 0)) (pn (tpp x✝² 0)) (pn (tpp x✝¹ 0)) (pn (tpp x✝ 0))) * ↑(Wt (pn (tpp x✝³ 1)) (pn (tpp x✝² 1)) (pn (tpp x✝¹ 1)) (pn (tpp x✝ 1))) else 0 -/ positivity
def slab : Slab (1 = 1) WW 0 FA :=
  ⟨dd, Adj, fun _ _ => .rfl, fun g a l h => by simp [G_smul, dd_smul h, mir_3, enc_mod], fun _ _ => dd_inj, dd_valid, dd_sur,
    fun _ _ _ _ => rfl⟩

def frG (a : Xc) : Γ := (enc_sur (orb_ok a a.2).2.1).choose
@[simp] lemma fr_eq (a : Xc) : fr_3 a = enc (frG a) := (enc_sur (orb_ok a a.2).2.1).choose_spec.symm
def ob (a : Xc) : Fin NO_3 := ⟨_, (orb_ok a a.2).1⟩
def rx (o : Fin NO_3) : Xc := ⟨_, (rep_ok o o.2).1⟩
@[simp] lemma orb_eq (a : Xc) : orb_3 a = ob a := rfl
@[simp] lemma rep_eq (o : Fin NO_3) : rep_3 o = rx o := rfl
@[simp] lemma fr_smul (a) : frG a • a = rx (ob a) := Fin.ext (by simpa using (orb_ok a a.2).2.2)
@[simp] lemma fr_inv (a) : (frG a)⁻¹ • rx (ob a) = a := by simp [inv_smul_eq_iff]
@[simp] lemma fr_rx (o) : frG (rx o) = 1 := enc_inj (by simpa using (rep_ok o o.2).2.1)
lemma ob_rx' (o) (g : Γ) : ob (g • rx o) = o := Fin.ext (by simpa using (rep_ok o o.2).2.2 _ (enc_lt g))
@[simp] lemma ob_rx (o) : ob (rx o) = o := by simpa using ob_rx' o 1
@[simp] lemma ob_smul : ob (g • a) = ob a := by simpa [mul_smul] using ob_rx' (ob a) (g * (frG a)⁻¹)
def TT (o : Fin NO_3) (g : Γ) : Equiv.Perm Ix :=
  have h (k : Ix) := (sid_ok o o.2 _ (enc_lt g)).2.2 k k.2
  .ofBijective (fun k => ⟨_, (h k).1⟩) <| Finite.injective_iff_bijective.1 <|
    .of_lt_imp_ne fun i k l e => (h k).2 i l (congrArg Fin.val e)
@[simp] lemma pt_sid (o : Fin NO_3) (k : Ix) : pt_3 (sid_3 o (enc g)) k = TT o g k := rfl
def PP (g : Γ) (a : Xc) := TT (ob a) (g * (frG a)⁻¹)
@[simp] lemma pt_px (k : Ix) : pt_3 (px_3 (enc g) a) k = PP g a k := by simp [px_3, PP]
lemma px_lt (g) (a : Xc) : px_3 (enc g) a < 4096 := by simpa [px_3] using (sid_ok _ (ob a).2 _ (enc_lt _)).1
@[simp] lemma PP_zero : PP g a 0 = 0 := Fin.ext (sid_ok _ (ob a).2 _ (enc_lt _)).2.1
@[simp] lemma PP_eq_zero (k) : PP g a k = 0 ↔ k = 0 := (PP g a).injective.eq_iff' PP_zero
@[simp] lemma PP_one : PP 1 a = 1 := by ext k; /-> k : Ix  ⊢ ↑((PP 1 a) k) = ↑(1 k) -/ simpa [PP] using fr_ok a a.2 k k.2
def sG (g : Γ) (a : Xc) := frG (g • a) * g * (frG a)⁻¹
@[simp] lemma sG_smul : sG g a • rx (ob a) = rx (ob a) := by simp [sG, mul_smul]
lemma PP_mul (g h a) : PP (g * h) a = PP g (h • a) * PP h a := by
  have k (g) : PP (g * h) a = PP g (h • a) * TT (ob a) (sG h a) := by
    ext i
    --> i : Ix  ⊢ ↑((PP (g * h) a) i) = ↑((PP g (h • a) * TT (ob a) (sG h a)) i)
    simpa [PP, sG, mul_assoc] using (ite_one.1 ((coc_ok _ (ob a).2 _ (enc_lt (sG h a))).resolve_left (by simp) _
      (enc_lt (g * (frG (h • a))⁻¹)))).1 i i.2
  have := k 1
  --> this : PP (1 * h) a = PP 1 (h • a) * TT (ob a) (sG h a)
  simp at this; /-> this : PP h a = TT (ob a) (sG h a) -/ rw [k, this]
@[simp] lemma PP_fr : PP (frG a) a = 1 := by rw [← PP_one (a := rx (ob a)), PP, PP]; /-> ⊢ TT (ob a) (frG a * (frG a)⁻¹) = TT (ob (rx (ob a))) (1 * (frG (rx (ob a)))⁻¹) -/ simp

def NS (a : Xc) : Finset Xc := {b | Adj a b}
@[simp] lemma mem_NS : b ∈ NS a ↔ Adj a b := by simp [NS]
lemma Adj.np (h : Adj a b) : npos_3 a b < nn_3 (ob a) ∧ npos_3 a b < NB_3 ∧ nb_3 (ob a) (npos_3 a b) = (frG a • b).val := by
  obtain ⟨p, -, q⟩ := nb_ok _ (ob a).2
  --> p : nn_3 ↑(ob a) ≤ NB_3
  --> q : ∀ b < NN_3, adj_3 (rep_3 ↑(ob a)) b ≠ 1 ∨ pos_3 (↑(ob a)) b < nn_3 ↑(ob a) ∧ nb_3 (↑(ob a)) (pos_3 (↑(ob a)) b) = b
  have := (q _ (frG a • b).2).resolve_left (by simpa using h.smul (frG a))
  --> this : pos_3 ↑(ob a) ↑(frG a • b) < nn_3 ↑(ob a) ∧ nb_3 (↑(ob a)) (pos_3 ↑(ob a) ↑(frG a • b)) = ↑(frG a • b)
  simp [npos_3]; /-> ⊢ pos_3 ↑(ob a) ↑(frG a • b) < nn_3 ↑(ob a) ∧ pos_3 ↑(ob a) ↑(frG a • b) < NB_3 ∧ nb_3 (↑(ob a)) (pos_3 ↑(ob a) ↑(frG a • b)) = ↑(frG a • b) -/ omega
lemma Adj.nbp (h : Adj a b) : nbr_3 a (npos_3 a b) = b := by simp [nbr_3, h.np]
lemma sum_nbr (a : Xc) (f : ℕ → ℝ) : ∑ x ∈ range (nn_3 (ob a)), f x = ∑ b ∈ NS a, f (npos_3 a b) := by
  refine (sum_bij (fun (b : Xc) _ => npos_3 a b) (fun b h => mem_range.2 (mem_NS.1 h).np.1)
    (fun b h c k e => by ext; rw [← (mem_NS.1 h).nbp, ← (mem_NS.1 k).nbp]; exact congrArg _ e) (fun x hx => ?_) fun _ _ => rfl).symm
  --> x : ℕ;  hx : x ∈ range (nn_3 ↑(ob a))  ⊢ ∃ a_1, ∃ (_ : a_1 ∈ NS a), npos_3 ↑a ↑a_1 = x
  obtain ⟨p, q⟩ := (nb_ok _ (ob a).2).2.1 x (mem_range.1 hx)
  --> p : nb_3 (↑(ob a)) x < NN_3
  --> q : adj_3 (rep_3 ↑(ob a)) (nb_3 (↑(ob a)) x) = 1 ∧ pos_3 (↑(ob a)) (nb_3 (↑(ob a)) x) = x
  lift nb_3 (ob a) x to Xc using p with b
  --> b : Fin NN_3;  q : adj_3 (rep_3 ↑(ob a)) ↑b = 1 ∧ pos_3 ↑(ob a) ↑b = x
  obtain ⟨b, rfl⟩ := MulAction.surjective (frG a) b
  --> q : adj_3 (rep_3 ↑(ob a)) ↑((fun x => frG a • x) b) = 1 ∧ pos_3 ↑(ob a) ↑((fun x => frG a • x) b) = x
  exact ⟨b, by simpa [npos_3, -fr_smul, ← fr_smul] using q⟩
lemma card_NS (a) : ((NS a).card : ℝ) = nn_3 (ob a) := by simpa using (sum_nbr a 1).symm
lemma sum_NS (g : Γ) (a) (f : Xc → ℝ) : ∑ b ∈ NS (g • a), f b = ∑ b ∈ NS a, f (g • b) :=
  (sum_equiv (MulAction.toPerm g) (by simp) fun _ _ => rfl).symm

def Can (a b : Xc) (g : Γ) (j : ℕ) : Prop := j < 2 * NJ_3 ∧ pr_3 j = (g • a).val ∧ pr_3 (flp_3 j) = (g • b).val
lemma can_ex (a b : Xc) : ∃ g, cg_3 (ob a) (frG a • b : Xc) = enc (g * (frG a)⁻¹) ∧ Can a b g (cJ_3 a b) := by
  obtain ⟨p, q, r⟩ := cj_ok _ (ob a).2 _ (frG a • b).2
  --> p : cj_3 ↑(ob a) ↑(frG a • b) < 2 * NJ_3;  q : cg_3 ↑(ob a) ↑(frG a • b) < 10080
  --> r : ac_3 (cg_3 ↑(ob a) ↑(frG a • b)) (rep_3 ↑(ob a)) = pr_3 (cj_3 ↑(ob a) ↑(frG a • b)) ∧ ac_3 (cg_3 ↑(ob a) ↑(frG a • b)) ↑(frG a • b) = pr_3 (flp_3 (cj_3 ↑(ob a) ↑(frG a • b)))
  obtain ⟨g, e⟩ := enc_sur q
  --> g : Γ;  e : enc g = cg_3 ↑(ob a) ↑(frG a • b)
  exact ⟨g * frG a, by simp [Can, cJ_3, p, ← r.1, ← r.2, ← e, mul_smul]⟩
def cGG (a b : Xc) : Γ := (can_ex a b).choose
lemma can (a b) : Can a b (cGG a b) (cJ_3 a b) := (can_ex a b).choose_spec.2
lemma cg_eq : cg_3 (ob a) (frG a • b : Xc) = enc (cGG a b * (frG a)⁻¹) := (can_ex a b).choose_spec.1
@[simp] lemma cG_eq : cG_3 a b = enc (cGG a b) := by simp [cG_3, cg_eq]
@[simp] lemma flp_flp : flp_3 (flp_3 j) = j := by unfold flp_3; /-> ⊢ (j / 2 * 2 + (j + 1) % 2) / 2 * 2 + (j / 2 * 2 + (j + 1) % 2 + 1) % 2 = j -/ omega
lemma Can.symm (p : Can a b g j) : Can b a g (flp_3 j) := ⟨by have := p.1; rw [flp_3]; omega, p.2.2, by simp [p.2.1]⟩
lemma Can.of (p : Can (h • a) (h • b) g j) : Can a b (g * h) j := by simpa [Can, mul_smul] using p
lemma Can.iff (p : Can a b g j) : j < 2 * NA_3 ↔ Adj a b := by
  simpa [p.2] using congrArg (· = 1) (pr_ok.2.2.2 j p.1).2
lemma cJ_smul : cJ_3 (g • a : Xc) (g • b : Xc) = cJ_3 a b := by
  simpa [cJ_3, sG, mul_smul] using ((C_ok _ (ob a).2 _ (enc_lt (sG g a))).resolve_left (by simp [stab_3])).2 _ (frG a • b).2

def FF (a b : Xc) : Mat := .of fun i k => if Adj a b then Fh_3 (cJ_3 a b) (PP (cGG a b) a i) (PP (cGG a b) b k) - 1048576 else 0
lemma FF_zero (h : ¬ Adj a b) : FF a b = 0 := by ext; /-> i✝ j✝ : Ix  ⊢ FF a b i✝ j✝ = 0 i✝ j✝ -/ simp [FF, h]
lemma Can.F (p : Can a b g j) (e : Adj a b) (i k) : FF a b i k = Fh_3 j (PP g a i) (PP g b k) - 1048576 := by
  have f := F_ok j (p.iff.2 e)
  --> f : symJ_3 j (pr_3 j) (pr_3 (flp_3 j)) = 1
  have q := (can (g • a) (g • b)).2
  --> q : pr_3 (cJ_3 ↑(g • a) ↑(g • b)) = ↑(cGG (g • a) (g • b) • g • a) ∧ pr_3 (flp_3 (cJ_3 ↑(g • a) ↑(g • b))) = ↑(cGG (g • a) (g • b) • g • b)
  simp only [cJ_smul, (can a b).2, Fin.val_inj] at q
  --> q : cGG a b • a = cGG (g • a) (g • b) • g • a ∧ cGG a b • b = cGG (g • a) (g • b) • g • b
  unfold symJ_3 symF_3 at f
  --> f : (if ∀ s < 10080, stab_3 (orb_3 (pr_3 j)) s ≠ rep_3 (orb_3 (pr_3 j)) ∨ symG_3 j (gm (gm (gi (fr_3 (pr_3 j))) s) (fr_3 (pr_3 j))) = 1 then if ∀ i < 21, ∀ k < 21, Fh_3 (cJ_3 (pr_3 j) (pr_3 (flp_3 j))) (pt_3 (px_3 (cG_3 (pr_3 j) (pr_3 (flp_3 j))) (pr_3 j)) i) (pt_3 (px_3 (cG_3 (pr_3 j) (pr_3 (flp_3 j))) (pr_3 (flp_3 j))) k) = Fh_3 j i k then 1 else 0 else 0) = 1
  rw [ite_one, ite_one] at f
  --> f : (∀ s < 10080, …) ∧ (∀ i < 21, …) ∧ 1 = 1
  simp only [p.2, cJ_smul, cG_eq, and_true] at f
  --> f : (∀ s < 10080, stab_3 (orb_3 ↑(g • a)) s ≠ rep_3 (orb_3 ↑(g • a)) ∨ symG_3 j (gm (gm (gi (fr_3 ↑(g • a))) s) (fr_3 ↑(g • a))) = 1) ∧ ∀ i < 21, ∀ k < 21, Fh_3 (cJ_3 ↑a ↑b) (pt_3 (px_3 (enc (cGG (g • a) (g • b))) ↑(g • a)) i) (pt_3 (px_3 (enc (cGG (g • a) (g • b))) ↑(g • b)) k) = Fh_3 j i k
  generalize cGG (g • a) _ = h at *
  --> h : Γ;  q : cGG a b • a = h • g • a ∧ cGG a b • b = h • g • b
  --> f : … ∧ ∀ i < 21, ∀ k < 21, Fh_3 (cJ_3 ↑a ↑b) (pt_3 (px_3 (enc h) ↑(g • a)) i) (pt_3 (px_3 (enc h) ↑(g • b)) k) = Fh_3 j i k
  obtain ⟨s, hs⟩ : ∃ s, cGG a b = h * (s * g) := ⟨h⁻¹ * cGG a b * g⁻¹, by group⟩
  simp [hs, mul_smul] at q
  --> q : s • g • a = g • a ∧ s • g • b = g • b
  have r := (f.1 _ (enc_lt (sG s (g • a)))).resolve_left (by simp [stab_3, -ob_smul])
  --> r : symG_3 j (gm (gm (gi (fr_3 ↑(g • a))) (enc (sG s (g • a)))) (fr_3 ↑(g • a))) = 1
  simp [symG_3, p.2, sG, q, mul_assoc] at r
  --> r : symF_3 j (px_3 (enc s) ↑(g • a)) (px_3 (enc s) ↑(g • b)) j = 1
  have r := (ite_one.1 r).1 _ (PP g a i).2 _ (PP g b k).2
  --> r : Fh_3 j (pt_3 (px_3 (enc s) ↑(g • a)) ↑((PP g a) i)) (pt_3 (px_3 (enc s) ↑(g • b)) ↑((PP g b) k)) = Fh_3 j ↑((PP g a) i) ↑((PP g b) k)
  have t := f.2 _ (PP s (g • a) (PP g a i)).2 _ (PP s (g • b) (PP g b k)).2
  --> t : Fh_3 (cJ_3 ↑a ↑b) (pt_3 (px_3 (enc h) ↑(g • a)) ↑((PP s (g • a)) ((PP g a) i))) (pt_3 (px_3 (enc h) ↑(g • b)) ↑((PP s (g • b)) ((PP g b) k))) = Fh_3 j ↑((PP s (g • a)) ((PP g a) i)) ↑((PP s (g • b)) ((PP g b) k))
  simp at r t; /-> r : Fh_3 j ↑((PP s (g • a)) ((PP g a) i)) ↑((PP s (g • b)) ((PP g b) k)) = Fh_3 j ↑((PP g a) i) ↑((PP g b) k);  t : Fh_3 (cJ_3 ↑a ↑b) ↑((PP h (g • a)) ((PP s (g • a)) ((PP g a) i))) ↑((PP h (g • b)) ((PP s (g • b)) ((PP g b) k))) = … -/ simp [FF, e, hs, PP_mul, mul_smul, q, r, t]
def trn (g : Γ) (a b : Xc) (A : Mat) : Mat := A.submatrix (PP g a) (PP g b)
lemma FF_smul (g : Γ) (a b i k) : FF (g • a) (g • b) (PP g a i) (PP g b k) = FF a b i k := by
  by_cases e : Adj a b
  --> e : Adj a b
  · rw [(can (g • a) (g • b)).of.F e]; /-> ⊢ … = ↑(Fh_3 (cJ_3 ↑(g • a) ↑(g • b)) ↑((PP (cGG (g • a) (g • b) * g) a) i) ↑((PP (cGG (g • a) (g • b) * g) b) k)) - 1048576 -/ simp [FF, e, PP_mul]
  --> e : ¬Adj a b
  · simp [FF, e]
lemma FF_symm (a b i k) : FF a b i k = FF b a k i := by
  by_cases e : Adj a b
  --> e : Adj a b
  · rw [(can a b).F e, (can a b).symm.F e.symm, Fh_3, Fh_3, flp_3]; split_ifs <;> first | omega | (congr 3; omega)
  --> e : ¬Adj a b
  · simp [FF, e, adj_comm b]
def Cm (a : Xc) : Mat := .of fun i k => Cd_3 (ob a) i k - 1048576
lemma Cm_ok (g : Γ) (a i k) : Cm (g • a) (PP g a i) (PP g a k) = Cm a i k ∧ Cm a i k = Cm a k i := by
  have := (ite_one.1 ((C_ok _ (ob a).2 _ (enc_lt (sG g a))).resolve_left (by simp [stab_3])).1).1 i i.2 k k.2
  --> this : Cd_3 (↑(ob a)) (pt_3 (px_3 (enc (sG g a)) (rep_3 ↑(ob a))) ↑i) (pt_3 (px_3 (enc (sG g a)) (rep_3 ↑(ob a))) ↑k) = Cd_3 ↑(ob a) ↑i ↑k ∧ Cd_3 ↑(ob a) ↑i ↑k = Cd_3 ↑(ob a) ↑k ↑i
  have e : PP (sG g a) (rx (ob a)) = PP (frG (g • a) * g) a := by simp [PP, sG]
  simpa [Cm, e, PP_mul] using this

end N3
end E
end
end

section -- E.Row3

noncomputable section
namespace E.N3
open Finset Numerics Chance
theorem V_ok [Ok] : (∀ «j» : ℕ, «j» < ((2 : ℕ) * Numerics.«NA_3») → (∀ «k» : ℕ, «k» < (21 : ℕ) → (∀ «i» : ℕ, «i» < (21 : ℕ) → ((((Nat.cast (Numerics.«Vh_3» «j» «k» «i») : ℝ)) - (Nat.cast (Numerics.«ov_3» «k») : ℝ)) = (Numerics.«vr_3» «j» «k» «i»))))) := Ok.out.2.2.2.2.2.2.2.2.2.2.2.2.2.2.2.2.2.2.2.2.1 theorem row_ok [Ok] : (∀ «u» : ℕ, «u» < (Numerics.«NQ_3» * (21 : ℕ)) → (∀ «k» : ℕ, «k» < (21 : ℕ) → (((Numerics.«fF_3» «u» «k») = (Numerics.«eF_3» «u» «k»)) ∧ (((Numerics.«fV_3» «u» «k») = (Numerics.«eV_3» «u» «k»)) ∧ (((Numerics.«fP_3» «u» «k») = (Numerics.«eP_3» «u» «k»)) ∧ ((Numerics.«fU_3» «u» «k») = (Numerics.«eU_3» «u» «k»))))))) := Ok.out.2.2.2.2.2.2.2.2.2.2.2.2.2.2.2.2.2.2.2.2.2.1

















variable [Ok] {a b c : Xc} {g h : Γ} {j l : ℕ}
def Vm (a b : Xc) : Mat := Cm a * FF a b
lemma Vm_smul (g : Γ) (a b) : ∀ i k, Vm (g • a) (g • b) (PP g a i) (PP g b k) = Vm a b i k :=
  mul_sub_inv (fun _ _ => (Cm_ok ..).1) (FF_smul g a b)
@[simp] lemma cr_eq (a) (i k : Ix) : cr_3 (ob a) i k = Cm a i k := rfl
lemma cr_ite (o i k x) : (if Cd_3 o i k = 1048576 then 0 else cr_3 o i k * x) = cr_3 o i k * x := by simp +contextual [cr_3]
lemma Can.V (p : Can a b g j) (e : Adj a b) (i k) : vr_3 j (PP g a i) (PP g b k) = Vm a b i k := by
  have q : Can (g • a) (g • b) 1 j := by simpa [Can] using p
  simp [← Vm_smul g a b, vr_3, cr_ite, sum_range, p.2, -ob_smul]
  --> ⊢ ∑ i_1, Cm (g • a) ((PP g a) i) i_1 * (↑(Fh_3 j ↑i_1 ↑((PP g b) k)) - 1048576) = Vm (g • a) (g • b) ((PP g a) i) ((PP g b) k)
  simp [Vm, Matrix.mul_apply, q.F (e.smul g)]
lemma Adj.q (e : Adj a b) : qJ_3 (ob a * NB_3 + npos_3 a b) = cJ_3 a b ∧ ∀ k : Ix,
    pt_3 (qS_3 (ob a * NB_3 + npos_3 a b)) k = PP (cGG a b) a k ∧ pt_3 (qT_3 (ob a * NB_3 + npos_3 a b)) (PP (frG a) b k) = PP (cGG a b) b k := by
  have := PP_mul (cGG a b * (frG a)⁻¹) (frG a)
  --> this : ∀ (a_1 : Xc), PP (cGG a b * (frG a)⁻¹ * frG a) a_1 = PP (cGG a b * (frG a)⁻¹) (frG a • a_1) * PP (frG a) a_1
  rw [inv_mul_cancel_right] at this
  --> this : ∀ (a_1 : Xc), PP (cGG a b) a_1 = PP (cGG a b * (frG a)⁻¹) (frG a • a_1) * PP (frG a) a_1
  simp only [qJ_3, qS_3, qT_3, dm e.np.2.1]; /-> ⊢ cj_3 (↑(ob a)) (nb_3 (↑(ob a)) (npos_3 ↑a ↑b)) = cJ_3 ↑a ↑b ∧ ∀ (k : Ix), pt_3 (px_3 (cg_3 (↑(ob a)) (nb_3 (↑(ob a)) (npos_3 ↑a ↑b))) (rep_3 ↑(ob a))) ↑k = ↑((PP (cGG a b) a) k) ∧ pt_3 (px_3 (cg_3 (↑(ob a)) (nb_3 (↑(ob a)) (npos_3 ↑a ↑b))) (nb_3 (↑(ob a)) (npos_3 ↑a ↑b))) ↑((PP (frG a) b) k) = ↑((PP (cGG a b) b) k) -/ simp [e.np, cg_eq, cJ_3, this]
lemma Adj.hd_lt (e : Adj a b) : hd_3 a b < 2147483648 := by
  have := (idx_lt (ob a).2 e.np.2.1).trans pr_ok.2.1
  --> this : ↑(ob a) * NB_3 + npos_3 ↑a ↑b < 131072
  have := px_lt (frG a) b
  --> this : px_3 (enc (frG a)) ↑b < 4096
  simp [hd_3]; /-> ⊢ (↑(ob a) * NB_3 + npos_3 ↑a ↑b) * 4096 + px_3 (enc (frG a)) ↑b < 2147483648 -/ omega
lemma Adj.rows (e : Adj a b) (i k : Ix) :
    fF_3 (row_3 (hd_3 a b) i) k = Fh_3 (cJ_3 a b) (PP (cGG a b) a k) (PP (cGG a b) b i) ∧ fV_3 (row_3 (hd_3 a b) i) k = Vh_3 (cJ_3 a b) (PP (cGG a b) a k) (PP (cGG a b) b i) ∧ fP_3 (row_3 (hd_3 a b) i) k = Ph_3 (cJ_3 a b) (PP (cGG a b) a k) (PP (cGG a b) b i) ∧ fU_3 (row_3 (hd_3 a b) i) k = Uh_3 (cJ_3 a b) (PP (cGG a b) a k) (PP (cGG a b) b i) := by
  simpa only [eF_3, eV_3, eP_3, eU_3, row_3, hd_3, fr_eq, orb_eq, pt_px, dm (px_lt _ _), dm (Fin.isLt _), e.q,
    Nat.mod_eq_of_lt ((can a b).iff.2 e)] using row_ok _ (idx_lt (idx_lt (ob a).2 e.np.2.1) (PP (frG a) b i).2) k k.2
def sF (u k : ℕ) : ℝ := fF_3 u k - (if k = 0 then 1048576 else 1048576 : ℕ) def sV (u k : ℕ) : ℝ := fV_3 u k - (if k = 0 then 1099511627776 else 17179869184 : ℕ) def sP (u k : ℕ) : ℝ := fP_3 u k - (if k = 0 then 2147483648 else 2147483648 : ℕ) def sU (u k : ℕ) : ℝ := fU_3 u k - (if k = 0 then 2147483648 else 2147483648 : ℕ)
lemma Adj.sF_eq (e : Adj a b) (i k : Ix) : sF (row_3 (hd_3 a b) i) k = FF a b k i := by simp [sF, e.rows, FF, e]
lemma Adj.sV_eq (e : Adj a b) (i k : Ix) : sV (row_3 (hd_3 a b) i) k = Vm a b k i := by
  rw [← (can a b).V e, ← V_ok _ ((can a b).iff.2 e) _ (Fin.isLt _) _ (Fin.isLt _)]; /-> ⊢ sV (row_3 (hd_3 ↑a ↑b) ↑i) ↑k = ↑(Vh_3 (cJ_3 ↑a ↑b) ↑((PP (cGG a b) a) k) ↑((PP (cGG a b) b) i)) - ↑(ov_3 ↑((PP (cGG a b) a) k)) -/ simp only [sV, e.rows, ov_3, Fin.val_eq_zero_iff, PP_eq_zero]
lemma kFV_spec (h i g k) : |((kFV_3 h i g k : ℝ) - 17732923532771328) * (256 : ℕ) - ∑ l : Ix, sF (row_3 h i) l * sV (row_3 g k) l| ≤ (256 : ℕ) * (1 : ℕ) := by
  unfold sF sV
  --> ⊢ |… - ∑ l, (↑(fF_3 (row_3 h i) ↑l) - ↑(if ↑l = 0 then 1048576 else 1048576)) * (↑(fV_3 (row_3 g k) ↑l) - ↑(if ↑l = 0 then 1099511627776 else 17179869184))| ≤ ↑256 * ↑1
  refine ker_spec (oa := fun k => (if k = 0 then 1048576 else 1048576 : ℕ)) (ob := fun k => (if k = 0 then 1099511627776 else 17179869184 : ℕ)) (cFV0_3.eq_def (row_3 h i)) (cFV1_3.eq_def (row_3 g k)) (fun k => by simp only [fF_3, fV_3, half]; split_ifs <;> omega)
    (by simp only [sum_range_succ]; norm_num) ?_
  --> ⊢ 256 * kFV_3 h i g k ≤ ∑ k_1 ∈ range 21, fF_3 (row_3 h i) k_1 * fV_3 (row_3 g k) k_1 + 256 * (cFV0_3 (row_3 h i) + cFV1_3 (row_3 g k)) ∧ ∑ k_1 ∈ range 21, fF_3 (row_3 h i) k_1 * fV_3 (row_3 g k) k_1 + 256 * (cFV0_3 (row_3 h i) + cFV1_3 (row_3 g k)) ≤ 256 * (kFV_3 h i g k + 1)
  unfold kFV_3
  simp only [junk_ne, false_and, if_false, row_3, pt_3]
  generalize h / 4096 * 21 + _ = u; generalize g / 4096 * 21 + _ = v
  --> u v : ℕ
  --> ⊢ 256 * kFV0_3 u v ≤ ∑ k ∈ range 21, fF_3 u k * fV_3 v k + 256 * (cFV0_3 u + cFV1_3 v) ∧ ∑ k ∈ range 21, fF_3 u k * fV_3 v k + 256 * (cFV0_3 u + cFV1_3 v) ≤ 256 * (kFV0_3 u v + 1)
  simp [kFV0_3, fF_3, fV_3, half, sum_range_succ, ← mul_assoc]; omega
lemma kFF_spec (h i g k) : |((kFF_3 h i g k : ℝ) - 69269232549888) * (1 : ℕ) - ∑ l : Ix, sF (row_3 h i) l * sF (row_3 g k) l| ≤ (1 : ℕ) * (0 : ℕ) := by
  unfold sF 
  --> ⊢ |… - ∑ l, (↑(fF_3 (row_3 h i) ↑l) - ↑(if ↑l = 0 then 1048576 else 1048576)) * (↑(fF_3 (row_3 g k) ↑l) - ↑(if ↑l = 0 then 1048576 else 1048576))| ≤ ↑1 * ↑0
  refine ker_spec (oa := fun k => (if k = 0 then 1048576 else 1048576 : ℕ)) (ob := fun k => (if k = 0 then 1048576 else 1048576 : ℕ)) (cFF0_3.eq_def (row_3 h i)) (cFF1_3.eq_def (row_3 g k)) (fun k => by simp only [fF_3, fF_3, half]; split_ifs <;> omega)
    (by simp only [sum_range_succ]; norm_num) ?_
  --> ⊢ 1 * kFF_3 h i g k ≤ ∑ k_1 ∈ range 21, fF_3 (row_3 h i) k_1 * fF_3 (row_3 g k) k_1 + 1 * (cFF0_3 (row_3 h i) + cFF1_3 (row_3 g k)) ∧ ∑ k_1 ∈ range 21, fF_3 (row_3 h i) k_1 * fF_3 (row_3 g k) k_1 + 1 * (cFF0_3 (row_3 h i) + cFF1_3 (row_3 g k)) ≤ 1 * (kFF_3 h i g k + 0)
  unfold kFF_3
  simp only [junk_ne, false_and, if_false, row_3, pt_3]
  generalize h / 4096 * 21 + _ = u; generalize g / 4096 * 21 + _ = v
  --> u v : ℕ
  --> ⊢ 1 * kFF0_3 u v ≤ ∑ k ∈ range 21, fF_3 u k * fF_3 v k + 1 * (cFF0_3 u + cFF1_3 v) ∧ ∑ k ∈ range 21, fF_3 u k * fF_3 v k + 1 * (cFF0_3 u + cFF1_3 v) ≤ 1 * (kFF0_3 u v + 0)
  simp [kFF0_3, fF_3, fF_3, half, sum_range_succ, ← mul_assoc]; omega
lemma kPU_spec (h i g k) : |((kPU_3 h i g k : ℝ) - 283726776524341248) * (1024 : ℕ) - ∑ l : Ix, sP (row_3 h i) l * sU (row_3 g k) l| ≤ (1024 : ℕ) * (21 : ℕ) := by
  unfold sP sU
  --> ⊢ |… - ∑ l, (↑(fP_3 (row_3 h i) ↑l) - ↑(if ↑l = 0 then 2147483648 else 2147483648)) * (↑(fU_3 (row_3 g k) ↑l) - ↑(if ↑l = 0 then 2147483648 else 2147483648))| ≤ ↑1024 * ↑21
  refine ker_spec (oa := fun k => (if k = 0 then 2147483648 else 2147483648 : ℕ)) (ob := fun k => (if k = 0 then 2147483648 else 2147483648 : ℕ)) (cPU0_3.eq_def (row_3 h i)) (cPU1_3.eq_def (row_3 g k)) (fun k => by simp only [fP_3, fU_3, half]; split_ifs <;> omega)
    (by simp only [sum_range_succ]; norm_num) ?_
  --> ⊢ 1024 * kPU_3 h i g k ≤ ∑ k_1 ∈ range 21, fP_3 (row_3 h i) k_1 * fU_3 (row_3 g k) k_1 + 1024 * (cPU0_3 (row_3 h i) + cPU1_3 (row_3 g k)) ∧ ∑ k_1 ∈ range 21, fP_3 (row_3 h i) k_1 * fU_3 (row_3 g k) k_1 + 1024 * (cPU0_3 (row_3 h i) + cPU1_3 (row_3 g k)) ≤ 1024 * (kPU_3 h i g k + 21)
  unfold kPU_3
  simp only [junk_ne, false_and, if_false, row_3, pt_3]
  generalize h / 4096 * 21 + _ = u; generalize g / 4096 * 21 + _ = v
  --> u v : ℕ
  --> ⊢ 1024 * kPU0_3 u v ≤ ∑ k ∈ range 21, fP_3 u k * fU_3 v k + 1024 * (cPU0_3 u + cPU1_3 v) ∧ ∑ k ∈ range 21, fP_3 u k * fU_3 v k + 1024 * (cPU0_3 u + cPU1_3 v) ≤ 1024 * (kPU0_3 u v + 21)
  simp [kPU0_3, fP_3, fU_3, half, sum_range_succ, ← mul_assoc]; omega


end N3
end E
end
end

section -- E.Stage3

noncomputable section
namespace E.N3
open Finset Numerics Chance
theorem gv_ok [Ok] : (∀ «j» : ℕ, «j» < Numerics.«NJ_3» → (∀ «v» : ℕ, «v» < (Numerics.«nt_3» «j» (1 : ℕ)) → (((Numerics.«gv_3» «j» «v») < (10080 : ℕ)) ∧ (((Numerics.«cv_3» «j» «v») < (Numerics.«nt_3» «j» (1 : ℕ))) ∧ (((Numerics.«cv_3» «j» (Numerics.«cv_3» «j» «v»)) = (Numerics.«cv_3» «j» «v»)) ∧ (((Numerics.«TL» (Numerics.«key_3» «j» (1 : ℕ)) (Numerics.«cv_3» «j» «v»)) = (Numerics.«ac2_3» (Numerics.«gv_3» «j» «v») (Numerics.«TL» (Numerics.«key_3» «j» (1 : ℕ)) «v»))) ∧ (((Numerics.«ac_3» (Numerics.«gv_3» «j» «v») (Numerics.«pr_3» ((2 : ℕ) * «j»))) = (Numerics.«pr_3» ((2 : ℕ) * «j»))) ∧ ((Numerics.«ac_3» (Numerics.«gv_3» «j» «v») (Numerics.«pr_3» (((2 : ℕ) * «j») + (1 : ℕ)))) = (Numerics.«pr_3» (((2 : ℕ) * «j») + (1 : ℕ))))))))))) := Ok.out.2.2.2.2.2.2.2.2.2.2.2.2.2.2.2.2.2.2.2.2.2.2.1 theorem uz_ok [Ok] : (∀ «h» : ℕ, «h» < (2 : ℕ) → (∀ «j» : ℕ, «j» < Numerics.«NJ_3» → (∀ «v» : ℕ, «v» < (Numerics.«nt_3» «j» ((1 : ℕ) - «h»)) → (((«h» = (0 : ℕ)) ∧ ((Numerics.«cv_3» «j» «v») ≠ «v»)) ∨ (((((Numerics.«ub_3» «h» «j» «v») + (1 : ℕ)) * (441 : ℕ)) < (if («h» = (0 : ℕ)) then (1542618 : ℕ) else (4003398 : ℕ))) ∧ (∀ «i» : ℕ, «i» < (Numerics.«nt_3» «j» «h») → ((((Numerics.«ub_3» «h» «j» «v») + («i» / (2 : ℕ))) < (Numerics.«NU_3» «h»)) ∧ (((Numerics.«uz_3» «h» ((Numerics.«ub_3» «h» «j» «v») + («i» / (2 : ℕ)))) + («i» % (2 : ℕ))) = (Numerics.«cell_3» «j» «v» «i»))))))))) := Ok.out.2.2.2.2.2.2.2.2.2.2.2.2.2.2.2.2.2.2.2.2.2.2.2.1 theorem ce_ok [Ok] : ((∀ «a» : ℕ, «a» < Numerics.«NN_3» → (((Numerics.«mi_3» «a») < (1 : ℕ)) ∧ ((Numerics.«ce_3» (Numerics.«tp_3» «a» (0 : ℕ)) (Numerics.«tp_3» «a» (1 : ℕ)) (Numerics.«mi_3» «a»)) = «a»))) ∧ (∀ «t» : ℕ, «t» < (49 : ℕ) → (∀ «u» : ℕ, «u» < (49 : ℕ) → (∀ «m» : ℕ, «m» < (1 : ℕ) → ((Numerics.«NN_3» ≤ (Numerics.«ce_3» «t» «u» «m»)) ∨ (((Numerics.«tp_3» (Numerics.«ce_3» «t» «u» «m») (0 : ℕ)) = «t») ∧ (((Numerics.«tp_3» (Numerics.«ce_3» «t» «u» «m») (1 : ℕ)) = «u») ∧ ((Numerics.«mi_3» (Numerics.«ce_3» «t» «u» «m»)) = «m»)))))))) := Ok.out.2.2.2.2.2.2.2.2.2.2.2.2.2.2.2.2.2.2.2.2.2.2.2.2.1 theorem TX_ok [Ok] : (∀ «i» : ℕ, «i» < ((Numerics.«NU_3» (0 : ℕ)) * (441 : ℕ)) → ((1 : ℕ) < (Numerics.«inr_3» (Numerics.«TX_3» «i»)))) := Ok.out.2.2.2.2.2.2.2.2.2.2.2.2.2.2.2.2.2.2.2.2.2.2.2.2.2.1






… (49 more lines like those above)

variable [Ok] {a b c : Xc} {g : Γ} {j h v i p : ℕ}
def M0 : Mps Xc Ix :=
  ⟨FA, fun g => PP (g, 1), fun g h => PP_mul (g, 1) (h, 1), FF, Cm, fun a b => by ext; /-> i✝ j✝ : Ix  ⊢ Matrix.transpose (FF a b) i✝ j✝ = FF b a i✝ j✝ -/ apply FF_symm,
    fun a => by ext; exact (Cm_ok 1 ..).2, fun _ => FF_smul _, fun _ _ _ _ => (Cm_ok ..).1⟩
@[simp] lemma M0_V : M0.V = Vm := rfl
lemma S_eq (a b c i k) : M0.S a b c i k = ∑ e, FA.w a b c e * (FF b e * Vm e c) i k := Matrix.sum_apply ..
lemma S_smul (g : Γ) (a b c i k) : M0.S (g • a) (g • b) (g • c) (PP g b i) (PP g c k) = M0.S a b c i k := by
  rw [S_eq, S_eq, ← Equiv.sum_comp (MulAction.toPerm g)]; /-> ⊢ ∑ i_1, FA.w (g • a) (g • b) (g • c) ((MulAction.toPerm g) i_1) * (FF (g • b) ((MulAction.toPerm g) i_1) * Vm ((MulAction.toPerm g) i_1) (g • c)) ((PP g b) i) ((PP g c) k) = ∑ e, FA.w a b c e * (FF b e * Vm e c) i k -/ simp [mul_sub_inv (FF_smul g _ _) (Vm_smul g _ _), FA, wgt_smul]
lemma S_symm (a b c i k) : M0.S a b c i k = M0.S a c b k i := by rw [← M0.S_t]; /-> ⊢ (M0.S a c b).transpose i k = M0.S a c b k i -/ rfl
lemma Vm_zero (h : ¬ Adj a b) : Vm a b = 0 := by simp [Vm, FF_zero h]
lemma key_lt (p : Can b c 1 (2 * j)) (h) : key_3 j h = tp_3 b h * 49 + tp_3 c h ∧ key_3 j h < 2401 ∧ j < NJ_3 ∧ pr_3 (2 * j) = b ∧ pr_3 (2 * j + 1) = c := by
  have := tp_lt b h; have := tp_lt c h
  --> this✝ : tp_3 (↑b) h < 49;  this : tp_3 (↑c) h < 49
  simp [Can, show flp_3 (2 * j) = 2 * j + 1 by rw [flp_3]; omega] at p; simp [key_3, p]; /-> p : j < NJ_3 ∧ pr_3 (2 * j) = ↑b ∧ pr_3 (2 * j + 1) = ↑c  ⊢ 49 * tp_3 (↑b) h = tp_3 (↑b) h * 49 ∧ 49 * tp_3 (↑b) h + tp_3 (↑c) h < 2401 -/ omega
lemma Adj.cp (e : Adj a b) (h) : cp (tp_3 a h) (tp_3 b h) = 1 := by
  simp [Numerics.cp, tp_eq, pn_spec, tpp, e (mir_3 h 0), e (mir_3 h 1)]
lemma TI_eq (p : Can b c 1 (2 * j)) (e : Adj a b) (f : Adj a c) (h) :
    TI (key_3 j h) (tp_3 a h) < nt_3 j h ∧ TL (key_3 j h) (TI (key_3 j h) (tp_3 a h)) = tp_3 a h := by
  rw [nt_3, (key_lt p h).1, mul_comm]
  --> ⊢ TI (49 * tp_3 (↑b) h + tp_3 (↑c) h) (tp_3 (↑a) h) < TN (49 * tp_3 (↑b) h + tp_3 (↑c) h) ∧ TL (49 * tp_3 (↑b) h + tp_3 (↑c) h) (TI (49 * tp_3 (↑b) h + tp_3 (↑c) h) (tp_3 (↑a) h)) = tp_3 (↑a) h
  refine (((TI_ok _ (tp_lt ..) _ (tp_lt ..) _ (tp_lt ..)).resolve_left (by simp [e.cp])).resolve_left (by simp [f.cp])).resolve_left ?_
  --> ⊢ ¬(1 = 1 ∧ tp_3 (↑a) h / 7 = tp_3 (↑a) h % 7)
  have := (dd_valid a).2
  --> this : (1 = 1 → dd a 0 ≠ dd a 1) ∧ (1 = 1 → dd a (0 + 2) ≠ dd a (0 + 1))
  simp only [tp_eq, pn_spec, tpp, val_inj, mir_3]; /-> ⊢ ¬(True ∧ dd a (if h % 2 = 0 then 0 else 2 - 0) = dd a (if h % 2 = 0 then 1 else 2 - 1)) -/ grind
lemma hh_spec (e b c : Xc) : if Adj e b ∧ Adj e c then hh_3 e b c < 9223372036854775808 ∧ hh_3 e b c / 4294967296 = hd_3 e b ∧ hh_3 e b c % 4294967296 = hd_3 e c else hh_3 e b c = 9223372036854775808 := by
  unfold hh_3; simp only [e.2, adj_iff, true_and]; split_ifs with h
  --> h : Adj e b ∧ Adj e c
  --> ⊢ hd_3 ↑e ↑b * 4294967296 + hd_3 ↑e ↑c < 9223372036854775808 ∧ (hd_3 ↑e ↑b * 4294967296 + hd_3 ↑e ↑c) / 4294967296 = hd_3 ↑e ↑b ∧ (hd_3 ↑e ↑b * 4294967296 + hd_3 ↑e ↑c) % 4294967296 = hd_3 ↑e ↑c
  · have := h.1.hd_lt; have := h.2.hd_lt; /-> this✝ : hd_3 ↑e ↑b < 2147483648;  this : hd_3 ↑e ↑c < 2147483648 -/ omega
  --> h : ¬(Adj e b ∧ Adj e c)  ⊢ 9223372036854775808 = 9223372036854775808
  · rfl
lemma EA_eq (p : Can b c 1 (2 * j)) (hv : v < nt_3 j 1) (hi : i < nt_3 j 0) {m} (hm : m < 1) :
    EA_3 (cell_3 j v i * 1 + m) = hh_3 (ce_3 (TL (key_3 j 0) i) (TL (key_3 j 1) v) m) b c := by
  have k (h) := (TL_ok _ (key_lt p h).2.1).1
  --> k : ∀ (h : ℕ), TN (key_3 j h) ≤ 32
  unfold EA_3; simp only [cell_3, dm hm, dm (hv.trans_le (k 1)), dm (hi.trans_le (k 0)), ← Nat.div_div_eq_div_mul _ 32 32]
  --> ⊢ ea_3 j v i m = hh_3 (ce_3 (TL (key_3 j 0) i) (TL (key_3 j 1) v) m) ↑b ↑c
  simp [ea_3, hv, hi, key_lt p 0]
def Xe (b c : Xc) (j v i : ℕ) (r k : Ix) : ℝ := ∑ e : Xc, if tp_3 e 0 = TL (key_3 j 0) i ∧ tp_3 e 1 = TL (key_3 j 1) v then (FF b e * Vm e c) r k else 0
lemma xs_spec (p : Can b c 1 (2 * j)) (hv : v < nt_3 j 1) (hi : i < nt_3 j 0) (r k : Ix) :
    |xs_3 (cell_3 j v i) (r * 21 + k) - 17732923532771328 - Xe b c j v i r k / 256| ≤ 1 := by
  let f (h) : ℝ := (if h < 9223372036854775808 then kFV_3 (h / 4294967296) r (h % 4294967296) k else 17732923532771328 : ℕ)
  have A (z) : (xs_3 z (r * 21 + k) : ℝ) = ∑ m ∈ range 1, f (EA_3 (z * 1 + m)) := by
    unfold xs_3; simp +contextual only [f, kFV_3, junk_ne, false_and, if_false, dm k.2, Nat.cast_sum, Nat.mod_eq_of_lt (b := 9223372036854775808)]
  have B (x) : |f (hh_3 x b c) - 17732923532771328 - (∑ e : Xc, if x = e then (FF b e * Vm e c) r k else 0) / 256| ≤ 1 := by
    by_cases hx : x < NN_3; swap
    --> hx : ¬x < NN_3
    · simp [f, hh_3, hx, fun e : Xc => (e.2.trans_le (not_lt.1 hx)).ne']
    --> hx : x < NN_3
    lift x to Xc using hx
    --> x : Fin NN_3
    --> ⊢ |f (hh_3 ↑x ↑b ↑c) - 17732923532771328 - (∑ e, if ↑x = ↑e then (FF b e * Vm e c) r k else 0) / 256| ≤ 1
    have s := hh_spec x b c
    --> s : if Adj x b ∧ Adj x c then hh_3 ↑x ↑b ↑c < 9223372036854775808 ∧ hh_3 ↑x ↑b ↑c / 4294967296 = hd_3 ↑x ↑b ∧ hh_3 ↑x ↑b ↑c % 4294967296 = hd_3 ↑x ↑c else hh_3 ↑x ↑b ↑c = 9223372036854775808
    split_ifs at s with h
    --> h : Adj x b ∧ Adj x c
    --> s : hh_3 ↑x ↑b ↑c < 9223372036854775808 ∧ hh_3 ↑x ↑b ↑c / 4294967296 = hd_3 ↑x ↑b ∧ hh_3 ↑x ↑b ↑c % 4294967296 = hd_3 ↑x ↑c
    · have := abs_le.1 (kFV_spec (hd_3 x b) r (hd_3 x c) k)
      --> this : -(↑256 * ↑1) ≤ (↑(kFV_3 (hd_3 ↑x ↑b) (↑r) (hd_3 ↑x ↑c) ↑k) - 17732923532771328) * ↑256 - ∑ l, sF (row_3 (hd_3 ↑x ↑b) ↑r) ↑l * sV (row_3 (hd_3 ↑x ↑c) ↑k) ↑l ∧ (↑(kFV_3 (hd_3 ↑x ↑b) (↑r) (hd_3 ↑x ↑c) ↑k) - 17732923532771328) * ↑256 - ∑ l, sF (row_3 (hd_3 ↑x ↑b) ↑r) ↑l * sV (row_3 (hd_3 ↑x ↑c) ↑k) ↑l ≤ ↑256 * ↑1
      simp only [h.1.sF_eq, h.2.sV_eq, FF_symm x b, ← Matrix.mul_apply, Nat.cast_ofNat, Nat.cast_one] at this
      --> this : -(256 * 1) ≤ … * 256 - (FF b x * Vm x c) r k ∧ … * 256 - (FF b x * Vm x c) r k ≤ 256 * 1
      simp only [f, s, Fin.val_inj, sum_ite_eq, mem_univ, if_true]; /-> ⊢ |↑(kFV_3 (hd_3 ↑x ↑b) (↑r) (hd_3 ↑x ↑c) ↑k) - 17732923532771328 - (FF b x * Vm x c) r k / 256| ≤ 1 -/ abs_lin
    --> h : ¬(Adj x b ∧ Adj x c);  s : hh_3 ↑x ↑b ↑c = 9223372036854775808
    · obtain h | h := not_and_or.1 h <;> simp [f, s, Fin.val_inj, FF_zero, Vm_zero, h, adj_comm b]
  have C := (abs_sum_le_sum_abs _ _).trans (sum_le_sum fun m (_ : m ∈ range 1) => B (ce_3 (TL (key_3 j 0) i) (TL (key_3 j 1) v) m))
  --> C : |∑ i_1 ∈ range 1, (f (hh_3 (ce_3 (TL (key_3 j 0) i) (TL (key_3 j 1) v) i_1) ↑b ↑c) - 17732923532771328 - (∑ e, if ce_3 (TL (key_3 j 0) i) (TL (key_3 j 1) v) i_1 = ↑e then (FF b e * Vm e c) r k else 0) / 256)| ≤ ∑ i ∈ range 1, 1
  rw [sum_sub_distrib, sum_sub_distrib, ← sum_div, sum_comm] at C
  --> C : |∑ x ∈ range 1, f (hh_3 (ce_3 (TL (key_3 j 0) i) (TL (key_3 j 1) v) x) ↑b ↑c) - ∑ x ∈ range 1, 17732923532771328 - (∑ y, ∑ x ∈ range 1, if ce_3 (TL (key_3 j 0) i) (TL (key_3 j 1) v) x = ↑y then (FF b y * Vm y c) r k else 0) / 256| ≤ ∑ i ∈ range 1, 1
  rw [A, Xe]; refine le_trans (le_of_eq ?_) (C.trans (by simp))
  --> ⊢ |∑ m ∈ range 1, f (EA_3 (cell_3 j v i * 1 + m)) - 17732923532771328 - (∑ e, if tp_3 (↑e) 0 = TL (key_3 j 0) i ∧ tp_3 (↑e) 1 = TL (key_3 j 1) v then (FF b e * Vm e c) r k else 0) / 256| = |∑ x ∈ range 1, f (hh_3 (ce_3 (TL (key_3 j 0) i) (TL (key_3 j 1) v) x) ↑b ↑c) - ∑ x ∈ range 1, 17732923532771328 - (∑ y, ∑ x ∈ range 1, if ce_3 (TL (key_3 j 0) i) (TL (key_3 j 1) v) x = ↑y then (FF b y * Vm y c) r k else 0) / 256|
  refine congrArg _ (congrArg₂ _ (congrArg₂ _ ?_ ?_) (congrArg₂ _ ?_ rfl))
  --> ⊢ ∑ m ∈ range 1, f (EA_3 (cell_3 j v i * 1 + m)) = ∑ x ∈ range 1, f (hh_3 (ce_3 (TL (key_3 j 0) i) (TL (key_3 j 1) v) x) ↑b ↑c)
  · rw [sum_congr rfl fun m hm => by rw [EA_eq p hv hi (mem_range.1 hm)]]
  --> ⊢ 17732923532771328 = ∑ x ∈ range 1, 17732923532771328
  · norm_num
  --> ⊢ (∑ e, if tp_3 (↑e) 0 = TL (key_3 j 0) i ∧ tp_3 (↑e) 1 = TL (key_3 j 1) v then (FF b e * Vm e c) r k else 0) = ∑ y, ∑ x ∈ range 1, if ce_3 (TL (key_3 j 0) i) (TL (key_3 j 1) v) x = ↑y then (FF b y * Vm y c) r k else 0
  · sums 0; rename_i e _
    --> e : Xc;  x✝ : e ∈ univ
    --> ⊢ (if … then (FF b e * Vm e c) r k else 0) = ∑ x ∈ range 1, if … = ↑e then (FF b e * Vm e c) r k else 0
    have a := ce_ok.1 e e.2
    --> a : mi_3 ↑e < 1 ∧ ce_3 (tp_3 (↑e) 0) (tp_3 (↑e) 1) (mi_3 ↑e) = ↑e
    have k (h) := (TL_ok _ (key_lt p h).2.1).2
    --> A : ∀ (z : ℕ), ↑(xs_3 z (↑r * 21 + ↑k✝)) = ∑ m ∈ range 1, f (EA_3 (z * 1 + m))
    --> B : ∀ (x : ℕ), |… - (∑ e, if x = ↑e then (FF b e * Vm e c) r k✝ else 0) / 256| ≤ 1
    --> C : |… - (∑ y, ∑ x ∈ range 1, if … then (FF b y * Vm y c) r k✝ else 0) / 256| ≤ ∑ i ∈ range 1, 1
    --> k : ∀ (h i : ℕ), i < TN (key_3 j h) → TL (key_3 j h) i < 49 ∧ TI (key_3 j h) (TL (key_3 j h) i) = i
    --> ⊢ (if … then (FF b e * Vm e c) r k✝ else 0) = ∑ x ∈ range 1, if … then (FF b e * Vm e c) r k✝ else 0
    have b := ce_ok.2 _ (k 0 i hi).1 _ (k 1 v hv).1
    --> p : Can b✝ c 1 (2 * j)
    --> B : ∀ (x : ℕ), |f (hh_3 x ↑b✝ ↑c) - 17732923532771328 - (∑ e, if x = ↑e then (FF b✝ e * Vm e c) r k✝ else 0) / 256| ≤ 1
    --> C : |∑ x ∈ range 1, f (hh_3 … ↑b✝ ↑c) - ∑ x ∈ range 1, 17732923532771328 - (∑ y, ∑ x ∈ range 1, if … then (FF b✝ y * Vm y c) r k✝ else 0) / 256| ≤ ∑ i ∈ range 1, 1
    --> b : ∀ m < 1, NN_3 ≤ ce_3 (TL (key_3 j 0) i) (TL (key_3 j 1) v) m ∨ tp_3 (ce_3 (TL (key_3 j 0) i) (TL (key_3 j 1) v) m) 0 = TL (key_3 j 0) i ∧ tp_3 (ce_3 (TL (key_3 j 0) i) (TL (key_3 j 1) v) m) 1 = TL (key_3 j 1) v ∧ mi_3 (ce_3 (TL (key_3 j 0) i) (TL (key_3 j 1) v) m) = m
    --> ⊢ (if … then (FF b✝ e * Vm e c) r k✝ else 0) = ∑ x ∈ range 1, if … then (FF b✝ e * Vm e c) r k✝ else 0
    clear A B C k f
    --> k : Ix
    --> ⊢ (if … then (FF b✝ e * Vm e c) r k else 0) = ∑ x ∈ range 1, if … then (FF b✝ e * Vm e c) r k else 0
    rw [sum_eq_single (mi_3 e)] <;> grind

lemma kX_eq {r} (h : r < 117649) (v) : kX_3 r v = kW TX_3 441 r (min v 1542618) := by
  have : (if TW (min (r * 19) 2235312 + 13) = 0 then 0 else kX3_3 r v) = kX3_3 r v := ite_eq_right_iff.2 fun k => by
    --> k : TW (min (r * 19) 2235312 + 13) = 0  ⊢ 0 = kX3_3 r v
    simp [kX3_3, sum_range_succ, fun i a b => ((TW_ok r h).2.2.neg_resolve_left k i a).resolve_left b]
  unfold kX_3 kW; simp only [junk_ne, false_and, if_false, Nat.reduceSubDiff, this]
  refine congrArg (fun x => (x + WK r) / 520093696) ?_
  simp [kX3_3, sum_range_succ, half]; omega
lemma kY_eq {r} (h : r < 117649) (v) : kY_3 r v = kW TY_3 441 r (min v 4003398) := by
  have : (if TW (min (r * 19) 2235312 + 13) = 0 then 0 else kY3_3 r v) = kY3_3 r v := ite_eq_right_iff.2 fun k => by
    --> k : TW (min (r * 19) 2235312 + 13) = 0  ⊢ 0 = kY3_3 r v
    simp [kY3_3, sum_range_succ, fun i a b => ((TW_ok r h).2.2.neg_resolve_left k i a).resolve_left b]
  unfold kY_3 kW; simp only [junk_ne, false_and, if_false, Nat.reduceSubDiff, this]
  refine congrArg (fun x => (x + WK r) / 520093696) ?_
  simp [kY3_3, sum_range_succ, half]; omega

lemma zW_eq (p : Can b c 1 (2 * j)) (e : Adj a b) (f : Adj a c) (h) {k} (hv : v < nt_3 j k) :
    zW_3 h (cell_3 j (TI (key_3 j h) (tp_3 a h)) v) = key_3 j h * 49 + tp_3 a h ∧ zB_3 h (cell_3 j (TI (key_3 j h) (tp_3 a h)) v) = ub_3 h j v * 441 := by
  have k (h) := (TL_ok _ (key_lt p h).2.1).1
  --> hv : v < nt_3 j k✝;  k : ∀ (h : ℕ), TN (key_3 j h) ≤ 32
  simp only [zW_3, zB_3, cell_3, dm (hv.trans_le (k _)), dm ((TI_eq p e f h).1.trans_le (k h)), ← Nat.div_div_eq_div_mul _ 32 32, TI_eq p e f, and_self]
def wsum (j h : ℕ) (a : Xc) (y : ℕ → ℝ) : ℝ := ∑ i ∈ range (nt_3 j h), Wf (key_3 j h * 49 + tp_3 a h) i * y i
lemma wsum_div (y d) : wsum j h a (fun i => y i / d) = wsum j h a y / d := by simp [wsum, sum_div, mul_div_assoc]
lemma wsum_one (p : Can b c 1 (2 * j)) {x} (e : Adj x b) (f : Adj x c) (y) :
    wsum j h a (fun i => if tp_3 x h = TL (key_3 j h) i then y else 0) = WW.w (tpp a h) (tpp b h) (tpp c h) (tpp x h) * y := by
  have t := TI_eq p e f h
  --> t : TI (key_3 j h) (tp_3 (↑x) h) < nt_3 j h ∧ TL (key_3 j h) (TI (key_3 j h) (tp_3 (↑x) h)) = tp_3 (↑x) h
  rw [wsum, sum_eq_single_of_mem _ (mem_range.2 t.1) fun i hi k => by rw [if_neg fun e : tp_3 x h = TL _ i => k (e ▸ ((TL_ok _ (key_lt p h).2.1).2 i (mem_range.1 hi)).2.symm), mul_zero]]
  --> ⊢ (↑(Wf (key_3 j h * 49 + tp_3 (↑a) h) (TI (key_3 j h) (tp_3 (↑x) h))) * if tp_3 (↑x) h = TL (key_3 j h) (TI (key_3 j h) (tp_3 (↑x) h)) then y else 0) = …
  simp only [Wf, dm (tp_lt a h), t, if_true]; rw [if_pos (by exact t.1)]; /-> ⊢ ↑(Wt (tp_3 (↑a) h) (key_3 j h / 49) (key_3 j h % 49) (tp_3 (↑x) h)) * y = … -/ simp only [key_lt p h, dm (tp_lt c h), WW_w, ← tp_eq]
lemma wsum_sum (f : ℕ → Xc → ℝ) : wsum j h a (∑ x, f · x) = ∑ x, wsum j h a (f · x) := by simp only [wsum, mul_sum]; /-> ⊢ ∑ x ∈ range (nt_3 j h), ∑ i, ↑(Wf (key_3 j h * 49 + tp_3 (↑a) h) x) * f x i = ∑ x, ∑ x_1 ∈ range (nt_3 j h), ↑(Wf (key_3 j h * 49 + tp_3 (↑a) h) x_1) * f x_1 x -/ exact sum_comm
lemma FV_zero (x b c) : Adj x b ∧ Adj x c ∨ FF b x * Vm x c = 0 := by by_cases Adj x b <;> by_cases Adj x c <;> simp [FF_zero, Vm_zero, adj_comm b, *]
lemma wsum0 (p : Can b c 1 (2 * j)) (r k) : wsum j 0 a (Xe b c j v · r k) =
    ∑ x : Xc, if tp_3 x 1 = TL (key_3 j 1) v then WW.w (tpp a 0) (tpp b 0) (tpp c 0) (tpp x 0) * (FF b x * Vm x c) r k else 0 := by
  simp only [Xe, wsum_sum, ite_and]; sums 0; obtain ⟨e, f⟩ | e := FV_zero ‹_› b c; /-> x✝ : x✝¹ ∈ univ;  e : Adj x✝¹ b;  f : Adj x✝¹ c  ⊢ (wsum j 0 a fun x => if tp_3 (↑x✝¹) 0 = TL (key_3 j 0) x then if tp_3 (↑x✝¹) 1 = TL (key_3 j 1) v then (FF b x✝¹ * Vm x✝¹ c) r k else 0 else 0) = if tp_3 (↑x✝¹) 1 = TL (key_3 j 1) v then WW.w (tpp a 0) (tpp b 0) (tpp c 0) (tpp x✝¹ 0) * (FF b x✝¹ * Vm x✝¹ c) r k else 0 -/ exacts [by simp [wsum_one p e f], by simp [e, wsum]]
lemma wsum_eq (p : Can b c 1 (2 * j)) (e : Adj a b) (f : Adj a c) (r k) :
    wsum j 1 a (fun v => wsum j 0 a fun i => Xe b c j v i r k) = M0.S a b c r k := by
  simp only [wsum0 p, wsum_sum, S_eq]; sums 0; obtain ⟨u, v⟩ | e := FV_zero ‹_› b c; swap; /-> x✝ : x✝¹ ∈ univ;  e : FF b x✝¹ * Vm x✝¹ c = 0  ⊢ (wsum j 1 a fun x => if tp_3 (↑x✝¹) 1 = TL (key_3 j 1) x then WW.w (tpp a 0) (tpp b 0) (tpp c 0) (tpp x✝¹ 0) * (FF b x✝¹ * Vm x✝¹ c) r k else 0) = FA.w a b c x✝¹ * (FF b x✝¹ * Vm x✝¹ c) r k -/ simp [e, wsum]
  --> x✝ : x✝¹ ∈ univ;  u : Adj x✝¹ b;  v : Adj x✝¹ c
  --> ⊢ (wsum j 1 a fun x => if tp_3 (↑x✝¹) 1 = TL (key_3 j 1) x then WW.w (tpp a 0) (tpp b 0) (tpp c 0) (tpp x✝¹ 0) * (FF b x✝¹ * Vm x✝¹ c) r k else 0) = FA.w a b c x✝¹ * (FF b x✝¹ * Vm x✝¹ c) r k
  simp [wsum_one p u v, FA, e, f, u.symm, v.symm, wgt]; /-> ⊢ WW.w (tpp a 1) (tpp b 1) (tpp c 1) (tpp x✝¹ 1) * (… * (FF b x✝¹ * Vm x✝¹ c) r k) = WW.w (tpp a 0) (tpp b 0) (tpp c 0) (tpp x✝¹ 0) * WW.w (tpp a 1) (tpp b 1) (tpp c 1) (tpp x✝¹ 1) * (FF b x✝¹ * Vm x✝¹ c) r k -/ ring
lemma stage (P : Can b c 1 (2 * j)) (h2 : h < 2) (hv : v < nt_3 j (1 - h)) (hc : h = 0 → cv_3 j v = v) (hp : p < 441) {T : ℕ → ℕ} {y : ℕ → ℝ} {ε : ℝ} (z : 0 ≤ ε)
    (k : ∀ i < nt_3 j h, |half (T ((ub_3 h j v + i / 2) * 441 + p)) i - 2147483648 - y i| ≤ ε) :
    |kW T 441 (key_3 j h * 49 + tp_3 a h) (min (ub_3 h j v * 441 + p) (if h = 0 then 1542618 else 4003398)) - 2147483648 - wsum j h a y / 520093696| ≤ ε + 1 / 2 := by
  have := (kW_spec (idx_lt (key_lt P h).2.1 (tp_lt a h)) T 441 (ub_3 h j v * 441 + p)).2 y ε z
  --> this : (∀ i < TN ((key_3 j h * 49 + tp_3 (↑a) h) / 49), |↑(half (T (ub_3 h j v * 441 + p + i / 2 * 441)) i) - 2147483648 - y i| ≤ ε) → |↑(kW T 441 (key_3 j h * 49 + tp_3 (↑a) h) (ub_3 h j v * 441 + p)) - 2147483648 - (∑ i ∈ range (TN ((key_3 j h * 49 + tp_3 (↑a) h) / 49)), ↑(Wf (key_3 j h * 49 + tp_3 (↑a) h) i) * y i) / 520093696| ≤ ε + 1 / 2
  have u := ((uz_ok h h2 j (key_lt P h).2.2.1 v hv).resolve_left (by simpa)).1
  --> u : (ub_3 h j v + 1) * 441 < if h = 0 then 1542618 else 4003398
  rw [(dm (tp_lt a h) _).1] at this; rw [min_eq_left (by omega)]
  --> this : (∀ i < TN (key_3 j h), …) → |… - (∑ i ∈ range (TN (key_3 j h)), …) / 520093696| ≤ ε + 1 / 2
  --> ⊢ |↑(kW T 441 (key_3 j h * 49 + tp_3 (↑a) h) (ub_3 h j v * 441 + p)) - 2147483648 - wsum j h a y / 520093696| ≤ ε + 1 / 2
  exact this fun i hi => by rw [show _ + i / 2 * 441 = (ub_3 h j v + i / 2) * 441 + p by omega]; /-> i : ℕ;  hi : i < TN (key_3 j h)  ⊢ |↑(half (T ((ub_3 h j v + i / 2) * 441 + p)) i) - 2147483648 - y i| ≤ ε -/ exact k i hi
lemma xf_spec (z p) (h : 0 < xf_3 z p ∧ xf_3 z p < 4294967295) :
    |xf_3 z p - 2147483648 - (xs_3 z p - 17732923532771328) / 524288 / (if p = 0 then 4 else 1 : ℝ)| ≤ 1 / 2 := by
  have : xf_3 z p * (524288 * if p = 0 then 4 else 1) + 17732923532771328 ≤ xs_3 z p + 1125899907104768 * (if p = 0 then 4 else 1) ∧
      xs_3 z p + 1125899906580480 * (if p = 0 then 4 else 1) ≤ xf_3 z p * (524288 * if p = 0 then 4 else 1) + 17732923532771328 := by
    unfold xf_3 at h ⊢; /-> h : 0 < min (if p = 0 then (xs_3 z p + 4503599628419072 - 17732923532771328) / 2097152 else (xs_3 z p + 1125899907104768 - 17732923532771328) / 524288) 4294967295 ∧ min (if p = 0 then (xs_3 z p + 4503599628419072 - 17732923532771328) / 2097152 else (xs_3 z p + 1125899907104768 - 17732923532771328) / 524288) 4294967295 < 4294967295  ⊢ (long) -/ split_ifs at h ⊢ <;> omega
  split_ifs at this ⊢ <;> rify at this <;> abs_lin
lemma sv_spec (P : Can b c 1 (2 * j)) (e : Adj a b) (f : Adj a c) (r k : Ix) :
    |sv_3 (zW_3 1 (zi_3 j a)) (zB_3 1 (zi_3 j a)) (r * 21 + k) - 8589934592 - M0.S a b c r k / 36305553520301832402894848| ≤ 1.51 * if r = 0 ∧ k = 0 then 4 else 1 := by
  have hp : (r * 21 + k : ℕ) < 441 := idx_lt r.2 k.2
  have hi := (TI_eq P e f 0).1
  --> hi : TI (key_3 j 0) (tp_3 (↑a) 0) < nt_3 j 0
  have lt (h) : key_3 j h * 49 + tp_3 a h < 117649 := idx_lt (key_lt P h).2.1 (tp_lt a h)
  simp only [show r = 0 ∧ k = 0 ↔ (r * 21 + k : ℕ) = 0 by simp]
  --> ⊢ … ≤ 1.51 * if ↑r * 21 + ↑k = 0 then 4 else 1
  generalize E : (r * 21 + k : ℕ) = p at hp ⊢
  --> p : ℕ;  E : ↑r * 21 + ↑k = p;  hp : p < 441
  --> ⊢ |↑(sv_3 (zW_3 1 (zi_3 j ↑a)) (zB_3 1 (zi_3 j ↑a)) p) - 8589934592 - …| ≤ 1.51 * if p = 0 then 4 else 1
  have := stage (a := a) (T := TY_3) P one_lt_two hi (by simp) hp (ε := 0.51 + 1 / 2) (by norm_num)
      (y := fun v => (wsum j 0 a fun i => Xe b c j v i r k / 134217728 / if p = 0 then 4 else 1) / 520093696) fun v hv => by
    --> v : ℕ;  hv : v < nt_3 j 1
    --> ⊢ |↑(half (TY_3 ((ub_3 1 j (TI (key_3 j 0) (tp_3 (↑a) 0)) + v / 2) * 441 + p)) v) - 2147483648 - (wsum j 0 a fun i => Xe b c j v i r k / 134217728 / if p = 0 then 4 else 1) / 520093696| ≤ 0.51 + 1 / 2
    obtain ⟨g1, g2, g3, g4, g5⟩ := gv_ok j (key_lt P 0).2.2.1 v hv
    --> g1 : gv_3 j v < 10080;  g2 : cv_3 j v < nt_3 j 1;  g3 : cv_3 j (cv_3 j v) = cv_3 j v
    --> g4 : TL (key_3 j 1) (cv_3 j v) = ac2_3 (gv_3 j v) (TL (key_3 j 1) v)
    --> g5 : ac_3 (gv_3 j v) (pr_3 (2 * j)) = pr_3 (2 * j) ∧ ac_3 (gv_3 j v) (pr_3 (2 * j + 1)) = pr_3 (2 * j + 1)
    obtain ⟨g, hg⟩ := enc_sur g1
    --> g : Γ;  hg : enc g = gv_3 j v
    simp only [← hg, key_lt P 0, ac_enc, Fin.val_inj] at g4 g5
    --> g4 : TL (key_3 j 1) (cv_3 j v) = ac2_3 (enc g) (TL (key_3 j 1) v);  g5 : g • b = b ∧ g • c = c
    have T (x h) : tpp (g • x) h = g.1 • tpp x h := by simp [tpp, dd_smul, mir_3.eq_1 (enc g), show enc g % 2 = 0 by rw [hg, gv_3]; /-> ⊢ 2 * pid (sr_3 j (TL (key_3 j 1) v) 0) (sr_3 j (TL (key_3 j 1) v) 1) (sr_3 j (TL (key_3 j 1) v) 2) (sr_3 j (TL (key_3 j 1) v) 3) (sr_3 j (TL (key_3 j 1) v) 4) (sr_3 j (TL (key_3 j 1) v) 5) (sr_3 j (TL (key_3 j 1) v) 6) % 2 = 0 -/ omega]
    have A (p) : ac2_3 (enc g) (pn p) = pn (g.1 • p) := by simp only [ac2_3, pn_spec, pe_enc]; /-> ⊢ 7 * ZMod.val (g.1 p.1) + ZMod.val (g.1 p.2) = pn (g.1 • p) -/ rfl
    have W : wsum j 0 a (Xe b c j v · r k) = wsum j 0 (g • a) (Xe b c j (cv_3 j v) · (PP g b r) (PP g c k)) := by
      obtain ⟨t, ht⟩ := (by decide : ∀ t < 49, ∃ p, t = pn p) _ ((TL_ok _ (key_lt P 1).2.1).2 v hv).1
      --> t : Col × Col;  ht : TL (key_3 j 1) v = pn t
      rw [wsum0 P, wsum0 P]; refine Fintype.sum_equiv (MulAction.toPerm g) _ _ fun x => if_congr (by simp only [g4, ht, A, tp_eq, pn_inj]; simp [T]) ?_ rfl
      --> x : Xc
      --> ⊢ WW.w (tpp a 0) (tpp b 0) (tpp c 0) (tpp x 0) * (FF b x * Vm x c) r k = WW.w (tpp (g • a) 0) (tpp b 0) (tpp c 0) (tpp ((MulAction.toPerm g) x) 0) * (FF b ((MulAction.toPerm g) x) * Vm ((MulAction.toPerm g) x) c) ((PP g b) r) ((PP g c) k)
      rw [← WW.inv g.1, ← mul_sub_inv (FF_smul g _ _) (Vm_smul g _ _)]; simp only [← T, g5]; /-> ⊢ WW.w (tpp (g • a) 0) (tpp b 0) (tpp c 0) (tpp (g • x) 0) * (FF b (g • x) * Vm (g • x) c) ((PP g b) r) ((PP g c) k) = … -/ rfl
    have l := idx_lt (key_lt P 0).2.1 (tp_lt (g • a) 0)
    --> l : key_3 j 0 * 49 + tp_3 (↑(g • a)) 0 < 2401 * 49
    have : half (TY_3 ((ub_3 1 j (TI (key_3 j 0) (tp_3 a 0)) + v / 2) * 441 + p)) v = kX_3 (key_3 j 0 * 49 + tp_3 (g • a : Xc) 0) (ub_3 0 j (cv_3 j v) * 441 + (PP g b r * 21 + PP g c k)) % 4294967296 := by
      have u := (((uz_ok 1 one_lt_two j (key_lt P 0).2.2.1 _ hi).resolve_left (by simp)).2 v hv).2
      --> u : uz_3 1 (ub_3 1 j (TI (key_3 j 0) (tp_3 (↑a) 0)) + v / 2) + v % 2 = cell_3 j (TI (key_3 j 0) (tp_3 (↑a) 0)) v
      generalize ub_3 1 _ _ + _ = w at u ⊢
      --> w : ℕ;  u : uz_3 1 w + v % 2 = cell_3 j (TI (key_3 j 0) (tp_3 (↑a) 0)) v
      --> ⊢ half (TY_3 (w * 441 + p)) v = …
      have H (x y) : half (x % 4294967296 + 4294967296 * (y % 4294967296)) v = (if v % 2 = 0 then x else y) % 4294967296 := by clear * -; unfold half; /-> ⊢ (if v % 2 = 0 then … % 4294967296 else (x % 4294967296 + 4294967296 * (y % 4294967296)) / 4294967296 % 4294967296) = … -/ split <;> omega
      have k (h) := (TL_ok _ (key_lt P h).2.1).1
      --> E : ↑r * 21 + ↑k✝ = p
      --> W : (wsum j 0 a fun x => Xe b c j v x r k✝) = wsum j 0 (g • a) fun x => Xe b c j (cv_3 j v) x ((PP g b) r) ((PP g c) k✝)
      --> k : ∀ (h : ℕ), TN (key_3 j h) ≤ 32
      --> ⊢ half (TY_3 (w * 441 + p)) v = kX_3 … (ub_3 0 j (cv_3 j v) * 441 + (↑((PP g b) r) * 21 + ↑((PP g c) k✝))) % 4294967296
      unfold TY_3; simp only [junk_ne, false_and, if_false, dm hp, yU_3, yV_3, dm one_lt_two, dm two_pos, H]
      obtain h | h := v.mod_two_eq_zero_or_one <;> rw [h] at u <;> simp only [h, u, one_ne_zero, if_true, if_false, yz_3, yf_3, cell_3, dm (hv.trans_le (k 1)), dm (hi.trans_le (k 0)),
        TI_eq P e f, ← hg, (key_lt P 0).2, dm (px_lt ..), ← E, dm (Fin.isLt _), Nat.mul_div_cancel _ two_pos, Nat.mul_mod_left, ← pt_3.eq_1, pt_px] <;> simp only [tp_eq, A, T]
    have X (i hi) := abs_le.1 (xs_spec (i := i) P g2 hi (PP g b r) (PP g c k))
    --> X : ∀ i < nt_3 j 0, -1 ≤ ↑(xs_3 (cell_3 j (cv_3 j v) i) (↑((PP g b) r) * 21 + ↑((PP g c) k))) - 17732923532771328 - Xe b c j (cv_3 j v) i ((PP g b) r) ((PP g c) k) / 256 ∧ ↑(xs_3 (cell_3 j (cv_3 j v) i) (↑((PP g b) r) * 21 + ↑((PP g c) k))) - 17732923532771328 - Xe b c j (cv_3 j v) i ((PP g b) r) ((PP g c) k) / 256 ≤ 1
    replace hp : _ < 441 := idx_lt (PP g b r).2 (PP g c k).2
    --> hp : ↑((PP g b) r) * 21 + ↑((PP g c) k) < 441
    simp only [this, wsum_div, W, kX_eq l, Nat.mod_eq_of_lt (kW_spec l ..).1, show p = 0 ↔ (PP g b r * 21 + PP g c k : ℕ) = 0 by simp [← E]]
    --> ⊢ |↑(kW TX_3 441 (key_3 j 0 * 49 + tp_3 (↑(g • a)) 0) (min (ub_3 0 j (cv_3 j v) * 441 + (↑((PP g b) r) * 21 + ↑((PP g c) k))) 1542618)) - 2147483648 - ((wsum j 0 (g • a) fun x => Xe b c j (cv_3 j v) x ((PP g b) r) ((PP g c) k)) / 134217728 / if ↑((PP g b) r) * 21 + ↑((PP g c) k) = 0 then 4 else 1) / 520093696| ≤ 0.51 + 1 / 2
    clear this W E; generalize (PP g b r * 21 + _ : ℕ) = p, cv_3 j v = v at hp X g2 g3 ⊢
    --> hv : v✝ < nt_3 j 1;  g1 : gv_3 j v✝ < 10080;  hg : enc g = gv_3 j v✝
    --> g4 : TL (key_3 j 1) (cv_3 j v✝) = ac2_3 (enc g) (TL (key_3 j 1) v✝);  hp : p < 441
    --> X : ∀ i < nt_3 j 0, -1 ≤ ↑(xs_3 (cell_3 j v i) p) - 17732923532771328 - Xe b c j v i ((PP g b) r) ((PP g c) k) / 256 ∧ ↑(xs_3 (cell_3 j v i) p) - 17732923532771328 - Xe b c j v i ((PP g b) r) ((PP g c) k) / 256 ≤ 1
    --> g2 : v < nt_3 j 1;  g3 : cv_3 j v = v
    --> ⊢ |↑(kW TX_3 441 … (min (ub_3 0 j v * 441 + p) 1542618)) - 2147483648 - ((wsum j 0 (g • a) fun x => Xe b c j v x ((PP g b) r) ((PP g c) k)) / 134217728 / if p = 0 then 4 else 1) / 520093696| ≤ 0.51 + 1 / 2
    rw [← wsum_div, ← wsum_div]; refine stage P two_pos g2 (fun _ => g3) hp (by norm_num) fun i hi => ?_
    --> i : ℕ;  hi : i < nt_3 j 0
    --> ⊢ |↑(half (TX_3 ((ub_3 0 j v + i / 2) * 441 + p)) i) - 2147483648 - Xe b c j v i ((PP g b) r) ((PP g c) k) / 134217728 / if p = 0 then 4 else 1| ≤ 0.51
    obtain ⟨u, w⟩ := ((uz_ok 0 two_pos j (key_lt P 0).2.2.1 _ g2).resolve_left (·.2 g3)).2 i hi
    --> u : ub_3 0 j v + i / 2 < NU_3 0;  w : uz_3 0 (ub_3 0 j v + i / 2) + i % 2 = cell_3 j v i
    have : half (TX_3 ((ub_3 0 j v + i / 2) * 441 + p)) i = xf_3 (cell_3 j v i) p ∧ 0 < xf_3 (cell_3 j v i) p ∧ xf_3 (cell_3 j v i) p < 4294967295 := by
      have t := TX_ok _ (idx_lt u hp)
      --> t : 1 < inr_3 (TX_3 ((ub_3 0 j v + i / 2) * 441 + p))
      rw [← w]; generalize ub_3 _ _ _ + _ = w at t ⊢
      --> w : ℕ;  t : 1 < inr_3 (TX_3 (w * 441 + p))
      --> ⊢ half (TX_3 (w * 441 + p)) i = xf_3 (uz_3 0 w + i % 2) p ∧ 0 < xf_3 (uz_3 0 w + i % 2) p ∧ xf_3 (uz_3 0 w + i % 2) p < 4294967295
      unfold inr_3 TX_3 at t; unfold TX_3 half; simp only [dm hp] at t ⊢
      --> t : 1 < min (((xf_3 (uz_3 0 w) p + 4294967296 * xf_3 (uz_3 0 w + 1) p) % 4294967296 + 1) % 4294967296) (((xf_3 (uz_3 0 w) p + 4294967296 * xf_3 (uz_3 0 w + 1) p) / 4294967296 % 4294967296 + 1) % 4294967296)
      --> ⊢ (if i % 2 = 0 then (xf_3 (uz_3 0 w) p + 4294967296 * xf_3 (uz_3 0 w + 1) p) % 4294967296 else (xf_3 (uz_3 0 w) p + 4294967296 * xf_3 (uz_3 0 w + 1) p) / 4294967296 % 4294967296) = xf_3 (uz_3 0 w + i % 2) p ∧ …
      have l (z) : xf_3 z p ≤ 4294967295 := by unfold xf_3; /-> ⊢ min (if p = 0 then (xs_3 z p + 4503599628419072 - 17732923532771328) / 2097152 else (xs_3 z p + 1125899907104768 - 17732923532771328) / 524288) 4294967295 ≤ 4294967295 -/ apply min_le_right
      have := l (uz_3 0 w); have := l (uz_3 0 w + 1)
      --> this✝ : xf_3 (uz_3 0 w) p ≤ 4294967295;  this : xf_3 (uz_3 0 w + 1) p ≤ 4294967295
      obtain h | h := i.mod_two_eq_zero_or_one <;> simp [h] <;> omega
    have y := abs_le.1 (xf_spec _ _ this.2)
    --> y : (-(1 / 2) ≤ ↑(xf_3 (cell_3 j v i) p) - 2147483648 - (↑(xs_3 (cell_3 j v i) p) - 17732923532771328) / 524288 / if p = 0 then 4 else 1) ∧ (↑(xf_3 (cell_3 j v i) p) - 2147483648 - (↑(xs_3 (cell_3 j v i) p) - 17732923532771328) / 524288 / if p = 0 then 4 else 1) ≤ 1 / 2
    have x := X i hi
    --> x : -1 ≤ ↑(xs_3 (cell_3 j v i) p) - 17732923532771328 - Xe b c j v i ((PP g b) r) ((PP g c) k) / 256 ∧ ↑(xs_3 (cell_3 j v i) p) - 17732923532771328 - Xe b c j v i ((PP g b) r) ((PP g c) k) / 256 ≤ 1
    rw [this.1]; /-> ⊢ |↑(xf_3 (cell_3 j v i) p) - 2147483648 - …| ≤ 0.51 -/ split_ifs at y ⊢ <;> abs_lin
  --> this : |↑(kW TY_3 441 (key_3 j 1 * 49 + tp_3 (↑a) 1) (min (ub_3 1 j (TI (key_3 j 0) (tp_3 (↑a) 0)) * 441 + p) (if 1 = 0 then 1542618 else 4003398))) - 2147483648 - (wsum j 1 a fun v => (wsum j 0 a fun i => Xe b c j v i r k / 134217728 / if p = 0 then 4 else 1) / 520093696) / 520093696| ≤ 0.51 + 1 / 2 + 1 / 2
  simp only [wsum_div, wsum_eq P e f, one_ne_zero, if_false, ← kY_eq (lt 1), abs_le] at this
  --> this : -(0.51 + 1 / 2 + 1 / 2) ≤ ↑(kY_3 (key_3 j 1 * 49 + tp_3 (↑a) 1) …) - 2147483648 - (M0.S a b c r k / 134217728 / if p = 0 then 4 else 1) / 520093696 / 520093696 ∧ ↑(kY_3 (key_3 j 1 * 49 + tp_3 (↑a) 1) (ub_3 1 j (TI (key_3 j 0) (tp_3 (↑a) 0)) * 441 + p)) - 2147483648 - (M0.S a b c r k / 134217728 / if p = 0 then 4 else 1) / 520093696 / 520093696 ≤ 0.51 + 1 / 2 + 1 / 2
  unfold sv_3; simp only [zi_3, zW_eq P e f 1 hi]; /-> ⊢ |↑(if p = 0 then kY_3 (key_3 j 1 * 49 + tp_3 (↑a) 1) (ub_3 1 j (TI (key_3 j 0) (tp_3 (↑a) 0)) * 441 + p) * 4 else kY_3 (key_3 j 1 * 49 + tp_3 (↑a) 1) (ub_3 1 j (TI (key_3 j 0) (tp_3 (↑a) 0)) * 441 + p) + 6442450944) - 8589934592 - …| ≤ 1.51 * if p = 0 then 4 else 1 -/ split_ifs at this ⊢ <;> push_cast <;> abs_lin
lemma S0_spec (P : Can b c 1 (2 * j)) (e : Adj a b) (f : Adj a c) :
    |sv_3 (zW_3 1 (zi_3 j a)) (zB_3 1 (zi_3 j a)) 0 - 8589934592 + S0_3 (zi_3 j a) - M0.S a b c 0 0 / 36305553520301832402894848| ≤ 0.001 := by
  have t := TI_eq P e f
  --> t : ∀ (h : ℕ), TI (key_3 j h) (tp_3 (↑a) h) < nt_3 j h ∧ TL (key_3 j h) (TI (key_3 j h) (tp_3 (↑a) h)) = tp_3 (↑a) h
  have A (h x y ε) := @Wf_avg _ _ (idx_lt (key_lt P h).2.1 (tp_lt a h)) x y ε
  --> A : ∀ (h : ℕ) (x y : ℕ → ℝ) (ε : ℝ), 0 ≤ ε → (∀ i < TN ((key_3 j h * 49 + tp_3 (↑a) h) / 49), |x i - y i| ≤ ε) → |∑ i ∈ range (TN ((key_3 j h * 49 + tp_3 (↑a) h) / 49)), ↑(Wf (key_3 j h * 49 + tp_3 (↑a) h) i) * x i - ∑ i ∈ range (TN ((key_3 j h * 49 + tp_3 (↑a) h) / 49)), ↑(Wf (key_3 j h * 49 + tp_3 (↑a) h) i) * y i| ≤ 520093696 * ε
  simp only [dm (tp_lt a _)] at A
  --> A : ∀ (h : ℕ) (x y : ℕ → ℝ) (ε : ℝ), 0 ≤ ε → (∀ i < TN (key_3 j h), |x i - y i| ≤ ε) → |∑ x_1 ∈ range (TN (key_3 j h)), ↑(Wf (key_3 j h * 49 + tp_3 (↑a) h) x_1) * x x_1 - ∑ x ∈ range (TN (key_3 j h)), ↑(Wf (key_3 j h * 49 + tp_3 (↑a) h) x) * y x| ≤ 520093696 * ε
  have : |wsum j 1 a (fun v => wsum j 0 a fun i => X0_3 (cell_3 j v i)) - M0.S a b c 0 0 / 256| ≤ 520093696 * (520093696 * 1) := by
    simp only [← wsum_eq P e f, ← wsum_div]
    --> ⊢ |… - wsum j 1 a fun i => wsum j 0 a fun i_1 => Xe b c j i i_1 0 0 / 256| ≤ 520093696 * (520093696 * 1)
    exact A 1 _ _ _ (by norm_num) fun v hv => A 0 _ _ _ (by norm_num) fun i hi => xs_spec P hv hi 0 0
  have : S0_3 (zi_3 j a) = wsum j 1 a (fun v => wsum j 0 a fun i => X0_3 (cell_3 j v i)) / 141818568438679032823808 + 8589934592 - sv_3 (zW_3 1 (zi_3 j a)) (zB_3 1 (zi_3 j a)) 0 := by
    unfold S0_3; generalize sv_3 _ _ _ = s
    --> s : ℕ
    --> ⊢ (if zi_3 j ↑a / 32 % 32 < nt_3 (zi_3 j ↑a / 1024) 1 ∧ zi_3 j ↑a % 32 < nt_3 (zi_3 j ↑a / 1024) 0 then w1r_3 (zi_3 j ↑a / 1024) (zW_3 1 (zi_3 j ↑a)) (zi_3 j ↑a % 32) + 8589934592 - ↑s else 0) = … - ↑s
    rw [zi_3, (zW_eq P e f 1 (t 0).1).1]
    simp only [cell_3, fun h => dm ((t h).1.trans_le (TL_ok _ (key_lt P h).2.1).1), ← Nat.div_div_eq_div_mul _ 32 32, t, and_self, if_true, w1r_3]
    --> ⊢ (∑ x ∈ range (nt_3 j 1), ↑(Wf (key_3 j 1 * 49 + tp_3 (↑a) 1) x) * Y0_3 j (TI (key_3 j 0) (tp_3 (↑a) 0)) x) / 141818568438679032823808 + 8589934592 - ↑s = (wsum j 1 a fun v => wsum j 0 a fun i => X0_3 ((j * 32 + v) * 32 + i)) / 141818568438679032823808 + 8589934592 - ↑s
    rw [sum_congr rfl fun v hv => by rw [Y0_3, if_pos ⟨mem_range.1 hv, (t 0).1⟩, (zW_eq P e f 0 (mem_range.1 hv)).1]]; /-> ⊢ (∑ v ∈ range (nt_3 j 1), ↑(Wf (key_3 j 1 * 49 + tp_3 (↑a) 1) v) * w0_3 j (key_3 j 0 * 49 + tp_3 (↑a) 0) v) / 141818568438679032823808 + 8589934592 - ↑s = … -/ rfl
  rename_i h; rw [abs_le] at h; /-> h : -(520093696 * (520093696 * 1)) ≤ (wsum j 1 a fun v => wsum j 0 a fun i => X0_3 (cell_3 j v i)) - M0.S a b c 0 0 / 256 ∧ (wsum j 1 a fun v => wsum j 0 a fun i => X0_3 (cell_3 j v i)) - M0.S a b c 0 0 / 256 ≤ 520093696 * (520093696 * 1) -/ abs_lin
lemma Can.S (P : Can b c g j) (e : Adj a b) (f : Adj a c) (r k : Ix) : let z := zi_3 (j / 2) (g • a : Xc)
    |sv_3 (zW_3 1 z) (zB_3 1 z) (if j % 2 = 0 then PP g b r * 21 + PP g c k else PP g c k * 21 + PP g b r) - 8589934592 - M0.S a b c r k / 36305553520301832402894848| ≤
      1.51 * (if r = 0 ∧ k = 0 then 4 else 1) ∧ |sv_3 (zW_3 1 z) (zB_3 1 z) 0 - 8589934592 + S0_3 z - M0.S a b c 0 0 / 36305553520301832402894848| ≤ 0.001 := by
  have q : Can (g • b) (g • c) 1 j := by simpa [Can] using P
  replace e := e.smul g; replace f := f.smul g
  --> e : Adj (g • a) (g • b);  f : Adj (g • a) (g • c)
  simp only [← S_smul g a, PP_zero, ← PP_eq_zero (g := g) (a := b) r, ← PP_eq_zero (g := g) (a := c) k]
  by_cases h : j % 2 = 0
  --> h : j % 2 = 0  ⊢ (long)
  · rw [show j = 2 * (j / 2) by omega] at q; rw [if_pos h]; /-> q : Can (g • b) (g • c) 1 (2 * (j / 2))  ⊢ (long) -/ exact ⟨sv_spec q e f .., S0_spec q e f⟩
  --> h : ¬j % 2 = 0  ⊢ (long)
  · replace q := q.symm
    --> q : Can (g • c) (g • b) 1 (flp_3 j)  ⊢ (long)
    rw [show flp_3 j = 2 * (j / 2) by rw [flp_3]; omega] at q
    --> q : Can (g • c) (g • b) 1 (2 * (j / 2))  ⊢ (long)
    simp only [if_neg h, S_symm _ (g • b) (g • c), and_comm (a := PP g b r = 0)]; exact ⟨sv_spec q f e .., S0_spec q f e⟩

end N3
end E
end
end

section -- E.Prob

noncomputable section
namespace E
section
open Finset Chance MeasureTheory ProbabilityTheory

def Ex (f : Draw → ℝ) (μ : ℝ) : Prop := Measurable f ∧ Integrable f law ∧ ∫ d, f d ∂law = μ
def Mean (f : Draw → ℝ) (μ : ℝ) : Prop := ∃ g, Ex g μ ∧ ∀ d, g d ≤ f d ∧ f d < 1
def Ub (f : Draw → ℝ) (B μ : ℝ) : Prop := Ex f μ ∧ ∀ d, f d ^ 2 ≤ B ^ 2
variable {j n m : ℕ} {f g : Draw → ℝ} {F : ℕ → Draw → ℝ} {ν : ℕ → ℝ} {b c μ B : ℝ}
lemma Ex.of (h : Ex f c) (p : ∀ d, f d = g d) (q : c = μ) : Ex g μ := funext p ▸ q ▸ h
lemma Mean.of (h : Mean f c) (q : μ = c) : Mean f μ := q ▸ h
lemma Ub.of (h : Ub f B c) (q : c = μ) : Ub f B μ := q ▸ h
lemma Ub.le (h : Ub f b c) (q : b ^ 2 ≤ B ^ 2) : Ub f B c := ⟨h.1, fun d => (h.2 d).trans q⟩
lemma Ub.ite {p : Prop} [Decidable p] (h : p → Ub f b c) (k : ¬ p → Ub g B μ) : Ub (fun d => if p then f d else g d) (if p then b else B) (if p then c else μ) := by
  split_ifs with a; /-> a : p  ⊢ Ub (fun d => f d) b c -/ exacts [h a, k a]
lemma Ex.const (c) : Ex (fun _ => c) c := ⟨measurable_const, integrable_const _, by simp⟩
lemma Ex.smul (h : Ex f μ) (c) : Ex (c * f ·) (c * μ) := ⟨h.1.const_mul c, h.2.1.const_mul c, by rw [integral_const_mul, h.2.2]⟩
lemma Ex.sub (h : Ex f μ) (c) : Ex (f · - c) (μ - c) := ⟨h.1.sub_const c, h.2.1.sub (const c).2.1, by simp [integral_sub, h.2]⟩
lemma Ex.sum {ι : Type} {s : Finset ι} {f : ι → _} {ν : ι → ℝ} (h : ∀ i ∈ s, Ex (f i) (ν i)) : Ex (∑ i ∈ s, f i ·) (∑ i ∈ s, ν i) :=
  ⟨s.measurable_sum (h · · |>.1), integrable_finset_sum s (h · · |>.2.1), (integral_finset_sum s (h · · |>.2.1)).trans (sum_congr rfl (h · · |>.2.2))⟩
lemma Ex.prt (h : Ex f μ) (i) : Ex (fun d => f (part d i)) μ := ⟨h.1.comp (by fun_prop), (law_part i).integrable_comp_of_integrable h.2.1,
    by rw [← integral_map (by fun_prop) h.1.aestronglyMeasurable, (law_part i).map_eq, h.2.2]⟩
lemma Ex.mul (h : Ex f c) (k : Ex g μ) : Ex (fun d => f (part d 0) * g (part d 1)) (c * μ) := by
  have i := (indep_part.indepFun zero_ne_one).comp h.1 k.1
  --> i : (f ∘ fun d => part d 0) ⟂ᵢ[law] g ∘ fun d => part d 1
  replace h := h.prt 0; replace k := k.prt 1
  --> h : Ex (fun d => f (part d 0)) c;  k : Ex (fun d => g (part d 1)) μ
  exact ⟨h.1.mul k.1, i.integrable_mul h.2.1 k.2.1, (i.integral_mul_eq_mul_integral h.2.1.1 k.2.1.1).trans (congrArg₂ _ h.2.2 k.2.2)⟩
lemma Ex.ind {s} (h : MeasurableSet s) (c) : Ex (s.indicator fun _ => c) (law.real s * c) :=
  ⟨measurable_const.indicator h, (integrable_const _).indicator h, by simp [h]⟩
lemma Ex.rand (z : 0 < n) (ν : ℕ → ℝ) : Ex (fun d => ν (randint d 0 n)) ((∑ k ∈ range n, ν k) / n) :=
  (sum (s := range n) fun k _ => ind (s := {d | randint d 0 n = k}) (measurable_randint 0 n (measurableSet_singleton k)) (ν k)).of
    (by simp [Set.indicator, randint_lt _ _ z]) (by rw [sum_div]; congr! 1 with k h; rw [law_randint 0 (mem_range.1 h)]; /-> k : ℕ;  h : k ∈ range n  ⊢ 1 / ↑n * ν k = ν k / ↑n -/ ring)
lemma Ex.bind (z : 0 < n) (h : ∀ k < n, Ex (F k) (ν k)) : Ex (fun d => F (randint (part d 0) 0 n) (part d 1)) ((∑ k ∈ range n, ν k) / n) :=
  (sum fun k l => (rand z fun i => if i = k then 1 else 0).mul (h k (mem_range.1 l))).of
    (by simp [randint_lt _ _ z]) (by rw [sum_div]; congr! 1 with k h; /-> k : ℕ;  h : k ∈ range n  ⊢ (∑ k_1 ∈ range n, if k_1 = k then 1 else 0) / ↑n * ν k = ν k / ↑n -/ simp [h, inv_mul_eq_div])
lemma Ub.smul (k : c ^ 2 ≤ b ^ 2) (h : Ub f B μ) : Ub (c * f ·) (b * B) (c * μ) := ⟨h.1.smul c, fun d => by grw [mul_pow, mul_pow, k, h.2 d]⟩
lemma Ub.bind (z : 0 < n) (l : n ≤ m) (h : ∀ k < n, Ub (F k) B (ν k)) :
    Ub (fun d => n * F (randint (part d 0) 0 n) (part d 1)) (m * B) (∑ k ∈ range n, ν k) :=
  (smul (by gcongr) ⟨.bind z (h · · |>.1), fun _ => (h _ (randint_lt _ _ z)).2 _⟩).of (by field)

structure Cdf (n : ℕ) (w C : ℕ → ℕ) (S : ℕ → ℕ → ℕ → ℕ) : Prop where
  c (x) : C x = if x = 0 then 0 else C (x - 1) + w (x - 1)
  s (x m u) : S x m u = if m < 2 then x else if u < C (x + m / 2) then S x (m / 2) u else S (x + m / 2) (m - m / 2) u
lemma Cdf.sum {w C S} (h : Cdf n w C S) (x) : C x = ∑ i ∈ range x, w i := by
  induction x <;> rw [h.c] <;> simp [sum_range_succ, *]
lemma Cdf.sel {w C S} (h : Cdf n w C S) (x m u) (k : C x ≤ u ∧ u < C (x + m)) : C (S x m u) ≤ u ∧ u < C (S x m u + 1) := by
  rw [h.s]; split_ifs with a
  --> a : m < 2  ⊢ C x ≤ u ∧ u < C (x + 1)
  · interval_cases m; /-> k : C x ≤ u ∧ u < C (x + 0);  a : 0 < 2 -/ exacts [absurd k.1 k.2.not_ge, k]
  --> a : ¬m < 2;  h✝ : u < C (x + m / 2)  ⊢ C (S x (m / 2) u) ≤ u ∧ u < C (S x (m / 2) u + 1)
  · exact h.sel _ _ _ (by omega)
  --> a : ¬m < 2;  h✝ : ¬u < C (x + m / 2)
  --> ⊢ C (S (x + m / 2) (m - m / 2) u) ≤ u ∧ u < C (S (x + m / 2) (m - m / 2) u + 1)
  · exact h.sel _ _ _ ⟨by omega, k.2.trans_eq (congrArg C (by omega))⟩
termination_by m
lemma Cdf.split {w C S} (h : Cdf n w C S) (l : m ≤ n) (k : ∀ x, m ≤ x → w x = 0) (ν : ℕ → ℕ → ℝ) :
    ∑ u ∈ range (C n), ν (S 0 n u) (u - C (S 0 n u)) = ∑ x ∈ range m, ∑ v ∈ range (w x), ν x v := by
  have a (x) : C (x + 1) = C x + w x := h.c _
  have b (x y) (k : x ≤ y) : C x ≤ C y := monotone_nat_of_le_succ (by simp [a]) k
  have c (n) (ν : ℕ → ℝ) : ∑ u ∈ range (C n), ν u = ∑ x ∈ range n, ∑ v ∈ range (w x), ν (C x + v) := by
    induction n <;> simp [h.c 0, sum_range_add, *]
  rw [c, sum_subset (range_mono l) (by simp +contextual [k])]; congr! 2 with x p v q
  --> x : ℕ;  p : x ∈ range n;  v : ℕ;  q : v ∈ range (w x)
  --> ⊢ ν (S 0 n (C x + v)) (C x + v - C (S 0 n (C x + v))) = ν x v
  rw [mem_range] at p q; have := a x; have := b (x + 1) n p; have := h.sel 0 n (C x + v) (by simp [h.c 0]; /-> p : x < n;  q : v < w x;  this✝ : C (x + 1) = C x + w x;  this : C (x + 1) ≤ C n  ⊢ C x + v < C n -/ omega)
  --> p : x < n;  q : v < w x;  this✝¹ : C (x + 1) = C x + w x;  this✝ : C (x + 1) ≤ C n
  --> this : C (S 0 n (C x + v)) ≤ C x + v ∧ C x + v < C (S 0 n (C x + v) + 1)
  generalize S _ _ _ = y at this; have := b (x + 1) y; have := b (y + 1) x; /-> y : ℕ;  this✝¹ : C y ≤ C x + v ∧ C x + v < C (y + 1);  this✝ : x + 1 ≤ y → C (x + 1) ≤ C y;  this : y + 1 ≤ x → C (y + 1) ≤ C x  ⊢ ν y (C x + v - C y) = ν x v -/ simp [show y = x by omega]
lemma Ub.cdf {w C S} (h : Cdf n w C S) (z : 0 < C n) (l : m ≤ n) (k : ∀ x, w x = 0 ↔ m ≤ x) (p : ∀ x < m, Ub (F x) (w x * B) (ν x)) :
    Ub (fun d => let x := S 0 n (randint (part d 0) 0 (C n)); C n * (F x (part d 1) / w x)) (C n * B) (∑ x ∈ range m, ν x) := by
  refine (bind (F := fun u d => F (S 0 n u) d / w (S 0 n u)) z le_rfl fun u q => ?_).of
    ((h.split l (k · |>.2) fun x _ => ν x / w x).trans (sum_congr rfl (by simp +contextual [mul_div_cancel₀, k])))
  --> u : ℕ;  q : u < C n  ⊢ Ub (fun d => F (S 0 n u) d / ↑(w (S 0 n u))) B (ν (S 0 n u) / ↑(w (S 0 n u)))
  have := h.sel 0 n u (by simpa [h.c 0]); generalize S _ _ _ = x at this
  --> x : ℕ;  this : C x ≤ u ∧ u < C (x + 1)  ⊢ Ub (fun d => F x d / ↑(w x)) B (ν x / ↑(w x))
  have : w x ≠ 0 := by simp [h.c (x + 1)] at this; /-> this : C x ≤ u ∧ u < C x + w x -/ omega
  simpa [inv_mul_eq_div, this] using (p x (by simpa [k] using this)).smul (c := (w x)⁻¹) le_rfl

def Est (f : Draw → ℝ) (μ : ℝ) : Prop :=
  ∃ g, Measurable g ∧ (∀ d, .ofReal (.exp (μ - f d)) ≤ g d) ∧ ∫⁻ d, g d ∂law ≤ 1
lemma Est.sum {f : ℕ → Draw → ℝ} {ν : ℕ → ℝ} (h : ∀ i < n, Est (f i) (ν i)) :
    Est (fun d => ∑ i ∈ range n, f i (part d i)) (∑ i ∈ range n, ν i) := by
  choose g m l e using fun i : Fin n => h i i.2
  --> g : Fin n → Draw → ENNReal;  m : ∀ (i : Fin n), Measurable (g i)
  --> l : ∀ (i : Fin n) (d : Draw), ENNReal.ofReal (Real.exp (ν ↑i - f (↑i) d)) ≤ g i d
  --> e : ∀ (i : Fin n), ∫⁻ (d : Draw), g i d ∂law ≤ 1
  refine ⟨fun d => ∏ i, g i (part d i), by fun_prop, fun d => ?_, ?_⟩
  --> d : Draw  ⊢ ENNReal.ofReal (Real.exp (∑ i ∈ range n, ν i - … d)) ≤ (fun d => ∏ i, g i (part d ↑i)) d
  · rw [← sum_sub_distrib, sum_range, Real.exp_sum, ENNReal.ofReal_prod_of_nonneg fun _ _ => Real.exp_nonneg _]
    --> ⊢ ∏ i, ENNReal.ofReal (Real.exp (ν ↑i - f (↑i) (part d ↑i))) ≤ (fun d => ∏ i, g i (part d ↑i)) d
    exact prod_le_prod' fun i _ => l i _
  --> ⊢ ∫⁻ (d : Draw), (fun d => ∏ i, g i (part d ↑i)) d ∂law ≤ 1
  · exact (lintegral_prod_eq_prod_lintegral_of_indepFun _ _ ((indep_part.precomp Fin.val_injective).comp g m)
      (by fun_prop)).trans_le (prod_le_one' fun i _ => ((law_part i).lintegral_comp (m i)).trans_le (e i))
lemma Est.add (h : Est f c) (k : Est g μ) : Est (fun d => f (part d 0) + g (part d 1)) (c + μ) := by
  simpa [sum_range_succ] using sum (n := 2) (f := fun i => if i = 0 then f else g) (ν := fun i => if i = 0 then c else μ) (by intros; /-> i✝ : ℕ;  a✝ : i✝ < 2  ⊢ Est (if i✝ = 0 then f else g) (if i✝ = 0 then c else μ) -/ split <;> assumption)
lemma Est.seq {R : ℕ → Draw → ℝ} (e : ∀ i d, R i d = if i = 0 then 0 else R (i - 1) (part d 0) + F (i - 1) (part d 1))
    (h : ∀ i < n, Est (F i) (ν i)) : Est (R n) (∑ i ∈ range n, ν i) := by
  induction n with rw [funext (e _)]
  --> h : ∀ i < 0, Est (F i) (ν i)
  --> ⊢ Est (fun x => if 0 = 0 then 0 else R (0 - 1) (part x 0) + F (0 - 1) (part x 1)) (∑ i ∈ range 0, ν i)
  | zero => exact sum (f := F) h
  --> k : (∀ i < n, Est (F i) (ν i)) → Est (R n) (∑ i ∈ range n, ν i);  h : ∀ i < n + 1, Est (F i) (ν i)
  --> ⊢ Est (fun x => if n + 1 = 0 then 0 else R (n + 1 - 1) (part x 0) + F (n + 1 - 1) (part x 1)) (∑ i ∈ range (n + 1), ν i)
  | succ n k => rw [sum_range_succ]; /-> ⊢ Est … (∑ x ∈ range n, ν x + ν n) -/ exact (k fun i _ => h i (by omega)).add (h n (by simp))
lemma Est.max (h : Est f μ) : Est (f · ⊔ 0) (μ ⊔ 0) := (le_total μ 0).elim (fun k => ⟨1, by fun_prop, by simp [k], by simp⟩)
  fun k => h.imp fun g h => ⟨h.1, fun d => by grw [← h.2.1, max_eq_left k]; gcongr; simp, h.2.2⟩
lemma Mean.sub (h : Mean f μ) (z : 0 ≤ c) : Mean (f · - c) (μ - c) := h.elim fun _ h => ⟨_, h.1.sub c, fun d => by constructor <;> linarith [h.2 d]⟩
lemma Mean.bet (h : Mean f μ) (n : ℕ) (q : n * μ = c) : Est (fun d => -.log (∏ i ∈ range n, (1 - f (part d i)))) c := by
  obtain ⟨g, ⟨m, i, e⟩, l⟩ := h
  --> g : Draw → ℝ;  l : ∀ (d : Draw), g d ≤ f d ∧ f d < 1;  m : Measurable g;  i : Integrable g law
  --> e : ∫ (d : Draw), g d ∂law = μ
  have k (d) := sub_pos.2 (l d).2
  --> k : ∀ (d : Draw), 0 < 1 - f d
  suffices Est (fun d => -.log (1 - f d)) μ by simpa [Real.log_prod, (k _).ne', q] using Est.sum (n := n) fun _ _ => this
  have a (d) : .exp (μ - -.log (1 - f d)) ≤ .exp μ * (1 - g d) := by grw [sub_neg_eq_add, Real.exp_add, Real.exp_log (k d), (l d).1]
  refine ⟨_, by fun_prop, fun d => ENNReal.ofReal_le_ofReal (a d), ?_⟩
  --> ⊢ ∫⁻ (d : Draw), ENNReal.ofReal (Real.exp μ * (1 - g d)) ∂law ≤ 1
  rw [← ofReal_integral_eq_lintegral_ofReal (by fun_prop) (.of_forall fun d => (Real.exp_nonneg _).trans (a d)),
    integral_const_mul, integral_sub (by fun_prop) (by fun_prop), e]
  --> ⊢ ENNReal.ofReal (Real.exp μ * (∫ (a : Draw), 1 ∂law - μ)) ≤ 1
  simp; grw [Real.one_sub_le_exp_neg, ← Real.exp_add]; /-> ⊢ Real.exp (μ + -μ) ≤ 1 -/ simp
lemma Est.lt (h : Est f μ) (k : 1 / 10 ^ 9 < law.real {d | f d + 20.73 < c ∧ True}) : μ < c := by
  obtain ⟨g, m, l, e⟩ := h
  --> g : Draw → ENNReal;  m : Measurable g;  l : ∀ (d : Draw), ENNReal.ofReal (Real.exp (μ - f d)) ≤ g d
  --> e : ∫⁻ (d : Draw), g d ∂law ≤ 1
  contrapose! k; refine (ENNReal.toReal_le_of_le_ofReal (Real.exp_nonneg (-20.73)) ?_).trans ?_
  --> k : c ≤ μ  ⊢ law {d | f d + 20.73 < c ∧ True} ≤ ENNReal.ofReal (Real.exp (-20.73))
  · grw [Real.exp_neg, ENNReal.ofReal_inv_of_pos (Real.exp_pos _), ENNReal.le_inv_iff_mul_le, mul_comm, ← e,
      ← mul_meas_ge_le_lintegral m (.ofReal (.exp 20.73))]
    --> ⊢ ENNReal.ofReal (Real.exp 20.73) * law {d | f d + 20.73 < c ∧ True} ≤ ENNReal.ofReal (Real.exp 20.73) * law {x | ENNReal.ofReal (Real.exp 20.73) ≤ g x}
    gcongr 3 with d; /-> d : Draw  ⊢ f d + 20.73 < c ∧ True → ENNReal.ofReal (Real.exp 20.73) ≤ g d -/ exact fun k => by grw [← l]; gcongr; /-> k : f d + 20.73 < c ∧ True  ⊢ 20.73 ≤ μ - f d -/ linarith [k.1]
  --> k : c ≤ μ  ⊢ Real.exp (-20.73) ≤ 1 / 10 ^ 9
  grw [show (-20.73 : ℝ) = (21 : ℕ) * -1 + 0.27 by norm_num, Real.exp_add, Real.exp_nat_mul, Real.exp_neg_one_lt_d9,
    Real.exp_bound' (by norm_num) (by norm_num) three_pos]
  --> ⊢ 0.3678794412 ^ 21 * (∑ m ∈ range 3, 0.27 ^ m / ↑m.factorial + 0.27 ^ 3 * (↑3 + 1) / (↑(Nat.factorial 3) * ↑3)) ≤ 1 / 10 ^ 9
  norm_num [sum_range_succ, Nat.factorial]
end

end E
end
end

section -- E.Res3


noncomputable section
namespace E.N3
open Finset Numerics Chance
theorem iv_ok [Ok] : (∀ «j» : ℕ, «j» < Numerics.«NA_3» → (((Numerics.«iv_3» «j») < (10080 : ℕ)) ∧ (((Numerics.«gi» (Numerics.«iv_3» «j»)) = (Numerics.«iv_3» «j»)) ∧ (((Numerics.«ac_3» (Numerics.«iv_3» «j») (Numerics.«pr_3» ((2 : ℕ) * «j»))) = (Numerics.«pr_3» ((2 : ℕ) * «j»))) ∧ ((Numerics.«ac_3» (Numerics.«iv_3» «j») (Numerics.«pr_3» (((2 : ℕ) * «j») + (1 : ℕ)))) = (Numerics.«pr_3» (((2 : ℕ) * «j») + (1 : ℕ)))))))) := Ok.out.2.2.2.2.2.2.2.2.2.2.2.2.2.2.2.2.2.2.2.2.2.2.2.2.2.2.1 theorem ZT_ok [Ok] : (((Numerics.«ts_3» (0 : ℕ)) = (0 : ℕ)) ∧ (((Numerics.«ts_3» Numerics.«NT_3») = Numerics.«NA_3») ∧ (∀ «k» : ℕ, «k» < Numerics.«NT_3» → (((Numerics.«ts_3» «k») < (Numerics.«ts_3» («k» + (1 : ℕ)))) ∧ (((Numerics.«ts_3» («k» + (1 : ℕ))) ≤ Numerics.«NA_3») ∧ (((0 : ℝ) < (Numerics.«ZT_3» «k»)) ∧ (∀ «m» : ℕ, «m» < ((Numerics.«ts_3» («k» + (1 : ℕ))) - (Numerics.«ts_3» «k»)) → (((Numerics.«pr_3» ((2 : ℕ) * ((Numerics.«ts_3» «k») + «m»))) = (Numerics.«pr_3» ((2 : ℕ) * (Numerics.«ts_3» «k»)))) ∧ (∀ «h» : ℕ, «h» < (2 : ℕ) → ((Numerics.«tp_3» (Numerics.«pr_3» (((2 : ℕ) * ((Numerics.«ts_3» «k») + «m»)) + (1 : ℕ))) «h») = (Numerics.«tp_3» (Numerics.«pr_3» (((2 : ℕ) * (Numerics.«ts_3» «k»)) + (1 : ℕ))) «h»))))))))))) := Ok.out.2.2.2.2.2.2.2.2.2.2.2.2.2.2.2.2.2.2.2.2.2.2.2.2.2.2.2.1 theorem nn_ok [Ok] : (∀ «o» : ℕ, «o» < Numerics.«NO_3» → ((0 : ℕ) < (Numerics.«nn_3» «o»))) := Ok.out.2.2.2.2.2.2.2.2.2.2.2.2.2.2.2.2.2.2.2.2.2.2.2.2.2.2.2.2.1 theorem pos_ok [Ok] : (((0 : ℕ) < Numerics.«NN_3») ∧ (((0 : ℝ) < (Numerics.«rp_3» (0 : ℕ))) ∧ (((0 : ℝ) < (Numerics.«rp_3» (1 : ℕ))) ∧ (((0 : ℝ) < Numerics.«z11_3») ∧ (((0 : ℝ) < Numerics.«z12_3») ∧ ((0 : ℝ) < Numerics.«zlo_3»)))))) := Ok.out.2.2.2.2.2.2.2.2.2.2.2.2.2.2.2.2.2.2.2.2.2.2.2.2.2.2.2.2.2.1






… (51 more lines like those above)

variable [Ok] {a b c : Xc} {g : Γ} {j : ℕ}
instance : NeZero NN_3 := ⟨pos_ok.1.ne'⟩
def pZ (j : ℕ) : Xc := .ofNat NN_3 (pr_3 j)
lemma can_pZ (h : j < 2 * NA_3) : Can (pZ j) (pZ (flp_3 j)) 1 j := by
  have := pr_ok.1
  --> this : NA_3 ≤ NJ_3
  simp only [Can, one_smul]
  --> ⊢ j < 2 * NJ_3 ∧ pr_3 j = ↑(pZ j) ∧ pr_3 (flp_3 j) = ↑(pZ (flp_3 j))
  exact ⟨by omega, (Nat.mod_eq_of_lt (pr_ok.2.2.2 _ (by omega)).1).symm, (Nat.mod_eq_of_lt (pr_ok.2.2.2 _ (by rw [flp_3]; omega)).1).symm⟩
lemma Can.pZ (p : Can a b g j) : pZ j = g • a := by simp [N3.pZ, p.2]
lemma sum_osz (f : ℕ → ℝ) : ∑ o ∈ range NO_3, osz_3 o * f o = ∑ a, f (ob a) := by
  push_cast [osz_3, sum_mul]; rw [sum_comm, sum_range]; sums 0; /-> x✝¹ : Fin NN_3;  x✝ : x✝¹ ∈ univ  ⊢ ∑ x ∈ range NO_3, (if orb_3 ↑x✝¹ = x then 1 else 0) * f x = f ↑(ob x✝¹) -/ rw [sum_eq_single (ob ‹_›).1] <;> simp +contextual [eq_comm]
lemma sum_mlt (f : ℕ → ℝ) : ∑ j ∈ range NA_3, mlt_3 j * f j = ∑ a, ∑ b ∈ NS a, f (cJ_3 a b / 2) := by
  push_cast [mlt_3, sum_osz, sum_nbr, sum_mul]; sums 1 2; rename_i a _ b h
  --> a : Xc;  x✝ : a ∈ univ;  b : Xc;  h : b ∈ NS a
  --> ⊢ ∑ x ∈ range NA_3, (if qJ_3 (↑(ob a) * NB_3 + npos_3 ↑a ↑b) / 2 = x then 1 else 0) * f x = f (cJ_3 ↑a ↑b / 2)
  rw [mem_NS] at h; /-> h : Adj a b -/ simp [h.q, Nat.div_lt_of_lt_mul ((can a b).iff.2 h)]
lemma sum_adj (a) {f : Xc → ℝ} (h : ∀ b, ¬ Adj b a → f b = 0) : ∑ b ∈ NS a, f b = ∑ b, f b :=
  sum_subset (by simp) (by simpa [adj_comm a])
lemma sum_PP (g a) (f : ℕ → ℝ) : ∑ l ∈ range 21, f l = ∑ l, f (PP g a l) := by rw [sum_range, ← Equiv.sum_comp (PP g a)]
lemma LV_eq (a h) (k : Ix) : LV_3 (ob a) h k = ∑ c ∈ NS a, ∑ l : Ix, if min l.1 1 = h then |Vm c a l k| else 0 := by
  rw [LV_3, sum_nbr]; refine sum_congr rfl fun c e => ?_
  --> c : Xc;  e : c ∈ NS a
  --> ⊢ lv_3 (qJ_3 (↑(ob a) * NB_3 + npos_3 ↑a ↑c)) h (pt_3 (qS_3 (↑(ob a) * NB_3 + npos_3 ↑a ↑c)) ↑k) = …
  rw [mem_NS] at e; simp only [e.q, lv_3, sum_PP (cGG a c) c, (can a c).symm.V e.symm]
  --> e : Adj a c  ⊢ (∑ x, if min (↑((PP (cGG a c) c) x)) 1 = h then |Vm c a x k| else 0) = …
  congr! 3 with l
  --> l : Ix;  a✝ : l ∈ univ  ⊢ min (↑((PP (cGG a c) c) l)) 1 = min (↑l) 1
  have : (PP (cGG a c) c l).1 = 0 ↔ l.1 = 0 := by simp
  omega
lemma Hr_eq (a) (i k : Ix) : Hr_3 (ob a) i k = rp_3 0 ^ 2 * M0.H a i k := by
  rw [Hr_3, sum_nbr, Mps.H, Matrix.sum_apply, ← sum_adj a (by simp +contextual [Vm_zero])]; congr! 2 with c e
  --> c : Xc;  e : c ∈ NS a
  --> ⊢ Hh_3 (qJ_3 (↑(ob a) * NB_3 + npos_3 ↑a ↑c)) (pt_3 (qS_3 (↑(ob a) * NB_3 + npos_3 ↑a ↑c)) ↑i) (pt_3 (qS_3 (↑(ob a) * NB_3 + npos_3 ↑a ↑c)) ↑k) = ((M0.V c a).transpose * M0.V c a) i k
  rw [mem_NS] at e; simp only [e.q, Hh_3, sum_PP (cGG a c) c, (can a c).symm.V e.symm]; /-> e : Adj a c  ⊢ ∑ x, Vm c a x i * Vm c a x k = ((M0.V c a).transpose * M0.V c a) i k -/ rfl
lemma Qr_eq (a) (i k : Ix) : Qr_3 (ob a) i k = M0.Q a i k := sum_range _
lemma z_eq : z11_3 = M0.Z11 ∧ z12_3 = rp_3 0 ^ 2 * M0.Z12 ∧ z13_3 = rp_3 0 ^ 4 * M0.Z13 := by
  simp only [z11_3, z12_3, z13_3, sum_osz]; simp only [sum_range, Hr_eq, Qr_eq, Mps.Z12, Mps.Z13, dot, mul_sum]
  --> ⊢ ∑ x, ∑ x_1, ∑ x_2, M0.Q x x_1 x_2 * M0.Q x x_1 x_2 = M0.Z11 ∧ ∑ x, ∑ x_1, ∑ x_2, M0.Q x x_1 x_2 * (rp_3 0 ^ 2 * M0.H x x_1 x_2) = ∑ x, ∑ x_1, ∑ i, rp_3 0 ^ 2 * (M0.Q x x_1 i * M0.H x x_1 i) ∧ ∑ x, ∑ x_1, ∑ x_2, rp_3 0 ^ 2 * M0.H x x_1 x_2 * (rp_3 0 ^ 2 * M0.H x x_1 x_2) = ∑ x, ∑ x_1, ∑ i, rp_3 0 ^ 4 * (M0.H x x_1 i * M0.H x x_1 i)
  refine ⟨rfl, ?_, ?_⟩ <;> sums 0 1 2 <;> ring
lemma Y_smul (g : Γ) (a b) : ∀ i k, M0.Y (g • a) (g • b) (PP g a i) (PP g b k) = M0.Y a b i k :=
  mul_sub_inv (Vm_smul g a b) fun _ _ => (Cm_ok ..).1
lemma R_smul (g : Γ) (a b i k) : M0.R (g • a) (g • b) (PP g a i) (PP g b k) = M0.R a b i k := by
  simp only [Mps.R, Matrix.sum_apply]; rw [← Equiv.sum_comp (MulAction.toPerm g)]
  --> ⊢ ∑ i_1, (M0.S (g • b) (g • a) ((MulAction.toPerm g) i_1) * M0.V ((MulAction.toPerm g) i_1) (g • b)) ((PP g a) i) ((PP g b) k) = ∑ c, (M0.S b a c * M0.V c b) i k
  exact sum_congr rfl fun c _ => mul_sub_inv (S_smul g b a c) (Vm_smul g c b) ..
lemma Can.kY_lt (P : Can b c g j) (e : Adj a b) (f : Adj a c) (v) : kY_3 (zW_3 1 (zi_3 (j / 2) (g • a : Xc))) v < 4294967296 := by
  have q : Can (g • b) (g • c) 1 j := by simpa [Can] using P
  have k {b c i} (P : Can b c 1 i) (h : i = 2 * (j / 2)) (e f) : zW_3 1 (zi_3 (j / 2) (g • a : Xc)) < 117649 :=
    have P := h ▸ P; (zW_eq P e f 1 (TI_eq P e f 0).1).1.trans_lt (idx_lt (key_lt P 1).2.1 (tp_lt _ 1))
  have := j.mod_two_eq_zero_or_one.elim (fun _ => k q (by omega) (e.smul g) (f.smul g))
    fun _ => k q.symm (by rw [flp_3]; omega) (f.smul g) (e.smul g)
  --> this : zW_3 1 (zi_3 (j / 2) ↑(g • a)) < 117649
  rw [kY_eq this]; /-> ⊢ kW TY_3 441 (zW_3 1 (zi_3 (j / 2) ↑(g • a))) (min v 4003398) < 4294967296 -/ exact (kW_spec this ..).1
def Fit (x : ℝ) (j : ℕ) (b a : Xc) : Prop := |x - dot (M0.Y b a) (M0.R b a) / 36305553520301832402894848| ≤ rp_3 3 ∧
  ∑ i, ∑ k, (M0.R b a i k / 36305553520301832402894848 - eta_3 * M0.Y b a i k) ^ 2 ≤ rq_3 j
lemma Fit.symm {x} (h : Fit x j a b) : Fit x j b a := by
  rw [Fit, dot, ← M0.Y_t, ← M0.R_t, sum_comm]; /-> ⊢ |x - (∑ y, ∑ x, (M0.Y a b).transpose x y * (M0.R a b).transpose x y) / 36305553520301832402894848| ≤ rp_3 3 ∧ ∑ i, ∑ k, ((M0.R a b).transpose i k / 36305553520301832402894848 - eta_3 * (M0.Y a b).transpose i k) ^ 2 ≤ rq_3 j -/ exact ⟨h.1, sum_comm.trans_le h.2⟩
lemma Fit.of {x} (h : Fit x j (g • a) (g • b)) : Fit x j a b := by
  have k (f : ℝ → ℝ → ℝ) : ∑ i, ∑ k, f (M0.Y a b i k) (M0.R a b i k) = ∑ i, ∑ k, f (M0.Y (g • a) (g • b) i k) (M0.R (g • a) (g • b) i k) :=
    Fintype.sum_equiv (PP g a) _ _ fun i => Fintype.sum_equiv (PP g b) _ _ fun k => by rw [Y_smul, R_smul]
  rwa [Fit, dot, k, k fun y r => (r / 36305553520301832402894848 - eta_3 * y) ^ 2]

lemma sym_le (p : g⁻¹ = g) (q : g • a = a) (x y e : Ix → Ix → Xc → ℝ) (s : ∀ f ∈ [y, e], ∀ i k c, f (PP g b i) (PP g a k) (g • c) = f i k c)
    (h : ∀ i k, ∀ c ∈ NS a, |x i k c - y i k c| ≤ e i k c) (i k) :
    |∑ c ∈ NS a, ow_3 c (g • c : Xc) / 2 * (x i k c + x (PP g b i) (PP g a k) c) - ∑ c ∈ NS a, y i k c| ≤ ∑ c ∈ NS a, e i k c := by
  have t (f) (m : f ∈ [y, e]) : ∑ c ∈ NS a, f i k c = ∑ c ∈ NS a, ow_3 c (g • c : Xc) / 2 * (f i k c + f (PP g b i) (PP g a k) c) := by
    have := sum_NS g a; rw [q] at this; simp only [mul_add, sum_add_distrib]; nth_rw 3 [this]; rw [← sum_add_distrib]; sums 0
    --> this : ∀ (f : Xc → ℝ), ∑ b ∈ NS a, f b = ∑ b ∈ NS a, f (g • b);  x✝ : x✝¹ ∈ NS a
    --> ⊢ f i k x✝¹ = ↑(ow_3 ↑x✝¹ ↑(g • x✝¹)) / 2 * f i k x✝¹ + ↑(ow_3 ↑(g • x✝¹) ↑(g • g • x✝¹)) / 2 * f ((PP g b) i) ((PP g a) k) (g • x✝¹)
    rw [s f m, smul_smul, inv_eq_iff_mul_eq_one.1 p, one_smul]; unfold ow_3; /-> ⊢ f i k x✝¹ = ↑(if ↑x✝¹ < ↑(g • x✝¹) then 2 else if ↑x✝¹ = ↑(g • x✝¹) then 1 else 0) / 2 * f i k x✝¹ + ↑(if ↑(g • x✝¹) < ↑x✝¹ then 2 else if ↑(g • x✝¹) = ↑x✝¹ then 1 else 0) / 2 * f i k x✝¹ -/ split_ifs <;> first | omega | (push_cast; ring1)
  grw [t y (by simp), t e (by simp), ← sum_sub_distrib, abs_sum_le_sum_abs]; gcongr with c m
  --> c : Xc;  m : c ∈ NS a
  --> ⊢ |… - ↑(ow_3 ↑c ↑(g • c)) / 2 * (y i k c + y ((PP g b) i) ((PP g a) k) c)| ≤ ↑(ow_3 ↑c ↑(g • c)) / 2 * (e i k c + e ((PP g b) i) ((PP g a) k) c)
  grw [← mul_sub, abs_mul, add_sub_add_comm, abs_add_le, h _ _ c m, h _ _ c m, abs_of_nonneg (by positivity)]
lemma task_spec {j0 nj} {a0 : Xc} (H : 0 < task_3 j0 nj b a0) : ∃ r : ℕ → ℝ, task_3 j0 nj b a0 = ∑ m ∈ range nj, mlt_3 (j0 + m) * r m ∧
    ∀ m < nj, ∀ a, Adj a b → Can b a 1 (2 * (j0 + m)) → (∀ h < 2, tp_3 a h = tp_3 a0 h) → Fit (r m) (j0 + m) b a := by
  generalize E : task_3 j0 nj b a0 = t at H ⊢
  --> t : ℝ;  E : task_3 j0 nj ↑b ↑a0 = t;  H : 0 < t  ⊢ ∃ r, t = … ∧ …
  unfold task_3 at E
  extract_lets cn gg jj zz sb sc ww bb p1 p2 wd TS cc om hv vv fS cSV0 kSV0 kSV one res at E
  --> cn gg jj zz sb sc ww bb p1 p2 : ℕ → ℕ;  wd : ℕ → ℕ → ℕ;  TS cc om hv vv : ℕ → ℕ;  fS : ℕ → ℕ → ℕ
  --> cSV0 : ℕ → ℕ;  kSV0 : ℕ → ℕ → ℕ;  kSV : ℕ → ℕ → ℕ → ℕ → ℕ;  one : ℕ → ℕ → ℕ → ℝ;  res : ℕ → ℝ
  --> E : (if ∀ m < nj, 0 < res m then ∑ m ∈ range nj, ↑(mlt_3 (j0 + m)) * res m else 0) = t
  subst E
  --> H : 0 < if ∀ m < nj, 0 < res m then ∑ m ∈ range nj, ↑(mlt_3 (j0 + m)) * res m else 0
  --> ⊢ ∃ r, (if ∀ m < nj, 0 < res m then ∑ m ∈ range nj, ↑(mlt_3 (j0 + m)) * res m else 0) = … ∧ …
  replace H := (ite_ne_right_iff.1 H.ne').1
  --> H : ∀ m < nj, 0 < res m
  refine ⟨res, if_pos H, fun m hm a e P t => ?_⟩
  --> m : ℕ;  hm : m < nj;  a : Xc;  e : Adj a b;  P : Can b a 1 (2 * (j0 + m))
  --> t : ∀ h < 2, tp_3 (↑a) h = tp_3 (↑a0) h  ⊢ Fit (res m) (j0 + m) b a
  have A {c} (f : Adj a c) (k : Ix) : cc (m * NB_3 + npos_3 a c) = c ∧ vv ((m * NB_3 + npos_3 a c) * 21 + k) = row_3 (hd_3 c a) k := by
    simp only [cc, vv, hv, dm k.2, dm f.np.2.1, key_lt P 0, f.nbp, and_self]
  have B {c} (f : Adj a c) : cn c = 1 := by simp [cn, ← t, f.cp]
  have C (c : Xc) : zz c = zi_3 (cJ_3 b c / 2) (cGG b c • a : Xc) := by
    simp only [tp_eq, pn_inj] at t
    --> t : ∀ h < 2, tpp a h = tpp a0 h
    obtain h | h := tpp_smul (cGG b c) <;> simp [zz, jj, gg, zi_3, tp_eq, h, t]
  have D {c} (f : Adj a c) (i l : Ix) : (fS (c * 21 + i) l : ℝ) - (if l.1 = 0 then 8589934592 else 2147483648 : ℕ) = sv_3 (ww c) (bb c)
      (if cJ_3 b c % 2 = 0 then PP (cGG b c) b i * 21 + PP (cGG b c) c l else PP (cGG b c) c l * 21 + PP (cGG b c) b i) - 8589934592 := by
    have u (l : Ix) : (if cJ_3 b c % 2 = 0 then PP (cGG b c) b i * 21 + PP (cGG b c) c l else PP (cGG b c) c l * 21 + PP (cGG b c) b i : ℕ) =
        p1 (c * 21 + i) + p2 (c * 21 + l) := by
      simp only [p1, p2, dm (Fin.isLt _), sb, sc, gg, jj, cG_eq, pt_px]; /-> ⊢ … = (↑((PP (cGG b c) b) i) * if cJ_3 ↑b ↑c % 2 = 0 then 21 else 1) + ↑((PP (cGG b c) c) l) * if cJ_3 ↑b ↑c % 2 = 0 then 1 else 21 -/ split_ifs <;> omega
    have v : p2 (c * 21 + l) = 0 → l.1 = 0 := by
      simp only [p2, dm (Fin.isLt _), sc, gg, cG_eq, pt_px]; /-> ⊢ (↑((PP (cGG b c) c) l) * if jj ↑c % 2 = 0 then 1 else 21) = 0 → ↑l = 0 -/ split_ifs <;> simp
    have w : kY_3 (ww c) (bb c + (p1 (c * 21 + i) + p2 (c * 21 + l))) < 4294967296 := by simp only [ww, C]; /-> ⊢ kY_3 (zW_3 1 (zi_3 (cJ_3 ↑b ↑c / 2) ↑(cGG b c • a))) … < 4294967296 -/ exact (can b c).kY_lt e f _
    simp only [u, fS, TS, min_eq_left (by have := pr_ok.2.2.1; omega : (c.1 * 21 + i) * 11 ≤ 58201), junk_ne, false_and, if_false,
      dm (by omega : (l.1 + 1) / 2 < 11), Nat.mul_mod_left, Nat.mul_div_cancel _ (by simp : 0 < 11), dm i.2, B f, one_ne_zero, wd, if_true]
    unfold sv_3 half
    clear * - v w; generalize l.1 = l at v w ⊢
    --> l : ℕ;  v : p2 (↑c * 21 + l) = 0 → l = 0
    --> w : kY_3 (ww ↑c) (bb ↑c + (p1 (↑c * 21 + ↑i) + p2 (↑c * 21 + l))) < 4294967296  ⊢ (long)
    obtain rfl | h | h : l = 0 ∨ l ≠ 0 ∧ 2 * ((l + 1) / 2) - 1 = l ∨ l ≠ 0 ∧ 2 * ((l + 1) / 2) = l := by omega
    all_goals
      first | simp only [h, if_false] | simp only [add_zero, if_true] at w ⊢
      rw [sub_eq_sub_iff_add_eq_add]; norm_cast; split_ifs <;> omega
  have F {c} (f : Adj a c) (i k : Ix) : |((kSV0 (c * 21 + i) (row_3 (hd_3 c a) k) : ℝ) - 1820791255597056) * (16777216 : ℕ) -
      ∑ l : Ix, ((fS (c * 21 + i) l : ℝ) - (if l.1 = 0 then 8589934592 else 2147483648 : ℕ)) * sV (row_3 (hd_3 c a) k) l| ≤ (16777216 : ℕ) * (21 : ℕ) := by
    unfold sV
    --> ⊢ |… - ∑ l, … * (↑(fV_3 (row_3 (hd_3 ↑c ↑a) ↑k) ↑l) - ↑(if ↑l = 0 then 1099511627776 else 17179869184))| ≤ ↑16777216 * ↑21
    refine ker_spec (oa := fun k => (if k = 0 then 8589934592 else 2147483648 : ℕ)) (ob := fun k => (if k = 0 then 1099511627776 else 17179869184 : ℕ)) (oa' := fun k => (if k = 0 then 512 else 128 : ℕ)) (ob' := fun k => (if k = 0 then 65536 else 1024 : ℕ))
      (c := cSV0 (c * 21 + i)) (by simp only [cSV0, dm i.2, B f, one_ne_zero, if_false])
      (cSV1_3.eq_def (row_3 (hd_3 c a) k)) (fun k => by simp only [fS, fV_3, half]; split_ifs <;> omega) (by simp only [sum_range_succ]; norm_num) ?_
    --> ⊢ 16777216 * kSV0 (↑c * 21 + ↑i) (row_3 (hd_3 ↑c ↑a) ↑k) ≤ ∑ k_1 ∈ range 21, fS (↑c * 21 + ↑i) k_1 * fV_3 (row_3 (hd_3 ↑c ↑a) ↑k) k_1 + 16777216 * (cSV0 (↑c * 21 + ↑i) + cSV1_3 (row_3 (hd_3 ↑c ↑a) ↑k)) ∧ ∑ k_1 ∈ range 21, fS (↑c * 21 + ↑i) k_1 * fV_3 (row_3 (hd_3 ↑c ↑a) ↑k) k_1 + 16777216 * (cSV0 (↑c * 21 + ↑i) + cSV1_3 (row_3 (hd_3 ↑c ↑a) ↑k)) ≤ 16777216 * (kSV0 (↑c * 21 + ↑i) (row_3 (hd_3 ↑c ↑a) ↑k) + 21)
    generalize c.1 * 21 + i = u; generalize row_3 _ _ = v
    --> u v : ℕ
    --> ⊢ 16777216 * kSV0 u v ≤ ∑ k ∈ range 21, fS u k * fV_3 v k + 16777216 * (cSV0 u + cSV1_3 v) ∧ ∑ k ∈ range 21, fS u k * fV_3 v k + 16777216 * (cSV0 u + cSV1_3 v) ≤ 16777216 * (kSV0 u v + 21)
    simp [kSV0, fS, fV_3, half, sum_range_succ, ← mul_assoc]
    generalize TS (min _ _) % _ = x; generalize TV_3 (min _ _) = y
    --> x y : ℕ  ⊢ (long)
    rw [show x * (y % 2199023255552) = x * (y % 2199023255552 / 2097152) * 2097152 + x * (y % 2097152) by rw [mul_assoc, ← mul_add]; /-> ⊢ x * (y % 2199023255552) = x * (y % 2199023255552 / 2097152 * 2097152 + y % 2097152) -/ exact congrArg _ (by omega)]
    omega
  replace H := H m hm
  --> H : 0 < res m
  generalize E : res m = t at H ⊢
  --> t : ℝ;  E : res m = t;  H : 0 < t  ⊢ Fit t (j0 + m) b a
  simp -zeta only [res, one, key_lt P 0, orb_eq] at E
  extract_lets T N R1 R Y at E
  --> T : ℕ → ℕ → ℕ;  N : ℕ;  R1 R Y : ℕ → ℕ → ℝ
  --> E : (if ∑ x ∈ range 21, ∑ x_1 ∈ range 21, |Y x x_1| * er_3 (↑(ob a)) x x_1 ≤ rp_3 3 ∧ ∑ x ∈ range 21, ∑ x_1 ∈ range 21, (|R x x_1 - eta_3 * Y x x_1| + er_3 (↑(ob a)) x x_1) ^ 2 ≤ rq_3 (j0 + m) then ∑ i ∈ range 21, ∑ k ∈ range 21, Y i k * R i k else 0) = t
  obtain ⟨g1, g2⟩ := iv_ok (j0 + m) (by have := P.iff.2 e.symm; /-> this : 2 * (j0 + m) < 2 * NA_3  ⊢ j0 + m < NA_3 -/ omega)
  --> g1 : iv_3 (j0 + m) < 10080
  --> g2 : gi (iv_3 (j0 + m)) = iv_3 (j0 + m) ∧ ac_3 (iv_3 (j0 + m)) (pr_3 (2 * (j0 + m))) = pr_3 (2 * (j0 + m)) ∧ ac_3 (iv_3 (j0 + m)) (pr_3 (2 * (j0 + m) + 1)) = pr_3 (2 * (j0 + m) + 1)
  obtain ⟨g, hg⟩ := enc_sur g1
  --> g : Γ;  hg : enc g = iv_3 (j0 + m)
  simp only [← hg, key_lt P 0, ac_enc, gi_enc, Fin.val_inj] at g2
  --> g2 : enc g⁻¹ = enc g ∧ g • b = b ∧ g • a = a
  have G (i k : Ix) : |R i k - M0.R b a i k / 36305553520301832402894848| ≤ er_3 (ob a) i k := by
    refine le_of_eq_of_le (congrArg _ (congrArg₂ _ ?_ ?_)) ((sym_le (b := b) (enc_inj g2.1) g2.2.2
      (fun i k c => (kSV0 (c * 21 + i) (row_3 (hd_3 c a) k) - 1820791255597056) * 16777216 + if i.1 + k = 0 then S0_3 (zz c) * Vm c a 0 0 else 0) (fun i k c => (M0.S a b c * M0.V c a) i k / 36305553520301832402894848)
      (fun i k c => 1.51 * ((if i.1 + k = 0 then 0.001 else ((if i.1 = 0 then 4 else 1 : ℕ) : ℝ)) * (∑ l : Ix, if min l.1 1 = 0 then |Vm c a l k| else 0) + (∑ l : Ix, if min l.1 1 = 1 then |Vm c a l k| else 0)) + 352321536) ?_ (fun i k c f => ?_) i k).trans_eq ?_)
    --> ⊢ R ↑i ↑k = ∑ c ∈ NS a, ↑(ow_3 ↑c ↑(g • c)) / 2 * (((↑(kSV0 (↑c * 21 + ↑i) (row_3 (hd_3 ↑c ↑a) ↑k)) - 1820791255597056) * 16777216 + if ↑i + ↑k = 0 then S0_3 (zz ↑c) * Vm c a 0 0 else 0) + ((↑(kSV0 (↑c * 21 + ↑((PP g b) i)) (row_3 (hd_3 ↑c ↑a) ↑((PP g a) k))) - 1820791255597056) * 16777216 + if ↑((PP g b) i) + ↑((PP g a) k) = 0 then S0_3 (zz ↑c) * Vm c a 0 0 else 0))
    · simp only [R, R1, N, T, ← hg, pt_px, dm (Fin.isLt _), Nat.cast_ofNat, fun i k => sum_chunk fun x => kSV x i x k, ite_sum_zero, Nat.cast_sum, sum_nbr]
      simp only [← sum_sub_distrib, ← sum_add_distrib, sum_mul, sum_div]; sums 0; rename_i c f; rw [mem_NS] at f
      --> c : Xc;  f : Adj a c  ⊢ (long)
      have p := (A f 0).2; have z (x y : ℕ) : (if x = 0 then 0 else x * y) = x * y := by simp +contextual
      --> p : vv ((m * NB_3 + npos_3 ↑a ↑c) * 21 + ↑0) = row_3 (hd_3 ↑c ↑a) ↑0  ⊢ (long)
      rw [Fin.val_zero, add_zero] at p
      --> p : vv ((m * NB_3 + npos_3 ↑a ↑c) * 21) = row_3 (hd_3 ↑c ↑a) 0  ⊢ (long)
      simp only [kSV, junk_ne, ite_self, false_and, if_false, z, om, dm f.np.2.1, A f 0, A f, p, ← hg, ac_enc, ← f.symm.sV_eq 0 0, sV, Fin.val_zero, if_true]; push_cast; split_ifs <;> ring
    --> ⊢ … = ∑ c ∈ NS a, (M0.S a b c * M0.V c a) i k / 36305553520301832402894848
    · rw [Mps.R, Matrix.sum_apply, ← sum_adj a (by simp +contextual [Vm_zero]), sum_div]
    --> ⊢ ∀ f ∈ [fun i k c => (M0.S a b c * M0.V c a) i k / 36305553520301832402894848, fun i k c => 1.51 * (((if ↑i + ↑k = 0 then 1e-3 else ↑(if ↑i = 0 then 4 else 1)) * ∑ l, if min (↑l) 1 = 0 then |Vm c a l k| else 0) + ∑ l, if min (↑l) 1 = 1 then |Vm c a l k| else 0) + 352321536], ∀ (i k : Ix) (c : Xc), f ((PP g b) i) ((PP g a) k) (g • c) = f i k c
    · simp only [List.forall_mem_cons]; refine ⟨fun i k c => ?_, fun i k c => ?_, by simp⟩
      --> c : Xc
      --> ⊢ (M0.S a b (g • c) * M0.V (g • c) a) ((PP g b) i) ((PP g a) k) / 36305553520301832402894848 = …
      · simp only [M0_V, ← mul_sub_inv (S_smul g a b c) (Vm_smul g c a), g2]
      --> c : Xc
      --> ⊢ 1.51 * (((if ↑((PP g b) i) + ↑((PP g a) k) = 0 then 1e-3 else ↑(if ↑((PP g b) i) = 0 then 4 else 1)) * ∑ l, if min (↑l) 1 = 0 then |Vm (g • c) a l ((PP g a) k)| else 0) + ∑ l, if min (↑l) 1 = 1 then |Vm (g • c) a l ((PP g a) k)| else 0) + 352321536 = …
      have z (c) (l : Ix) : min (PP g c l).1 1 = min l.1 1 := by have : (PP g c l).1 = 0 ↔ l.1 = 0 := (by simp); omega
      iterate 2 rw [← Equiv.sum_comp (PP g c) fun l => ite (min l.1 1 = _) |Vm (g • c) _ l _| 0]
      --> ⊢ 1.51 * ((… * ∑ i, if min (↑((PP g c) i)) 1 = 0 then |Vm (g • c) a ((PP g c) i) ((PP g a) k)| else 0) + ∑ i, if min (↑((PP g c) i)) 1 = 1 then |Vm (g • c) a ((PP g c) i) ((PP g a) k)| else 0) + 352321536 = …
      simp [← Vm_smul g c a, g2, z]
    swap; simp only [er_3, LV_eq, sum_add_distrib, ← mul_sum, sum_const, nsmul_eq_mul, card_NS, Nat.cast_mul]; rfl
    --> c : Xc;  f : c ∈ NS a
    --> ⊢ |((↑(kSV0 (↑c * 21 + ↑i) (row_3 (hd_3 ↑c ↑a) ↑k)) - 1820791255597056) * 16777216 + if ↑i + ↑k = 0 then S0_3 (zz ↑c) * Vm c a 0 0 else 0) - (M0.S a b c * M0.V c a) i k / 36305553520301832402894848| ≤ 1.51 * (((if ↑i + ↑k = 0 then 1e-3 else ↑(if ↑i = 0 then 4 else 1)) * ∑ l, if min (↑l) 1 = 0 then |Vm c a l k| else 0) + ∑ l, if min (↑l) 1 = 1 then |Vm c a l k| else 0) + 352321536
    rw [mem_NS] at f
    --> f : Adj a c
    grw [← (F f i k).trans_eq (by norm_num : _ = (352321536 : ℝ))]
    --> ⊢ … ≤ … + |(↑(kSV0 (↑c * 21 + ↑i) (row_3 (hd_3 ↑c ↑a) ↑k)) - 1820791255597056) * ↑16777216 - ∑ l, (↑(fS (↑c * 21 + ↑i) ↑l) - ↑(if ↑l = 0 then 8589934592 else 2147483648)) * sV (row_3 (hd_3 ↑c ↑a) ↑k) ↑l|
    refine (le_of_eq (congrArg _ (sub_add_cancel ..).symm)).trans ((abs_add_le ..).trans (add_le_add ?_ le_rfl))
    --> ⊢ |… - (… - …)| ≤ 1.51 * (((if ↑i + ↑k = 0 then 1e-3 else ↑(if ↑i = 0 then 4 else 1)) * ∑ l, if min (↑l) 1 = 0 then |Vm c a l k| else 0) + ∑ l, if min (↑l) 1 = 1 then |Vm c a l k| else 0)
    rw [Nat.cast_ofNat, add_sub_assoc, add_sub_sub_cancel, ← Fintype.sum_ite_eq' (0 : Ix) fun _ => ite ..]
    --> ⊢ |(∑ j, if j = 0 then … else 0) - … + …| ≤ …
    simp only [Matrix.mul_apply, ← sum_sub_distrib, ← sum_add_distrib, mul_sum, sum_div, D f, f.symm.sV_eq, ww, bb, C, M0_V]
    refine (abs_sum_le_sum_abs ..).trans (sum_le_sum fun l _ => ?_)
    --> l : Ix;  x✝ : l ∈ univ  ⊢ (long)
    obtain ⟨p, q⟩ := (can b c).S e f i l
    --> p : |↑(sv_3 (zW_3 1 (zi_3 (cJ_3 ↑b ↑c / 2) ↑(cGG b c • a))) (zB_3 1 (zi_3 (cJ_3 ↑b ↑c / 2) ↑(cGG b c • a))) (if cJ_3 ↑b ↑c % 2 = 0 then ↑((PP (cGG b c) b) i) * 21 + ↑((PP (cGG b c) c) l) else ↑((PP (cGG b c) c) l) * 21 + ↑((PP (cGG b c) b) i))) - 8589934592 - M0.S a b c i l / 36305553520301832402894848| ≤ 1.51 * if i = 0 ∧ l = 0 then 4 else 1
    --> q : |↑(sv_3 (zW_3 1 (zi_3 (cJ_3 ↑b ↑c / 2) ↑(cGG b c • a))) (zB_3 1 (zi_3 (cJ_3 ↑b ↑c / 2) ↑(cGG b c • a))) 0) - 8589934592 + S0_3 (zi_3 (cJ_3 ↑b ↑c / 2) ↑(cGG b c • a)) - M0.S a b c 0 0 / 36305553520301832402894848| ≤ 1e-3
    --> ⊢ (long)
    have r {x y ε δ : ℝ} (h : |x| ≤ ε) (a' : y = x * Vm c a l k) (b : ε * |Vm c a l k| ≤ δ) : |y| ≤ δ := by grw [a', abs_mul, h, b]
    by_cases z : i = 0 ∧ k = 0 ∧ l = 0
    --> z : i = 0 ∧ k = 0 ∧ l = 0  ⊢ (long)
    · apply r q <;> simp [z]; ring; /-> ⊢ 1e-3 * |Vm c a 0 0| ≤ 1.51 * (1e-3 * |Vm c a 0 0|) -/ linarith [abs_nonneg (Vm c a 0 0)]
    --> z : ¬(i = 0 ∧ k = 0 ∧ l = 0)  ⊢ (long)
    · apply r p
      · rw [← ite_and, if_neg (by simp; tauto)]; ring
      --> ⊢ (1.51 * if i = 0 ∧ l = 0 then 4 else 1) * |Vm c a l k| ≤ 1.51 * ((… * …) + …)
      · by_cases i = 0 <;> by_cases l = 0 <;> rename_i x y <;> simp [x, y, Nat.one_le_iff_ne_zero] at z ⊢; /-> x : i = 0;  y : l = 0;  z : ¬k = 0  ⊢ 1.51 * 4 * |Vm c a 0 k| ≤ if k = 0 then 1.51 * (1e-3 * |Vm c a 0 k|) else 1.51 * (4 * |Vm c a 0 k|) -/ simp [z, mul_assoc]
  have K (i k : Ix) : Y i k = M0.Y b a i k := by
    have := P.V e.symm; simp at this; simp [Y, yr_3, sum_range, key_lt P 0, this]; /-> this : ∀ (i k : Ix), vr_3 (2 * (j0 + m)) ↑i ↑k = Vm b a i k  ⊢ ∑ i_1, Vm b a i i_1 * Cm a i_1 k = M0.Y b a i k -/ rfl
  subst E
  --> t : ∀ h < 2, tp_3 (↑a) h = tp_3 (↑a0) h
  --> H : 0 < if ∑ x ∈ range 21, ∑ x_1 ∈ range 21, |Y x x_1| * er_3 (↑(ob a)) x x_1 ≤ rp_3 3 ∧ ∑ x ∈ range 21, ∑ x_1 ∈ range 21, (|R x x_1 - eta_3 * Y x x_1| + er_3 (↑(ob a)) x x_1) ^ 2 ≤ rq_3 (j0 + m) then ∑ i ∈ range 21, ∑ k ∈ range 21, Y i k * R i k else 0
  --> ⊢ Fit (if ∑ x ∈ range 21, ∑ x_1 ∈ range 21, |Y x x_1| * er_3 (↑(ob a)) x x_1 ≤ rp_3 3 ∧ ∑ x ∈ range 21, ∑ x_1 ∈ range 21, (|R x x_1 - eta_3 * Y x x_1| + er_3 (↑(ob a)) x x_1) ^ 2 ≤ rq_3 (j0 + m) then ∑ i ∈ range 21, ∑ k ∈ range 21, Y i k * R i k else 0) (j0 + m) b a
  replace H := (ite_ne_right_iff.1 H.ne').1
  --> H : ∑ x ∈ range 21, ∑ x_1 ∈ range 21, |Y x x_1| * er_3 (↑(ob a)) x x_1 ≤ rp_3 3 ∧ ∑ x ∈ range 21, ∑ x_1 ∈ range 21, (|R x x_1 - eta_3 * Y x x_1| + er_3 (↑(ob a)) x x_1) ^ 2 ≤ rq_3 (j0 + m)
  rw [if_pos H]; simp only [sum_range, K] at H ⊢
  --> H : ∑ x, ∑ x_1, |M0.Y b a x x_1| * er_3 ↑(ob a) ↑x ↑x_1 ≤ rp_3 3 ∧ ∑ x, ∑ x_1, (|R ↑x ↑x_1 - eta_3 * M0.Y b a x x_1| + er_3 ↑(ob a) ↑x ↑x_1) ^ 2 ≤ rq_3 (j0 + m)
  --> ⊢ Fit (∑ x, ∑ x_1, M0.Y b a x x_1 * R ↑x ↑x_1) (j0 + m) b a
  refine ⟨le_trans ?_ H.1, le_trans ?_ H.2⟩
  --> ⊢ |∑ x, ∑ x_1, M0.Y b a x x_1 * R ↑x ↑x_1 - dot (M0.Y b a) (M0.R b a) / 36305553520301832402894848| ≤ ∑ x, ∑ x_1, |M0.Y b a x x_1| * er_3 ↑(ob a) ↑x ↑x_1
  · simp only [dot, sum_div, ← sum_sub_distrib, mul_div_assoc, ← mul_sub]
    --> ⊢ |∑ x, ∑ x_1, M0.Y b a x x_1 * (R ↑x ↑x_1 - M0.R b a x x_1 / 36305553520301832402894848)| ≤ …
    grw [abs_sum_le_sum_abs]; gcongr; grw [abs_sum_le_sum_abs]; gcongr; /-> i✝ : Fin 21;  a✝¹ : i✝ ∈ univ;  i : Fin 21;  a✝ : i ∈ univ  ⊢ |M0.Y b a i✝ i * (R ↑i✝ ↑i - M0.R b a i✝ i / 36305553520301832402894848)| ≤ |M0.Y b a i✝ i| * er_3 ↑(ob a) ↑i✝ ↑i -/ grw [abs_mul, G]
  --> ⊢ ∑ i, ∑ k, (M0.R b a i k / 36305553520301832402894848 - eta_3 * M0.Y b a i k) ^ 2 ≤ ∑ x, ∑ x_1, (|R ↑x ↑x_1 - eta_3 * M0.Y b a x x_1| + er_3 ↑(ob a) ↑x ↑x_1) ^ 2
  · gcongr 2 with i _ k; rw [← sq_abs]; gcongr; /-> i : Ix;  a✝¹ : i ∈ univ;  k : Ix;  a✝ : k ∈ univ  ⊢ |… - eta_3 * M0.Y b a i k| ≤ |R ↑i ↑k - eta_3 * M0.Y b a i k| + er_3 ↑(ob a) ↑i ↑k -/ grw [← G, abs_sub_le _ (R i k), abs_sub_comm, add_comm]

lemma ZT_spec : ∀ q ≤ NT_3, ∃ r : ℕ → ℝ, ∑ k ∈ range q, ZT_3 k = ∑ j ∈ range (ts_3 q), mlt_3 j * r j ∧
    ∀ j < ts_3 q, Fit (r j) j (pZ (2 * j)) (pZ (flp_3 (2 * j)))
  | 0, _ => by simp [ZT_ok.1]
  | q + 1, h => by
    --> ⊢ ∃ r, ∑ k ∈ range (q + 1), ZT_3 k = ∑ j ∈ range (ts_3 (q + 1)), ↑(mlt_3 j) * r j ∧ ∀ j < ts_3 (q + 1), Fit (r j) j (pZ (2 * j)) (pZ (flp_3 (2 * j)))
    obtain ⟨r, a, b⟩ := ZT_spec q (by omega)
    --> r : ℕ → ℝ;  a : ∑ k ∈ range q, ZT_3 k = ∑ j ∈ range (ts_3 q), ↑(mlt_3 j) * r j
    --> b : ∀ j < ts_3 q, Fit (r j) j (pZ (2 * j)) (pZ (flp_3 (2 * j)))
    obtain ⟨c, d, e, f⟩ := ZT_ok.2.2 q h
    --> c : ts_3 q < ts_3 (q + 1);  d : ts_3 (q + 1) ≤ NA_3;  e : 0 < ZT_3 q
    --> f : ∀ m < ts_3 (q + 1) - ts_3 q, pr_3 (2 * (ts_3 q + m)) = pr_3 (2 * ts_3 q) ∧ ∀ h < 2, tp_3 (pr_3 (2 * (ts_3 q + m) + 1)) h = tp_3 (pr_3 (2 * ts_3 q + 1)) h
    have k := (key_lt (can_pZ (j := 2 * ts_3 q) (by omega)) 0).2.2.2
    --> k : pr_3 (2 * ts_3 q) = ↑(pZ (2 * ts_3 q)) ∧ pr_3 (2 * ts_3 q + 1) = ↑(pZ (flp_3 (2 * ts_3 q)))
    rw [sum_range_succ, a]; unfold ZT_3 at e ⊢; simp only [k] at e f ⊢
    --> e : 0 < task_3 (ts_3 q) (ts_3 (q + 1) - ts_3 q) ↑(pZ (2 * ts_3 q)) ↑(pZ (flp_3 (2 * ts_3 q)))
    --> f : ∀ m < ts_3 (q + 1) - ts_3 q, pr_3 (2 * (ts_3 q + m)) = ↑(pZ (2 * ts_3 q)) ∧ ∀ h < 2, … = tp_3 (↑(pZ (flp_3 (2 * ts_3 q)))) h
    --> ⊢ ∃ r_1, ∑ j ∈ range (ts_3 q), ↑(mlt_3 j) * r j + task_3 (ts_3 q) (ts_3 (q + 1) - ts_3 q) ↑(pZ (2 * ts_3 q)) ↑(pZ (flp_3 (2 * ts_3 q))) = ∑ j ∈ range (ts_3 (q + 1)), ↑(mlt_3 j) * r_1 j ∧ ∀ j < ts_3 (q + 1), Fit (r_1 j) j (pZ (2 * j)) (pZ (flp_3 (2 * j)))
    obtain ⟨s, u, v⟩ := task_spec e
    --> s : ℕ → ℝ
    --> u : task_3 (ts_3 q) (ts_3 (q + 1) - ts_3 q) ↑(pZ (2 * ts_3 q)) ↑(pZ (flp_3 (2 * ts_3 q))) = ∑ m ∈ range (ts_3 (q + 1) - ts_3 q), ↑(mlt_3 (ts_3 q + m)) * s m
    --> v : ∀ m < ts_3 (q + 1) - ts_3 q, ∀ (a : Xc), Adj a (pZ (2 * ts_3 q)) → Can (pZ (2 * ts_3 q)) a 1 (2 * (ts_3 q + m)) → (∀ h < 2, tp_3 (↑a) h = tp_3 (↑(pZ (flp_3 (2 * ts_3 q)))) h) → Fit (s m) (ts_3 q + m) (pZ (2 * ts_3 q)) a
    refine ⟨fun j => if j < ts_3 q then r j else s (j - ts_3 q), ?_, fun j hj => ?_⟩
    --> ⊢ … = ∑ j ∈ range (ts_3 (q + 1)), ↑(mlt_3 j) * (fun j => if j < ts_3 q then r j else s (j - ts_3 q)) j
    · rw [u, ← sum_range_add_sum_Ico _ c.le, sum_Ico_eq_sum_range]; /-> ⊢ … + ∑ m ∈ range (ts_3 (q + 1) - ts_3 q), ↑(mlt_3 (ts_3 q + m)) * s m = ∑ k ∈ range (ts_3 q), ↑(mlt_3 k) * … k + ∑ k ∈ range (ts_3 (q + 1) - ts_3 q), ↑(mlt_3 (ts_3 q + k)) * (fun j => if j < ts_3 q then r j else s (j - ts_3 q)) (ts_3 q + k) -/ simp [sum_range]
    --> j : ℕ;  hj : j < ts_3 (q + 1)
    --> ⊢ Fit ((fun j => if j < ts_3 q then r j else s (j - ts_3 q)) j) j (pZ (2 * j)) (pZ (flp_3 (2 * j)))
    beta_reduce; split_ifs with w; /-> w : j < ts_3 q  ⊢ Fit (r j) j (pZ (2 * j)) (pZ (flp_3 (2 * j))) -/ exact b j w
    --> w : ¬j < ts_3 q  ⊢ Fit (s (j - ts_3 q)) j (pZ (2 * j)) (pZ (flp_3 (2 * j)))
    obtain ⟨m, rfl⟩ := Nat.exists_eq_add_of_le (not_lt.1 w)
    --> m : ℕ;  hj : ts_3 q + m < ts_3 (q + 1);  w : ¬ts_3 q + m < ts_3 q
    --> ⊢ Fit (s (ts_3 q + m - ts_3 q)) (ts_3 q + m) (pZ (2 * (ts_3 q + m))) (pZ (flp_3 (2 * (ts_3 q + m))))
    have P := can_pZ (j := 2 * (ts_3 q + m)) (by omega)
    --> P : Can (pZ (2 * (ts_3 q + m))) (pZ (flp_3 (2 * (ts_3 q + m)))) 1 (2 * (ts_3 q + m))
    have f := f m (by omega)
    --> f : pr_3 (2 * (ts_3 q + m)) = ↑(pZ (2 * ts_3 q)) ∧ ∀ h < 2, tp_3 (pr_3 (2 * (ts_3 q + m) + 1)) h = tp_3 (↑(pZ (flp_3 (2 * ts_3 q)))) h
    simp only [key_lt P 0, Fin.val_inj] at f; rw [f.1] at P ⊢
    --> P : Can (pZ (2 * ts_3 q)) (pZ (flp_3 (2 * (ts_3 q + m)))) 1 (2 * (ts_3 q + m))
    --> f : pZ (2 * (ts_3 q + m)) = pZ (2 * ts_3 q) ∧ ∀ h < 2, tp_3 (↑(pZ (flp_3 (2 * (ts_3 q + m))))) h = tp_3 (↑(pZ (flp_3 (2 * ts_3 q)))) h
    --> ⊢ Fit (s (ts_3 q + m - ts_3 q)) (ts_3 q + m) (pZ (2 * ts_3 q)) (pZ (flp_3 (2 * (ts_3 q + m))))
    simpa using v m (by omega) _ (P.iff.1 (by omega)).symm P f.2
lemma fit : ∃ r : Xc → Xc → ℝ, ∑ k ∈ range NT_3, ZT_3 k = ∑ a, ∑ b ∈ NS a, r a b ∧ ∀ a, ∀ b ∈ NS a, Fit (r a b) (cJ_3 a b / 2) b a := by
  obtain ⟨r, h, k⟩ := ZT_spec _ le_rfl
  --> r : ℕ → ℝ;  h : ∑ k ∈ range NT_3, ZT_3 k = ∑ j ∈ range (ts_3 NT_3), ↑(mlt_3 j) * r j
  --> k : ∀ j < ts_3 NT_3, Fit (r j) j (pZ (2 * j)) (pZ (flp_3 (2 * j)))
  rw [ZT_ok.2.1] at h k
  --> h : ∑ k ∈ range NT_3, ZT_3 k = ∑ j ∈ range NA_3, ↑(mlt_3 j) * r j
  --> k : ∀ j < NA_3, Fit (r j) j (pZ (2 * j)) (pZ (flp_3 (2 * j)))
  refine ⟨_, h.trans (sum_mlt r), fun a b e => .of (g := cGG a b) ?_⟩
  --> a b : Xc;  e : b ∈ NS a  ⊢ Fit (r (cJ_3 ↑a ↑b / 2)) (cJ_3 ↑a ↑b / 2) (cGG a b • b) (cGG a b • a)
  have := k _ (Nat.div_lt_of_lt_mul ((can a b).iff.2 (mem_NS.1 e)))
  --> this : Fit (r (cJ_3 ↑a ↑b / 2)) (cJ_3 ↑a ↑b / 2) (pZ (2 * (cJ_3 ↑a ↑b / 2))) (pZ (flp_3 (2 * (cJ_3 ↑a ↑b / 2))))
  rw [← (can a b).pZ, ← (can a b).symm.pZ]
  --> ⊢ Fit (r (cJ_3 ↑a ↑b / 2)) (cJ_3 ↑a ↑b / 2) (pZ (flp_3 (cJ_3 ↑a ↑b))) (pZ (cJ_3 ↑a ↑b))
  obtain h | h : 2 * (cJ_3 a b / 2) = cJ_3 a b ∨ 2 * (cJ_3 a b / 2) = flp_3 (cJ_3 a b) := by rw [flp_3]; /-> ⊢ 2 * (cJ_3 ↑a ↑b / 2) = cJ_3 ↑a ↑b ∨ 2 * (cJ_3 ↑a ↑b / 2) = cJ_3 ↑a ↑b / 2 * 2 + (cJ_3 ↑a ↑b + 1) % 2 -/ omega
  exacts [(h ▸ this).symm, by simpa [h] using this]
lemma npair_eq (x : ℝ) : npair_3 * x = ∑ a, ∑ b ∈ NS a, x := by push_cast [npair_3, sum_mul]; /-> ⊢ ∑ i ∈ range NA_3, ↑(mlt_3 i) * x = ∑ a, ∑ b ∈ NS a, x -/ apply sum_mlt
lemma eta_eq : eta_3 = rp_3 1 / rp_3 0 ^ 2 / 36305553520301832402894848 := by unfold eta_3; /-> ⊢ rp_3 1 / rp_3 0 ^ 2 / 36305553520301832402894848 = rp_3 1 / rp_3 0 ^ 2 / 36305553520301832402894848 -/ norm_num
lemma z22 : zlo_3 ≤ rp_3 0 ^ 4 / rp_3 1 * M0.Z22 ∧ rp_3 0 ^ 4 / rp_3 1 * M0.Z22 ≤ zhi_3 := by
  obtain ⟨r, h, k⟩ := fit
  --> r : Xc → Xc → ℝ;  h : ∑ k ∈ range NT_3, ZT_3 k = ∑ a, ∑ b ∈ NS a, r a b
  --> k : ∀ (a b : Xc), b ∈ NS a → Fit (r a b) (cJ_3 ↑a ↑b / 2) b a
  obtain ⟨-, p, q, -⟩ := pos_ok
  --> p : 0 < rp_3 0;  q : 0 < rp_3 1
  have : |∑ k ∈ range NT_3, ZT_3 k - M0.Z22 / 36305553520301832402894848| ≤ npair_3 * rp_3 3 := by
    grw [h, npair_eq, Mps.Z22, sum_div, ← sum_sub_distrib, abs_sum_le_sum_abs]; gcongr with a
    --> a : Xc;  a✝ : a ∈ univ
    --> ⊢ |∑ b ∈ NS a, r a b - (∑ b, dot (M0.Y b a) (M0.R b a)) / 36305553520301832402894848| ≤ ∑ b ∈ NS a, rp_3 3
    grw [← sum_adj a (by simp +contextual [Vm_zero, dot, Mps.Y]), sum_div, ← sum_sub_distrib, abs_sum_le_sum_abs]
    --> ⊢ ∑ i ∈ NS a, |r a i - dot (M0.Y i a) (M0.R i a) / 36305553520301832402894848| ≤ ∑ b ∈ NS a, rp_3 3
    exact sum_le_sum fun b e => (k a b e).1
  rw [abs_le] at this
  --> this : -(↑npair_3 * rp_3 3) ≤ … ∧ ∑ k ∈ range NT_3, ZT_3 k - M0.Z22 / 36305553520301832402894848 ≤ ↑npair_3 * rp_3 3
  rw [show _ * M0.Z22 = M0.Z22 / 36305553520301832402894848 * (rp_3 0 ^ 2 / eta_3) by rw [eta_eq]; field_simp, zlo_3, zhi_3, eta_eq]
  constructor <;> gcongr ?_ * _ <;> linarith
lemma rho_le (a) : ∑ b, ∑ i, ∑ k, (rp_3 0 ^ 3 / rp_3 1 * M0.R b a i k - rp_3 0 * M0.Y b a i k) ^ 2 ≤ rr_3 (ob a) := by
  obtain ⟨r, -, k⟩ := fit
  --> r : Xc → Xc → ℝ;  k : ∀ (a b : Xc), b ∈ NS a → Fit (r a b) (cJ_3 ↑a ↑b / 2) b a
  obtain ⟨-, p, q, -⟩ := pos_ok
  --> p : 0 < rp_3 0;  q : 0 < rp_3 1
  rw [← sum_adj a (by simp +contextual [Vm_zero, Mps.Y, Mps.R, Mps.S, show M0.w = FA.w from rfl, FA, adj_comm a]),
    rr_3, sum_nbr, sum_mul]
  --> ⊢ ∑ b ∈ NS a, … ≤ ∑ i ∈ NS a, rq_3 (qJ_3 (↑(ob a) * NB_3 + npos_3 ↑a ↑i) / 2) * (rp_3 0 / eta_3) ^ 2
  refine sum_le_sum fun b e => ?_
  --> b : Xc;  e : b ∈ NS a  ⊢ … ≤ rq_3 (qJ_3 (↑(ob a) * NB_3 + npos_3 ↑a ↑b) / 2) * (rp_3 0 / eta_3) ^ 2
  grw [(mem_NS.1 e).q.1, ← (k a b e).2]; simp only [sum_mul, eta_eq]; apply le_of_eq; sums 0 1; /-> x✝³ : Ix;  x✝² : x✝³ ∈ univ;  x✝¹ : Ix;  x✝ : x✝¹ ∈ univ  ⊢ (rp_3 0 ^ 3 / rp_3 1 * M0.R b a x✝³ x✝¹ - rp_3 0 * M0.Y b a x✝³ x✝¹) ^ 2 = (M0.R b a x✝³ x✝¹ / 36305553520301832402894848 - rp_3 1 / rp_3 0 ^ 2 / 36305553520301832402894848 * M0.Y b a x✝³ x✝¹) ^ 2 * (rp_3 0 / (rp_3 1 / rp_3 0 ^ 2 / 36305553520301832402894848)) ^ 2 -/ field_simp
lemma S_zero (h : ¬ Adj b a) : M0.S a b c = 0 ∧ M0.S a c b = 0 := by simp [Mps.S, show M0.w = FA.w from rfl, FA, adj_comm a, h]
lemma np_sur (h : j < nn_3 (ob a)) : ∃ b, Adj a b ∧ npos_3 a b = j := by
  by_contra! k
  --> k : ∀ (b : Xc), Adj a b → npos_3 ↑a ↑b ≠ j  ⊢ False
  simpa [h] using (sum_nbr a fun x => if x = j then 1 else 0).trans (sum_eq_zero (by simpa))
variable {w v C : ℕ → ℕ} {S : ℕ → ℕ → ℕ → ℕ}
lemma sum_NS' (a) (ν : Xc → ℝ) : ∑ b ∈ NS a, ν b = ∑ x ∈ range (nn_3 (ob a)), ν (.ofNat NN_3 (nbr_3 a x)) := by
  rw [sum_nbr]; sums 0; /-> x✝ : x✝¹ ∈ NS a  ⊢ ν x✝¹ = ν (Fin.ofNat NN_3 (nbr_3 (↑a) (npos_3 ↑a ↑x✝¹))) -/ simp [(mem_NS.1 ‹_›).nbp]
lemma cdf_NS (h : Cdf NB_3 w C S) (k : ∀ x, w x = if x < nn_3 (ob a) then v x else 0) : (C NB_3 : ℝ) = ∑ b ∈ NS a, (v (npos_3 a b) : ℝ) := by
  rw [h.sum, ← sum_subset (range_mono (nb_ok _ (ob a).2).1) (by grind), ← sum_nbr a (v ·)]; /-> ⊢ ↑(∑ x ∈ range (nn_3 ↑(ob a)), w x) = ∑ x ∈ range (nn_3 ↑(ob a)), ↑(v x) -/ simp [sum_range, k]


end N3
end E
end
end

section -- E.Frob


noncomputable section
namespace E
section
open Finset Matrix Matrix.Norms.Frobenius
variable {I J K L : Type} [Fintype I] [Fintype J] [Fintype K] [Fintype L] {n : ℕ} {x y c p θ : ℝ}
lemma fro_sq (A : Matrix I J ℝ) : ‖A‖ ^ 2 = ∑ i, ∑ j, A i j ^ 2 := by
  rw [frobenius_norm_def, ← Real.sqrt_eq_rpow, Real.sq_sqrt (by positivity)]; simp
lemma fro_eq (A : Matrix I J ℝ) : ‖A‖ = √(∑ i, ∑ j, A i j ^ 2) := by simp [← fro_sq]
lemma fro_le {A : Matrix I J ℝ} (z : 0 ≤ x) (h : ∑ i, ∑ j, A i j ^ 2 ≤ x ^ 2) : ‖A‖ ≤ x := by
  rwa [fro_eq, Real.sqrt_le_left z]
lemma fro_tr (A : Matrix I J ℝ) : ‖A‖ ^ 2 = (A * Aᵀ).trace := by rw [fro_sq]; simp only [sq]; /-> ⊢ ∑ x, ∑ x_1, A x x_1 * A x x_1 = (A * Aᵀ).trace -/ rfl
lemma tr_le (A : Matrix I J ℝ) (B : Matrix J I ℝ) : (A * B).trace ≤ ‖A‖ * ‖B‖ := by
  rw [← frobenius_norm_transpose B]; simp only [fro_eq, trace, Matrix.diag, mul_apply, ← Fintype.sum_prod_type']
  --> ⊢ ∑ x, A x.1 x.2 * B x.2 x.1 ≤ √(∑ x, A x.1 x.2 ^ 2) * √(∑ x, Bᵀ x.1 x.2 ^ 2)
  apply Real.sum_mul_le_sqrt_mul_sqrt
lemma fro_gram (A : Matrix I J ℝ) : ‖Aᵀ * A‖ ^ 2 = ‖A * Aᵀ‖ ^ 2 := by
  rw [fro_tr, fro_tr, Matrix.mul_assoc, trace_mul_comm]; /-> ⊢ (A * (Aᵀ * A)ᵀ * Aᵀ).trace = (A * Aᵀ * (A * Aᵀ)ᵀ).trace -/ simp [Matrix.mul_assoc]
lemma fro_four {A : Matrix I J ℝ} {B : Matrix I K ℝ} (a : ‖Aᵀ * A‖ ^ 2 ≤ x) (b : ‖Bᵀ * B‖ ^ 2 ≤ x) : ‖Aᵀ * B‖ ^ 2 ≤ x := by
  have := tr_le (B * Bᵀ) (A * Aᵀ)
  --> this : (B * Bᵀ * (A * Aᵀ)).trace ≤ ‖B * Bᵀ‖ * ‖A * Aᵀ‖
  rw [fro_gram] at a b; rw [fro_tr, Matrix.mul_assoc, trace_mul_comm]; simp [Matrix.mul_assoc] at this ⊢
  --> a : ‖A * Aᵀ‖ ^ 2 ≤ x;  b : ‖B * Bᵀ‖ ^ 2 ≤ x;  this : (B * (Bᵀ * (A * Aᵀ))).trace ≤ ‖B * Bᵀ‖ * ‖A * Aᵀ‖
  --> ⊢ (B * (Bᵀ * (A * Aᵀ))).trace ≤ x
  linarith [two_mul_le_add_sq ‖B * Bᵀ‖ ‖A * Aᵀ‖]
def tr4 (a b c d : ℕ) (A B C D : ℕ → ℕ → ℝ) :=
  ∑ i ∈ range a, ∑ k ∈ range c, (∑ m ∈ range b, A i m * B m k) * ∑ m ∈ range d, C k m * D m i
lemma tr4_rot (a b c d A B C D) : tr4 a b c d A B C D = tr4 b c d a B C D A := by
  simp only [tr4, sum_mul_sum]; sums 2 3 1 0; /-> x✝⁶ : x✝⁷ ∈ range b;  x✝⁴ : x✝⁵ ∈ range d;  x✝² : x✝³ ∈ range c;  x✝ : x✝¹ ∈ range a  ⊢ A x✝¹ x✝⁷ * B x✝⁷ x✝³ * (C x✝³ x✝⁵ * D x✝⁵ x✝¹) = B x✝⁷ x✝³ * C x✝³ x✝⁵ * (D x✝⁵ x✝¹ * A x✝¹ x✝⁷) -/ ring
def sq2 (a b : ℕ) (A : ℕ → ℕ → ℝ) := ∑ i ∈ range a, ∑ k ∈ range b, A i k ^ 2
lemma tr4_le (a b c d A B C D) : 2 * tr4 a b c d A B C D ≤ sq2 a b A * sq2 c d C + sq2 b c B * sq2 d a D := by
  have (A : Matrix (Fin a) (Fin b) ℝ) (B : Matrix _ (Fin c) ℝ) (C : Matrix _ (Fin d) ℝ) (D : Matrix _ (Fin a) ℝ) :
      2 * (A * B * (C * D)).trace ≤ ‖A‖ ^ 2 * ‖(C : Matrix (Fin c) _ ℝ)‖ ^ 2 + ‖(B : Matrix (Fin b) _ ℝ)‖ ^ 2 * ‖(D : Matrix (Fin d) _ ℝ)‖ ^ 2 := by
    grw [tr_le, frobenius_norm_mul, frobenius_norm_mul, ← mul_pow, ← mul_pow, ← two_mul_le_add_sq]; /-> ⊢ 2 * (‖A‖ * ‖B‖ * (‖C‖ * ‖D‖)) ≤ 2 * (‖A‖ * ‖C‖) * (‖B‖ * ‖D‖) -/ linarith
  --> this : ∀ (A : Matrix (Fin a) (Fin b) ℝ) (B : Matrix (Fin b) (Fin c) ℝ) (C : Matrix (Fin c) (Fin d) ℝ) (D : Matrix (Fin d) (Fin a) ℝ), 2 * (A * B * (C * D)).trace ≤ ‖A‖ ^ 2 * ‖C‖ ^ 2 + ‖B‖ ^ 2 * ‖D‖ ^ 2
  simp only [fro_sq] at this; simp only [tr4, sq2, sum_range]; exact this (A · ·) (B · ·) (C · ·) (D · ·)
lemma psd_le {m} (h : Numerics.psd n m) (A : Matrix I (Fin n) ℝ) (B : Matrix J (Fin n) ℝ)
    (e : ∀ i k : Fin n, m i k = (Aᵀ * A) i k - (Bᵀ * B) i k) (Z : Matrix (Fin n) K ℝ) : ‖B * Z‖ ≤ ‖A * Z‖ := by
  rw [fro_eq, fro_eq, sum_comm, sum_comm (γ := I)]; gcongr 2 with k
  --> k : K;  a✝ : k ∈ univ  ⊢ ∑ x, (B * Z) x k ^ 2 ≤ ∑ x, (A * Z) x k ^ 2
  have := h fun i => if h : i < n then Z ⟨i, h⟩ k else 0
  --> this : 0 ≤ ∑ i ∈ range n, ∑ j ∈ range n, (if h : i < n then Z ⟨i, h⟩ k else 0) * m i j * if h : j < n then Z ⟨j, h⟩ k else 0
  simp [sum_range, e, mul_sub, sub_mul] at this
  --> this : ∑ x, ∑ x_1, Z x k * (Bᵀ * B) x x_1 * Z x_1 k ≤ ∑ x, ∑ x_1, Z x k * (Aᵀ * A) x x_1 * Z x_1 k
  refine le_trans (ge_of_eq ?_) (this.trans_eq ?_) <;> simp only [mul_apply, transpose_apply, sq, Finset.mul_sum, sum_mul] <;> sums 2 0 1 <;> ring
lemma tr_pert {N M : Matrix J J ℝ} (a : ‖M‖ ≤ x) (b : ‖M - N‖ ≤ y) :
    (N * N * (N * N)).trace ≤ (M * M * (M * M)).trace + ((x + y) ^ 4 - x ^ 4) := by
  obtain ⟨E, rfl⟩ := add_left_surjective M N
  --> E : Matrix J J ℝ;  b : ‖M - (fun x => M + x) E‖ ≤ y
  --> ⊢ ((fun x => M + x) E * (fun x => M + x) E * ((fun x => M + x) E * (fun x => M + x) E)).trace ≤ …
  have := (norm_nonneg _).trans a; have := (norm_nonneg _).trans b
  --> this✝ : 0 ≤ x;  this : 0 ≤ y
  simp [add_mul, mul_add, add_assoc] at b ⊢
  --> b : ‖E‖ ≤ y  ⊢ (long)
  repeat grw [tr_le]
  --> ⊢ ‖E * M‖ * ‖M * M‖ + (‖M * E‖ * ‖M * M‖ + (‖E * E‖ * ‖M * M‖ + (‖M * M‖ * ‖E * M‖ + (‖E * M‖ * ‖E * M‖ + (‖M * E‖ * ‖E * M‖ + (‖E * E‖ * ‖E * M‖ + (‖M * M‖ * ‖M * E‖ + (‖E * M‖ * ‖M * E‖ + (‖M * E‖ * ‖M * E‖ + (‖E * E‖ * ‖M * E‖ + (‖M * M‖ * ‖E * E‖ + (‖E * M‖ * ‖E * E‖ + (‖M * E‖ * ‖E * E‖ + ‖E * E‖ * ‖E * E‖))))))))))))) ≤ (x + y) ^ 4 - x ^ 4
  repeat grw [frobenius_norm_mul]
  repeat grw [a]
  --> ⊢ ‖E‖ * x * (x * x) + (x * ‖E‖ * (x * x) + (‖E‖ * ‖E‖ * (x * x) + (x * x * (‖E‖ * x) + (‖E‖ * x * (‖E‖ * x) + (x * ‖E‖ * (‖E‖ * x) + (‖E‖ * ‖E‖ * (‖E‖ * x) + (x * x * (x * ‖E‖) + (‖E‖ * x * (x * ‖E‖) + (x * ‖E‖ * (x * ‖E‖) + (‖E‖ * ‖E‖ * (x * ‖E‖) + (x * x * (‖E‖ * ‖E‖) + (‖E‖ * x * (‖E‖ * ‖E‖) + (x * ‖E‖ * (‖E‖ * ‖E‖) + ‖E‖ * ‖E‖ * (‖E‖ * ‖E‖)))))))))))))) ≤ (x + y) ^ 4 - x ^ 4
  repeat grw [b]
  --> ⊢ y * x * (x * x) + (x * y * (x * x) + (y * y * (x * x) + (x * x * (y * x) + (y * x * (y * x) + (x * y * (y * x) + (y * y * (y * x) + (x * x * (x * y) + (y * x * (x * y) + (x * y * (x * y) + (y * y * (x * y) + (x * x * (y * y) + (y * x * (y * y) + (x * y * (y * y) + y * y * (y * y)))))))))))))) ≤ (x + y) ^ 4 - x ^ 4
  linarith
structure Cok (C : Matrix (Fin n) (Fin n) ℝ) (c : ℝ) : Prop where
  t : Cᵀ = C
  pos : 0 < c
  le {K : Type} [Fintype K] (Z : Matrix (Fin n) K ℝ) : c * ‖Z‖ ≤ ‖C * Z‖
variable {C : Matrix (Fin n) (Fin n) ℝ} (h : Cok C c)
include h
lemma Cok.unit : C.det ≠ 0 := fun k => by
  --> ⊢ False
  obtain ⟨v, a, b⟩ := exists_mulVec_eq_zero_iff.2 k
  --> v : Fin n → ℝ;  a : v ≠ 0;  b : C *ᵥ v = 0
  exact (h.le (replicateCol Unit v)).not_gt (by simp [← replicateCol_mulVec, b, h.pos, a])
lemma Cok.inv (Z : Matrix (Fin n) K ℝ) : ‖C⁻¹ * Z‖ ≤ ‖Z‖ / c := by
  grw [le_div_iff₀' h.pos, h.le]; /-> ⊢ ‖C * (C⁻¹ * Z)‖ ≤ ‖Z‖ -/ simp [h.unit]
lemma Cok.apx {P Q U A B : Matrix (Fin n) (Fin n) ℝ} (z : 0 < θ) (a : ‖P‖ ≤ p) (b : ‖Q‖ ≤ p) (u : ‖U - Bᵀ‖ ≤ x)
    (d : ‖C * P - θ • Aᵀ‖ ≤ y) (e : ‖C * Q - θ • Bᵀ‖ ≤ y) : ‖Pᵀ * U - θ • (A * C⁻¹ * Bᵀ)‖ ≤ p * x + y * (p + y / c) / θ := by
  have := (norm_nonneg _).trans a; have := (norm_nonneg _).trans d; have := h.pos
  --> this✝¹ : 0 ≤ p;  this✝ : 0 ≤ y;  this : 0 < c
  calc _ = ‖Pᵀ * (U - Bᵀ) + θ⁻¹ • ((C * P - θ • Aᵀ)ᵀ * (Q - C⁻¹ * (C * Q - θ • Bᵀ)))‖ := by
        simp [mul_sub, sub_mul, mul_assoc, h.unit, h.t, z.ne']
    _ ≤ _ := by
      grw [norm_add_le, norm_smul, frobenius_norm_mul, frobenius_norm_mul, frobenius_norm_transpose, frobenius_norm_transpose,
        a, u, d, norm_sub_le, h.inv, b, e, norm_inv, Real.norm_of_nonneg z.le, inv_mul_eq_div]
lemma Cok.res {S N : Matrix J J ℝ} {V : Matrix J (Fin n) ℝ} (t : Sᵀ = S) (z : 0 < θ) (p0 : 0 < p) (hN : N = S - V * C⁻¹ * Vᵀ)
    (hp : ∀ {K : Type} [Fintype K] (Z : Matrix (Fin n) K ℝ), ‖V * Z‖ ≤ ‖p • C * Z‖) (e : ‖S * V - V * C‖ + p * ‖Vᵀ * V - C * C‖ ≤ x) (hy : x ≤ y) :
    ‖S * S - V * Vᵀ‖ ^ 2 ≤ (N * N * (N * N)).trace * (1 + y ^ 2 / (c * θ ^ 3)) + 4 * x ^ 2 * (p ^ 2 + θ / c) := by
  have := h.pos
  --> this : 0 < c
  have x0 : 0 ≤ x := le_trans (by positivity) e
  have s : Nᵀ = N := by simp [hN, t, transpose_nonsing_inv, h.t, Matrix.mul_assoc]
  obtain ⟨P, rfl⟩ : ∃ P : Matrix J (Fin n) ℝ, V = P * C := ⟨V * C⁻¹, by simp [h.unit]⟩
  --> ⊢ ‖S * S - P * C * (P * C)ᵀ‖ ^ 2 ≤ …
  replace hp {K : Type} [Fintype K] (Z : Matrix (Fin n) K ℝ) : ‖P * Z‖ ≤ p * ‖Z‖ := by
    simpa [Matrix.mul_assoc, h.unit, norm_smul, abs_of_pos p0] using hp (C⁻¹ * Z)
  have r := le_of_add_le_of_nonneg_left e (by positivity)
  --> r : ‖S * (P * C) - P * C * C‖ ≤ x
  replace hN : S = N + P * C * Pᵀ := by simp [hN, h.unit, h.t, Matrix.mul_assoc]
  have q : ‖N * P * C‖ ≤ x := by
    grw [← e, ← hp, ← norm_sub_le]; /-> ⊢ ‖N * P * C‖ ≤ ‖S * (P * C) - P * C * C - P * ((P * C)ᵀ * (P * C) - C * C)‖ -/ simp [hN, h.t, Matrix.mul_assoc, Matrix.add_mul, Matrix.mul_sub]
  have k : S * S - P * C * (P * C)ᵀ = N * N + (P * (N * P * C)ᵀ + (P * (S * (P * C) - P * C * C)ᵀ)ᵀ) := by
    simp [hN, h.t, s, Matrix.mul_assoc, Matrix.add_mul, Matrix.mul_add, Matrix.sub_mul]; /-> ⊢ N * N + P * (C * (Pᵀ * N)) + (N * (P * (C * Pᵀ)) + P * (C * (Pᵀ * (P * (C * Pᵀ))))) - P * (C * (C * Pᵀ)) = N * N + (P * (C * (Pᵀ * N)) + (N * (P * (C * Pᵀ)) + P * (C * (Pᵀ * (P * (C * Pᵀ)))) - P * (C * (C * Pᵀ)))) -/ abel
  have u : ‖N * P‖ ≤ x / c := by
    grw [le_div_iff₀' this, ← q, ← frobenius_norm_transpose, h.le, ← frobenius_norm_transpose]; /-> ⊢ ‖(C * (N * P)ᵀ)ᵀ‖ ≤ ‖N * P * C‖ -/ simp [h.t]
  obtain ⟨w, w0, hw⟩ : ∃ w : ℝ, 0 ≤ w ∧ w ^ 2 = ‖N * N‖ := ⟨_, Real.sqrt_nonneg _, Real.sq_sqrt (norm_nonneg _)⟩
  have v (Z : Matrix J (Fin n) ℝ) : ‖N * Z‖ ≤ w * ‖Z‖ := le_of_sq_le_sq (by
    --> Z : Matrix J (Fin n) ℝ  ⊢ ‖N * Z‖ ^ 2 ≤ (w * ‖Z‖) ^ 2
    grw [fro_tr, transpose_mul, s, trace_mul_cycle', ← Matrix.mul_assoc, ← Matrix.mul_assoc, tr_le, frobenius_norm_mul, ← hw,
      frobenius_norm_transpose]; linarith) (by positivity)
  have a {Z : Matrix J (Fin n) ℝ} (k : ‖Z‖ ≤ x) : ‖P * Zᵀ‖ ≤ p * x ∧ (N * N * (P * Zᵀ)).trace ≤ w * (x / c) * x := by
    grw [hp, ← Matrix.mul_assoc, tr_le, Matrix.mul_assoc, v, u, frobenius_norm_transpose, k]; /-> ⊢ p * x ≤ p * x ∧ w * (x / c) * x ≤ w * (x / c) * x -/ simp
  replace q := a q; replace r := a r
  --> q : ‖P * (N * P * C)ᵀ‖ ≤ p * x ∧ (N * N * (P * (N * P * C)ᵀ)).trace ≤ w * (x / c) * x
  --> r : ‖P * (S * (P * C) - P * C * C)ᵀ‖ ≤ p * x ∧ (N * N * (P * (S * (P * C) - P * C * C)ᵀ)).trace ≤ w * (x / c) * x
  have b : (N * N)ᵀ = N * N := by simp [s]
  rw [k]; generalize P * (N * P * C)ᵀ = A at q; generalize P * (S * (P * C) - P * C * C)ᵀ = B at r; generalize N * N = M at b hw q r
  --> A B M : Matrix J J ℝ;  b : Mᵀ = M;  hw : w ^ 2 = ‖M‖
  --> q : ‖A‖ ≤ p * x ∧ (M * A).trace ≤ w * (x / c) * x;  r : ‖B‖ ≤ p * x ∧ (M * B).trace ≤ w * (x / c) * x
  --> ⊢ ‖M + (A + Bᵀ)‖ ^ 2 ≤ (M * M).trace * (1 + y ^ 2 / (c * θ ^ 3)) + 4 * x ^ 2 * (p ^ 2 + θ / c)
  have d (Z : Matrix J J ℝ) : (M * Zᵀ).trace = (M * Z).trace := by rw [← trace_transpose_mul, b]; /-> ⊢ (M * Zᵀᵀ).trace = (M * Z).trace -/ rfl
  have f (Z) : ‖M + Z‖ ^ 2 = ‖M‖ ^ 2 + 2 * (M * Z).trace + ‖Z‖ ^ 2 := by
    simp [fro_tr, add_mul, mul_add, b, d, trace_mul_comm Z M]; /-> ⊢ (M * M).trace + (M * Z).trace + ((M * Z).trace + (Z * Zᵀ).trace) = (M * M).trace + 2 * (M * Z).trace + (Z * Zᵀ).trace -/ ring
  grw [f, mul_add, trace_add, d, q.2, r.2, norm_add_le, frobenius_norm_transpose, q.1, r.1, ← d, ← fro_tr, ← hw, ← hy]
  --> ⊢ (w ^ 2) ^ 2 + 2 * (w * (x / c) * x + w * (x / c) * x) + (p * x + p * x) ^ 2 ≤ (w ^ 2) ^ 2 * (1 + x ^ 2 / (c * θ ^ 3)) + 4 * x ^ 2 * (p ^ 2 + θ / c)
  field_simp; /-> ⊢ (w * (w ^ 3 * c + 2 * x ^ 2 * (1 + 1)) + x ^ 2 * c * (1 + 1) ^ 2 * p ^ 2) * θ ^ 3 ≤ w ^ 4 * (c * θ ^ 3 + x ^ 2) + x ^ 2 * θ ^ 3 * 4 * (c * p ^ 2 + θ) -/ linarith [show 0 ≤ x ^ 2 * ((w ^ 2 - θ ^ 2) ^ 2 + 2 * θ ^ 2 * (w - θ) ^ 2 + θ ^ 4) by positivity]
end

end E
end
end

section -- E.Fam


noncomputable section
namespace E
section
open Finset Classical RealInnerProductSpace
/-- A matrix at each site. -/
abbrev Fam (X α β : Type) := EuclideanSpace ℝ (X × α × β)
variable {X α β γ δ : Type} [Fintype X] [Fintype α] [Fintype β] [Fintype γ] [Fintype δ]
def fam (f : X → α → β → ℝ) : Fam X α β := .toLp 2 fun x => f x.1 x.2.1 x.2.2
omit [Fintype X] [Fintype α] [Fintype β] in
@[simp] lemma fam_ap (f : X → α → β → ℝ) (a i k) : fam f (a, i, k) = f a i k := rfl
def fmul (A : Fam X α β) (B : Fam X β γ) := fam fun a i k => ∑ j, A (a, i, j) * B (a, j, k)
def ft (A : Fam X α β) := fam fun a i k => A (a, k, i)
scoped infixl:70 " ⋄ " => fmul
scoped postfix:max "ᵗ" => ft
def bd (A : Fam X α β) : Fam X (X × α) (X × β) := fam fun _ x y => if x.1 = y.1 then A (x.1, x.2, y.2) else 0
def mr (A : Fam X (X × α) β) : Fam X (X × β) α := fam fun a x k => A (x.1, (a, k), x.2)
lemma fam_in (A B : Fam X α β) : ⟪A, B⟫ = ∑ a, ∑ i, ∑ k, A (a, i, k) * B (a, i, k) := by
  simp [PiLp.inner_apply, Fintype.sum_prod_type, mul_comm]
lemma fam_sq (A : Fam X α β) : ‖A‖ ^ 2 = ∑ a, ∑ i, ∑ k, A (a, i, k) ^ 2 := by
  rw [← real_inner_self_eq_norm_sq, fam_in]; /-> ⊢ ∑ a, ∑ i, ∑ k, A.ofLp (a, i, k) * A.ofLp (a, i, k) = ∑ a, ∑ i, ∑ k, A.ofLp (a, i, k) ^ 2 -/ simp only [sq]
section
variable (A A' : Fam X α β) (B B' : Fam X β γ) (C : Fam X α γ) (Y Y' : Fam X (X × β) γ) (D : Fam X γ δ)
@[simp] lemma fam0 : (A + A') ⋄ B = A ⋄ B + A' ⋄ B := by
  ext ⟨a, i, k⟩; /-> a : X;  i : α;  k : γ  ⊢ ((A + A') ⋄ B).ofLp (a, i, k) = (A ⋄ B + A' ⋄ B).ofLp (a, i, k) -/ simp [fmul, ft, mr, add_mul, mul_add, sub_mul, mul_sub, sum_add_distrib]
@[simp] lemma fam1 : A ⋄ (B + B') = A ⋄ B + A ⋄ B' := by
  ext ⟨a, i, k⟩; /-> a : X;  i : α;  k : γ  ⊢ (A ⋄ (B + B')).ofLp (a, i, k) = (A ⋄ B + A ⋄ B').ofLp (a, i, k) -/ simp [fmul, ft, mr, add_mul, mul_add, sub_mul, mul_sub, sum_add_distrib]
@[simp] lemma fam2 : (A + A')ᵗ = Aᵗ + A'ᵗ := by
  ext ⟨a, i, k⟩; /-> a : X;  i : β;  k : α  ⊢ (A + A')ᵗ.ofLp (a, i, k) = (Aᵗ + A'ᵗ).ofLp (a, i, k) -/ simp [fmul, ft, mr, add_mul, mul_add, sub_mul, mul_sub, sum_add_distrib]
@[simp] lemma fam3 : mr (Y + Y') = mr Y + mr Y' := by
  ext ⟨a, i, k⟩; /-> a : X;  i : X × γ;  k : β  ⊢ (mr (Y + Y')).ofLp (a, i, k) = (mr Y + mr Y').ofLp (a, i, k) -/ simp [fmul, ft, mr, add_mul, mul_add, sub_mul, mul_sub, sum_add_distrib]
@[simp] lemma fam4 : (A - A') ⋄ B = A ⋄ B - A' ⋄ B := by
  ext ⟨a, i, k⟩; /-> a : X;  i : α;  k : γ  ⊢ ((A - A') ⋄ B).ofLp (a, i, k) = (A ⋄ B - A' ⋄ B).ofLp (a, i, k) -/ simp [fmul, ft, mr, add_mul, mul_add, sub_mul, mul_sub, sum_add_distrib]
@[simp] lemma fam5 : A ⋄ (B - B') = A ⋄ B - A ⋄ B' := by
  ext ⟨a, i, k⟩; /-> a : X;  i : α;  k : γ  ⊢ (A ⋄ (B - B')).ofLp (a, i, k) = (A ⋄ B - A ⋄ B').ofLp (a, i, k) -/ simp [fmul, ft, mr, add_mul, mul_add, sub_mul, mul_sub, sum_add_distrib]
@[simp] lemma fam6 : (A - A')ᵗ = Aᵗ - A'ᵗ := by
  ext ⟨a, i, k⟩; /-> a : X;  i : β;  k : α  ⊢ (A - A')ᵗ.ofLp (a, i, k) = (Aᵗ - A'ᵗ).ofLp (a, i, k) -/ simp [fmul, ft, mr, add_mul, mul_add, sub_mul, mul_sub, sum_add_distrib]
@[simp] lemma fam7 : mr (Y - Y') = mr Y - mr Y' := by
  ext ⟨a, i, k⟩; /-> a : X;  i : X × γ;  k : β  ⊢ (mr (Y - Y')).ofLp (a, i, k) = (mr Y - mr Y').ofLp (a, i, k) -/ simp [fmul, ft, mr, add_mul, mul_add, sub_mul, mul_sub, sum_add_distrib]
@[simp] lemma fam8 : Aᵗᵗ = A := by
  ext ⟨a, i, k⟩; /-> a : X;  i : α;  k : β  ⊢ Aᵗᵗ.ofLp (a, i, k) = A.ofLp (a, i, k) -/ simp [fmul, ft, mr, add_mul, mul_add, sub_mul, mul_sub, sum_add_distrib]
@[simp] lemma fam9 : mr (mr Y) = Y := by
  ext ⟨a, i, k⟩; /-> a : X;  i : X × β;  k : γ  ⊢ (mr (mr Y)).ofLp (a, i, k) = Y.ofLp (a, i, k) -/ simp [fmul, ft, mr, add_mul, mul_add, sub_mul, mul_sub, sum_add_distrib]

@[simp] lemma fassoc : A ⋄ B ⋄ D = A ⋄ (B ⋄ D) := by ext ⟨a, i, k⟩; simp [fmul, sum_mul, mul_sum, mul_assoc]; /-> a : X;  i : α;  k : δ  ⊢ ∑ x, ∑ x_1, A.ofLp (a, i, x_1) * (B.ofLp (a, x_1, x) * D.ofLp (a, x, k)) = ∑ x, ∑ i_1, A.ofLp (a, i, x) * (B.ofLp (a, x, i_1) * D.ofLp (a, i_1, k)) -/ exact sum_comm
@[simp] lemma ft_mul : (A ⋄ B)ᵗ = Bᵗ ⋄ Aᵗ := by simp [fmul, ft, mul_comm]
@[simp] lemma bd_ap (a b i k) : (bd A ⋄ Y) (a, (b, i), k) = ∑ j, A (b, i, j) * Y (a, (b, j), k) := by
  simp [fmul, bd, Fintype.sum_prod_type]
@[simp] lemma bd_mul : bd (A ⋄ B) = bd A ⋄ bd B := by ext ⟨a, ⟨b, i⟩, k⟩; rw [bd_ap]; /-> a : X;  k : X × γ;  b : X;  i : α  ⊢ (bd (A ⋄ B)).ofLp (a, (b, i), k) = ∑ j, A.ofLp (b, i, j) * (bd B).ofLp (a, (b, j), k) -/ simp [bd, fmul]
@[simp] lemma bd_ft : (bd A)ᵗ = bd Aᵗ := by ext ⟨a, i, k⟩; /-> a : X;  i : X × β;  k : X × α  ⊢ (bd A)ᵗ.ofLp (a, i, k) = (bd Aᵗ).ofLp (a, i, k) -/ simp +contextual [bd, ft, eq_comm]
@[simp] lemma bd_add : bd (A + A') = bd A + bd A' := by ext ⟨a, i, k⟩; /-> a : X;  i : X × α;  k : X × β  ⊢ (bd (A + A')).ofLp (a, i, k) = (bd A + bd A').ofLp (a, i, k) -/ simp [bd, ite_add_zero]
lemma mr_bd : mr (bd A ⋄ Y) = mr Y ⋄ Aᵗ := by simp only [mr, bd_ap]; /-> ⊢ (fam fun a x k => ∑ x_1, A.ofLp (a, k, x_1) * Y.ofLp (x.1, (a, x_1), x.2)) = (fam fun a x k => Y.ofLp (x.1, (a, k), x.2)) ⋄ Aᵗ -/ simp [fmul, ft, mul_comm]
lemma mr_mul : mr (Y ⋄ D) = bd Dᵗ ⋄ mr Y := by rw [← fam9 (bd _ ⋄ _), mr_bd]; /-> ⊢ mr (Y ⋄ D) = mr (mr (mr Y) ⋄ Dᵗᵗ) -/ simp
lemma in_l : ⟪A ⋄ B, C⟫ = ⟪B, Aᵗ ⋄ C⟫ := by simp [fam_in, fmul, ft, sum_mul, mul_sum]; sums 0 3 2 1; /-> x✝⁷ : X;  x✝⁶ : x✝⁷ ∈ univ;  x✝⁵ : β;  x✝⁴ : x✝⁵ ∈ univ;  x✝³ : γ;  x✝² : x✝³ ∈ univ;  x✝¹ : α;  x✝ : x✝¹ ∈ univ  ⊢ A.ofLp (x✝⁷, x✝¹, x✝⁵) * B.ofLp (x✝⁷, x✝⁵, x✝³) * C.ofLp (x✝⁷, x✝¹, x✝³) = B.ofLp (x✝⁷, x✝⁵, x✝³) * (A.ofLp (x✝⁷, x✝¹, x✝⁵) * C.ofLp (x✝⁷, x✝¹, x✝³)) -/ ring
lemma in_r : ⟪A ⋄ B, C⟫ = ⟪A, C ⋄ Bᵗ⟫ := by simp [fam_in, fmul, ft, sum_mul, mul_sum]; sums 0 1 3 2; /-> x✝⁷ : X;  x✝⁶ : x✝⁷ ∈ univ;  x✝⁵ : α;  x✝⁴ : x✝⁵ ∈ univ;  x✝³ : β;  x✝² : x✝³ ∈ univ;  x✝¹ : γ;  x✝ : x✝¹ ∈ univ  ⊢ A.ofLp (x✝⁷, x✝⁵, x✝³) * B.ofLp (x✝⁷, x✝³, x✝¹) * C.ofLp (x✝⁷, x✝⁵, x✝¹) = A.ofLp (x✝⁷, x✝⁵, x✝³) * (C.ofLp (x✝⁷, x✝⁵, x✝¹) * B.ofLp (x✝⁷, x✝³, x✝¹)) -/ ring
lemma in_ft : ⟪Aᵗ, A'ᵗ⟫ = ⟪A, A'⟫ := by simp [fam_in, ft]; sums 0 2; /-> x✝³ : X;  x✝² : x✝³ ∈ univ;  x✝¹ : α;  x✝ : x✝¹ ∈ univ  ⊢ ∑ x, A.ofLp (x✝³, x✝¹, x) * A'.ofLp (x✝³, x✝¹, x) = ∑ x, A.ofLp (x✝³, x✝¹, x) * A'.ofLp (x✝³, x✝¹, x) -/ rfl
lemma in_mr : ⟪mr Y, mr Y'⟫ = ⟪Y, Y'⟫ := by simp [fam_in, mr, Fintype.sum_prod_type]; sums 1 0 3; /-> x✝⁵ : X;  x✝⁴ : x✝⁵ ∈ univ;  x✝³ : X;  x✝² : x✝³ ∈ univ;  x✝¹ : β;  x✝ : x✝¹ ∈ univ  ⊢ ∑ x, Y.ofLp (x✝⁵, (x✝³, x✝¹), x) * Y'.ofLp (x✝⁵, (x✝³, x✝¹), x) = ∑ x, Y.ofLp (x✝⁵, (x✝³, x✝¹), x) * Y'.ofLp (x✝⁵, (x✝³, x✝¹), x) -/ rfl
@[simp] lemma norm_ft : ‖Aᵗ‖ = ‖A‖ := by simp only [norm_eq_sqrt_real_inner, in_ft]
@[simp] lemma norm_mr : ‖mr Y‖ = ‖Y‖ := by simp only [norm_eq_sqrt_real_inner, in_mr]
lemma sq_mul : ‖A ⋄ B‖ ^ 2 = ⟪B ⋄ Bᵗ, Aᵗ ⋄ A⟫ := by rw [← real_inner_self_eq_norm_sq, in_l, in_r B]; /-> ⊢ ⟪B, Aᵗ ⋄ (A ⋄ B)⟫ = ⟪B, Aᵗ ⋄ A ⋄ Bᵗᵗ⟫ -/ simp
lemma norm_gram : ‖A ⋄ Aᵗ‖ = ‖Aᵗ ⋄ A‖ := by simpa using sq_mul A Aᵗ
def q4 := √‖Aᵗ ⋄ A‖
@[simp] lemma q4_ft : q4 Aᵗ = q4 A := by simp [q4, norm_gram]
end
variable {A : Fam X α β} {B : Fam X β γ} {x y z : ℝ}
lemma q4_le (h : q4 A ≤ x) : 0 ≤ x ∧ ‖Aᵗ ⋄ A‖ ≤ x ^ 2 := Real.sqrt_le_iff.1 h
lemma in_le {B} (a : ‖A‖ ≤ x) (b : ‖B‖ ≤ y) : -(x * y) ≤ ⟪A, B⟫ ∧ ⟪A, B⟫ ≤ x * y :=
  abs_le.1 ((abs_real_inner_le_norm ..).trans (mul_le_mul a b (by simp) ((norm_nonneg _).trans a)))
lemma holder (a : q4 A ≤ x) (b : q4 B ≤ y) : ‖A ⋄ B‖ ≤ x * y := le_of_sq_le_sq
  (by rw [sq_mul]; linarith [(in_le ((norm_gram B).trans_le (q4_le b).2) (q4_le a).2).2]) (mul_nonneg (q4_le a).1 (q4_le b).1)
def Iso (A : Fam X α β) : Prop := ∀ a (v : β → ℝ), |∑ i, (∑ j, A (a, i, j) * v j) ^ 2 - ∑ j, v j ^ 2| ≤ 0.01 * ∑ j, v j ^ 2
lemma abs_sum_rel {f g : α → ℝ} (h : ∀ i, |f i - g i| ≤ x * g i) : |∑ i, f i - ∑ i, g i| ≤ x * ∑ i, g i := by
  grw [← sum_sub_distrib, abs_sum_le_sum_abs, mul_sum]; /-> ⊢ ∑ i, |f i - g i| ≤ ∑ i, x * g i -/ exact sum_le_sum fun i _ => h i
lemma Iso.bd (h : Iso A) : Iso (bd A) := fun a v => by
  --> ⊢ |∑ i, (∑ j, (E.bd A).ofLp (a, i, j) * v j) ^ 2 - ∑ j, v j ^ 2| ≤ 1e-2 * ∑ j, v j ^ 2
  simpa [E.bd, Fintype.sum_prod_type] using abs_sum_rel fun b => h b fun j => v (b, j)
lemma Iso.sq (h : Iso A) (B : Fam X β γ) : |‖A ⋄ B‖ ^ 2 - ‖B‖ ^ 2| ≤ 0.01 * ‖B‖ ^ 2 := by
  simp only [fam_sq]; /-> ⊢ |∑ x, ∑ x_1, ∑ x_2, (A ⋄ B).ofLp (x, x_1, x_2) ^ 2 - ∑ x, ∑ x_1, ∑ x_2, B.ofLp (x, x_1, x_2) ^ 2| ≤ 1e-2 * ∑ x, ∑ x_1, ∑ x_2, B.ofLp (x, x_1, x_2) ^ 2 -/ exact abs_sum_rel fun a => by rw [sum_comm, sum_comm (γ := β)]; /-> a : X  ⊢ |∑ y, ∑ x, (A ⋄ B).ofLp (a, x, y) ^ 2 - ∑ y, ∑ x, B.ofLp (a, x, y) ^ 2| ≤ 1e-2 * ∑ y, ∑ x, B.ofLp (a, x, y) ^ 2 -/ exact abs_sum_rel fun k => h a fun j => B (a, j, k)
lemma Iso.l (h : Iso A) (b : ‖B‖ ≤ x) : ‖A ⋄ B‖ ≤ 1.005 * x := by
  grw [← b]; /-> ⊢ ‖A ⋄ B‖ ≤ 1.005 * ‖B‖ -/ exact le_of_sq_le_sq (by nlinarith [le_of_abs_le (h.sq B)]) (by positivity)
lemma Iso.r (h : Iso A) {B : Fam X γ β} (b : ‖B‖ ≤ x) : ‖B ⋄ Aᵗ‖ ≤ 1.005 * x := by
  rw [← norm_ft] at b ⊢; /-> b : ‖Bᵗ‖ ≤ x  ⊢ ‖(B ⋄ Aᵗ)ᵗ‖ ≤ 1.005 * x -/ simpa using h.l b
lemma Iso.inner (h : Iso A) {C} (b : ‖B‖ ≤ x) (c : ‖C‖ ≤ y) (p : 0 < x) (q : 0 < y) : |⟪A ⋄ B, A ⋄ C⟫ - ⟪B, C⟫| ≤ 0.01 * (x * y) := by
  have k (x : ℝ) := abs_le.1 (h.sq (y • B + x • C))
  --> k : ∀ (x : ℝ), -(1e-2 * ‖y • B + x • C‖ ^ 2) ≤ ‖A ⋄ (y • B + x • C)‖ ^ 2 - ‖y • B + x • C‖ ^ 2 ∧ ‖A ⋄ (y • B + x • C)‖ ^ 2 - ‖y • B + x • C‖ ^ 2 ≤ 1e-2 * ‖y • B + x • C‖ ^ 2
  have s (x : ℝ) (B : Fam X β γ) : A ⋄ (x • B) = x • (A ⋄ B) := by ext ⟨a, i, k⟩; /-> a : X;  i : α;  k : γ  ⊢ (A ⋄ x • B).ofLp (a, i, k) = (x • (A ⋄ B)).ofLp (a, i, k) -/ simp [fmul, mul_sum, mul_left_comm]
  simp only [fam1, s, norm_add_sq_real, norm_smul, real_inner_smul_left, real_inner_smul_right, mul_pow, Real.norm_eq_abs, sq_abs] at k
  have : y ^ 2 * ‖B‖ ^ 2 + x ^ 2 * ‖C‖ ^ 2 ≤ y ^ 2 * x ^ 2 + x ^ 2 * y ^ 2 := by gcongr
  rw [abs_le]; /-> ⊢ -(1e-2 * (x * y)) ≤ ⟪A ⋄ B, A ⋄ C⟫ - ⟪B, C⟫ ∧ ⟪A ⋄ B, A ⋄ C⟫ - ⟪B, C⟫ ≤ 1e-2 * (x * y) -/ constructor <;> exact le_of_mul_le_mul_left (by linarith [k x, k (-x)]) (mul_pos p q)

def Face.pl [MulAction G X] (W : Face X) (A : Fam X (X × α) β) (B : Fam X (X × α) γ) : Fam X (X × β) (X × γ) :=
  fam fun a x y => ∑ e, ∑ k, W.w a x.1 y.1 e * (A (x.1, (e, k), x.2) * B (y.1, (e, k), y.2))
section
variable [MulAction G X] (W : Face X) (A A' : Fam X (X × α) β) (B : Fam X (X × α) γ)
@[simp] lemma pl_ft : (W.pl A B)ᵗ = W.pl B A := by ext ⟨a, i, k⟩; /-> a : X;  i : X × γ;  k : X × β  ⊢ (W.pl A B)ᵗ.ofLp (a, i, k) = (W.pl B A).ofLp (a, i, k) -/ simp [Face.pl, ft, W.tr a i.1, mul_comm]
lemma pl_add : W.pl (A + A') B = W.pl A B + W.pl A' B := by ext ⟨a, i, k⟩; /-> a : X;  i : X × β;  k : X × γ  ⊢ (W.pl (A + A') B).ofLp (a, i, k) = (W.pl A B + W.pl A' B).ofLp (a, i, k) -/ simp [Face.pl, mul_add, add_mul, sum_add_distrib]
lemma pl_r (R : Fam X γ δ) : W.pl A (B ⋄ R) = W.pl A B ⋄ bd R := by
  ext ⟨a, i, k⟩; simp [Face.pl, fmul, bd, Fintype.sum_prod_type, mul_sum, sum_mul]; sums 2 0 1; /-> a : X;  i : X × β;  k : X × δ;  x✝⁵ : γ;  x✝⁴ : x✝⁵ ∈ univ;  x✝³ : X;  x✝² : x✝³ ∈ univ;  x✝¹ : α;  x✝ : x✝¹ ∈ univ  ⊢ W.w a i.1 k.1 x✝³ * (A.ofLp (i.1, (x✝³, x✝¹), i.2) * (B.ofLp (k.1, (x✝³, x✝¹), x✝⁵) * R.ofLp (k.1, x✝⁵, k.2))) = W.w a i.1 k.1 x✝³ * (A.ofLp (i.1, (x✝³, x✝¹), i.2) * B.ofLp (k.1, (x✝³, x✝¹), x✝⁵)) * R.ofLp (k.1, x✝⁵, k.2) -/ ring
lemma pl_l (R : Fam X β δ) : W.pl (A ⋄ R) B = bd Rᵗ ⋄ W.pl A B := by rw [← pl_ft, pl_r]; /-> ⊢ (W.pl B A ⋄ bd R)ᵗ = bd Rᵗ ⋄ W.pl A B -/ simp
lemma pl_bd (R : Fam X α δ) (B : Fam X _ γ) : W.pl A (bd R ⋄ B) = W.pl (bd Rᵗ ⋄ A) B := by
  ext ⟨a, i, k⟩; simp [Face.pl, ft, mul_sum, sum_mul]; sums 0 2 1; /-> a : X;  i : X × β;  k : X × γ;  x✝⁵ : X;  x✝⁴ : x✝⁵ ∈ univ;  x✝³ : δ;  x✝² : x✝³ ∈ univ;  x✝¹ : α;  x✝ : x✝¹ ∈ univ  ⊢ W.w a i.1 k.1 x✝⁵ * (A.ofLp (i.1, (x✝⁵, x✝¹), i.2) * (R.ofLp (x✝⁵, x✝¹, x✝³) * B.ofLp (k.1, (x✝⁵, x✝³), k.2))) = W.w a i.1 k.1 x✝⁵ * (R.ofLp (x✝⁵, x✝¹, x✝³) * A.ofLp (i.1, (x✝⁵, x✝¹), i.2) * B.ofLp (k.1, (x✝⁵, x✝³), k.2)) -/ ring
lemma pl_mr (H : Fam X (X × γ) α) (Y : Fam X _ δ) : W.pl A (mr H) ⋄ Y = mr (W.pl Y H ⋄ A) := by
  ext ⟨a, i, k⟩; simp [Face.pl, fmul, mr, Fintype.sum_prod_type, sum_mul]; sums 2 3 0 1; rw [W.fl2]; /-> a : X;  i : X × β;  k : δ;  x✝⁷ : X;  x✝⁶ : x✝⁷ ∈ univ;  x✝⁵ : α;  x✝⁴ : x✝⁵ ∈ univ;  x✝³ : X;  x✝² : x✝³ ∈ univ;  x✝¹ : γ;  x✝ : x✝¹ ∈ univ  ⊢ W.w i.1 a x✝⁷ x✝³ * (A.ofLp (i.1, (x✝⁷, x✝⁵), i.2) * H.ofLp (x✝⁷, (x✝³, x✝¹), x✝⁵)) * Y.ofLp (a, (x✝³, x✝¹), k) = W.w i.1 a x✝⁷ x✝³ * (Y.ofLp (a, (x✝³, x✝¹), k) * H.ofLp (x✝⁷, (x✝³, x✝¹), x✝⁵)) * A.ofLp (i.1, (x✝⁷, x✝⁵), i.2) -/ ring
lemma pl_in (H : Fam X (X × β) α) (Y : Fam X _ δ) (Z) : ⟪W.pl (mr H) B ⋄ Y, Z⟫ = ⟪B, W.pl H Z ⋄ mr Y⟫ := by
  simp [fam_in, Face.pl, fmul, mr, Fintype.sum_prod_type]; simp only [↓sum_mul, ↓mul_sum, sum_mul, mul_sum]
  --> ⊢ ∑ x, ∑ x_1, ∑ x_2, ∑ x_3, ∑ x_4, ∑ x_5, ∑ x_6, ∑ i, W.w x x_1 x_4 x_6 * (H.ofLp (x_6, (x_1, x_2), i) * B.ofLp (x_4, (x_6, i), x_5)) * Y.ofLp (x, (x_4, x_5), x_3) * Z.ofLp (x, (x_1, x_2), x_3) = ∑ x, ∑ x_1, ∑ x_2, ∑ x_3, ∑ x_4, ∑ x_5, ∑ x_6, ∑ i, B.ofLp (x, (x_1, x_2), x_3) * (W.w x x_1 x_4 x_6 * (H.ofLp (x_1, (x_6, i), x_2) * Z.ofLp (x_4, (x_6, i), x_5)) * Y.ofLp (x_4, (x, x_3), x_5))
  sums 4 6 7 5 0 3 1 2; rw [W.fl]; ring
end
open Matrix Matrix.Norms.Frobenius
def sit (A : Fam X α β) (a : X) : Matrix α β ℝ := .of fun i k => A (a, i, k)
lemma sit_sq (A : Fam X α β) : ‖A‖ ^ 2 = ∑ a, ‖sit A a‖ ^ 2 := by simp only [fam_sq, fro_sq]; /-> ⊢ ∑ x, ∑ x_1, ∑ x_2, A.ofLp (x, x_1, x_2) ^ 2 = ∑ x, ∑ i, ∑ j, sit A x i j ^ 2 -/ rfl
lemma q4_pow (A : Fam X α β) : q4 A ^ 4 = ∑ a, ‖(sit A a)ᵀ * sit A a‖ ^ 2 := by
  rw [pow_mul _ 2 2, q4, Real.sq_sqrt (by simp), sit_sq]; /-> ⊢ ∑ a, ‖sit (Aᵗ ⋄ A) a‖ ^ 2 = ∑ a, ‖(sit A a)ᵀ * sit A a‖ ^ 2 -/ rfl
lemma q4_fro (z : 0 ≤ x) (h : ∑ a, (‖sit A a‖ ^ 2) ^ 2 ≤ x ^ 4) : q4 A ≤ x := le_of_pow_le_pow_left₀ four_ne_zero z <| by
  --> ⊢ q4 A ^ 4 ≤ x ^ 4
  grw [← h, q4_pow]; gcongr; /-> a : X;  a✝ : a ∈ univ  ⊢ ‖(sit A a)ᵀ * sit A a‖ ≤ ‖sit A a‖ ^ 2 -/ grw [frobenius_norm_mul, frobenius_norm_transpose, sq]
lemma fro_op (A : Matrix α β ℝ) (B : Matrix β γ ℝ) : ‖A * B‖ ^ 2 ≤ ‖A‖ ^ 2 * ‖Bᵀ * B‖ := by
  have := fro_gram B; simp at this
  --> this : ‖Bᵀ * B‖ = ‖B * Bᵀ‖
  grw [fro_tr, transpose_mul, trace_mul_cycle', Matrix.mul_assoc, ← Matrix.mul_assoc, tr_le, frobenius_norm_mul Aᵀ,
    frobenius_norm_transpose, this, sq]
lemma q4_schur {C : Fam X γ δ} (g : X → X → ℝ) (z : 0 ≤ x) (h : ∀ a, ‖sit C a‖ ^ 2 ≤ ∑ b, g a b ^ 2 * ‖(sit A b)ᵀ * sit A b‖)
    (p : ∀ a, ∑ b, g a b ^ 2 ≤ x ^ 2) (q : ∀ b, ∑ a, g a b ^ 2 ≤ x ^ 2) (k : q4 A ≤ y) : q4 C ≤ x * y := by
  grw [← k]; refine q4_fro (by rw [q4]; positivity) ?_
  --> ⊢ ∑ a, (‖sit C a‖ ^ 2) ^ 2 ≤ (x * q4 A) ^ 4
  trans ∑ a, x ^ 2 * ∑ b, g a b ^ 2 * ‖(sit A b)ᵀ * sit A b‖ ^ 2
  --> ⊢ ∑ a, (‖sit C a‖ ^ 2) ^ 2 ≤ ∑ a, x ^ 2 * ∑ b, g a b ^ 2 * ‖(sit A b)ᵀ * sit A b‖ ^ 2
  · gcongr 1 with a; grw [h a, ← p a]
    --> a : X;  a✝ : a ∈ univ
    --> ⊢ (∑ b, g a b ^ 2 * ‖(sit A b)ᵀ * sit A b‖) ^ 2 ≤ (∑ b, g a b ^ 2) * ∑ b, g a b ^ 2 * ‖(sit A b)ᵀ * sit A b‖ ^ 2
    exact sum_sq_le_sum_mul_sum_of_sq_eq_mul _ (by intros; positivity) (by intros; positivity) (by intros; /-> a✝ : i✝ ∈ univ  ⊢ (g a i✝ ^ 2 * ‖(sit A i✝)ᵀ * sit A i✝‖) ^ 2 = g a i✝ ^ 2 * (g a i✝ ^ 2 * ‖(sit A i✝)ᵀ * sit A i✝‖ ^ 2) -/ ring)
  --> ⊢ ∑ a, x ^ 2 * ∑ b, g a b ^ 2 * ‖(sit A b)ᵀ * sit A b‖ ^ 2 ≤ (x * q4 A) ^ 4
  grw [← mul_sum, sum_comm, sum_le_sum fun b _ => by grw [← sum_mul, q b], ← mul_sum, ← q4_pow]; /-> ⊢ x ^ 2 * (x ^ 2 * q4 A ^ 4) ≤ (x * q4 A) ^ 4 -/ linarith
end

end E
end
end

section -- E.Gap

noncomputable section
namespace E
section
open Finset Matrix Classical RealInnerProductSpace Numerics




variable {X ι : Type} [Fintype ι] {m : ℕ} [hm : Ev m] {b p q e : ℝ}
lemma gap0 {e v u z : ι → ℝ} (b0 : 0 ≤ b) (b1 : b < 0.9) (h : ∑ i, e i ^ m ≤ 0.99999 ^ m + b ^ m) (h0 : 0 < v ⬝ᵥ v)
    (h1 : 0.99999 * v ⬝ᵥ v ≤ v ⬝ᵥ (e * v)) (k : e * v = v + u + e * z) (p0 : 0 ≤ p) (q0 : 0 ≤ q) (hp : u ⬝ᵥ u ≤ p ^ 2) (hq : z ⬝ᵥ z ≤ q ^ 2) :
    ‖e‖ * v ⬝ᵥ v ≤ v ⬝ᵥ (e * v) + gapV p q b m := by
  cases isEmpty_or_nonempty ι
  --> h✝ : IsEmpty ι
  · simp at h0
  --> h✝ : Nonempty ι
  obtain ⟨i, hi⟩ := Finite.exists_max e
  --> i : ι;  hi : ∀ (x : ι), e x ≤ e i
  simp only [dotProduct, Pi.mul_apply, ← sq] at *
  --> h0 : 0 < ∑ x, v x ^ 2;  h1 : 0.99999 * ∑ x, v x ^ 2 ≤ ∑ x, v x * (e x * v x)
  --> hp : ∑ x, u x ^ 2 ≤ p ^ 2;  hq : ∑ x, z x ^ 2 ≤ q ^ 2
  --> ⊢ ‖e‖ * ∑ x, v x ^ 2 ≤ ∑ x, v x * (e x * v x) + gapV p q b m
  have a : 0.99999 ≤ e i := le_of_mul_le_mul_right (h1.trans (by rw [mul_sum]; exact sum_le_sum fun j _ => by nlinarith [hi j, sq_nonneg (v j)])) h0
  have c j (hj : j ≠ i) : |e j| ≤ b := le_of_pow_le_pow_left₀ hm.pos.ne' b0 <| by
    --> j : ι;  hj : j ≠ i  ⊢ |e j| ^ m ≤ b ^ m
    rw [hm.ev.pow_abs]
    --> ⊢ e j ^ m ≤ b ^ m
    linarith [add_le_sum (fun i _ => hm.ev.pow_nonneg (e i)) (mem_univ j) (mem_univ i) hj, pow_le_pow_left₀ (by norm_num) a m]
  have d : ‖e‖ ≤ e i := sup_ind (· ≤ e i) (by linarith) fun j => by obtain rfl | h := eq_or_ne j i; /-> j : ι;  hi : ∀ (x : ι), e x ≤ e j;  a : 0.99999 ≤ e j;  c : ∀ (j_1 : ι), j_1 ≠ j → |e j_1| ≤ b  ⊢ |e j| ≤ e j -/ exacts [(abs_of_nonneg (by linarith)).le, by linarith [c j h]]
  have f : e i - 1 ≤ b ^ m / m := by
    rw [le_div_iff₀ (by simp [hm.pos])]
    --> ⊢ (e i - 1) * ↑m ≤ b ^ m
    linarith [single_le_sum (fun i _ => hm.ev.pow_nonneg (e i)) (mem_univ i), one_add_mul_sub_le_pow (a := e i) (by linarith) m,
      pow_le_one₀ (a := (0.99999 : ℝ)) (n := m) (by norm_num) (by norm_num)]
  have g : ∑ j, (|u j| + b * |z j|) ^ 2 ≤ (p + b * q) ^ 2 := by
    simp only [add_sq, sum_add_distrib, mul_pow, mul_mul_mul_comm (2 : ℝ), ← mul_sum]
    --> ⊢ ∑ x, |u x| ^ 2 + 2 * b * ∑ i, |u i| * |z i| + b ^ 2 * ∑ i, |z i| ^ 2 ≤ p ^ 2 + 2 * b * (p * q) + b ^ 2 * q ^ 2
    grw [Real.sum_mul_le_sqrt_mul_sqrt]; simp only [sq_abs]; grw [hp, hq]; /-> ⊢ p ^ 2 + 2 * b * (√(p ^ 2) * √(q ^ 2)) + b ^ 2 * q ^ 2 ≤ p ^ 2 + 2 * b * (p * q) + b ^ 2 * q ^ 2 -/ simp [p0, q0]
  have w : 0 < 1 - b := by linarith
  have t : 0 ≤ b ^ m / m := by positivity
  grw [d, gapV, ← g, mul_sum, mul_sum, ← sum_add_distrib]; gcongr 1 with j
  --> j : ι;  a✝ : j ∈ univ
  --> ⊢ e i * v j ^ 2 ≤ v j * (e j * v j) + (1 - b + b ^ m / ↑m) / (1 - b) ^ 2 * (|u j| + b * |z j|) ^ 2
  by_cases hj : j = i
  --> hj : j = i
  · exact le_add_of_le_of_nonneg (by rw [hj]; linarith) (by positivity)
  --> hj : ¬j = i
  have r : |(1 - e j) * v j| ≤ |u j| + b * |z j| := by
    grw [← c j hj, ← abs_mul, ← abs_add_le, ← abs_neg]; have := congrFun k j; simp at this; /-> this : e j * v j = v j + u j + e j * z j  ⊢ |(-((1 - e j) * v j))| ≤ |u j + e j * z j| -/ exact (congrArg _ (by linarith)).le
  have s := sub_nonneg.2 (le_of_abs_le (c j hj))
  --> s : 0 ≤ b - e j
  grw [← r, sq_abs, sub_le_iff_le_add.1 f]; generalize b ^ m / m = x at t; field_simp
  --> x : ℝ;  t : 0 ≤ x
  --> ⊢ (x + 1) * v j ^ 2 * (1 - b) ^ 2 ≤ v j ^ 2 * (e j * (1 - b) ^ 2 + (1 - b + x) * (1 - e j) ^ 2)
  linarith [mul_nonneg s (show 0 ≤ v j ^ 2 * ((1 - b + x) * (1 - b + (b - e j)) + x * (1 - b)) by generalize 1 - b = y, b - e j = z at w s; /-> k : e * v = v + u + e * z✝;  hq : ∑ x, z✝ x ^ 2 ≤ q ^ 2;  g : ∑ j, (|u j| + b * |z✝ j|) ^ 2 ≤ (p + b * q) ^ 2;  r : |(1 - e j) * v j| ≤ |u j| + b * |z✝ j|;  y z : ℝ;  w : 0 < y;  s : 0 ≤ z  ⊢ 0 ≤ v j ^ 2 * ((y + x) * (y + z) + x * y) -/ positivity)]
variable [MulAction G X] {Y : Sys X}
def Gap (Y : Sys X) (e p q : ℝ) : Prop := |e - 1| ≤ 1e-5 ∧ 0.99999 ≤ Y.z7.rad ∧
  ∀ m [Ev m] b, 0 ≤ b → b < 0.9 → Y.s m ≤ 0.99999 ^ m + b ^ m → Y.z7.rad ≤ e * (1 + 1.001 * gapV p q b m)
variable {H : Type} [NormedAddCommGroup H] [InnerProductSpace ℝ H] {k : H → H} {f : H → X → ℝ}
structure Op (Y : Sys X) (k : H → H) (f : H → X → ℝ) : Prop where
  add (u v) : f (u + v) = f u + f v
  ip (u v) : ∑ x ∈ Y.S, f u x * f v x = ⟪u, v⟫
  ap (u) : ∀ x ∈ Y.S, ∑ y ∈ Y.S, Y.T x y * f u y = f (k u) x
lemma Op.mom (h : Op Y k f) (u) : Y.mom (f u) 0 = ‖u‖ ^ 2 ∧ Y.mom (f u) 1 = ⟪u, k u⟫ ∧ Y.mom (f u) 2 = ‖k u‖ ^ 2 := by
  simp +contextual [Sys.mom0, Sys.mom1, Sys.mom2, h.ap, sq, h.ip]
lemma Op.le (h : Op Y k f) (a : Y.rad ≤ e) {u} (b : ‖u‖ ≤ p) : ‖k u‖ ≤ e * p := by
  have := Y.rad_nn; have := this.trans a
  --> this✝ : 0 ≤ Y.rad;  this : 0 ≤ e
  grw [← b, ← a]; /-> ⊢ ‖k u‖ ≤ Y.rad * ‖u‖ -/ exact le_of_sq_le_sq (by simpa only [h.mom, mul_pow] using Y.mom_le (f u) 2) (by positivity)
lemma Op.gap (h : Op Y k f) {v u z} (hv : ∀ g : G, ∀ x ∈ Y.S, f v (g • x) = f v x) (r : k v = v + u + k z) (hp : ‖u‖ ≤ p) (hq : ‖z‖ ≤ q)
    (he : |e - 1| ≤ 1e-5) (h0 : 0.9999 ≤ ‖v‖ ^ 2) (h1 : 0.99999 * ‖v‖ ^ 2 ≤ ⟪v, k v⟫) (h2 : ⟪v, k v⟫ ≤ e * ‖v‖ ^ 2) : Gap Y e p q := by
  have v0 : 0 < ‖v‖ ^ 2 := by linarith
  refine ⟨he, le_of_mul_le_mul_right (h1.trans (by simpa [h.mom] using Y.z7.mom_le (fun _ => hv _) 1)) v0, fun m _ b b0 b1 s => ?_⟩
  --> m : ℕ;  x✝ : Ev m;  b : ℝ;  b0 : 0 ≤ b;  b1 : b < 0.9;  s : Y.s m ≤ 0.99999 ^ m + b ^ m
  --> ⊢ ⋯.rad ≤ e * (1 + 1.001 * gapV p q b m)
  have A := Y.z7.herm (1 : AddChar Col ℝ)
  --> A : (Y.mat ℝ * Y.P (fun γ x => sh γ • x) 1).IsHermitian
  let P := Y.P (fun γ x => sh γ • x) (1 : AddChar Col ℝ)
  let U : Matrix Y.S Y.S ℝ := A.eigenvectorUnitary
  let F (u) (x : Y.S) := f u x
  have a (u v) : F u ⬝ᵥ F v = ⟪u, v⟫ := (sum_coe_sort ..).trans (h.ip u v)
  have c (u v) : (Uᵀ *ᵥ u) ⬝ᵥ (Uᵀ *ᵥ v) = u ⬝ᵥ v := by
    rw [dotProduct_mulVec, vecMul_transpose, mulVec_mulVec, show U * Uᵀ = 1 from A.eigenvectorUnitary.2.2, one_mulVec]
  have d (u) : A.eigenvalues * (Uᵀ *ᵥ u) = Uᵀ *ᵥ Y.mat ℝ *ᵥ P *ᵥ u := by
    conv_rhs => rw [mulVec_mulVec _ _ P, show _ * P = U * _ * Uᵀ from (pow_one _).symm.trans (herm_pow A 1)]
    --> ⊢ A.eigenvalues * Uᵀ *ᵥ u = Uᵀ *ᵥ ((U * diagonal fun i => ↑(A.eigenvalues i) ^ 1) * Uᵀ) *ᵥ u
    simp [← mul_assoc, show Uᵀ * U = 1 from A.eigenvectorUnitary.2.1]; ext; rw [← mulVec_mulVec, mulVec_diagonal]; /-> x✝ : ↥Y.S  ⊢ (A.eigenvalues * Uᵀ *ᵥ u) x✝ = A.eigenvalues x✝ * (Uᵀ *ᵥ u) x✝ -/ rfl
  have g (u) : Y.mat ℝ *ᵥ F u = F (k u) := funext fun x => (sum_coe_sort ..).trans (h.ap u x x.2)
  have i : P *ᵥ F v = F v := by ext x; /-> x : ↥Y.S  ⊢ (P *ᵥ F v) x = F v x -/ simp [P, F, Sys.P, smul_mulVec, sum_mulVec, Y.z7.U_vec, hv]
  have j (u) : Y.mat ℝ *ᵥ P *ᵥ u = P *ᵥ Y.mat ℝ *ᵥ u := by simp [P, (Y.z7.comm 1).eq]
  have := gap0 (e := A.eigenvalues) (v := Uᵀ *ᵥ F v) (u := Uᵀ *ᵥ P *ᵥ F u) (z := Uᵀ *ᵥ F z) b0 b1 (by rwa [Y.s_avg, Y.z7.avg] at s)
    (by rwa [c, a, real_inner_self_eq_norm_sq]) (by simpa [c, a, d, i, g])
    (by simp only [d, j, g, r, show ∀ u v, F (u + v) = F u + F v from fun _ _ => by simp [F, h.add]; rfl, mulVec_add]; /-> ⊢ Uᵀ *ᵥ P *ᵥ F v + Uᵀ *ᵥ P *ᵥ F u + Uᵀ *ᵥ P *ᵥ F (k z) = Uᵀ *ᵥ F v + Uᵀ *ᵥ P *ᵥ F u + Uᵀ *ᵥ P *ᵥ F (k z) -/ rw [i])
    ((norm_nonneg _).trans hp) ((norm_nonneg _).trans hq) ?_ (by grw [c, a, ← hq]; /-> ⊢ ⟪z, z⟫ ≤ ‖z‖ ^ 2 -/ simp)
  --> this : ‖A.eigenvalues‖ * Uᵀ *ᵥ F v ⬝ᵥ Uᵀ *ᵥ F v ≤ Uᵀ *ᵥ F v ⬝ᵥ (A.eigenvalues * Uᵀ *ᵥ F v) + gapV p q b m
  · simp only [c, a, d, i, g, real_inner_self_eq_norm_sq] at this
    --> this : ‖A.eigenvalues‖ * ‖v‖ ^ 2 ≤ ⟪v, k v⟫ + gapV p q b m
    have w : 0 < 1 - b := by linarith
    have t : 0 ≤ gapV p q b m := by rw [gapV]; /-> ⊢ 0 ≤ (1 - b + b ^ m / ↑m) / (1 - b) ^ 2 * (p + b * q) ^ 2 -/ positivity
    have x : 1 ≤ 1.001 * e * ‖v‖ ^ 2 := by nlinarith [abs_le.1 he]
    exact le_of_mul_le_mul_right (this.trans (by nlinarith)) v0
  --> ⊢ Uᵀ *ᵥ P *ᵥ F u ⬝ᵥ Uᵀ *ᵥ P *ᵥ F u ≤ p ^ 2
  have : (P *ᵥ F u) ⬝ᵥ (P *ᵥ F u) = (P *ᵥ F u) ⬝ᵥ F u := by
    rw [dotProduct_mulVec, ← mulVec_transpose, show Pᵀ = P from Y.z7.P_herm _, mulVec_mulVec, Y.z7.idem]
  have t := dotProduct_self_star_nonneg (F u - P *ᵥ F u)
  --> t : 0 ≤ (F u - P *ᵥ F u) ⬝ᵥ star (F u - P *ᵥ F u)
  simp [a, this, dotProduct_comm (F u)] at t; /-> t : P *ᵥ F u ⬝ᵥ F u ≤ ‖u‖ ^ 2 -/ grw [← hp, c, this, t]
lemma Sys.t_map {Z : Type} [MulAction G Z] {W : Sys Z} (f : X ↪ Z) (s : W.S = Y.S.map f) (t : ∀ x y, W.T (f x) (f y) = p * Y.T x y)
    (e : ∀ (g : G) x, g • f x = f (g • x)) (n γ) : W.t n γ = p ^ n * Y.t n γ := by
  have (x y : X) : W.pw n (f x) (f y) = p ^ n * Y.pw n x y := by induction n generalizing x <;> simp [pw, mul_sum, *]; sums 0; /-> a✝ : ∀ (x : X), W.pw n✝ (f x) (f y) = p ^ n✝ * Y.pw n✝ x y;  x✝ : x✝¹ ∈ Y.S  ⊢ p * Y.T x x✝¹ * (p ^ n✝ * Y.pw n✝ x✝¹ y) = p ^ (n✝ + 1) * (Y.T x x✝¹ * Y.pw n✝ x✝¹ y) -/ ring
  simp [Sys.t, tw, mul_sum, *]

namespace Mps
variable [Fintype X] (M : Mps X ι) {α : Type} [Fintype α]
def prime : Mps X (X × ι) where
  toFace := M.toFace
  p g _ := .prodShear (MulAction.toPerm g) (M.p g)
  p_mul g h a := by ext <;> simp [mul_smul, M.p_mul]
  F a b := .of fun x y => M.w a b x.1 y.1 * M.F x.1 y.1 x.2 y.2
  C a := .of fun x y => M.S a x.1 y.1 x.2 y.2
  F_t a b := by ext; /-> i✝ j✝ : X × ι  ⊢ (of fun x y => M.w a b x.1 y.1 * M.F x.1 y.1 x.2 y.2)ᵀ i✝ j✝ = of (fun x y => M.w b a x.1 y.1 * M.F x.1 y.1 x.2 y.2) i✝ j✝ -/ exact congrArg₂ _ (M.fl2 ..) (M.F_s ..)
  C_t a := by ext; /-> i✝ j✝ : X × ι  ⊢ (of fun x y => M.S a x.1 y.1 x.2 y.2)ᵀ i✝ j✝ = of (fun x y => M.S a x.1 y.1 x.2 y.2) i✝ j✝ -/ exact congrFun₂ (M.S_t ..) ..
  F_inv := by simp [M.inv, M.F_inv]
  C_inv g a x y := by
    --> ⊢ of (fun x y => M.S (g • a) x.1 y.1 x.2 y.2) ((Equiv.prodShear (MulAction.toPerm g) (M.p g)) x) ((Equiv.prodShear (MulAction.toPerm g) (M.p g)) y) = of (fun x y => M.S a x.1 y.1 x.2 y.2) x y
    simp [S, Matrix.sum_apply]; rw [full_univ.sum g]; /-> ⊢ ∑ x_1, M.w (g • a) (g • x.1) (g • y.1) (g • x_1) * (M.F (g • x.1) (g • x_1) * M.V (g • x_1) (g • y.1)) ((M.p g x.1) x.2) ((M.p g y.1) y.2) = ∑ x_1, M.w a x.1 y.1 x_1 * (M.F x.1 x_1 * M.V x_1 y.1) x.2 y.2 -/ simp [M.inv, mul_sub_inv (M.F_inv g _ _) (M.V_inv g _ _)]
lemma prime_t (n γ) : M.prime.K1.t n γ = M.K3.t n γ := by
  rw [← one_mul (M.K3.t ..), ← one_pow n]
  --> ⊢ M.prime.K1.t n γ = 1 ^ n * M.K3.t n γ
  refine Sys.t_map ⟨fun x => (⟨x.1, x.2.1.a, x.2.1.i⟩, ⟨x.1, x.2.2.a, x.2.2.i⟩), ?_⟩ ?_ (fun _ _ => (one_mul _).symm) (fun _ _ => rfl) n γ
  --> ⊢ Function.Injective fun x => ({ a := x.1, i := (x.2.1.a, x.2.1.i) }, { a := x.1, i := (x.2.2.a, x.2.2.i) })
  · rintro ⟨a, ⟨⟩, ⟨⟩⟩ ⟨b, ⟨⟩, ⟨⟩⟩ ⟨⟩; /-> a a✝¹ : X;  i✝¹ : ι;  a✝ : X;  i✝ : ι  ⊢ (a, { a := a✝¹, i := i✝¹ }, { a := a✝, i := i✝ }) = (a, { a := a✝¹, i := i✝¹ }, { a := a✝, i := i✝ }) -/ rfl
  --> ⊢ M.prime.K1.S = Finset.map { toFun := fun x => ({ a := x.1, i := (x.2.1.a, x.2.1.i) }, { a := x.1, i := (x.2.2.a, x.2.2.i) }), inj' := ⋯ } M.K3.S
  · ext ⟨⟨a, b, i⟩, d, c, k⟩; simp; /-> a b : X;  i : ι;  d c : X;  k : ι  ⊢ d = a ↔ ∃ a_1 a_2 b_1, … (a_1, a_2, b_1) = ({ a := a, i := (b, i) }, { a := d, i := (c, k) }) -/ exact ⟨by rintro rfl; exact ⟨d, ⟨b, i⟩, ⟨c, k⟩, rfl⟩, by rintro ⟨_, _, _, ⟨⟩⟩; /-> w✝¹ w✝ : M.O  ⊢ (w✝², w✝¹, w✝).1 = (w✝², w✝¹, w✝).1 -/ rfl⟩
def scale (s c : ℝ) {u : ℝ} (h : 0 < u) : Mps X ι :=
  ⟨⟨fun a b c e => M.w a b c e / u, fun _ _ _ _ => by rw [M.tr], fun _ _ _ _ => by rw [M.fl], by simp [M.inv], fun _ _ _ _ => div_nonneg (M.nn ..) h.le⟩,
    M.p, M.p_mul, s • M.F, c • M.C, by simp [F_t], by simp [C_t], by simp [F_inv], by simp [C_inv]⟩
def cF : Fam X (X × ι) ι := fam fun a x k => M.F x.1 a x.2 k
def cC := fam M.C
def cV := bd M.cC ⋄ M.cF
def cS := M.pl M.cF M.cV
@[simp] lemma cC_t : M.cCᵗ = M.cC := congrArg fam (funext M.C_t)
@[simp] lemma cS_t : M.cSᵗ = M.cS := by simp [cS, cV, pl_bd]
@[simp] lemma mr_cF : mr M.cF = M.cF := by ext; /-> i✝ : X × (X × ι) × ι  ⊢ (mr M.cF).ofLp i✝ = M.cF.ofLp i✝ -/ exact M.F_s ..
lemma cV_ap (a b i k) : M.cV (a, (b, i), k) = M.V b a i k := bd_ap ..
lemma cS_ap (a b i c k) : M.cS (a, (b, i), c, k) = M.S a b c i k := by
  simp [cS, Face.pl, cV_ap, cF, S, Matrix.sum_apply, mul_apply, mul_sum, M.F_s b]
@[simp] lemma prime_C : M.prime.cC = M.cS := by ext; /-> i✝ : X × (X × ι) × X × ι  ⊢ M.prime.cC.ofLp i✝ = M.cS.ofLp i✝ -/ exact (M.cS_ap ..).symm
lemma pl_F (U : Fam X _ α) : M.pl U M.cF = bd Uᵗ ⋄ M.prime.cF := by
  ext ⟨a, ⟨b, i⟩, k⟩; /-> a : X;  k : X × ι;  b : X;  i : α  ⊢ (M.pl U M.cF).ofLp (a, (b, i), k) = (bd Uᵗ ⋄ M.prime.cF).ofLp (a, (b, i), k) -/ simp [Face.pl, cF, ft, prime, Fintype.sum_prod_type, M.fl2 a, mul_left_comm]
lemma F_pl (U : Fam X _ α) : M.pl M.cF U = M.prime.cFᵗ ⋄ bd U := by rw [← pl_ft, pl_F]; /-> ⊢ (bd Uᵗ ⋄ M.prime.cF)ᵗ = M.prime.cFᵗ ⋄ bd U -/ simp
def k1 (U : Fam X ι ι) := M.cFᵗ ⋄ (bd U ⋄ M.cF)
def k2 (U : Fam X (X × ι) ι) := M.pl M.cF U ⋄ M.cF
lemma op1 : Op M.K1 M.k1 fun u x => u (x.1.a, x.1.i, x.2.i) := ⟨fun _ _ => rfl, fun _ _ => by rw [sum1, fam_in], fun u x h => by
  --> ⊢ ∑ y ∈ M.K1.S, M.K1.T x y * u.ofLp (y.1.a, y.1.i, y.2.i) = (M.k1 u).ofLp (x.1.a, x.1.i, x.2.i)
  simp at h; rw [sum1, k1, fmul]; simp [Fintype.sum_prod_type, ft, cF, f, h, mul_sum, M.F_s x.1.a]; sums 0 1 2; /-> h : x.2.a = x.1.a;  x✝⁵ : X;  x✝⁴ : x✝⁵ ∈ univ;  x✝³ : ι;  x✝² : x✝³ ∈ univ;  x✝¹ : ι;  x✝ : x✝¹ ∈ univ  ⊢ M.F x✝⁵ x.1.a x✝³ x.1.i * M.F x✝⁵ x.1.a x✝¹ x.2.i * u.ofLp (x✝⁵, x✝³, x✝¹) = M.F x✝⁵ x.1.a x✝³ x.1.i * (u.ofLp (x✝⁵, x✝³, x✝¹) * M.F x✝⁵ x.1.a x✝¹ x.2.i) -/ ring⟩
lemma op2 : Op M.K2 M.k2 fun u x => u (x.2.a, (x.1.a, x.1.i), x.2.i) :=
  ⟨fun _ _ => rfl, fun _ _ => by simp only [sum2, fam_in, Fintype.sum_prod_type], fun u x h => by
    --> ⊢ ∑ y ∈ M.K2.S, M.K2.T x y * u.ofLp (y.2.a, (y.1.a, y.1.i), y.2.i) = (M.k2 u).ofLp (x.2.a, (x.1.a, x.1.i), x.2.i)
    rw [sum2]; simp [k2, fmul, Face.pl, Fintype.sum_prod_type, cF, f, sum_mul]; sums 0 3 1 2; rw [M.F_s x.2.a, M.F_s x.1.a, M.fl, M.tr]; /-> x✝⁷ : X;  x✝⁶ : x✝⁷ ∈ univ;  x✝⁵ : ι;  x✝⁴ : x✝⁵ ∈ univ;  x✝³ : X;  x✝² : x✝³ ∈ univ;  x✝¹ : ι;  x✝ : x✝¹ ∈ univ  ⊢ M.F x✝³ x.1.a x✝¹ x.1.i * (M.w x.2.a x.1.a x✝⁷ x✝³ * M.F x✝⁷ x.2.a x✝⁵ x.2.i) * u.ofLp (x✝⁷, (x✝³, x✝¹), x✝⁵) = M.w x.2.a x.1.a x✝⁷ x✝³ * (M.F x✝³ x.1.a x✝¹ x.1.i * u.ofLp (x✝⁷, (x✝³, x✝¹), x✝⁵)) * M.F x✝⁷ x.2.a x✝⁵ x.2.i -/ ring⟩
lemma k1_add (U V) : M.k1 (U + V) = M.k1 U + M.k1 V := by simp [k1]
lemma k2_add (U V) : M.k2 (U + V) = M.k2 U + M.k2 V := by simp [k2, F_pl]
lemma k2_in (U V) : ⟪M.k2 U, V⟫ = ⟪U, M.k2 V⟫ := by simpa [k2] using pl_in M.toFace U M.cF M.cF V
lemma k2_mr (U) : M.k2 (mr U) = mr (M.k2 U) := pl_mr ..
lemma k1_C : M.k1 (M.cC ⋄ M.cC) = M.cVᵗ ⋄ M.cV := by simp [k1, cV]
lemma k2_V : M.k2 (M.cV ⋄ M.cC) = M.cS ⋄ M.cV := by rw [k2, pl_r, fassoc]; /-> ⊢ M.pl M.cF M.cV ⋄ (bd M.cC ⋄ M.cF) = M.cS ⋄ M.cV -/ rfl
lemma k3_mul (U V : Fam X _ α) : M.prime.k1 (U ⋄ Vᵗ) = M.pl M.cF U ⋄ (M.pl M.cF V)ᵗ := by simp [k1, F_pl]
lemma k1_in (U V) : ⟪M.k1 U, V⟫ = ⟪U, M.k1 V⟫ := by rw [k1, in_l, ← in_mr, mr_bd, in_l, ← in_ft]; /-> ⊢ ⟪Uᵗᵗ, ((mr M.cF)ᵗ ⋄ mr (M.cFᵗᵗ ⋄ V))ᵗ⟫ = ⟪U, M.k1 V⟫ -/ simp [k1, mr_mul]
lemma res_eq (a : ∀ u v, k (u + v) = k u + k v) (s : ∀ u v, ⟪k u, v⟫ = ⟪u, k v⟫) {v w r} (h : k v = w) (e : w = v + r) :
    ⟪w, k w⟫ - 2 * ‖w‖ ^ 2 + ⟪v, w⟫ = ⟪r, k r⟫ := by
  have := s v r
  --> this : ⟪k v, r⟫ = ⟪v, k r⟫
  simp only [h, e, a, ← real_inner_self_eq_norm_sq, inner_add_left, inner_add_right, real_inner_comm v r] at this ⊢; /-> this : ⟪v, r⟫ + ⟪r, r⟫ = ⟪v, k r⟫  ⊢ ⟪v, v⟫ + ⟪v, r⟫ + (⟪v, r⟫ + ⟪r, r⟫) + (⟪v, k r⟫ + ⟪r, k r⟫) - 2 * (⟪v, v⟫ + ⟪v, r⟫ + (⟪v, r⟫ + ⟪r, r⟫)) + (⟪v, v⟫ + ⟪v, r⟫) = ⟪r, k r⟫ -/ linarith
lemma inv1 (g : G) (x : M.O × M.O) (h : x ∈ M.K1.S) : (M.cC ⋄ M.cC) ((g • x).1.a, (g • x).1.i, (g • x).2.i) = (M.cC ⋄ M.cC) (x.1.a, x.1.i, x.2.i) :=
  M.v1_inv g x h
lemma inv3 (g : G) (x) (h : x ∈ M.prime.K1.S) : (M.cV ⋄ M.cVᵗ) ((g • x).1.a, (g • x).1.i, (g • x).2.i) = (M.cV ⋄ M.cVᵗ) (x.1.a, x.1.i, x.2.i) := by
  rw [show M.cV = fam fun a x k => M.V x.1 a x.2 k by ext; apply cV_ap]; /-> ⊢ ((fam fun a x k => M.V x.1 a x.2 k) ⋄ (fam fun a x k => M.V x.1 a x.2 k)ᵗ).ofLp … = ((fam fun a x k => M.V x.1 a x.2 k) ⋄ (fam fun a x k => M.V x.1 a x.2 k)ᵗ).ofLp (x.1.a, x.1.i, x.2.i) -/ exact M.v3_inv g (_, ⟨_, _⟩, ⟨_, _⟩)
end Mps
end

end E
end
end

section -- E.Two

noncomputable section
namespace E.Mps
open Finset Classical RealInnerProductSpace Numerics










lemma pyth {H : Type} [NormedAddCommGroup H] [InnerProductSpace ℝ H] {u v : H} {a b x} (p : ‖u‖ ≤ a) (q : ‖v‖ ≤ b) (r : ⟪u, v⟫ ≤ x) :
    ‖u + v‖ ≤ pyt a b x := Real.le_sqrt_of_sq_le (by grw [norm_add_sq_real, p, q, r]; /-> ⊢ a ^ 2 + 2 * x + b ^ 2 ≤ a ^ 2 + b ^ 2 + 2 * x -/ linarith)
variable {X ι α : Type} [MulAction G X] [Fintype X] [Fintype ι] [Fintype α] (M : Mps X ι) (J : Fam X ι ι)
def cP := M.cV ⋄ J
def cG := bd J ⋄ M.cS - M.cF ⋄ (M.cP J)ᵗ
def cN := bd M.cC ⋄ M.cG J
def cA := bd (M.cN J) ⋄ M.prime.cF
local notation "C′" => cC M local notation "F′" => cF M local notation "V′" => cV M local notation "S′" => cS M local notation "T′" => cF (prime M) local notation "W′" => cV (prime M) local notation "P′" => cP M J local notation "Q′" => bd (cP M J) local notation "G′" => cG M J local notation "N′" => cN M J local notation "A′" => cA M J local notation "L′" => Face.pl (toFace M) local notation "B′" => L′ G′ N′ local notation "Γ′" => N′ ⋄ N′ local notation "X′" => A′ ⋄ N′ local notation "U′" => Q′ ⋄ A′ᵗ + B′ local notation "M′" => L′ A′ (mr G′) local notation "R′" => S′ ⋄ V′ - V′ ⋄ C′ local notation "ρ′" => P′ ⋄ (N′ ⋄ V′)ᵗ + R′ ⋄ P′ᵗ local notation "σ′" => mr (Q′ ⋄ (P′ ⋄ (N′ ⋄ V′)ᵗ)) 
structure Inv : Prop where
  t : Jᵗ = J
  l {β : Type} [Fintype β] (Z : Fam X (X × ι) β) : bd J ⋄ (bd C′ ⋄ Z) = Z ∧ bd C′ ⋄ (bd J ⋄ Z) = Z
  r : P′ ⋄ C′ = V′
structure Meas (e h n a b x s : ℝ) : Prop where
  i : M.Inv J
  r1 : ‖V′ᵗ ⋄ V′ - C′ ⋄ C′‖ * 1.005 + ‖R′‖ ≤ e
  p : Iso P′
  pos : 0 < n ∧ 0 < a
  hh : q4 (N′ ⋄ P′) ≤ h
  hn : q4 N′ ≤ n
  ha : q4 A′ ≤ a
  hb : q4 B′ ≤ b
  hx : ‖X′‖ ≤ x
  hs {β : Type} [Fintype β] {Y : Fam X _ β} {y} : q4 Y ≤ y → q4 (L′ G′ Y) ≤ s * y
def Rads : Prop := M.K2.rad ≤ 1.04 ∧ M.prime.K1.rad ≤ 1.04 ∧ M.prime.K2.rad ≤ 1.04
def Eng (klo khi p1 q1 p3 q3 : ℝ) : Prop := ∃ ξ κ, 0 < klo ∧ klo ≤ κ ∧ κ ≤ khi ∧ ξ * κ ≤ M.K2.rad ∧ Gap M.K1 ξ p1 q1 ∧ Gap M.prime.K1 (ξ * κ ^ 2) p3 q3
@[simp] lemma prime_face : M.prime.toFace = M.toFace := rfl
lemma W_eq : W′ = bd S′ ⋄ T′ := by rw [cV, prime_C]
lemma S_eq : bd V′ᵗ ⋄ T′ = S′ := by rw [← pl_F, ← pl_ft, ← cS, cS_t]
lemma k3_V : M.prime.k1 (V′ ⋄ V′ᵗ) = S′ ⋄ S′ := by rw [k3_mul, ← cS, cS_t]
lemma Z_eq : ⟪C′ ⋄ C′, V′ᵗ ⋄ V′⟫ = ‖V′ ⋄ C′‖ ^ 2 ∧ ⟪V′ ⋄ V′ᵗ, S′ ⋄ S′⟫ = ‖S′ ⋄ V′‖ ^ 2 := by simp [sq_mul]
lemma k2_quad (u v) : ⟪u + v, M.k2 (u + v)⟫ = ⟪u, M.k2 u⟫ + 2 * ⟪v, M.k2 u⟫ + ⟪v, M.k2 v⟫ := by
  simp only [k2_add, inner_add_left, inner_add_right]; rw [← M.k2_in u v, real_inner_comm v]; /-> ⊢ ⟪u, M.k2 u⟫ + ⟪v, M.k2 u⟫ + (⟪v, M.k2 u⟫ + ⟪v, M.k2 v⟫) = ⟪u, M.k2 u⟫ + 2 * ⟪v, M.k2 u⟫ + ⟪v, M.k2 v⟫ -/ ring
variable {M J}
namespace Inv
variable (i : M.Inv J)
include i
lemma s : N′ + V′ ⋄ P′ᵗ = S′ := by simp [cN, cG, i.l, cV]
lemma n : N′ᵗ = N′ := by simp [eq_sub_of_add_eq i.s, cP, i.t]
lemma s' : N′ + P′ ⋄ V′ᵗ = S′ := by simpa [i.n] using congrArg ft i.s
lemma w : W′ = Q′ ⋄ S′ + A′ := by rw [← S_eq, W_eq, ← i.s']; /-> ⊢ bd (N′ + P′ ⋄ V′ᵗ) ⋄ M.prime.cF = bd P′ ⋄ (bd V′ᵗ ⋄ M.prime.cF) + A′ -/ simp [cA, add_comm]
lemma lq (Y : Fam X _ α) : L′ T′ (Q′ ⋄ Y) = L′ (bd J ⋄ S′) Y := by simp [pl_bd, cP, i.t, S_eq]
lemma lv : L′ T′ (Q′ ⋄ V′) = W′ := by rw [i.lq, cV, pl_bd, cC_t, (i.l _).2, pl_F, cS_t, W_eq]
lemma ln : L′ T′ (Q′ ⋄ N′) = U′ := by
  rw [i.lq, ← add_sub_cancel (F′ ⋄ P′ᵗ) (bd J ⋄ _), pl_add, pl_l, F_pl]; /-> ⊢ bd P′ᵗᵗ ⋄ (M.prime.cFᵗ ⋄ bd N′) + M.pl (bd J ⋄ S′ - F′ ⋄ P′ᵗ) N′ = bd P′ ⋄ A′ᵗ + M.pl G′ N′ -/ simp [cA, i.n, cG]
lemma r3 : S′ ⋄ S′ = V′ ⋄ V′ᵗ + (Γ′ + ρ′) := by
  nth_rw 2 [← i.s]; rw [fam1]; nth_rw 1 [← i.s']; simp [i.n, show C′ ⋄ P′ᵗ = V′ᵗ by simp [← i.r]]; /-> ⊢ N′ ⋄ N′ + P′ ⋄ (V′ᵗ ⋄ N′) + S′ ⋄ (V′ ⋄ P′ᵗ) = V′ ⋄ V′ᵗ + (N′ ⋄ N′ + (P′ ⋄ (V′ᵗ ⋄ N′) + (S′ ⋄ (V′ ⋄ P′ᵗ) - V′ ⋄ V′ᵗ))) -/ abel
lemma as : A′ ⋄ S′ = X′ + mr (Q′ ⋄ Γ′) + σ′ := by
  have : A′ ⋄ V′ = mr (S′ ⋄ N′) := by rw [mr_mul, ← S_eq, mr_bd]; /-> ⊢ A′ ⋄ V′ = bd N′ᵗ ⋄ (mr M.prime.cF ⋄ V′ᵗᵗ) -/ simp [cA, i.n]
  rw [← i.s, fam1, ← fassoc, this, ← mr_bd, ← i.s']; /-> ⊢ A′ ⋄ N′ + mr (bd P′ ⋄ ((N′ + P′ ⋄ V′ᵗ) ⋄ N′)) = … -/ simp [i.n, add_assoc]
lemma k4 : M.prime.k2 (Q′ ⋄ Γ′) = U′ ⋄ A′ := by rw [k2, ← fassoc, pl_r, prime_face, i.ln, fassoc]; /-> ⊢ (bd P′ ⋄ A′ᵗ + M.pl G′ N′) ⋄ (bd N′ ⋄ M.prime.cF) = (bd P′ ⋄ A′ᵗ + M.pl G′ N′) ⋄ A′ -/ rfl
lemma k5 : M.prime.prime.k1 (mr (Q′ ⋄ Γ′) ⋄ Q′ᵗ) = M′ ⋄ W′ᵗ := by
  have : mr (Q′ ⋄ Γ′) ⋄ Q′ᵗ = mr (G′ ⋄ N′) ⋄ (Q′ ⋄ V′)ᵗ := by nth_rw 1 [cN]; /-> ⊢ mr (bd P′ ⋄ (bd C′ ⋄ G′ ⋄ N′)) ⋄ (bd P′)ᵗ = mr (G′ ⋄ N′) ⋄ (bd P′ ⋄ V′)ᵗ -/ simp [mr_bd, ← i.r]
  rw [this, k3_mul, prime_face, i.lv, mr_mul, pl_bd, fam8]; /-> ⊢ M.pl (bd N′ ⋄ M.prime.cF) (mr G′) ⋄ M.prime.cVᵗ = M.pl A′ (mr G′) ⋄ M.prime.cVᵗ -/ rfl
end Inv
namespace Meas
variable {e h n a b x s : ℝ} (m : M.Meas J e h n a b x s)
include m
lemma nn : 0 ≤ e ∧ 0 ≤ h ∧ 0 < n ∧ 0 < a ∧ 0 ≤ b ∧ 0 ≤ x :=
  ⟨le_trans (by positivity) m.r1, (q4_le m.hh).1, m.pos.1, m.pos.2, (q4_le m.hb).1, (norm_nonneg _).trans m.hx⟩
lemma r2 : ‖R′‖ ≤ e := le_of_add_le_of_nonneg_right m.r1 (by positivity)
lemma nv : ‖N′ ⋄ V′‖ ≤ e := by
  grw [← m.r1, mul_comm, ← m.p.l le_rfl, add_comm, ← norm_sub_le, ← m.i.s', fam5, ← fassoc _ C′, m.i.r]; /-> ⊢ ‖N′ ⋄ V′‖ ≤ ‖(N′ + P′ ⋄ V′ᵗ) ⋄ V′ - V′ ⋄ C′ - (P′ ⋄ (V′ᵗ ⋄ V′) - V′ ⋄ C′)‖ -/ simp
lemma gam : ‖Γ′‖ ≤ n ^ 2 := sq n ▸ holder m.hn m.hn
lemma rho : ‖ρ′‖ ≤ 2.01 * e := by grw [norm_add_le, m.p.l le_rfl, norm_ft, m.nv, m.p.r m.r2]; /-> ⊢ 1.005 * e + 1.005 * e ≤ 2.01 * e -/ linarith
lemma sig : ‖σ′‖ ≤ 1.005 * (1.005 * e) := by grw [norm_mr, m.p.bd.l (m.p.l le_rfl), norm_ft, m.nv]
lemma R3 : |‖Γ′ + ρ′‖ ^ 2 - ‖Γ′‖ ^ 2 - 2.05 * e ^ 2| ≤ 4 * n * h * e + 2.05 * e ^ 2 := by
  have k (Z) : ⟪Γ′, Z ⋄ P′ᵗ⟫ = ⟪Z, N′ ⋄ (N′ ⋄ P′)⟫ := by rw [real_inner_comm, in_r]; /-> ⊢ ⟪Z, N′ ⋄ N′ ⋄ P′ᵗᵗ⟫ = ⟪Z, N′ ⋄ (N′ ⋄ P′)⟫ -/ simp
  have l := k (N′ ⋄ V′); rw [← in_ft, ft_mul, ft_mul, m.i.n, fam8] at l
  --> l : ⟪N′ ⋄ N′, P′ ⋄ (N′ ⋄ V′)ᵗ⟫ = ⟪N′ ⋄ V′, N′ ⋄ (N′ ⋄ P′)⟫
  have := in_le m.nv (holder m.hn m.hh); have t := in_le m.r2 (holder m.hn m.hh)
  --> this : -(e * (n * h)) ≤ ⟪N′ ⋄ V′, N′ ⋄ (N′ ⋄ P′)⟫ ∧ ⟪N′ ⋄ V′, N′ ⋄ (N′ ⋄ P′)⟫ ≤ e * (n * h)
  --> t : -(e * (n * h)) ≤ ⟪S′ ⋄ V′ - V′ ⋄ C′, N′ ⋄ (N′ ⋄ P′)⟫ ∧ ⟪S′ ⋄ V′ - V′ ⋄ C′, N′ ⋄ (N′ ⋄ P′)⟫ ≤ e * (n * h)
  rw [norm_add_sq_real, inner_add_right, k, l, abs_le]; /-> ⊢ -(4 * n * h * e + 2.05 * e ^ 2) ≤ ‖N′ ⋄ N′‖ ^ 2 + 2 * (⟪N′ ⋄ V′, N′ ⋄ (N′ ⋄ P′)⟫ + ⟪S′ ⋄ V′ - V′ ⋄ C′, N′ ⋄ (N′ ⋄ P′)⟫) + ‖P′ ⋄ (N′ ⋄ V′)ᵗ + (S′ ⋄ V′ - V′ ⋄ C′) ⋄ P′ᵗ‖ ^ 2 - ‖N′ ⋄ N′‖ ^ 2 - 2.05 * e ^ 2 ∧ ‖N′ ⋄ N′‖ ^ 2 + 2 * (⟪N′ ⋄ V′, N′ ⋄ (N′ ⋄ P′)⟫ + ⟪S′ ⋄ V′ - V′ ⋄ C′, N′ ⋄ (N′ ⋄ P′)⟫) + ‖P′ ⋄ (N′ ⋄ V′)ᵗ + (S′ ⋄ V′ - V′ ⋄ C′) ⋄ P′ᵗ‖ ^ 2 - ‖N′ ⋄ N′‖ ^ 2 - 2.05 * e ^ 2 ≤ 4 * n * h * e + 2.05 * e ^ 2 -/ constructor <;> nlinarith [m.rho, norm_nonneg ρ′]
lemma cross {Y y} (k : ‖Y‖ ≤ y) : |⟪Q′ ⋄ Y, mr (Q′ ⋄ Γ′)⟫| ≤ 1.005 * (n * h) * y := by
  rw [in_l, mr_bd, ← fassoc, bd_ft, ← mr_mul, fassoc]; /-> ⊢ |⟪Y, mr (N′ ⋄ (N′ ⋄ P′)) ⋄ P′ᵗ⟫| ≤ 1.005 * (n * h) * y -/ exact abs_le.2 (mul_comm y _ ▸ in_le k (m.p.r ((norm_mr _).trans_le (holder m.hn m.hh))))
lemma bq {Y : Fam X _ α} {y} (k : q4 Y ≤ y) : ‖B′ᵗ ⋄ (Q′ ⋄ Y)‖ ≤ s * h * y := by
  nth_rw 1 [cN]; rw [pl_bd, cC_t, pl_ft, ← fassoc, ← pl_r]; /-> ⊢ ‖M.pl G′ (bd C′ ⋄ G′ ⋄ P′) ⋄ Y‖ ≤ s * h * y -/ exact holder (m.hs m.hh) k
lemma ua : ‖U′ ⋄ A′‖ ≤ bM e h n a b x s := by
  rw [fam0, fassoc, add_comm]; refine pyth (holder m.hb m.ha) (m.p.bd.l (q4_le m.ha).2) (le_of_eq_of_le ?_ (in_le (m.bq ((q4_ft _).trans_le m.ha)) ((norm_gram _).trans_le (q4_le m.ha).2)).2)
  --> ⊢ ⟪M.pl G′ N′ ⋄ A′, bd P′ ⋄ (A′ᵗ ⋄ A′)⟫ = ⟪(M.pl G′ N′)ᵗ ⋄ (bd P′ ⋄ A′ᵗ), A′ ⋄ A′ᵗ⟫
  rw [← in_r, in_l B′, real_inner_comm]; /-> ⊢ ⟪(M.pl G′ N′)ᵗ ⋄ (bd P′ ⋄ (A′ᵗ ⋄ A′)), A′⟫ = ⟪(M.pl G′ N′)ᵗ ⋄ (bd P′ ⋄ A′ᵗ) ⋄ A′, A′⟫ -/ simp only [fassoc]
lemma r4 : ∃ z, ‖z‖ ≤ 3.04 * e ∧ W′ ⋄ S′ = Q′ ⋄ V′ ⋄ V′ᵗ + (Q′ ⋄ Γ′ + mr (Q′ ⋄ Γ′) + (X′ + z)) ∧ M.prime.k2 (Q′ ⋄ V′ ⋄ V′ᵗ) = W′ ⋄ S′ :=
  ⟨_, (norm_add_le_of_le (m.p.bd.l m.rho) m.sig).trans (by linarith [m.nn]), by simp [m.i.w, m.i.r3, m.i.as]; /-> ⊢ bd P′ ⋄ (V′ ⋄ V′ᵗ) + (bd P′ ⋄ (N′ ⋄ N′) + (bd P′ ⋄ (P′ ⋄ (V′ᵗ ⋄ N′ᵗ)) + (bd P′ ⋄ (S′ ⋄ (V′ ⋄ P′ᵗ)) - bd P′ ⋄ (V′ ⋄ (C′ ⋄ P′ᵗ))))) + (A′ ⋄ N′ + mr (bd P′ ⋄ (N′ ⋄ N′)) + mr (bd P′ ⋄ (P′ ⋄ (V′ᵗ ⋄ N′ᵗ)))) = bd P′ ⋄ (V′ ⋄ V′ᵗ) + (bd P′ ⋄ (N′ ⋄ N′) + mr (bd P′ ⋄ (N′ ⋄ N′)) + (A′ ⋄ N′ + (bd P′ ⋄ (P′ ⋄ (V′ᵗ ⋄ N′ᵗ)) + (bd P′ ⋄ (S′ ⋄ (V′ ⋄ P′ᵗ)) - bd P′ ⋄ (V′ ⋄ (C′ ⋄ P′ᵗ))) + mr (bd P′ ⋄ (P′ ⋄ (V′ᵗ ⋄ N′ᵗ)))))) -/ abel,
    by rw [k2, pl_r, prime_face, m.i.lv, fassoc, S_eq]⟩
lemma my {Y : Fam X _ α} {y} (k : q4 Y ≤ y) : ‖M′ ⋄ Y‖ ≤ s * y * a := by
  rw [pl_mr, norm_mr, ← pl_ft]; /-> ⊢ ‖(M.pl G′ Y)ᵗ ⋄ A′‖ ≤ s * y * a -/ exact holder ((q4_ft _).trans_le (m.hs k)) m.ha
variable (r : M.Rads)
include r
lemma qa : q4 (Q′ᵗ ⋄ A′) ≤ 1.02 * h := by
  have := M.prime.op1.le r.2.1 ((norm_gram _).trans_le (q4_le m.hh).2)
  --> this : ‖M.prime.k1 (N′ ⋄ P′ ⋄ (N′ ⋄ P′)ᵗ)‖ ≤ 1.04 * h ^ 2
  refine Real.sqrt_le_iff.2 ⟨by linarith [m.nn], ?_⟩
  --> ⊢ ‖((bd P′)ᵗ ⋄ A′)ᵗ ⋄ ((bd P′)ᵗ ⋄ A′)‖ ≤ (1.02 * h) ^ 2
  simp [k1, cA, m.i.n] at this ⊢; /-> this : ‖M.prime.cFᵗ ⋄ (bd N′ ⋄ (bd P′ ⋄ (bd P′ᵗ ⋄ (bd N′ ⋄ M.prime.cF))))‖ ≤ 1.04 * h ^ 2  ⊢ ‖M.prime.cFᵗ ⋄ (bd N′ ⋄ (bd P′ ⋄ (bd P′ᵗ ⋄ (bd N′ ⋄ M.prime.cF))))‖ ≤ (1.02 * h) ^ 2 -/ nlinarith
lemma E4 : ‖M.prime.cS ⋄ W′ - W′ ⋄ S′‖ ≤ bE e h n a b x s := by
  obtain ⟨z, p, q, k⟩ := m.r4
  --> z : Fam X (X × X × ι) (X × ι);  p : ‖z‖ ≤ 3.04 * e
  --> q : M.prime.cV ⋄ S′ = bd P′ ⋄ V′ ⋄ V′ᵗ + (bd P′ ⋄ (N′ ⋄ N′) + mr (bd P′ ⋄ (N′ ⋄ N′)) + (A′ ⋄ N′ + z))
  --> k : M.prime.k2 (bd P′ ⋄ V′ ⋄ V′ᵗ) = M.prime.cV ⋄ S′
  nth_rw 1 [← k2_V, prime_C, q]
  --> ⊢ ‖M.prime.k2 (bd P′ ⋄ V′ ⋄ V′ᵗ + (bd P′ ⋄ (N′ ⋄ N′) + mr (bd P′ ⋄ (N′ ⋄ N′)) + (A′ ⋄ N′ + z))) - M.prime.cV ⋄ S′‖ ≤ bE e h n a b x s
  grw [k2_add, k, add_sub_cancel_left, k2_add, k2_add, norm_add₃_le, k2_mr, norm_mr, m.i.k4, m.ua,
    M.prime.op2.le r.2.2 (norm_add_le_of_le m.hx p), bE, two_mul]
lemma Y4 : |⟪W′ ⋄ S′, M.prime.cS ⋄ W′⟫ - 2 * ‖W′ ⋄ S′‖ ^ 2 + ⟪S′ ⋄ V′, M.k2 (S′ ⋄ V′)⟫ - 2 * ‖X′‖ ^ 2| ≤ bY e h n a b x s := by
  obtain ⟨z, p, q, k⟩ := m.r4
  --> z : Fam X (X × X × ι) (X × ι);  p : ‖z‖ ≤ 3.04 * e
  --> q : M.prime.cV ⋄ S′ = bd P′ ⋄ V′ ⋄ V′ᵗ + (bd P′ ⋄ (N′ ⋄ N′) + mr (bd P′ ⋄ (N′ ⋄ N′)) + (A′ ⋄ N′ + z))
  --> k : M.prime.k2 (bd P′ ⋄ V′ ⋄ V′ᵗ) = M.prime.cV ⋄ S′
  obtain ⟨_, _, _, _, -⟩ := m.nn
  --> left✝³ : 0 ≤ e;  left✝² : 0 ≤ h;  left✝¹ : 0 < n;  left✝ : 0 < a
  have : ⟪S′ ⋄ V′, M.k2 (S′ ⋄ V′)⟫ = ⟪Q′ ⋄ V′ ⋄ V′ᵗ, W′ ⋄ S′⟫ := by
    rw [in_r _ V′ᵗ, real_inner_comm, k2, F_pl, bd_mul, ← fassoc, fassoc, in_l]
    --> ⊢ ⟪bd V′ ⋄ F′, (M.prime.cFᵗ ⋄ bd S′)ᵗ ⋄ (S′ ⋄ V′)⟫ = ⟪bd P′ ⋄ V′, M.prime.cV ⋄ S′ ⋄ V′ᵗᵗ⟫
    nth_rw 1 [← m.i.r]; simp [W_eq]; /-> ⊢ ⟪bd P′ ⋄ (bd C′ ⋄ F′), bd S′ ⋄ (M.prime.cF ⋄ (S′ ⋄ V′))⟫ = ⟪bd P′ ⋄ V′, bd S′ ⋄ (M.prime.cF ⋄ (S′ ⋄ V′))⟫ -/ rfl
  have zz := norm_add_le_of_le m.hx p
  --> zz : ‖A′ ⋄ N′ + z‖ ≤ x + 3.04 * e
  have y := (q4_le m.ha).2
  --> y : ‖A′ᵗ ⋄ A′‖ ≤ a ^ 2
  have mx : mr X′ = X′ := by simp [cA, mr_bd, mr_mul T′, m.i.n]
  have h0 := in_le zz (M.prime.op2.le r.2.2 zz); have h1 := in_le p m.ua; have h2 := in_le ((norm_mr _).trans_le p) m.ua; have h3 := in_le m.hx (holder m.hb m.ha); have h4 := in_le y (holder (m.qa r) m.hn); have h5 := abs_le.1 (m.cross y); have h6 := abs_le.1 (m.p.bd.inner m.gam y (by positivity) (by positivity)); have h7 := in_le ((norm_mr _).trans_le (m.p.bd.l m.gam)) (holder m.hb m.ha); have h8 := in_le (m.bq m.hn) m.hx
  --> h0 : -((x + 3.04 * e) * (1.04 * (x + 3.04 * e))) ≤ ⟪A′ ⋄ N′ + z, M.prime.k2 (A′ ⋄ N′ + z)⟫ ∧ ⟪A′ ⋄ N′ + z, M.prime.k2 (A′ ⋄ N′ + z)⟫ ≤ (x + 3.04 * e) * (1.04 * (x + 3.04 * e))
  --> h1 : -(3.04 * e * bM e h n a b x s) ≤ ⟪z, (bd P′ ⋄ A′ᵗ + M.pl G′ N′) ⋄ A′⟫ ∧ ⟪z, (bd P′ ⋄ A′ᵗ + M.pl G′ N′) ⋄ A′⟫ ≤ 3.04 * e * bM e h n a b x s
  --> h2 : -(3.04 * e * bM e h n a b x s) ≤ ⟪mr z, (bd P′ ⋄ A′ᵗ + M.pl G′ N′) ⋄ A′⟫ ∧ ⟪mr z, (bd P′ ⋄ A′ᵗ + M.pl G′ N′) ⋄ A′⟫ ≤ 3.04 * e * bM e h n a b x s
  --> h3 : -(x * (b * a)) ≤ ⟪A′ ⋄ N′, M.pl G′ N′ ⋄ A′⟫ ∧ ⟪A′ ⋄ N′, M.pl G′ N′ ⋄ A′⟫ ≤ x * (b * a)
  --> h4 : -(a ^ 2 * (1.02 * h * n)) ≤ ⟪A′ᵗ ⋄ A′, (bd P′)ᵗ ⋄ A′ ⋄ N′⟫ ∧ ⟪A′ᵗ ⋄ A′, (bd P′)ᵗ ⋄ A′ ⋄ N′⟫ ≤ a ^ 2 * (1.02 * h * n)
  --> h5 : -(1.005 * (n * h) * a ^ 2) ≤ ⟪bd P′ ⋄ (A′ᵗ ⋄ A′), mr (bd P′ ⋄ (N′ ⋄ N′))⟫ ∧ ⟪bd P′ ⋄ (A′ᵗ ⋄ A′), mr (bd P′ ⋄ (N′ ⋄ N′))⟫ ≤ 1.005 * (n * h) * a ^ 2
  --> h6 : -(1e-2 * (n ^ 2 * a ^ 2)) ≤ ⟪bd P′ ⋄ (N′ ⋄ N′), bd P′ ⋄ (A′ᵗ ⋄ A′)⟫ - ⟪N′ ⋄ N′, A′ᵗ ⋄ A′⟫ ∧ ⟪bd P′ ⋄ (N′ ⋄ N′), bd P′ ⋄ (A′ᵗ ⋄ A′)⟫ - ⟪N′ ⋄ N′, A′ᵗ ⋄ A′⟫ ≤ 1e-2 * (n ^ 2 * a ^ 2)
  --> h7 : -(1.005 * n ^ 2 * (b * a)) ≤ ⟪mr (bd P′ ⋄ (N′ ⋄ N′)), M.pl G′ N′ ⋄ A′⟫ ∧ ⟪mr (bd P′ ⋄ (N′ ⋄ N′)), M.pl G′ N′ ⋄ A′⟫ ≤ 1.005 * n ^ 2 * (b * a)
  --> h8 : -(s * h * n * x) ≤ ⟪(M.pl G′ N′)ᵗ ⋄ (bd P′ ⋄ N′), A′ ⋄ N′⟫ ∧ ⟪(M.pl G′ N′)ᵗ ⋄ (bd P′ ⋄ N′), A′ ⋄ N′⟫ ≤ s * h * n * x
  rw [in_l, fam8, ← fassoc B′, show B′ ⋄ A′ ⋄ N′ = B′ ⋄ A′ ⋄ N′ᵗ by rw [m.i.n], ← in_r, fassoc] at h8
  --> h8 : -(s * h * n * x) ≤ ⟪bd P′ ⋄ (N′ ⋄ N′), M.pl G′ N′ ⋄ A′⟫ ∧ ⟪bd P′ ⋄ (N′ ⋄ N′), M.pl G′ N′ ⋄ A′⟫ ≤ s * h * n * x
  rw [fassoc, ← in_l] at h4; rw [real_inner_comm] at h4 h5
  --> h4 : -(a ^ 2 * (1.02 * h * n)) ≤ ⟪A′ ⋄ N′, bd P′ ⋄ (A′ᵗ ⋄ A′)⟫ ∧ ⟪A′ ⋄ N′, bd P′ ⋄ (A′ᵗ ⋄ A′)⟫ ≤ a ^ 2 * (1.02 * h * n)
  --> h5 : -(1.005 * (n * h) * a ^ 2) ≤ ⟪mr (bd P′ ⋄ (N′ ⋄ N′)), bd P′ ⋄ (A′ᵗ ⋄ A′)⟫ ∧ ⟪mr (bd P′ ⋄ (N′ ⋄ N′)), bd P′ ⋄ (A′ᵗ ⋄ A′)⟫ ≤ 1.005 * (n * h) * a ^ 2
  rw [this, ← M.prime.k2_V, prime_C, res_eq (k2_add _) (k2_in _) k q, sq_mul, m.i.n, k2_quad, k2_add, k2_mr, m.i.k4, inner_add_right, inner_add_right]
  --> ⊢ |⟪bd P′ ⋄ (N′ ⋄ N′) + mr (bd P′ ⋄ (N′ ⋄ N′)), (bd P′ ⋄ A′ᵗ + M.pl G′ N′) ⋄ A′⟫ + ⟪bd P′ ⋄ (N′ ⋄ N′) + mr (bd P′ ⋄ (N′ ⋄ N′)), mr ((bd P′ ⋄ A′ᵗ + M.pl G′ N′) ⋄ A′)⟫ + 2 * (⟪A′ ⋄ N′ + z, (bd P′ ⋄ A′ᵗ + M.pl G′ N′) ⋄ A′⟫ + ⟪A′ ⋄ N′ + z, mr ((bd P′ ⋄ A′ᵗ + M.pl G′ N′) ⋄ A′)⟫) + ⟪A′ ⋄ N′ + z, M.prime.k2 (A′ ⋄ N′ + z)⟫ - 2 * ⟪N′ ⋄ N′, A′ᵗ ⋄ A′⟫| ≤ bY e h n a b x s
  simp only [← in_mr _ (mr (U′ ⋄ A′)), fam9, fam3, mx]
  --> ⊢ |… + ⟪mr (bd P′ ⋄ (N′ ⋄ N′)) + bd P′ ⋄ (N′ ⋄ N′), (bd P′ ⋄ A′ᵗ + M.pl G′ N′) ⋄ A′⟫ + 2 * (… + ⟪A′ ⋄ N′ + mr z, (bd P′ ⋄ A′ᵗ + M.pl G′ N′) ⋄ A′⟫) + … - 2 * ⟪N′ ⋄ N′, A′ᵗ ⋄ A′⟫| ≤ bY e h n a b x s
  simp only [fam0, fassoc, inner_add_left, inner_add_right] at h0 h1 h2 h7 ⊢
  --> h0 : … ≤ ⟪A′ ⋄ N′, M.prime.k2 (A′ ⋄ N′ + z)⟫ + ⟪z, M.prime.k2 (A′ ⋄ N′ + z)⟫ ∧ ⟪A′ ⋄ N′, M.prime.k2 (A′ ⋄ N′ + z)⟫ + ⟪z, M.prime.k2 (A′ ⋄ N′ + z)⟫ ≤ …
  --> h1 : -(3.04 * e * bM e h n a b x s) ≤ ⟪z, bd P′ ⋄ (A′ᵗ ⋄ A′)⟫ + ⟪z, M.pl G′ N′ ⋄ A′⟫ ∧ ⟪z, bd P′ ⋄ (A′ᵗ ⋄ A′)⟫ + ⟪z, M.pl G′ N′ ⋄ A′⟫ ≤ 3.04 * e * bM e h n a b x s
  --> h2 : -(3.04 * e * bM e h n a b x s) ≤ ⟪mr z, bd P′ ⋄ (A′ᵗ ⋄ A′)⟫ + ⟪mr z, M.pl G′ N′ ⋄ A′⟫ ∧ ⟪mr z, bd P′ ⋄ (A′ᵗ ⋄ A′)⟫ + ⟪mr z, M.pl G′ N′ ⋄ A′⟫ ≤ 3.04 * e * bM e h n a b x s
  --> ⊢ (long)
  rw [bY, abs_le]; constructor <;> linarith [show 0 ≤ h * n * a ^ 2 by positivity]
lemma r5 : ∃ u z, ‖u‖ ≤ bP e h n a b x s ∧ ‖z‖ ≤ bQ e h n a b x s ∧ M.prime.prime.k1 (W′ ⋄ W′ᵗ) = W′ ⋄ W′ᵗ + u + M.prime.prime.k1 z := by
  have i := m.i; have p := m.p.bd
  --> i : M.Inv J;  p : Iso (bd P′)
  have y := (q4_le m.ha).2
  --> y : ‖A′ᵗ ⋄ A′‖ ≤ a ^ 2
  have aq : q4 (A′ᵗ ⋄ Q′) ≤ 1.02 * h := by rw [← q4_ft]; /-> ⊢ q4 (A′ᵗ ⋄ bd P′)ᵗ ≤ 1.02 * h -/ simpa using m.qa r
  refine ⟨U′ ⋄ U′ᵗ + M′ ⋄ W′ᵗ + (M′ ⋄ W′ᵗ)ᵗ, X′ ⋄ Q′ᵗ + (X′ ⋄ Q′ᵗ)ᵗ + A′ ⋄ A′ᵗ + (Q′ ⋄ ρ′ ⋄ Q′ᵗ + σ′ ⋄ Q′ᵗ + (σ′ ⋄ Q′ᵗ)ᵗ), ?_, ?_, ?_⟩
  --> ⊢ ‖(bd P′ ⋄ A′ᵗ + M.pl G′ N′) ⋄ (bd P′ ⋄ A′ᵗ + M.pl G′ N′)ᵗ + M.pl A′ (mr G′) ⋄ M.prime.cVᵗ + (M.pl A′ (mr G′) ⋄ M.prime.cVᵗ)ᵗ‖ ≤ bP e h n a b x s
  · have v : ‖M′ ⋄ V′‖ ≤ a ^ 2 := by rw [pl_mr, norm_mr, cV, ← cC_t, ← pl_bd, ← cN, F_pl]; /-> ⊢ ‖M.prime.cFᵗ ⋄ bd N′ ⋄ A′‖ ≤ a ^ 2 -/ simpa [cA, i.n] using y
    have t : ‖M′ ⋄ S′‖ ≤ bM e h n a b x s := by
      rw [← i.s, fam1, ← fassoc]; refine pyth ?_ (m.p.r v) ?_
      --> ⊢ ‖M.pl A′ (mr G′) ⋄ N′‖ ≤ b * a
      · rw [pl_mr, norm_mr, ← pl_ft]; /-> ⊢ ‖(M.pl G′ N′)ᵗ ⋄ A′‖ ≤ b * a -/ exact holder ((q4_ft _).trans_le m.hb) m.ha
      --> ⊢ ⟪M.pl A′ (mr G′) ⋄ N′, M.pl A′ (mr G′) ⋄ V′ ⋄ P′ᵗ⟫ ≤ s * h * a * a ^ 2
      · rw [← in_r, fassoc]; /-> ⊢ ⟪M.pl A′ (mr G′) ⋄ (N′ ⋄ P′), M.pl A′ (mr G′) ⋄ V′⟫ ≤ s * h * a * a ^ 2 -/ exact (in_le (m.my m.hh) v).2
    have w := pyth (p.r t) (m.my ((q4_ft _).trans_le m.ha)) (le_of_eq_of_le (by rw [in_r, fassoc, fam8]) (in_le t (m.my aq)).2)
    --> w : ‖M.pl A′ (mr G′) ⋄ S′ ⋄ (bd P′)ᵗ + M.pl A′ (mr G′) ⋄ A′ᵗ‖ ≤ pyt (1.005 * bM e h n a b x s) (s * a * a) (bM e h n a b x s * (s * (1.02 * h) * a))
    have c := m.bq ((q4_ft _).trans_le m.ha)
    --> c : ‖(M.pl G′ N′)ᵗ ⋄ (bd P′ ⋄ A′ᵗ)‖ ≤ s * h * a
    rw [fassoc, ← fam1] at w
    --> w : ‖M.pl A′ (mr G′) ⋄ (S′ ⋄ (bd P′)ᵗ + A′ᵗ)‖ ≤ …
    grw [norm_add₃_le, norm_ft, i.w, fam2 _ A′, ft_mul, cS_t, w, norm_gram, fam2, fam0, fam1, fam1, ← add_assoc, norm_add₄_le, c, (q4_le m.hb).2,
      ← norm_gram, ← norm_ft (_ ⋄ B′), ft_mul _ B′, fam8, c, ft_mul, ← fassoc, fassoc Q′, fam8, p.r (p.l y), bP]
    --> ⊢ 1.005 * (1.005 * a ^ 2) + s * h * a + s * h * a + b ^ 2 + pyt (1.005 * bM e h n a b x s) (s * a * a) (bM e h n a b x s * (s * (1.02 * h) * a)) + pyt (1.005 * bM e h n a b x s) (s * a * a) (bM e h n a b x s * (s * (1.02 * h) * a)) ≤ 1.011 * a ^ 2 + 2 * (s * h * a) + b ^ 2 + 2 * pyt (1.005 * bM e h n a b x s) (s * a * a) (bM e h n a b x s * (s * (1.02 * h) * a))
    linarith [sq_nonneg a]
  --> ⊢ ‖A′ ⋄ N′ ⋄ (bd P′)ᵗ + (A′ ⋄ N′ ⋄ (bd P′)ᵗ)ᵗ + A′ ⋄ A′ᵗ + (bd P′ ⋄ (P′ ⋄ (N′ ⋄ V′)ᵗ + (S′ ⋄ V′ - V′ ⋄ C′) ⋄ P′ᵗ) ⋄ (bd P′)ᵗ + mr (bd P′ ⋄ (P′ ⋄ (N′ ⋄ V′)ᵗ)) ⋄ (bd P′)ᵗ + (mr (bd P′ ⋄ (P′ ⋄ (N′ ⋄ V′)ᵗ)) ⋄ (bd P′)ᵗ)ᵗ)‖ ≤ bQ e h n a b x s
  · have t := (in_le m.hx (holder m.ha aq)).2
    --> t : ⟪A′ ⋄ N′, A′ ⋄ (A′ᵗ ⋄ bd P′)⟫ ≤ x * (a * (1.02 * h))
    have x := p.r m.hx
    --> m : M.Meas J e h n a b x✝ s;  t : ⟪A′ ⋄ N′, A′ ⋄ (A′ᵗ ⋄ bd P′)⟫ ≤ x✝ * (a * (1.02 * h))
    --> x : ‖A′ ⋄ N′ ⋄ (bd P′)ᵗ‖ ≤ 1.005 * x✝  ⊢ … ≤ bQ e h n a b x✝ s
    rw [← fassoc, ← fam8 Q′, ← in_r] at t
    --> t : ⟪A′ ⋄ N′ ⋄ (bd P′)ᵗ, A′ ⋄ A′ᵗ⟫ ≤ x✝ * (a * (1.02 * h))
    refine norm_add_le_of_le (pyth (pyth x (by rwa [norm_ft]) ?_) (by rwa [norm_gram]) ?_) ?_
    --> ⊢ ⟪A′ ⋄ N′ ⋄ (bd P′)ᵗ, (A′ ⋄ N′ ⋄ (bd P′)ᵗ)ᵗ⟫ ≤ (1.02 * h * n) ^ 2
    · have := holder (m.qa r) m.hn
      --> this : ‖(bd P′)ᵗ ⋄ A′ ⋄ N′‖ ≤ 1.02 * h * n
      rw [real_inner_comm, ft_mul, in_l, ← fassoc, ← in_r, sq]; /-> ⊢ ⟪(A′ ⋄ N′)ᵗ ⋄ bd P′, (bd P′)ᵗᵗᵗ ⋄ (A′ ⋄ N′)⟫ ≤ 1.02 * h * n * (1.02 * h * n) -/ simpa using (in_le ((norm_ft _).trans_le this) this).2
    --> ⊢ ⟪A′ ⋄ N′ ⋄ (bd P′)ᵗ + (A′ ⋄ N′ ⋄ (bd P′)ᵗ)ᵗ, A′ ⋄ A′ᵗ⟫ ≤ 2 * x✝ * (a * (1.02 * h))
    · rw [inner_add_left, ← in_ft (ft _), fam8, ft_mul, fam8]; /-> ⊢ ⟪A′ ⋄ N′ ⋄ (bd P′)ᵗ, A′ ⋄ A′ᵗ⟫ + ⟪A′ ⋄ N′ ⋄ (bd P′)ᵗ, A′ ⋄ A′ᵗ⟫ ≤ 2 * x✝ * (a * (1.02 * h)) -/ linarith
    --> ⊢ ‖… + …‖ ≤ 4.07 * e
    · grw [norm_add₃_le, norm_ft, p.r m.sig, p.r (p.l m.rho)]; /-> ⊢ 1.005 * (1.005 * (2.01 * e)) + 1.005 * (1.005 * (1.005 * e)) + 1.005 * (1.005 * (1.005 * e)) ≤ 4.07 * e -/ linarith [m.nn]
  --> ⊢ … = M.prime.cV ⋄ M.prime.cVᵗ + ((bd P′ ⋄ A′ᵗ + M.pl G′ N′) ⋄ (bd P′ ⋄ A′ᵗ + M.pl G′ N′)ᵗ + M.pl A′ (mr G′) ⋄ M.prime.cVᵗ + (M.pl A′ (mr G′) ⋄ M.prime.cVᵗ)ᵗ) + M.prime.prime.k1 (A′ ⋄ N′ ⋄ (bd P′)ᵗ + (A′ ⋄ N′ ⋄ (bd P′)ᵗ)ᵗ + A′ ⋄ A′ᵗ + (bd P′ ⋄ (P′ ⋄ (N′ ⋄ V′)ᵗ + (S′ ⋄ V′ - V′ ⋄ C′) ⋄ P′ᵗ) ⋄ (bd P′)ᵗ + mr (bd P′ ⋄ (P′ ⋄ (N′ ⋄ V′)ᵗ)) ⋄ (bd P′)ᵗ + (mr (bd P′ ⋄ (P′ ⋄ (N′ ⋄ V′)ᵗ)) ⋄ (bd P′)ᵗ)ᵗ))
  have : W′ ⋄ W′ᵗ = Q′ ⋄ V′ ⋄ (Q′ ⋄ V′)ᵗ + (Q′ ⋄ N′ ⋄ (Q′ ⋄ N′)ᵗ + mr (Q′ ⋄ Γ′) ⋄ Q′ᵗ + (mr (Q′ ⋄ Γ′) ⋄ Q′ᵗ)ᵗ) +
      (X′ ⋄ Q′ᵗ + (X′ ⋄ Q′ᵗ)ᵗ + A′ ⋄ A′ᵗ + (Q′ ⋄ ρ′ ⋄ Q′ᵗ + σ′ ⋄ Q′ᵗ + (σ′ ⋄ Q′ᵗ)ᵗ)) := by
    trans Q′ ⋄ (S′ ⋄ S′) ⋄ Q′ᵗ + A′ ⋄ S′ ⋄ Q′ᵗ + Q′ ⋄ (A′ ⋄ S′)ᵗ + A′ ⋄ A′ᵗ
    --> ⊢ M.prime.cV ⋄ M.prime.cVᵗ = bd P′ ⋄ (S′ ⋄ S′) ⋄ (bd P′)ᵗ + A′ ⋄ S′ ⋄ (bd P′)ᵗ + bd P′ ⋄ (A′ ⋄ S′)ᵗ + A′ ⋄ A′ᵗ
    · simp [i.w]; /-> ⊢ bd P′ ⋄ (S′ ⋄ (S′ ⋄ bd P′ᵗ)) + A′ ⋄ (S′ ⋄ bd P′ᵗ) + (bd P′ ⋄ (S′ ⋄ A′ᵗ) + A′ ⋄ A′ᵗ) = bd P′ ⋄ (S′ ⋄ (S′ ⋄ bd P′ᵗ)) + A′ ⋄ (S′ ⋄ bd P′ᵗ) + bd P′ ⋄ (S′ ⋄ A′ᵗ) + A′ ⋄ A′ᵗ -/ abel
    --> ⊢ bd P′ ⋄ (S′ ⋄ S′) ⋄ (bd P′)ᵗ + A′ ⋄ S′ ⋄ (bd P′)ᵗ + bd P′ ⋄ (A′ ⋄ S′)ᵗ + A′ ⋄ A′ᵗ = …
    · rw [i.r3, i.as]; simp [i.n]; abel
  have t (Z) : M.prime.prime.k1 Zᵗ = (M.prime.prime.k1 Z)ᵗ := by simp [k1]
  nth_rw 1 [this]; rw [k1_add, k1_add, k1_add, k1_add, t, i.k5, k3_mul, k3_mul, prime_face, i.lv, i.ln]
omit m r in
lemma kap {A B C u : ℝ} (a : |A - 1| ≤ 1.1e-6) (b : |B - A| ≤ 6e-7) (c : |u| ≤ 5e-7) (e : C = 3 * B - 2 * A + u) :
    ∃ ξ κ, B = ξ * A ∧ C = (ξ * κ) ^ 2 * B ∧ |ξ - 1| ≤ 7e-7 ∧ |κ - 1 - u / 2| ≤ 5e-12 ∧ |ξ * κ ^ 2 - 1| ≤ 1e-5 := by
  rw [abs_le] at a b
  --> a : -11e-7 ≤ A - 1 ∧ A - 1 ≤ 11e-7;  b : -6e-7 ≤ B - A ∧ B - A ≤ 6e-7
  have A0 : 0.999 ≤ A := by linarith
  obtain ⟨t, rfl⟩ : ∃ t, B = (1 + t) * A := ⟨B / A - 1, by field⟩
  --> ⊢ ∃ ξ κ, (1 + t) * A = ξ * A ∧ C = (ξ * κ) ^ 2 * ((1 + t) * A) ∧ …
  have t0 : -7e-7 ≤ t ∧ t ≤ 7e-7 := by constructor <;> nlinarith
  have : 0 < 1 + t := by linarith
  have d : 1 - 4e-6 ≤ (1 + t) ^ 3 * A ∧ (1 + t) ^ 3 * A ≤ 1 + 4e-6 :=
    ⟨by grw [← t0.1, ← le_sub_iff_add_le.1 a.1] <;> norm_num, by grw [t0.2, sub_le_iff_le_add.1 a.2]; /-> ⊢ (1 + 7e-7) ^ 3 * (11e-7 + 1) ≤ 1 + 4e-6 -/ norm_num⟩
  obtain ⟨v, rfl⟩ : ∃ v, C = (1 + u + v) * ((1 + t) ^ 3 * A) := ⟨C / (1 + t) ^ 3 / A - 1 - u, by field⟩
  --> ⊢ ∃ ξ κ, (1 + t) * A = ξ * A ∧ (1 + u + v) * ((1 + t) ^ 3 * A) = (ξ * κ) ^ 2 * ((1 + t) * A) ∧ …
  rw [abs_le] at c
  --> c : -5e-7 ≤ u ∧ u ≤ 5e-7
  have v0 : -5e-12 ≤ v ∧ v ≤ 5e-12 := by
    have p : 0 ≤ t ^ 2 * (2 + (1 + t)) * A := by positivity
    have q : t ^ 2 * (2 + (1 + t)) * A ≤ 7e-7 ^ 2 * 4 * 1.04 := by gcongr ?_ * ?_ * ?_ <;> nlinarith only [t0, a]
    have k : (u + v) * ((1 + t) ^ 3 * A) = u - t ^ 2 * (2 + (1 + t)) * A := by linarith
    generalize (1 + t) ^ 3 * A = D at d k; generalize _ * A = E at p q k
    --> D : ℝ;  d : 1 - 4e-6 ≤ D ∧ D ≤ 1 + 4e-6;  E : ℝ;  p : 0 ≤ E;  q : E ≤ 7e-7 ^ 2 * 4 * 1.04
    --> k : (u + v) * D = u - E
    have : -2e-12 ≤ u * (D - 1) ∧ u * (D - 1) ≤ 2e-12 := by constructor <;> nlinarith only [c, d]
    constructor <;> nlinarith only [this, d, k, p, q]
  have s := Real.sq_sqrt (by linarith : 0 ≤ 1 + u + v)
  --> s : √(1 + u + v) ^ 2 = 1 + u + v
  have := Real.sqrt_nonneg (1 + u + v)
  --> this : 0 ≤ √(1 + u + v)
  refine ⟨_, √(1 + u + v), rfl, by rw [mul_pow, s]; ring, ?_⟩
  --> ⊢ |1 + t - 1| ≤ 7e-7 ∧ |√(1 + u + v) - 1 - u / 2| ≤ 5e-12 ∧ |(1 + t) * √(1 + u + v) ^ 2 - 1| ≤ 1e-5
  have : u ^ 2 ≤ 1e-12 := by nlinarith only [c]
  have p : 1 + u / 2 - 5e-12 ≤ √(1 + u + v) := Real.le_sqrt_of_sq_le (by linarith)
  have q : √(1 + u + v) ≤ 1 + u / 2 + 5e-12 := by linarith [sq_nonneg (√(1 + u + v) - 1)]
  simp only [s, abs_le]; /-> ⊢ (-7e-7 ≤ 1 + t - 1 ∧ 1 + t - 1 ≤ 7e-7) ∧ (-5e-12 ≤ √(1 + u + v) - 1 - u / 2 ∧ √(1 + u + v) - 1 - u / 2 ≤ 5e-12) ∧ -1e-5 ≤ (1 + t) * (1 + u + v) - 1 ∧ (1 + t) * (1 + u + v) - 1 ≤ 1e-5 -/ and_intros <;> nlinarith only [t0, c, v0, p, q]
theorem eng {dl dh w : ℝ} (z1 : |‖V′ ⋄ C′‖ ^ 2 - 1| ≤ 1e-7) (z0 : ‖C′ ⋄ C′‖ ^ 2 = 1)
    (z2 : ⟪V′ ⋄ C′, S′ ⋄ V′⟫ - 2 * ‖V′ ⋄ C′‖ ^ 2 + 1 ∈ Set.Icc dl dh) (hw : w ≤ ‖Γ′‖ ^ 2)
    (z : -1e-7 ≤ dl ∧ dh ≤ 1e-7 ∧ -0.5 ≤ w ∧ n ^ 4 + 2 * x ^ 2 + bD e h n a b x s + bE e h n a b x s ^ 2 / 2 ≤ 1e-7) :
    M.prime.Eng (1 + dl + w - bD e h n a b x s - 5e-12) (1 + dh + (n ^ 4 + 2 * x ^ 2 + bD e h n a b x s + bE e h n a b x s ^ 2 / 2) + 5e-12) (a ^ 2) (2.01 * e) (bP e h n a b x s) (bQ e h n a b x s) := by
  rw [abs_le] at z1; rw [Set.mem_Icc] at z2
  --> z1 : -1e-7 ≤ ‖V′ ⋄ C′‖ ^ 2 - 1 ∧ ‖V′ ⋄ C′‖ ^ 2 - 1 ≤ 1e-7
  --> z2 : dl ≤ ⟪V′ ⋄ C′, S′ ⋄ V′⟫ - 2 * ‖V′ ⋄ C′‖ ^ 2 + 1 ∧ ⟪V′ ⋄ C′, S′ ⋄ V′⟫ - 2 * ‖V′ ⋄ C′‖ ^ 2 + 1 ≤ dh
  have sq {α β : Type} [Fintype α] [Fintype β] {Y : Fam X α β} {y} (k : ‖Y‖ ≤ y) := And.intro (sq_nonneg ‖Y‖) (pow_le_pow_left₀ (norm_nonneg _) k 2)
  --> sq : ∀ {α β : Type} [inst : Fintype α] [inst_1 : Fintype β] {Y : Fam X α β} {y : ℝ}, ‖Y‖ ≤ y → 0 ≤ ‖Y‖ ^ 2 ∧ ‖Y‖ ^ 2 ≤ y ^ 2
  have h0 := sq (show ‖V′ᵗ ⋄ V′ - C′ ⋄ C′‖ ≤ e by linarith [m.r1, norm_nonneg R′, norm_nonneg (V′ᵗ ⋄ V′ - C′ ⋄ C′)]); have h1 := sq m.r2; have h2 := sq (m.E4 r); have h3 := congrArg (‖V′ ⋄ V′ᵗ - ·‖ ^ 2) m.i.r3; have h4 := sq m.gam; have h5 := sq m.hx; have h6 := abs_le.1 m.R3; have h7 := abs_le.1 (m.Y4 r); have h8 := in_le m.r2 (M.op2.le r.1 m.r2); have h9 := in_le (le_refl ‖Γ′ + ρ′‖) (M.prime.op1.le r.2.1 (le_refl ‖Γ′ + ρ′‖)); have h10 := res_eq M.k2_add M.k2_in M.k2_V (add_sub_cancel ..).symm; have h11 := res_eq (k1_add _) (k1_in _) M.k3_V m.i.r3; have h12 := M.Z_eq; have h13 := M.prime.Z_eq; have h14 := norm_gram V′
  --> h0 : 0 ≤ ‖V′ᵗ ⋄ V′ - C′ ⋄ C′‖ ^ 2 ∧ ‖V′ᵗ ⋄ V′ - C′ ⋄ C′‖ ^ 2 ≤ e ^ 2
  --> h1 : 0 ≤ ‖S′ ⋄ V′ - V′ ⋄ C′‖ ^ 2 ∧ ‖S′ ⋄ V′ - V′ ⋄ C′‖ ^ 2 ≤ e ^ 2
  --> h2 : 0 ≤ ‖M.prime.cS ⋄ M.prime.cV - M.prime.cV ⋄ S′‖ ^ 2 ∧ ‖M.prime.cS ⋄ M.prime.cV - M.prime.cV ⋄ S′‖ ^ 2 ≤ bE e h n a b x s ^ 2
  --> h3 : ‖V′ ⋄ V′ᵗ - S′ ⋄ S′‖ ^ 2 = ‖V′ ⋄ V′ᵗ - (V′ ⋄ V′ᵗ + (N′ ⋄ N′ + (P′ ⋄ (N′ ⋄ V′)ᵗ + (S′ ⋄ V′ - V′ ⋄ C′) ⋄ P′ᵗ)))‖ ^ 2
  --> h4 : 0 ≤ ‖N′ ⋄ N′‖ ^ 2 ∧ ‖N′ ⋄ N′‖ ^ 2 ≤ (n ^ 2) ^ 2;  h5 : 0 ≤ ‖A′ ⋄ N′‖ ^ 2 ∧ ‖A′ ⋄ N′‖ ^ 2 ≤ x ^ 2
  --> h6 : -(4 * n * h * e + 2.05 * e ^ 2) ≤ ‖N′ ⋄ N′ + (P′ ⋄ (N′ ⋄ V′)ᵗ + (S′ ⋄ V′ - V′ ⋄ C′) ⋄ P′ᵗ)‖ ^ 2 - ‖N′ ⋄ N′‖ ^ 2 - 2.05 * e ^ 2 ∧ ‖N′ ⋄ N′ + (P′ ⋄ (N′ ⋄ V′)ᵗ + (S′ ⋄ V′ - V′ ⋄ C′) ⋄ P′ᵗ)‖ ^ 2 - ‖N′ ⋄ N′‖ ^ 2 - 2.05 * e ^ 2 ≤ 4 * n * h * e + 2.05 * e ^ 2
  --> h7 : -bY e h n a b x s ≤ ⟪M.prime.cV ⋄ S′, M.prime.cS ⋄ M.prime.cV⟫ - 2 * ‖M.prime.cV ⋄ S′‖ ^ 2 + ⟪S′ ⋄ V′, M.k2 (S′ ⋄ V′)⟫ - 2 * ‖A′ ⋄ N′‖ ^ 2 ∧ ⟪M.prime.cV ⋄ S′, M.prime.cS ⋄ M.prime.cV⟫ - 2 * ‖M.prime.cV ⋄ S′‖ ^ 2 + ⟪S′ ⋄ V′, M.k2 (S′ ⋄ V′)⟫ - 2 * ‖A′ ⋄ N′‖ ^ 2 ≤ bY e h n a b x s
  --> h8 : -(e * (1.04 * e)) ≤ ⟪S′ ⋄ V′ - V′ ⋄ C′, M.k2 (S′ ⋄ V′ - V′ ⋄ C′)⟫ ∧ ⟪S′ ⋄ V′ - V′ ⋄ C′, M.k2 (S′ ⋄ V′ - V′ ⋄ C′)⟫ ≤ e * (1.04 * e)
  --> h10 : ⟪S′ ⋄ V′, M.k2 (S′ ⋄ V′)⟫ - 2 * ‖S′ ⋄ V′‖ ^ 2 + ⟪V′ ⋄ C′, S′ ⋄ V′⟫ = ⟪S′ ⋄ V′ - V′ ⋄ C′, M.k2 (S′ ⋄ V′ - V′ ⋄ C′)⟫
  --> h11 : ⟪S′ ⋄ S′, M.prime.k1 (S′ ⋄ S′)⟫ - 2 * ‖S′ ⋄ S′‖ ^ 2 + ⟪V′ ⋄ V′ᵗ, S′ ⋄ S′⟫ = ⟪N′ ⋄ N′ + (P′ ⋄ (N′ ⋄ V′)ᵗ + (S′ ⋄ V′ - V′ ⋄ C′) ⋄ P′ᵗ), M.prime.k1 (N′ ⋄ N′ + (P′ ⋄ (N′ ⋄ V′)ᵗ + (S′ ⋄ V′ - V′ ⋄ C′) ⋄ P′ᵗ))⟫
  --> h12 : ⟪C′ ⋄ C′, V′ᵗ ⋄ V′⟫ = ‖V′ ⋄ C′‖ ^ 2 ∧ ⟪V′ ⋄ V′ᵗ, S′ ⋄ S′⟫ = ‖S′ ⋄ V′‖ ^ 2
  --> h13 : ⟪M.prime.cC ⋄ M.prime.cC, M.prime.cVᵗ ⋄ M.prime.cV⟫ = ‖M.prime.cV ⋄ M.prime.cC‖ ^ 2 ∧ ⟪M.prime.cV ⋄ M.prime.cVᵗ, M.prime.cS ⋄ M.prime.cS⟫ = ‖M.prime.cS ⋄ M.prime.cV‖ ^ 2
  --> h14 : ‖V′ ⋄ V′ᵗ‖ = ‖V′ᵗ ⋄ V′‖
  rw [norm_sub_rev] at h0 h1 h2; rw [norm_sub_sq_real] at h0 h1 h2 h3; rw [sub_add_cancel_left, norm_neg, h14] at h3; rw [bD] at z ⊢
  --> z : -1e-7 ≤ dl ∧ dh ≤ 1e-7 ∧ -0.5 ≤ w ∧ n ^ 4 + 2 * x ^ 2 + (bY e h n a b x s + 4 * n * h * e + 5.2 * e ^ 2) + bE e h n a b x s ^ 2 / 2 ≤ 1e-7
  --> h0 : 0 ≤ ‖C′ ⋄ C′‖ ^ 2 - 2 * ⟪C′ ⋄ C′, V′ᵗ ⋄ V′⟫ + ‖V′ᵗ ⋄ V′‖ ^ 2 ∧ ‖C′ ⋄ C′‖ ^ 2 - 2 * ⟪C′ ⋄ C′, V′ᵗ ⋄ V′⟫ + ‖V′ᵗ ⋄ V′‖ ^ 2 ≤ e ^ 2
  --> h1 : 0 ≤ ‖V′ ⋄ C′‖ ^ 2 - 2 * ⟪V′ ⋄ C′, S′ ⋄ V′⟫ + ‖S′ ⋄ V′‖ ^ 2 ∧ ‖V′ ⋄ C′‖ ^ 2 - 2 * ⟪V′ ⋄ C′, S′ ⋄ V′⟫ + ‖S′ ⋄ V′‖ ^ 2 ≤ e ^ 2
  --> h2 : 0 ≤ ‖M.prime.cV ⋄ S′‖ ^ 2 - 2 * ⟪M.prime.cV ⋄ S′, M.prime.cS ⋄ M.prime.cV⟫ + ‖M.prime.cS ⋄ M.prime.cV‖ ^ 2 ∧ ‖M.prime.cV ⋄ S′‖ ^ 2 - 2 * ⟪M.prime.cV ⋄ S′, M.prime.cS ⋄ M.prime.cV⟫ + ‖M.prime.cS ⋄ M.prime.cV‖ ^ 2 ≤ bE e h n a b x s ^ 2
  --> h3 : ‖V′ᵗ ⋄ V′‖ ^ 2 - 2 * ⟪V′ ⋄ V′ᵗ, S′ ⋄ S′⟫ + ‖S′ ⋄ S′‖ ^ 2 = ‖N′ ⋄ N′ + …‖ ^ 2
  --> ⊢ M.prime.Eng (1 + dl + w - (bY e h n a b x s + 4 * n * h * e + 5.2 * e ^ 2) - 5e-12) (1 + dh + (n ^ 4 + 2 * x ^ 2 + (bY e h n a b x s + 4 * n * h * e + 5.2 * e ^ 2) + bE e h n a b x s ^ 2 / 2) + 5e-12) (a ^ 2) (2.01 * e) (bP e h n a b x s) (bQ e h n a b x s)
  have k := M.prime.k1_C; rw [prime_C] at h13 k; rw [k] at h11
  --> h11 : ⟪S′ ⋄ S′, M.prime.cVᵗ ⋄ M.prime.cV⟫ - 2 * ‖S′ ⋄ S′‖ ^ 2 + ⟪V′ ⋄ V′ᵗ, S′ ⋄ S′⟫ = …
  --> h13 : ⟪S′ ⋄ S′, M.prime.cVᵗ ⋄ M.prime.cV⟫ = ‖M.prime.cV ⋄ S′‖ ^ 2 ∧ …
  --> k : M.prime.k1 (S′ ⋄ S′) = M.prime.cVᵗ ⋄ M.prime.cV
  have A : |‖S′ ⋄ S′‖ ^ 2 - 1| ≤ 1.1e-6 := abs_le.2 ⟨by linarith, by linarith⟩
  obtain ⟨ξ, κ, p, q, c, d, f⟩ := kap (B := ‖W′ ⋄ S′‖ ^ 2) (C := ‖M.prime.cS ⋄ W′‖ ^ 2) A
    (abs_le.2 ⟨by linarith, by linarith⟩) (abs_le.2 ⟨by linarith, by linarith⟩) (add_sub_cancel ..).symm
  --> ξ κ : ℝ;  p : ‖M.prime.cV ⋄ S′‖ ^ 2 = ξ * ‖S′ ⋄ S′‖ ^ 2
  --> q : ‖M.prime.cS ⋄ M.prime.cV‖ ^ 2 = (ξ * κ) ^ 2 * ‖M.prime.cV ⋄ S′‖ ^ 2;  c : |ξ - 1| ≤ 7e-7
  --> d : |κ - 1 - (‖M.prime.cS ⋄ M.prime.cV‖ ^ 2 - (3 * ‖M.prime.cV ⋄ S′‖ ^ 2 - 2 * ‖S′ ⋄ S′‖ ^ 2)) / 2| ≤ 5e-12
  --> f : |ξ * κ ^ 2 - 1| ≤ 1e-5
  rw [abs_le] at A c d
  --> A : -11e-7 ≤ ‖S′ ⋄ S′‖ ^ 2 - 1 ∧ ‖S′ ⋄ S′‖ ^ 2 - 1 ≤ 11e-7;  c : -7e-7 ≤ ξ - 1 ∧ ξ - 1 ≤ 7e-7
  --> d : -5e-12 ≤ … ∧ κ - 1 - (‖M.prime.cS ⋄ M.prime.cV‖ ^ 2 - (3 * ‖M.prime.cV ⋄ S′‖ ^ 2 - 2 * ‖S′ ⋄ S′‖ ^ 2)) / 2 ≤ 5e-12
  have B : 0.99999 ≤ ‖W′ ⋄ S′‖ ^ 2 := by linarith
  refine ⟨ξ, κ, by linarith, by linarith, by linarith, le_of_sq_le_sq ?_ (Sys.rad_nn _), ?_, ?_⟩
  --> ⊢ (ξ * κ) ^ 2 ≤ M.prime.K2.rad ^ 2
  · have := M.prime.K2.mom_le (fun x => (W′ ⋄ M.prime.cC) (x.2.a, (x.1.a, x.1.i), x.2.i)) 2
    --> this : M.prime.K2.mom (fun x => (M.prime.cV ⋄ M.prime.cC).ofLp (x.2.a, (x.1.a, x.1.i), x.2.i)) 2 ≤ M.prime.K2.rad ^ 2 * M.prime.K2.mom (fun x => (M.prime.cV ⋄ M.prime.cC).ofLp (x.2.a, (x.1.a, x.1.i), x.2.i)) 0
    simp only [M.prime.op2.mom, k2_V, q] at this; rw [prime_C] at this; /-> this : (ξ * κ) ^ 2 * ‖M.prime.cV ⋄ S′‖ ^ 2 ≤ M.prime.K2.rad ^ 2 * ‖M.prime.cV ⋄ S′‖ ^ 2 -/ exact le_of_mul_le_mul_right this (by linarith)
  --> ⊢ Gap M.prime.K1 ξ (a ^ 2) (2.01 * e)
  · have k := M.prime.k1_C
    --> k : M.prime.k1 (M.prime.cC ⋄ M.prime.cC) = M.prime.cVᵗ ⋄ M.prime.cV
    refine M.prime.op1.gap M.prime.inv1 ?_ (q4_le m.ha).2 m.rho (abs_le.2 ⟨by linarith, by linarith⟩) ?_ ?_ ?_ <;> rw [prime_C] at k ⊢
    --> k : M.prime.k1 (S′ ⋄ S′) = M.prime.cVᵗ ⋄ M.prime.cV
    --> ⊢ M.prime.k1 (S′ ⋄ S′) = S′ ⋄ S′ + A′ᵗ ⋄ A′ + M.prime.k1 (P′ ⋄ (N′ ⋄ V′)ᵗ + (S′ ⋄ V′ - V′ ⋄ C′) ⋄ P′ᵗ)
    · nth_rw 1 [m.i.r3]; rw [k1_add, k1_add, k3_V, add_assoc]; /-> ⊢ S′ ⋄ S′ + (M.prime.k1 (N′ ⋄ N′) + …) = S′ ⋄ S′ + (A′ᵗ ⋄ A′ + M.prime.k1 (P′ ⋄ (N′ ⋄ V′)ᵗ + (S′ ⋄ V′ - V′ ⋄ C′) ⋄ P′ᵗ)) -/ simp [k1, cA, m.i.n]
    --> k : M.prime.k1 (S′ ⋄ S′) = M.prime.cVᵗ ⋄ M.prime.cV  ⊢ 0.9999 ≤ ‖S′ ⋄ S′‖ ^ 2
    all_goals (try rw [k]); nlinarith only [h13, p, c, A]
  --> ⊢ Gap M.prime.prime.K1 (ξ * κ ^ 2) (bP e h n a b x s) (bQ e h n a b x s)
  obtain ⟨u, z, hu, hz, k⟩ := m.r5 r
  --> u z : Fam X (X × X × ι) (X × X × ι);  hu : ‖u‖ ≤ bP e h n a b x s;  hz : ‖z‖ ≤ bQ e h n a b x s
  --> k : M.prime.prime.k1 (M.prime.cV ⋄ M.prime.cVᵗ) = M.prime.cV ⋄ M.prime.cVᵗ + u + M.prime.prime.k1 z
  have C : ξ * ‖W′ ⋄ S′‖ ^ 2 ≤ ‖W′ᵗ ⋄ W′‖ ^ 2 := by
    have := real_inner_mul_inner_self_le (S′ ⋄ S′) (W′ᵗ ⋄ W′)
    --> this : ⟪S′ ⋄ S′, M.prime.cVᵗ ⋄ M.prime.cV⟫ * ⟪S′ ⋄ S′, M.prime.cVᵗ ⋄ M.prime.cV⟫ ≤ ⟪S′ ⋄ S′, S′ ⋄ S′⟫ * ⟪M.prime.cVᵗ ⋄ M.prime.cV, M.prime.cVᵗ ⋄ M.prime.cV⟫
    simp only [real_inner_self_eq_norm_sq, h13, p] at this ⊢; /-> this : ξ * ‖S′ ⋄ S′‖ ^ 2 * (ξ * ‖S′ ⋄ S′‖ ^ 2) ≤ ‖S′ ⋄ S′‖ ^ 2 * ‖M.prime.cVᵗ ⋄ M.prime.cV‖ ^ 2  ⊢ ξ * (ξ * ‖S′ ⋄ S′‖ ^ 2) ≤ ‖M.prime.cVᵗ ⋄ M.prime.cV‖ ^ 2 -/ nlinarith only [this, A]
  have := sq (M.prime.op1.le r.2.1 (le_refl ‖Γ′ + ρ′‖))
  --> this : 0 ≤ ‖M.prime.k1 (N′ ⋄ N′ + (P′ ⋄ (N′ ⋄ V′)ᵗ + (S′ ⋄ V′ - V′ ⋄ C′) ⋄ P′ᵗ))‖ ^ 2 ∧ ‖M.prime.k1 (N′ ⋄ N′ + (P′ ⋄ (N′ ⋄ V′)ᵗ + (S′ ⋄ V′ - V′ ⋄ C′) ⋄ P′ᵗ))‖ ^ 2 ≤ (1.04 * ‖N′ ⋄ N′ + (P′ ⋄ (N′ ⋄ V′)ᵗ + (S′ ⋄ V′ - V′ ⋄ C′) ⋄ P′ᵗ)‖) ^ 2
  rw [← add_sub_cancel_left (M.prime.k1 (V′ ⋄ V′ᵗ)) (k1 _ _), ← k1_add, ← m.i.r3, ← prime_C, k1_C, k3_V, norm_sub_rev, norm_sub_sq_real, prime_C] at this
  --> this : 0 ≤ ‖S′ ⋄ S′‖ ^ 2 - 2 * ⟪S′ ⋄ S′, M.prime.cVᵗ ⋄ M.prime.cV⟫ + ‖M.prime.cVᵗ ⋄ M.prime.cV‖ ^ 2 ∧ ‖S′ ⋄ S′‖ ^ 2 - 2 * ⟪S′ ⋄ S′, M.prime.cVᵗ ⋄ M.prime.cV⟫ + ‖M.prime.cVᵗ ⋄ M.prime.cV‖ ^ 2 ≤ …
  refine M.prime.prime.op1.gap M.prime.inv3 k hu hz f ?_ ?_ ?_ <;> simp only [k3_V, norm_gram, h13]
  --> ⊢ 0.9999 ≤ ‖M.prime.cVᵗ ⋄ M.prime.cV‖ ^ 2
  exacts [by linarith, by linarith, by grw [← C]; linarith; /-> ⊢ 0 ≤ ξ * κ ^ 2 -/ linarith [abs_le.1 f]]
omit r in
lemma gap (z1 : |‖V′ ⋄ C′‖ ^ 2 - 1| ≤ 1e-7) (z0 : ‖C′ ⋄ C′‖ ^ 2 = 1) (k : e ≤ 1e-4) : Gap M.K1 1.000001 1e-4 0 := by
  rw [abs_le] at z1
  --> z1 : -1e-7 ≤ ‖V′ ⋄ C′‖ ^ 2 - 1 ∧ ‖V′ ⋄ C′‖ ^ 2 - 1 ≤ 1e-7
  refine M.op1.gap (u := V′ᵗ ⋄ V′ - C′ ⋄ C′) M.inv1 ?_ (by linarith [m.r1, norm_nonneg R′]) norm_zero.le (by norm_num [abs_le]) (by linarith) ?_ ?_ <;> rw [k1_C]
  --> ⊢ V′ᵗ ⋄ V′ = C′ ⋄ C′ + (V′ᵗ ⋄ V′ - C′ ⋄ C′) + M.k1 0
  exacts [by simpa using M.k1_add 0 0, by linarith [M.Z_eq], by linarith [M.Z_eq]]
end Meas

end Mps
end E
end
end

section -- E.Per

noncomputable section
namespace E
section
open Finset Classical RealInnerProductSpace Matrix Matrix.Norms.Frobenius
variable {X ι α β γ : Type} [Fintype X] [Fintype ι] [Fintype α] [Fintype β] [Fintype γ] {A A' : Fam X α β} {B : Fam X β γ}
  {Y Y' : Fam X (X × β) γ} {Z : Fam X (X × β) α} {x y z t : ℝ} {a b : X}
def Fb (A : Fam X α β) (x : ℝ) : Prop := 0 ≤ x ∧ ∀ a, ‖sit A a‖ ≤ x
def rb (Y : Fam X (X × β) γ) (a b : X) : Matrix β γ ℝ := .of fun i k => Y (a, (b, i), k)
def bl (Y : Fam X (X × β) (X × β)) (a b c : X) : Matrix β β ℝ := .of fun i k => Y (a, (b, i), c, k)
def rm (s : Finset β) (Y : Fam X (X × β) γ) := fam fun a i k => if i.2 ∈ s then Y (a, i, k) else 0
def ip (s t : Finset β) (A B : Matrix β β ℝ) := ∑ i ∈ s, ∑ k ∈ t, A i k * B i k
def gq (A : Fam X α β) (a) := ‖sit (Aᵗ ⋄ A) a‖
def l2 (f : X → ℝ) := √(∑ a, f a ^ 2)
lemma sit_mul : sit (A ⋄ B) a = sit A a * sit B a := rfl
lemma sit_add : ‖sit (A + A') a‖ ≤ ‖sit A a‖ + ‖sit A' a‖ := norm_add_le (sit A a) (sit A' a)
@[simp] lemma sit_ft : ‖sit Aᵗ a‖ = ‖sit A a‖ := frobenius_norm_transpose (sit A a)
lemma rb_sq : ‖sit Y a‖ ^ 2 = ∑ b, ‖rb Y a b‖ ^ 2 := by simp only [fro_sq]; /-> ⊢ ∑ i, ∑ j, sit Y a i j ^ 2 = ∑ x, ∑ i, ∑ j, rb Y a x i j ^ 2 -/ exact Fintype.sum_prod_type _
lemma gq_le : gq A a ≤ ‖sit A a‖ ^ 2 := by grw [gq, sit_mul, frobenius_norm_mul, sit_ft, sq]
lemma gq_ft : gq Aᵗ a = gq A a := (sq_eq_sq₀ (norm_nonneg _) (norm_nonneg _)).1 (fro_gram (sit A a)).symm
lemma q4_l2 : q4 A = √(l2 (gq A)) := by simp [q4, l2, gq, ← sit_sq]
lemma q4_in : q4 A = √√⟪Aᵗ ⋄ A, Aᵗ ⋄ A⟫ := by simp [q4]
lemma l2_le {f g h : X → ℝ} (z : ∀ a, 0 ≤ f a) (k : ∀ a, f a ≤ g a + h a) : l2 f ≤ l2 g + l2 h := by
  have := norm_add_le (WithLp.toLp 2 g) (.toLp 2 h); simp [EuclideanSpace.norm_eq] at this
  --> this : √(∑ i, (g i + h i) ^ 2) ≤ √(∑ x, g x ^ 2) + √(∑ x, h x ^ 2)
  grw [l2, l2, l2, ← this]; gcongr; /-> a : X;  a✝ : a ∈ univ  ⊢ 0 ≤ f a -/ exacts [z _, k _]
lemma Fb.of (z : 0 ≤ x) (h : ∀ a, ‖sit A a‖ ^ 2 ≤ x ^ 2) : Fb A x := ⟨z, fun a => le_of_sq_le_sq (h a) z⟩
lemma Fb.ft (h : Fb A x) : Fb Aᵗ x := by simpa [Fb] using h
lemma Fb.add (h : Fb A x) (k : Fb A' y) {C} (e : C = A + A') : Fb C (x + y) := ⟨add_nonneg h.1 k.1, fun a => by grw [e, sit_add, h.2, k.2]⟩
lemma Fb.op (k : Fb Y y) (z : 0 ≤ x) (h : ∀ b (Z : Matrix β γ ℝ), ‖sit A b * Z‖ ≤ x * ‖Z‖) : Fb (bd A ⋄ Y) (x * y) := .of (mul_nonneg z k.1) fun a => by
  --> ⊢ ‖sit (bd A ⋄ Y) a‖ ^ 2 ≤ (x * y) ^ 2
  grw [← k.2 a, mul_pow, rb_sq, rb_sq, mul_sum]; gcongr with b
  --> b : X;  a✝ : b ∈ univ  ⊢ ‖rb (bd A ⋄ Y) a b‖ ^ 2 ≤ x ^ 2 * ‖rb Y a b‖ ^ 2
  grw [← mul_pow, ← h b]; simp only [rb, bd_ap]; /-> ⊢ ‖Matrix.of fun i k => ∑ x, A.ofLp (b, i, x) * Y.ofLp (a, (b, x), k)‖ ^ 2 ≤ ‖sit A b * Matrix.of fun i k => Y.ofLp (a, (b, i), k)‖ ^ 2 -/ rfl
lemma Fb.bd (h : Fb (A - A') x) (k : Fb Y y) : Fb (bd A ⋄ Y - bd A' ⋄ Y) (x * y) := by
  convert k.op (A := A - A') h.1 fun b Z => by grw [frobenius_norm_mul, h.2]
  --> ⊢ E.bd A ⋄ Y - E.bd A' ⋄ Y = E.bd (A - A') ⋄ Y
  rw [sub_eq_iff_eq_add, ← fam0, ← bd_add, sub_add_cancel]
lemma Fb.rm (h : Fb (Y - Y') x) (s) : Fb (rm s Y - rm s Y') x := ⟨h.1, fun a => by
  --> ⊢ ‖sit (E.rm s Y - E.rm s Y') a‖ ≤ x
  grw [← h.2 a, fro_eq, fro_eq]; gcongr 3; simp [sit, E.rm]; /-> i : X × β;  a✝¹ : i ∈ univ;  j : γ;  a✝ : j ∈ univ  ⊢ ((if i.2 ∈ s then Y.ofLp (a, i, j) else 0) - if i.2 ∈ s then Y'.ofLp (a, i, j) else 0) ^ 2 ≤ (Y.ofLp (a, i, j) - Y'.ofLp (a, i, j)) ^ 2 -/ split <;> simp [sq_nonneg]⟩
lemma Fb.q (h : Fb A x) : q4 A ≤ √√(Fintype.card X) * x := by
  grw [q4_l2, l2, sum_le_sum fun a _ => pow_le_pow_left₀ (a := gq A a) (norm_nonneg _) (gq_le.trans (by grw [h.2 a])) 2]; /-> ⊢ √√(∑ i, (x ^ 2) ^ 2) ≤ √√↑(Fintype.card X) * x -/ simp [h.1]
lemma Fb.apx (h : Fb (A - A') x) : q4 A ≤ q4 A' + √√(Fintype.card X) * x := by
  have p := h.q; have q := le_refl (q4 A'); have := (q4_le p).1
  --> p : q4 (A - A') ≤ √√↑(Fintype.card X) * x;  q : q4 A' ≤ q4 A';  this : 0 ≤ √√↑(Fintype.card X) * x
  rw [← add_sub_cancel A' A]; generalize A - A' = D at p
  --> D : Fam X α β;  p : q4 D ≤ √√↑(Fintype.card X) * x  ⊢ q4 (A' + D) ≤ q4 A' + √√↑(Fintype.card X) * x
  refine Real.sqrt_le_iff.2 ⟨add_nonneg (q4_le q).1 this, ?_⟩
  --> ⊢ ‖(A' + D)ᵗ ⋄ (A' + D)‖ ≤ (q4 A' + √√↑(Fintype.card X) * x) ^ 2
  grw [fam2, fam0, fam1, fam1, ← add_assoc, norm_add₄_le]; repeat grw [holder le_rfl le_rfl]
  --> ⊢ q4 A'ᵗ * q4 A' + q4 A'ᵗ * q4 D + q4 Dᵗ * q4 A' + q4 Dᵗ * q4 D ≤ (q4 A' + √√↑(Fintype.card X) * x) ^ 2
  simp only [q4_ft]; /-> ⊢ q4 A' * q4 A' + q4 A' * q4 D + q4 D * q4 A' + q4 D * q4 D ≤ (q4 A' + √√↑(Fintype.card X) * x) ^ 2 -/ nlinarith [q4_le q, q4_le (le_refl (q4 D))]
lemma Fb.symm (h : Fb (A - A') x) : Fb (A' - A) x := ⟨h.1, fun a => (norm_sub_rev (sit A' a) (sit A a)).trans_le (h.2 a)⟩
lemma young (p : 0 < t) (A B : Matrix α β ℝ) : ‖A‖ ^ 2 ≤ (1 + t) * ‖B‖ ^ 2 + (1 + 1 / t) * ‖A - B‖ ^ 2 := by
  grw [norm_le_insert' A B]; field_simp; /-> ⊢ (‖B‖ + ‖A - B‖) ^ 2 * t ≤ ‖B‖ ^ 2 * t * (1 + t) + ‖A - B‖ ^ 2 * (t + 1) -/ linarith [sq_nonneg (t * ‖B‖ - ‖A - B‖)]
lemma Fb.sq (h : Fb (A - A') x) (p : 0 < t) (a) : ‖sit A a‖ ^ 2 ≤ (1 + t) * ‖sit A' a‖ ^ 2 + (1 + 1 / t) * x ^ 2 := by
  grw [← h.2 a]; /-> ⊢ ‖sit A a‖ ^ 2 ≤ (1 + t) * ‖sit A' a‖ ^ 2 + (1 + 1 / t) * ‖sit (A - A') a‖ ^ 2 -/ exact young p ..
def Lev (L : ℕ → Finset β) : Prop := ∀ f : β → ℝ, ∑ i, f i = ∑ i ∈ L 0, f i + ∑ i ∈ L 1, f i
lemma rm_ap (s i k) : ((rm s Y)ᵗ ⋄ rm s Y) (a, i, k) = ∑ b, ∑ j ∈ s, Y (a, (b, j), i) * Y (a, (b, j), k) := by
  simp [fmul, ft, rm, Fintype.sum_prod_type]
lemma Lev.gram {L} (h : Lev L) (Y : Fam X (X × β) γ) : Yᵗ ⋄ Y = (rm (L 0) Y)ᵗ ⋄ rm (L 0) Y + (rm (L 1) Y)ᵗ ⋄ rm (L 1) Y := by
  ext ⟨a, i, k⟩; simp [rm_ap, ← sum_add_distrib, ← h _]; /-> a : X;  i k : γ  ⊢ (Yᵗ ⋄ Y).ofLp (a, i, k) = ∑ x, ∑ x_1, Y.ofLp (a, (x, x_1), i) * Y.ofLp (a, (x, x_1), k) -/ exact Fintype.sum_prod_type _
lemma in_bl (U V : Fam X (X × β) _) : ⟪U, V⟫ = ∑ a, ∑ e, ∑ f, ip univ univ (bl U a e f) (bl V a e f) := by
  simp only [fam_in, Fintype.sum_prod_type]; sums 0 1 3; /-> x✝⁵ : X;  x✝⁴ : x✝⁵ ∈ univ;  x✝³ : X;  x✝² : x✝³ ∈ univ;  x✝¹ : X;  x✝ : x✝¹ ∈ univ  ⊢ ∑ x, ∑ y, U.ofLp (x✝⁵, (x✝³, x), x✝¹, y) * V.ofLp (x✝⁵, (x✝³, x), x✝¹, y) = ip univ univ (bl U x✝⁵ x✝³ x✝¹) (bl V x✝⁵ x✝³ x✝¹) -/ rfl
lemma rm_q4 (s) : q4 (rm s Y) = √√(∑ a, ∑ e, ∑ f, ip s s (bl (Y ⋄ Yᵗ) a e f) (bl (Y ⋄ Yᵗ) a e f)) := by
  rw [← q4_ft, q4_in, in_bl]; refine congrArg (√√·) ?_; sums 0 1 2; /-> x✝⁵ : X;  x✝⁴ : x✝⁵ ∈ univ;  x✝³ : X;  x✝² : x✝³ ∈ univ;  x✝¹ : X;  x✝ : x✝¹ ∈ univ  ⊢ ip univ univ (bl ((rm s Y)ᵗᵗ ⋄ (rm s Y)ᵗ) x✝⁵ x✝³ x✝¹) (bl ((rm s Y)ᵗᵗ ⋄ (rm s Y)ᵗ) x✝⁵ x✝³ x✝¹) = ip s s (bl (Y ⋄ Yᵗ) x✝⁵ x✝³ x✝¹) (bl (Y ⋄ Yᵗ) x✝⁵ x✝³ x✝¹) -/ simp +contextual [ip, bl, fmul, ft, rm]
lemma rm_sq (s) : ‖sit (rm s Y) a‖ ^ 2 = ∑ e, ∑ i ∈ s, bl (Y ⋄ Yᵗ) a e e i i := by
  rw [fro_sq]; /-> ⊢ ∑ i, ∑ j, sit (rm s Y) a i j ^ 2 = ∑ e, ∑ i ∈ s, bl (Y ⋄ Yᵗ) a e e i i -/ simp [sit, bl, fmul, ft, rm, Fintype.sum_prod_type, sq]
lemma Iso.sit (h : Iso A) : ‖sit (A ⋄ B) a‖ ≤ 1.005 * ‖sit B a‖ := by
  have := Iso.l (A := fam fun _ : Unit => E.sit A a) (B := fam fun _ => E.sit B a) (fun _ => h a) le_rfl
  --> this : ‖(fam fun x => E.sit A a) ⋄ fam fun x => E.sit B a‖ ≤ 1.005 * ‖fam fun x => E.sit B a‖
  simp only [EuclideanSpace.norm_eq, Fintype.sum_prod_type, Fintype.sum_unique, Real.norm_eq_abs, sq_abs] at this; /-> this : √(∑ x, ∑ y, ((fam fun x => E.sit A a) ⋄ fam fun x => E.sit B a).ofLp (default, x, y) ^ 2) ≤ 1.005 * √(∑ x, ∑ y, (fam fun x => E.sit B a).ofLp (default, x, y) ^ 2) -/ rwa [fro_eq, fro_eq]

variable [MulAction G X] (W : Face X)
def Face.mg (Y : Fam X (X × β) γ) (o : ℕ) (a) := ∑ b, ∑ c, ∑ e, W.w a b c e * (W.w a b c e * ‖rb Y (if o = 6 then b else e) (if o = 6 then e else b)‖ ^ 2)
def Face.kk (Y : Fam X (X × β) γ) (a c) := ‖Matrix.of fun (x : X × γ) y => W.w a x.1 c y.1 * Y (x.1, y, x.2)‖
lemma kk_eq (a) : ∑ c, W.kk Y a c ^ 2 = W.mg Y 6 a ∧ ∑ c, W.kk Y c a ^ 2 = W.mg Y 7 a := by
  simp [Face.kk, Face.mg, fro_sq, Fintype.sum_prod_type, rb, mul_sum]; constructor
  --> ⊢ ∑ c, ∑ x, ∑ x_1, ∑ x_2, ∑ x_3, (W.w a x c x_2 * Y.ofLp (x, (x_2, x_3), x_1)) ^ 2 = ∑ x, ∑ x_1, ∑ x_2, ∑ x_3, ∑ i, W.w a x x_1 x_2 * (W.w a x x_1 x_2 * Y.ofLp (x, (x_2, x_3), i) ^ 2)
  · sums 1 0 3 4 2; /-> x✝⁸ : x✝⁹ ∈ univ;  x✝⁶ : x✝⁷ ∈ univ;  x✝⁴ : x✝⁵ ∈ univ;  x✝³ : β;  x✝² : x✝³ ∈ univ;  x✝¹ : γ;  x✝ : x✝¹ ∈ univ  ⊢ (W.w a x✝⁹ x✝⁷ x✝⁵ * Y.ofLp (x✝⁹, (x✝⁵, x✝³), x✝¹)) ^ 2 = W.w a x✝⁹ x✝⁷ x✝⁵ * (W.w a x✝⁹ x✝⁷ x✝⁵ * Y.ofLp (x✝⁹, (x✝⁵, x✝³), x✝¹) ^ 2) -/ ring
  --> ⊢ ∑ c, ∑ x, ∑ x_1, ∑ x_2, ∑ x_3, (W.w c x a x_2 * Y.ofLp (x, (x_2, x_3), x_1)) ^ 2 = ∑ x, ∑ x_1, ∑ x_2, ∑ x_3, ∑ i, W.w a x x_1 x_2 * (W.w a x x_1 x_2 * Y.ofLp (x_2, (x, x_3), i) ^ 2)
  · sums 3 0 1 4 2; rw [W.fl]; /-> x✝⁸ : x✝⁹ ∈ univ;  x✝⁶ : x✝⁷ ∈ univ;  x✝⁴ : x✝⁵ ∈ univ;  x✝³ : β;  x✝² : x✝³ ∈ univ;  x✝¹ : γ;  x✝ : x✝¹ ∈ univ  ⊢ (W.w a x✝⁹ x✝⁷ x✝⁵ * Y.ofLp (x✝⁵, (x✝⁹, x✝³), x✝¹)) ^ 2 = W.w a x✝⁹ x✝⁷ x✝⁵ * (W.w a x✝⁹ x✝⁷ x✝⁵ * Y.ofLp (x✝⁵, (x✝⁹, x✝³), x✝¹) ^ 2) -/ ring
lemma pl_le (a) : ‖sit (W.pl Y Z) a‖ ^ 2 ≤ ∑ c, W.kk Y a c ^ 2 * gq Z c := by
  refine le_of_eq_of_le ?_ (sum_le_sum fun c _ => fro_op _ (sit Z c))
  --> ⊢ ‖sit (W.pl Y Z) a‖ ^ 2 = ∑ i, ‖(of fun x y => W.w a x.1 i y.1 * Y.ofLp (x.1, y, x.2)) * sit Z i‖ ^ 2
  simp only [fro_sq]; rw [sum_comm, Fintype.sum_prod_type]; sums 0 2 1; /-> x✝⁴ : x✝⁵ ∈ univ;  x✝³ : X × γ;  x✝² : x✝³ ∈ univ;  x✝¹ : α;  x✝ : x✝¹ ∈ univ  ⊢ sit (W.pl Y Z) a x✝³ (x✝⁵, x✝¹) ^ 2 = ((of fun x y => W.w a x.1 x✝⁵ y.1 * Y.ofLp (x.1, y, x.2)) * sit Z x✝⁵) x✝³ x✝¹ ^ 2 -/ simp [sit, Face.pl, mul_apply, Fintype.sum_prod_type, mul_assoc]
lemma pl_sq : ‖sit (W.pl Y Z) a‖ ^ 2 = ∑ b, ∑ c, ∑ e, W.w a b c e * ∑ f, W.w a b c f * ip univ univ (bl (Y ⋄ Yᵗ) b e f) (bl (Z ⋄ Zᵗ) c e f) := by
  simp only [fro_sq, Fintype.sum_prod_type]; sums 0 2
  --> x✝² : x✝³ ∈ univ;  x✝ : x✝¹ ∈ univ
  --> ⊢ ∑ x, ∑ y, sit (W.pl Y Z) a (x✝³, x) (x✝¹, y) ^ 2 = ∑ e, W.w a x✝³ x✝¹ e * ∑ f, W.w a x✝³ x✝¹ f * ip univ univ (bl (Y ⋄ Yᵗ) x✝³ e f) (bl (Z ⋄ Zᵗ) x✝¹ e f)
  simp only [sit, Face.pl, ip, bl, fmul, ft, of_apply, fam_ap, sq]; simp only [↓sum_mul]; simp only [↓mul_sum, mul_sum]; sums 2 4 3 5 0 1; ring
variable {W} {w : ℝ} (hw : 0 ≤ w ∧ ∀ a b c e, W.w a b c e ≤ w)
include hw in
lemma Fb.mg (h : Fb Y y) (o a) : W.mg Y o a ≤ (Fintype.card X * w * y) ^ 2 := by
  trans ∑ c : X, ∑ b, w * (w * ‖sit Y b‖ ^ 2); swap; have := hw.1; grw [h.2]; simp; /-> this : 0 ≤ w  ⊢ ↑(Fintype.card X) * (↑(Fintype.card X) * (w * (w * y ^ 2))) ≤ (↑(Fintype.card X) * w * y) ^ 2 -/ linarith
  --> ⊢ W.mg Y o a ≤ ∑ c, ∑ b, w * (w * ‖sit Y b‖ ^ 2)
  simp only [rb_sq, mul_sum]; rw [Face.mg, sum_comm]; gcongr 1; split_ifs; swap; rw [sum_comm]
  --> h : Fb Y y✝;  y : X;  a✝ : y ∈ univ;  h✝ : ¬o = 6
  --> ⊢ ∑ y_1, ∑ x, W.w a x y y_1 * (W.w a x y y_1 * ‖rb Y y_1 x‖ ^ 2) ≤ ∑ x, ∑ i, w * (w * ‖rb Y x i‖ ^ 2)
  all_goals simp only [← mul_assoc, ← _root_.sq]; gcongr; exacts [W.nn .., hw.2 ..]
include hw in
lemma Fb.pl (h : Fb Y y) (k : Fb Z z) : Fb (W.pl Y Z) (Fintype.card X * w * y * z) := .of (by have := hw.1; have := h.1; have := k.1; positivity) fun a => by
  --> ⊢ ‖sit (W.pl Y Z) a‖ ^ 2 ≤ (↑(Fintype.card X) * w * y * z) ^ 2
  grw [pl_le, gq_le, k.2, ← sum_mul, (kk_eq W a).1, h.mg hw, ← mul_pow]

def Eqv (σ : Equiv.Perm X) (p : X → Equiv.Perm α) (q : X → Equiv.Perm β) (A : Fam X α β) : Prop := ∀ a i k, A (σ a, p a i, q a k) = A (a, i, k)
variable {σ : Equiv.Perm X} {p : X → Equiv.Perm α} {q : X → Equiv.Perm β} {r : X → Equiv.Perm γ}
local notation:max "⇈" p:max => fun _ => Equiv.prodShear σ p
lemma Eqv.mul (h : Eqv σ p q A) (k : Eqv σ q r B) : Eqv σ p r (A ⋄ B) := fun a _ _ => (Fintype.sum_equiv (q a) _ _ fun _ => by rw [h, k]).symm
lemma Eqv.ft (h : Eqv σ p q A) : Eqv σ q p Aᵗ := fun _ _ _ => h _ _ _
lemma Eqv.bd (h : Eqv σ p q A) : Eqv σ ⇈p ⇈q (bd A) := by simp +contextual [Eqv, E.bd, h _ _ _]
lemma Eqv.rm (h : Eqv σ ⇈q r Y) {s} (k : ∀ a i, q a i ∈ s ↔ i ∈ s) : Eqv σ ⇈q r (rm s Y) := fun _ _ _ => if_congr (k ..) (h _ _ _) rfl
lemma Eqv.pl (h : Eqv σ ⇈q r Y) (k : Eqv σ ⇈q p Z) (w : ∀ a b c e, W.w (σ a) (σ b) (σ c) (σ e) = W.w a b c e) : Eqv σ ⇈r ⇈p (W.pl Y Z) :=
  fun _ _ _ => (Fintype.sum_equiv σ _ _ fun e => Fintype.sum_equiv (q e) _ _ fun _ => by rw [← h, ← k, ← w]; rfl).symm
lemma fro_eqv {A B : Matrix α β ℝ} (p : Equiv.Perm α) (q : Equiv.Perm β) (h : ∀ i k, B (p i) (q k) = A i k) : ‖A‖ ^ 2 = ‖B‖ ^ 2 := by
  simp only [fro_sq]; /-> ⊢ ∑ i, ∑ j, A i j ^ 2 = ∑ i, ∑ j, B i j ^ 2 -/ exact Fintype.sum_equiv p _ _ fun _ => Fintype.sum_equiv q _ _ (by simp [h])
namespace Mps
variable (M : Mps X ι) (L : ℕ → Finset ι) (N H : Fam X (X × ι) (X × ι))
def AB (r : ℕ) := rm (L (r % 2)) (bd (rm (L (r / 2)) N) ⋄ M.prime.cF)ᵗ
def Qs (o : ℕ) (a) := if o = 4 then ∑ r ∈ range 3, ‖sit (M.AB L N r) a‖ ^ 2 else if o = 5 then ‖sit (M.pl H Nᵗ) a‖ ^ 2 else M.mg H o a
variable {M L N} {J K : Fam X ι ι}
lemma gq_A (l : Lev L) : gq (bd N ⋄ M.prime.cF) a ≤ M.Qs L N H 4 a + gq (M.AB L N 3) a := by
  have k {α β : Type} [Fintype α] [Fintype β] {A B C : Fam X α β} (e : Aᵗ ⋄ A = Bᵗ ⋄ B + Cᵗ ⋄ C) : gq Aᵗ a ≤ gq B a + gq C a := by rw [gq_ft, gq, e]; /-> ⊢ ‖sit (Bᵗ ⋄ B + Cᵗ ⋄ C) a‖ ≤ gq B a + gq C a -/ exact sit_add
  have := k (A := bd N ⋄ M.prime.cF) (B := bd (rm (L 0) N) ⋄ M.prime.cF) (C := bd (rm (L 1) N) ⋄ M.prime.cF) (by simpa [k1] using congrArg M.prime.k1 (l.gram N))
  --> this : gq (bd N ⋄ M.prime.cF)ᵗ a ≤ gq (bd (rm (L 0) N) ⋄ M.prime.cF) a + gq (bd (rm (L 1) N) ⋄ M.prime.cF) a
  have p (h) := k (l.gram (bd (rm (L h) N) ⋄ M.prime.cF)ᵗ)
  --> p : ∀ (h : ℕ), gq (bd (rm (L h) N) ⋄ M.prime.cF)ᵗᵗ a ≤ gq (rm (L 0) (bd (rm (L h) N) ⋄ M.prime.cF)ᵗ) a + gq (rm (L 1) (bd (rm (L h) N) ⋄ M.prime.cF)ᵗ) a
  grw [Qs, if_pos rfl, ← gq_le]; simp [sum_range_succ, AB, -ft_mul, gq_ft] at this p ⊢; /-> this : gq (bd N ⋄ M.prime.cF) a ≤ gq (bd (rm (L 0) N) ⋄ M.prime.cF) a + gq (bd (rm (L 1) N) ⋄ M.prime.cF) a;  p : ∀ (h : ℕ), gq (bd (rm (L h) N) ⋄ M.prime.cF) a ≤ …  ⊢ gq (bd N ⋄ M.prime.cF) a ≤ gq (rm (L 0) (bd (rm (L 0) N) ⋄ M.prime.cF)ᵗ) a + gq (rm (L 1) (bd (rm (L 0) N) ⋄ M.prime.cF)ᵗ) a + gq (rm (L 0) (bd (rm (L 1) N) ⋄ M.prime.cF)ᵗ) a + gq (rm (L 1) (bd (rm (L 1) N) ⋄ M.prime.cF)ᵗ) a -/ linarith [p 0, p 1]
lemma AB_apx {N'} (h : Fb (N' - N) x) (k : Fb M.prime.cF y) (r) : Fb (M.AB L N' r - M.AB L N r) (x * y) := .rm (by rw [← fam6]; exact ((h.rm _).bd k).ft) _
lemma Qs_eqv {p} (w : ∀ a b c e, M.w (σ a) (σ b) (σ c) (σ e) = M.w a b c e) (f : Eqv σ ⇈p p M.cF) (c : Eqv σ p p M.cC) (j : Eqv σ p p J)
    (l : ∀ h a i, p a i ∈ L h ↔ i ∈ L h) (o a) : M.Qs L (M.cN J) (M.cG J) o a = M.Qs L (M.cN J) (M.cG J) o (σ a) := by
  have v := c.bd.mul f
  --> v : Eqv σ (fun x => Equiv.prodShear σ p) p (bd M.cC ⋄ M.cF)
  have g : Eqv σ ⇈p ⇈p (M.cG J) := fun a i k => congrArg₂ (· - ·) (j.bd.mul (f.pl v w) a i k) (f.mul (v.mul j).ft a i k)
  have t : Eqv σ ⇈⇈p ⇈p M.prime.cF := fun a i k => congrArg₂ (· * ·) (w ..) (f _ _ _)
  unfold Qs; split_ifs
  --> h✝ : o = 4
  --> ⊢ ∑ r ∈ range 3, ‖sit (M.AB L (M.cN J) r) a‖ ^ 2 = ∑ r ∈ range 3, ‖sit (M.AB L (M.cN J) r) (σ a)‖ ^ 2
  · exact sum_congr rfl fun r _ => fro_eqv _ _ ((((c.bd.mul g).rm (l _)).bd.mul t).ft.rm (l _) a)
  --> h✝¹ : ¬o = 4;  h✝ : o = 5
  --> ⊢ ‖sit (M.pl (M.cG J) (M.cN J)ᵗ) a‖ ^ 2 = ‖sit (M.pl (M.cG J) (M.cN J)ᵗ) (σ a)‖ ^ 2
  · exact fro_eqv _ _ (g.pl (c.bd.mul g).ft w a)
  --> h✝¹ : ¬o = 4;  h✝ : ¬o = 5  ⊢ M.mg (M.cG J) o a = M.mg (M.cG J) o (σ a)
  iterate 3 refine Fintype.sum_equiv σ _ _ fun _ => ?_
  --> ⊢ M.w a x✝² x✝¹ x✝ * (M.w a x✝² x✝¹ x✝ * ‖rb (M.cG J) (if o = 6 then x✝² else x✝) (if o = 6 then x✝ else x✝²)‖ ^ 2) = M.w (σ a) (σ x✝²) (σ x✝¹) (σ x✝) * (M.w (σ a) (σ x✝²) (σ x✝¹) (σ x✝) * ‖rb (M.cG J) (if o = 6 then σ x✝² else σ x✝) (if o = 6 then σ x✝ else σ x✝²)‖ ^ 2)
  rw [w]; congr 2; /-> ⊢ ‖rb (M.cG J) (if o = 6 then x✝² else x✝) (if o = 6 then x✝ else x✝²)‖ ^ 2 = ‖rb (M.cG J) (if o = 6 then σ x✝² else σ x✝) (if o = 6 then σ x✝ else σ x✝²)‖ ^ 2 -/ split <;> exact fro_eqv (p _) (σ.prodShear p) fun i => g _ (_, i)
variable (i : M.Inv J) {e n c : ℝ} (hj : ∀ {γ : Type} [Fintype γ] b (Z : Matrix ι γ ℝ), ‖sit J b * Z‖ ≤ c * ‖Z‖) (c0 : 0 ≤ c)




include i
lemma X_apx (h : Fb (M.cN J - N) e) (k : Fb M.prime.cF y) (p : q4 N ≤ n) (q : q4 (M.cA J) ≤ x) :
    ‖M.cA J ⋄ M.cN J‖ ≤ √⟪Nᵗ ⋄ N, M.prime.k1 (Nᵗ ⋄ N)⟫ + √√(Fintype.card X) * e * (y * n + x) := by
  have : ⟪Nᵗ ⋄ N, M.prime.k1 (Nᵗ ⋄ N)⟫ = ‖bd N ⋄ M.prime.cF ⋄ Nᵗ‖ ^ 2 := by rw [sq_mul]; /-> ⊢ ⟪Nᵗ ⋄ N, M.prime.k1 (Nᵗ ⋄ N)⟫ = ⟪Nᵗ ⋄ Nᵗᵗ, (bd N ⋄ M.prime.cF)ᵗ ⋄ (bd N ⋄ M.prime.cF)⟫ -/ simp [k1]
  have t := norm_add_le_of_le (holder (h.bd k).q ((q4_ft _).trans_le p)) (holder q h.ft.q)
  --> t : ‖(bd (M.cN J) ⋄ M.prime.cF - bd N ⋄ M.prime.cF) ⋄ Nᵗ + M.cA J ⋄ (M.cN J - N)ᵗ‖ ≤ √√↑(Fintype.card X) * (e * y) * n + x * (√√↑(Fintype.card X) * e)
  grw [this, norm_le_insert' _ (bd N ⋄ M.prime.cF ⋄ Nᵗ)]; simp [cA, i.n] at t ⊢; /-> t : ‖bd (M.cN J) ⋄ (M.prime.cF ⋄ M.cN J) - bd N ⋄ (M.prime.cF ⋄ Nᵗ)‖ ≤ …  ⊢ ‖bd (M.cN J) ⋄ (M.prime.cF ⋄ M.cN J) - bd N ⋄ (M.prime.cF ⋄ Nᵗ)‖ ≤ √√↑(Fintype.card X) * e * (y * n + x) -/ linarith
include hj c0
lemma Qs_apx (hw : 0 ≤ w ∧ ∀ a b c e, M.w a b c e ≤ w) (h : Fb (M.cN J - N) e) (k : Fb M.prime.cF y) (hn : Fb N n) (d : Fb (J - K) (c * 0.000001)) (p : 0 < t) (o a) :
    M.Qs L (M.cN J) (M.cG J) o a ≤ (1 + t) * M.Qs L N (bd K ⋄ Nᵗ) o a + (1 + 1 / t) * Numerics.dQ o e n c (Fintype.card X * w) y := by
  have g : M.cG J = bd J ⋄ (M.cN J)ᵗ := by rw [i.n]; /-> ⊢ M.cG J = bd J ⋄ M.cN J -/ exact (i.l _).1.symm
  have u := (h.ft.op c0 hj).add (d.bd hn.ft) (C := M.cG J - bd K ⋄ Nᵗ) (by simp [g])
  --> u : Fb (M.cG J - bd K ⋄ Nᵗ) (c * e + c * 1e-6 * n)
  have v := g ▸ (h.add hn (sub_add_cancel ..).symm).ft.op c0 hj
  --> v : Fb (M.cG J) (c * (e + n))
  unfold Qs Numerics.dQ; split_ifs
  --> h✝ : o = 4
  --> ⊢ ∑ r ∈ range 3, ‖sit (M.AB L (M.cN J) r) a‖ ^ 2 ≤ (1 + t) * ∑ r ∈ range 3, ‖sit (M.AB L N r) a‖ ^ 2 + (1 + 1 / t) * (3 * (e * y) ^ 2)
  · grw [(AB_apx h k _).sq p]; simp [sum_range_succ]; /-> ⊢ (1 + t) * ‖sit (M.AB L N 0) a‖ ^ 2 + (1 + t⁻¹) * (e * y) ^ 2 + ((1 + t) * ‖sit (M.AB L N 1) a‖ ^ 2 + (1 + t⁻¹) * (e * y) ^ 2) + ((1 + t) * ‖sit (M.AB L N 2) a‖ ^ 2 + (1 + t⁻¹) * (e * y) ^ 2) ≤ (1 + t) * (‖sit (M.AB L N 0) a‖ ^ 2 + ‖sit (M.AB L N 1) a‖ ^ 2 + ‖sit (M.AB L N 2) a‖ ^ 2) + (1 + t⁻¹) * (3 * (e * y) ^ 2) -/ linarith
  --> h✝¹ : ¬o = 4;  h✝ : o = 5
  --> ⊢ ‖sit (M.pl (M.cG J) (M.cN J)ᵗ) a‖ ^ 2 ≤ (1 + t) * ‖sit (M.pl (bd K ⋄ Nᵗ) Nᵗ) a‖ ^ 2 + (1 + 1 / t) * (↑(Fintype.card X) * w * (c * e + c * 1e-6 * n) * n + ↑(Fintype.card X) * w * (c * (e + n)) * e) ^ 2
  · refine ((u.pl hw hn.ft).add (v.pl hw h.ft) ?_).sq p a
    --> ⊢ M.pl (M.cG J) (M.cN J)ᵗ - M.pl (bd K ⋄ Nᵗ) Nᵗ = M.pl (M.cG J - bd K ⋄ Nᵗ) Nᵗ + M.pl (M.cG J) (M.cN J - N)ᵗ
    ext ⟨a, i, k⟩; simp [Face.pl, ← sum_sub_distrib, ← sum_add_distrib]; sums 0 1; /-> i k : X × X × ι;  x✝² : x✝³ ∈ univ;  x✝¹ : ι;  x✝ : x✝¹ ∈ univ  ⊢ (long) -/ ring
  --> h✝¹ : ¬o = 4;  h✝ : ¬o = 5
  --> ⊢ M.mg (M.cG J) o a ≤ (1 + t) * M.mg (bd K ⋄ Nᵗ) o a + (1 + 1 / t) * (↑(Fintype.card X) * w * (c * e + c * 1e-6 * n)) ^ 2
  grw [← u.mg hw o a]; simp only [Face.mg, mul_sum, ← sum_add_distrib]; gcongr 3 with b _ c _ f
  --> hj : ∀ {γ : Type} [inst : Fintype γ] (b : X) (Z : Matrix ι γ ℝ), ‖sit J b * Z‖ ≤ c✝ * ‖Z‖
  --> c0 : 0 ≤ c✝;  d : Fb (J - K) (c✝ * 1e-6);  u : Fb (M.cG J - bd K ⋄ Nᵗ) (c✝ * e + c✝ * 1e-6 * n)
  --> v : Fb (M.cG J) (c✝ * (e + n));  b : X;  a✝² : b ∈ univ;  c : X;  a✝¹ : c ∈ univ;  f : X
  --> a✝ : f ∈ univ
  --> ⊢ M.w a b c f * (M.w a b c f * ‖rb (M.cG J) (if o = 6 then b else f) (if o = 6 then f else b)‖ ^ 2) ≤ (1 + t) * (M.w a b c f * (M.w a b c f * ‖rb (bd K ⋄ Nᵗ) (if o = 6 then b else f) (if o = 6 then f else b)‖ ^ 2)) + (1 + 1 / t) * (M.w a b c f * (M.w a b c f * ‖rb (M.cG J - bd K ⋄ Nᵗ) (if o = 6 then b else f) (if o = 6 then f else b)‖ ^ 2))
  have := M.nn a b c f; grw [young p _ (rb (bd K ⋄ Nᵗ) _ _), show ∀ (Y Z : Fam X (X × ι) (X × ι)) a b, rb Y a b - rb Z a b = rb (Y - Z) a b from fun _ _ _ _ => rfl]; /-> this : 0 ≤ M.w a b c f  ⊢ M.w a b c f * (M.w a b c f * ((1 + t) * … + (1 + 1 / t) * …)) ≤ (1 + t) * (M.w a b c f * (M.w a b c f * ‖rb (bd K ⋄ Nᵗ) (if o = 6 then b else f) (if o = 6 then f else b)‖ ^ 2)) + (1 + 1 / t) * (M.w a b c f * (M.w a b c f * ‖rb (M.cG J - bd K ⋄ Nᵗ) (if o = 6 then b else f) (if o = 6 then f else b)‖ ^ 2)) -/ linarith
lemma H_le (p : Iso (M.cP J)) {f : X → ℝ} (h : ∀ a, ‖sit (M.cS ⋄ M.cV - M.cV ⋄ M.cC) a‖ + 1.005 * ‖sit (M.cVᵗ ⋄ M.cV - M.cC ⋄ M.cC) a‖ ≤ f a) :
    q4 (M.cN J ⋄ M.cP J) ≤ √√(∑ a, ((c * f a) ^ 2) ^ 2) := by
  have : M.cN J ⋄ M.cV = M.cS ⋄ M.cV - M.cV ⋄ M.cC - M.cP J ⋄ (M.cVᵗ ⋄ M.cV - M.cC ⋄ M.cC) := by rw [← i.s', fam5, ← fassoc _ M.cC, i.r]; /-> ⊢ M.cN J ⋄ M.cV = (M.cN J + M.cP J ⋄ M.cVᵗ) ⋄ M.cV - M.cV ⋄ M.cC - (M.cP J ⋄ (M.cVᵗ ⋄ M.cV) - M.cV ⋄ M.cC) -/ simp
  rw [← q4_ft, q4_l2]; refine Real.sqrt_le_sqrt (Real.sqrt_le_sqrt (sum_le_sum fun a _ => pow_le_pow_left₀ (norm_nonneg _) (gq_le.trans ?_) 2))
  --> a : X;  x✝ : a ∈ univ  ⊢ ‖sit (M.cN J ⋄ M.cP J)ᵗ a‖ ^ 2 ≤ (c * f a) ^ 2
  rw [cP, ← fassoc, ft_mul, i.t, sit_mul, this]; grw [hj, sit_ft, ← h a, ← p.sit, ← norm_sub_le]; /-> ⊢ (c * ‖sit (M.cS ⋄ M.cV - M.cV ⋄ M.cC - M.cP J ⋄ (M.cVᵗ ⋄ M.cV - M.cC ⋄ M.cC)) a‖) ^ 2 ≤ (c * ‖sit (M.cS ⋄ M.cV - M.cV ⋄ M.cC) a - sit (M.cP J ⋄ (M.cVᵗ ⋄ M.cV - M.cC ⋄ M.cC)) a‖) ^ 2 -/ rfl
omit i hj c0
variable (M) (s c : ℝ) {u : ℝ} (h : 0 < u)
lemma scale_ap (a : X) (i k : ι) : let N := M.scale s c h
    (N.cC ⋄ N.cC) (a, i, k) = c ^ 2 * M.Q a i k ∧ (N.cVᵗ ⋄ N.cV) (a, i, k) = c ^ 2 * (s ^ 2 * M.H a i k) ∧
    ∀ b, (N.cV ⋄ N.cC) (a, (b, i), k) = c ^ 2 * (s * M.Y b a i k) ∧ (N.cS ⋄ N.cV) (a, (b, i), k) = c ^ 2 * (s ^ 3 / u * M.R b a i k) := by
  simp [fmul, ft, cV_ap, cS_ap, Fintype.sum_prod_type, ← mul_apply, show ∀ (N : Mps X ι) a i k, N.cC (a, i, k) = N.C a i k from fun _ _ _ _ => rfl]
  --> ⊢ ((M.scale s c h).C a * (M.scale s c h).C a) i k = c ^ 2 * M.Q a i k ∧ ∑ x, ∑ x_1, (M.scale s c h).V x a x_1 i * (M.scale s c h).V x a x_1 k = c ^ 2 * (s ^ 2 * M.H a i k) ∧ ∀ (b : X), ((M.scale s c h).V b a * (M.scale s c h).C a) i k = c ^ 2 * (s * M.Y b a i k) ∧ ∑ x, ((M.scale s c h).S a b x * (M.scale s c h).V x a) i k = c ^ 2 * (s ^ 3 / u * M.R b a i k)
  refine ⟨?_, .trans (?_ : _ = (M.scale s c h).H a i k) ?_, fun b => ⟨?_, ?_⟩⟩; swap; /-> ⊢ ∑ x, ∑ x_1, (M.scale s c h).V x a x_1 i * (M.scale s c h).V x a x_1 k = (M.scale s c h).H a i k -/ (rw [Mps.H, Matrix.sum_apply]; /-> ⊢ … = ∑ c_1, (((M.scale s c h).V c_1 a)ᵀ * (M.scale s c h).V c_1 a) i k -/ rfl)
  --> ⊢ ((M.scale s c h).C a * (M.scale s c h).C a) i k = c ^ 2 * M.Q a i k
  all_goals simp [scale, Q, Mps.H, V, Mps.Y, R, S, Matrix.sum_apply, sum_mul, Finset.mul_sum]; (repeat sums 0); ring
variable [DecidableEq ι] (c1 : c ≠ 0) (d : ∀ a, (M.C a).det ≠ 0)
def cI := fam fun a => c⁻¹ • (M.C a)⁻¹
include c1 d
lemma cI_mul (a) : sit (M.cI c) a * sit (M.scale s c h).cC a = 1 := by change c⁻¹ • (M.C a)⁻¹ * c • M.C a = 1; simp [c1, d]
lemma scale_inv : (M.scale s c h).Inv (M.cI c) := by
  have k := M.cI_mul s c h c1 d
  --> k : ∀ (a : X), sit (M.cI c) a * sit (M.scale s c h).cC a = 1
  have l {A B : Fam X ι ι} (k : ∀ a, sit A a * sit B a = 1) : A ⋄ B = fam fun _ => (1 : Matrix ι ι ℝ) := congrArg fam (funext k)
  --> l : ∀ {A B : Fam X ι ι}, (∀ (a : X), sit A a * sit B a = 1) → A ⋄ B = fam fun x => 1
  refine ⟨congrArg fam (funext fun a => (?_ : (c⁻¹ • (M.C a)⁻¹)ᵀ = _)), fun Z => ?_, ?_⟩
  --> a : X  ⊢ (c⁻¹ • (M.C a)⁻¹)ᵀ = c⁻¹ • (M.C a)⁻¹
  · simp [transpose_nonsing_inv, C_t]
  --> Z : Fam X (X × ι) β✝
  --> ⊢ bd (M.cI c) ⋄ (bd (M.scale s c h).cC ⋄ Z) = Z ∧ bd (M.scale s c h).cC ⋄ (bd (M.cI c) ⋄ Z) = Z
  · simp only [← fassoc, ← bd_mul, l k, l fun a => mul_eq_one_comm.1 (k a), and_self]; ext ⟨a, ⟨b, i⟩, k⟩; /-> a : X;  k : β✝;  b : X;  i : ι  ⊢ (bd (fam fun x => 1) ⋄ Z).ofLp (a, (b, i), k) = Z.ofLp (a, (b, i), k) -/ simp [fam, one_apply]
  --> ⊢ (M.scale s c h).cP (M.cI c) ⋄ (M.scale s c h).cC = (M.scale s c h).cV
  · rw [cP, fassoc, l k]; ext; /-> i✝ : X × (X × ι) × ι  ⊢ ((M.scale s c h).cV ⋄ fam fun x => 1).ofLp i✝ = (M.scale s c h).cV.ofLp i✝ -/ simp [fmul, fam, one_apply]
lemma scale_N (a b e : X) (i k : ι) : (M.scale s c h).cN (M.cI c) (a, (b, i), e, k) =
    s ^ 2 / u * c * (M.S a b e i k - u * (M.V b a * (M.C a)⁻¹ * (M.V e a)ᵀ) i k) := by
  rw [eq_sub_of_add_eq (M.scale_inv s c h c1 d).s']; let N := M.scale s c h
  --> ⊢ ((M.scale s c h).cS - (M.scale s c h).cP (M.cI c) ⋄ (M.scale s c h).cVᵗ).ofLp (a, (b, i), e, k) = …
  trans N.S a b e i k - (N.V b a * c⁻¹ • (M.C a)⁻¹ * (N.V e a)ᵀ) i k
  --> ⊢ … = N.S a b e i k - (N.V b a * c⁻¹ • (M.C a)⁻¹ * (N.V e a)ᵀ) i k
  · simp only [PiLp.sub_apply, cP, fmul, ft, fam_ap, cV_ap, cS_ap]; /-> ⊢ (M.scale s c h).S a b e i k - ∑ x, (∑ x_1, (M.scale s c h).V b a i x_1 * (M.cI c).ofLp (a, x_1, x)) * (M.scale s c h).V e a k x = … -/ rfl
  --> ⊢ N.S a b e i k - (N.V b a * c⁻¹ • (M.C a)⁻¹ * (N.V e a)ᵀ) i k = …
  simp [N, scale, S, V, Matrix.sum_apply, mul_sub, mul_sum]; congr 1; sums 0; /-> x✝ : x✝¹ ∈ univ  ⊢ M.w a b e x✝¹ / u * (s * (c * (s * (M.F b x✝¹ * (M.C x✝¹ * M.F x✝¹ e)) i k))) = s ^ 2 / u * c * (M.w a b e x✝¹ * (M.F b x✝¹ * (M.C x✝¹ * M.F x✝¹ e)) i k) -/ all_goals field
end Mps
lemma psd_fin {n m} (h : Numerics.psd n m) (z : Fin n → ℝ) : 0 ≤ ∑ i, ∑ k, z i * z k * m i k := by
  simpa [sum_range, mul_right_comm _ (m _ _)] using h fun i => if h : i < n then z ⟨i, h⟩ else 0
lemma quad (s : Finset α) (t : Finset β) (A : α → β → ℝ) (z : β → ℝ) :
    ∑ x ∈ s, (∑ j ∈ t, A x j * z j) ^ 2 = ∑ i ∈ t, ∑ k ∈ t, z i * z k * ∑ x ∈ s, A x i * A x k := by
  simp only [sq, sum_mul, mul_sum]; sums 2 1 0; /-> x✝⁵ : β;  x✝⁴ : x✝⁵ ∈ t;  x✝³ : β;  x✝² : x✝³ ∈ t;  x✝¹ : α;  x✝ : x✝¹ ∈ s  ⊢ A x✝¹ x✝⁵ * z x✝⁵ * (A x✝¹ x✝³ * z x✝³) = z x✝⁵ * z x✝³ * (A x✝¹ x✝⁵ * A x✝¹ x✝³) -/ ring
lemma Mps.iso_of {n} {M : Mps X (Fin n)} {J} {H Q : X → ℕ → ℕ → ℝ} (j : ∀ a, sit J a * sit M.cC a = 1)
    (h : ∀ (a : X) (i k : Fin n), (M.cVᵗ ⋄ M.cV) (a, i, k) = x ^ 2 * H a i k ∧ (M.cCᵗ ⋄ M.cC) (a, i, k) = x ^ 2 * Q a i k)
    (p : ∀ a, Numerics.psd n (fun i k => 1.01 * Q a i k - H a i k) ∧ Numerics.psd n fun i k => H a i k - 0.99 * Q a i k) : Iso (M.cP J) := fun a v => by
  --> ⊢ |∑ i, (∑ j, (M.cP J).ofLp (a, i, j) * v j) ^ 2 - ∑ j, v j ^ 2| ≤ 1e-2 * ∑ j, v j ^ 2
  have e : v = sit M.cC a *ᵥ sit J a *ᵥ v := by simp [mul_eq_one_comm.1 (j a)]
  change |∑ i, ((sit M.cV a * sit J a) *ᵥ v) i ^ 2 - _| ≤ _
  --> ⊢ |∑ i, ((sit M.cV a * sit J a) *ᵥ v) i ^ 2 - ∑ j, v j ^ 2| ≤ 1e-2 * ∑ j, v j ^ 2
  rw [← mulVec_mulVec]; generalize sit J a *ᵥ v = z at e; subst e
  --> z : Fin n → ℝ
  --> ⊢ |∑ i, (sit M.cV a *ᵥ z) i ^ 2 - ∑ j, (sit M.cC a *ᵥ z) j ^ 2| ≤ 1e-2 * ∑ j, (sit M.cC a *ᵥ z) j ^ 2
  have q := psd_fin (p a).1 z; have r := psd_fin (p a).2 z
  --> q : 0 ≤ ∑ i, ∑ k, z i * z k * (1.01 * Q a ↑i ↑k - H a ↑i ↑k)
  --> r : 0 ≤ ∑ i, ∑ k, z i * z k * (H a ↑i ↑k - 0.99 * Q a ↑i ↑k)
  simp only [fmul, ft, fam_ap] at h
  --> h : ∀ (a : X) (i k : Fin n), ∑ j, M.cV.ofLp (a, j, i) * M.cV.ofLp (a, j, k) = x ^ 2 * H a ↑i ↑k ∧ ∑ j, M.cC.ofLp (a, j, i) * M.cC.ofLp (a, j, k) = x ^ 2 * Q a ↑i ↑k
  simp only [mulVec, dotProduct, sit, of_apply, quad, h, mul_sub, sum_sub_distrib, mul_left_comm (z _ * z _), ← mul_sum] at q r ⊢
  --> q : 0 ≤ 1.01 * ∑ i, ∑ i_1, z i * z i_1 * Q a ↑i ↑i_1 - ∑ x, ∑ x_1, z x * z x_1 * H a ↑x ↑x_1
  --> r : 0 ≤ ∑ x, ∑ x_1, z x * z x_1 * H a ↑x ↑x_1 - 0.99 * ∑ i, ∑ i_1, z i * z i_1 * Q a ↑i ↑i_1
  --> ⊢ |x ^ 2 * ∑ i, ∑ i_1, z i * z i_1 * H a ↑i ↑i_1 - x ^ 2 * ∑ i, ∑ i_1, z i * z i_1 * Q a ↑i ↑i_1| ≤ 1e-2 * (x ^ 2 * ∑ i, ∑ i_1, z i * z i_1 * Q a ↑i ↑i_1)
  rw [abs_le]; /-> ⊢ -(1e-2 * …) ≤ x ^ 2 * ∑ i, ∑ i_1, z i * z i_1 * H a ↑i ↑i_1 - x ^ 2 * ∑ i, ∑ i_1, z i * z i_1 * Q a ↑i ↑i_1 ∧ x ^ 2 * ∑ i, ∑ i_1, z i * z i_1 * H a ↑i ↑i_1 - x ^ 2 * ∑ i, ∑ i_1, z i * z i_1 * Q a ↑i ↑i_1 ≤ 1e-2 * (x ^ 2 * ∑ i, ∑ i_1, z i * z i_1 * Q a ↑i ↑i_1) -/ constructor <;> nlinarith only [q, r, sq_nonneg x]
end

end E
end
end

section -- E.Env3


noncomputable section
namespace E.N3
open Finset Numerics Chance
theorem NQ_ok [Ok] : ((Numerics.«NQ_3» * (21 : ℕ)) = ((6761 : ℕ) + (1 : ℕ))) := Ok.out.2.2.2.2.2.2.2.2.2.2.2.2.2.2.2.2.2.2.2.2.2.2.2.2.2.2.2.2.2.2.1 theorem CG_ok [Ok] : (∀ «j» : ℕ, «j» < ((2 : ℕ) * Numerics.«NA_3») → (∀ «x» : ℕ, «x» < (Numerics.«nn_3» (Numerics.«orb_3» (Numerics.«pr_3» «j»))) → (((Numerics.«CG_3» «j» «x») < (10080 : ℕ)) ∧ (((Numerics.«ac_3» (Numerics.«CG_3» «j» «x») (Numerics.«pr_3» (Numerics.«flp_3» «j»))) = (Numerics.«pr_3» (Numerics.«CJ_3» «j» «x»))) ∧ (((Numerics.«ac_3» (Numerics.«CG_3» «j» «x») (Numerics.«CC_3» «j» «x»)) = (Numerics.«pr_3» (Numerics.«flp_3» (Numerics.«CJ_3» «j» «x»)))) ∧ ((Numerics.«need_3» (Numerics.«CY_3» «j» «x»)) = (1 : ℕ))))))) := Ok.out.2.2.2.2.2.2.2.2.2.2.2.2.2.2.2.2.2.2.2.2.2.2.2.2.2.2.2.2.2.2.2.1 theorem P_ok [Ok] : (∀ «j» : ℕ, «j» < ((2 : ℕ) * Numerics.«NA_3») → (((∑ «k» ∈ Finset.range (21 : ℕ), (∑ «i» ∈ Finset.range (21 : ℕ), ((((Nat.cast (Numerics.«Ph_3» «j» «k» «i») : ℝ)) - (2147483648 : ℝ)) ^ (2 : ℕ)))) ≤ ((Numerics.«rp_3» (6 : ℕ)) ^ (2 : ℕ))) ∧ (((∑ «k» ∈ Finset.range (21 : ℕ), (∑ «i» ∈ Finset.range (21 : ℕ), ((((((Nat.cast (Numerics.«Uh_3» «j» «k» «i») : ℝ)) - (2147483648 : ℝ)) * (512 : ℝ)) - (Numerics.«vr_3» (Numerics.«flp_3» «j») «i» «k»)) ^ (2 : ℕ)))) ≤ (Nat.cast ((5376 : ℕ) ^ (2 : ℕ)) : ℝ)) ∧ ((∑ «k» ∈ Finset.range (21 : ℕ), (∑ «i» ∈ Finset.range (21 : ℕ), (((Numerics.«pc2_3» «j» «k» «i») - (Numerics.«KP_3» * (Numerics.«vr_3» (Numerics.«flp_3» «j») «i» «k»))) ^ (2 : ℕ)))) ≤ ((Numerics.«rp_3» (7 : ℕ)) ^ (2 : ℕ)))))) := Ok.out.2.2.2.2.2.2.2.2.2.2.2.2.2.2.2.2.2.2.2.2.2.2.2.2.2.2.2.2.2.2.2.2.1 theorem psd_ok [Ok] : (((0 : ℝ) < (Numerics.«rp_3» (2 : ℕ))) ∧ (((0 : ℝ) < (Numerics.«rp_3» (6 : ℕ))) ∧ (((0 : ℝ) < (Numerics.«rp_3» (7 : ℕ))) ∧ (((0 : ℝ) < (Numerics.«rp_3» (4 : ℕ))) ∧ (∀ «o» : ℕ, «o» < Numerics.«NO_3» → ((Numerics.psd (21 : ℕ) fun «i» «k» : ℕ => ((Numerics.«Qr_3» «o» «i» «k») - (if («i» = «k») then ((Numerics.«rp_3» (2 : ℕ)) ^ (2 : ℕ)) else (0 : ℝ)))) ∧ ((Numerics.psd (21 : ℕ) fun «i» «k» : ℕ => (((1.01 : ℝ) * (Numerics.«Qr_3» «o» «i» «k»)) - (Numerics.«Hr_3» «o» «i» «k»))) ∧ (Numerics.psd (21 : ℕ) fun «i» «k» : ℕ => ((Numerics.«Hr_3» «o» «i» «k») - ((0.99 : ℝ) * (Numerics.«Qr_3» «o» «i» «k»))))))))))) := Ok.out.2.2.2.2.2.2.2.2.2.2.2.2.2.2.2.2.2.2.2.2.2.2.2.2.2.2.2.2.2.2.2.2.2.1 theorem qm_ok [Ok] : (∀ «j» : ℕ, «j» < ((2 : ℕ) * Numerics.«NA_3») → (∀ «r» : ℕ, «r» < (4 : ℕ) → ((Nat.cast (Numerics.«wbC_3» ((«j» * (4 : ℕ)) + «r») Numerics.«NB_3») : ℝ) ≤ ((Numerics.«qm_3» «r») ^ (2 : ℕ))))) := Ok.out.2.2.2.2.2.2.2.2.2.2.2.2.2.2.2.2.2.2.2.2.2.2.2.2.2.2.2.2.2.2.2.2.2.2.1






… (65 more lines like those above)

open scoped Matrix Matrix.Norms.Frobenius
variable [Ok] {a b c : Xc} {g : Γ} {j r l m : ℕ} {z : ℝ}
lemma Cm_t (a) : (Cm a)ᵀ = Cm a := M0.C_t a
lemma cok (a) : Cok (Cm a) (rp_3 2) := ⟨Cm_t a, psd_ok.1, fun Z => by
  --> ⊢ rp_3 2 * ‖Z‖ ≤ ‖Cm a * Z‖
  simpa [norm_smul, abs_of_pos psd_ok.1] using psd_le (psd_ok.2.2.2.2 _ (ob a).2).1 (Cm a) (rp_3 2 • 1 : Mat)
    (fun i k => by simp [Qr_eq, Cm_t, Matrix.one_apply, Fin.val_inj, sq]; rfl) Z⟩
def Nb (a b c : Xc) (i k : Ix) : ℝ := (M0.S a b c i k - rp_3 1 * (Vm b a * (Cm a)⁻¹ * (Vm c a)ᵀ) i k) / 36305553520301832402894848
lemma Nb_smul (g : Γ) (a b c i k) : Nb (g • a) (g • b) (g • c) (PP g b i) (PP g c k) = Nb a b c i k := by
  rw [Nb, S_smul, mul_sub_inv (B' := (Vm _ _)ᵀ) (mul_sub_inv (B := (Cm a)⁻¹) (Vm_smul g b a) ?_) fun i j => Vm_smul g c a j i]; /-> ⊢ (M0.S a b c i k - rp_3 1 * (Vm b a * (Cm a)⁻¹ * fun i j => Vm c a j i) i k) / 36305553520301832402894848 = Nb a b c i k -/ rfl
  --> ⊢ ∀ (i j : Ix), (Cm (g • a))⁻¹ ((PP g a) i) ((PP g a) j) = (Cm a)⁻¹ i j
  simp [← show (Cm (g • a)).submatrix (PP g a) (PP g a) = Cm a from Matrix.ext fun _ _ => (Cm_ok ..).1]
lemma Nb_symm (a b c i k) : Nb a b c i k = Nb a c b k i := by
  rw [Nb, S_symm, ← Matrix.transpose_apply (_ * _)]; /-> ⊢ (M0.S a c b k i - rp_3 1 * (Vm b a * (Cm a)⁻¹ * (Vm c a)ᵀ)ᵀ k i) / 36305553520301832402894848 = Nb a c b k i -/ simp [-Matrix.transpose_apply, Nb, Matrix.transpose_nonsing_inv, Cm_t, mul_assoc]
def mq (s : ℕ → ℕ → ℝ) (a b : Xc) : Mat := .of fun l i => s (row_3 (hd_3 a b) i) l
lemma Adj.P (e : Adj a b) : ‖mq sP a b‖ ≤ rp_3 6 ∧ ‖(512 : ℝ) • mq sU a b - (Vm b a)ᵀ‖ ≤ 5376 ∧ ‖Cm a * mq sP a b - KP_3 • (Vm b a)ᵀ‖ ≤ rp_3 7 := by
  obtain ⟨p, q, r⟩ := P_ok _ ((can a b).iff.2 e)
  --> p : ∑ k ∈ range 21, ∑ i ∈ range 21, (↑(Ph_3 (cJ_3 ↑a ↑b) k i) - 2147483648) ^ 2 ≤ rp_3 6 ^ 2
  --> q : ∑ k ∈ range 21, ∑ i ∈ range 21, ((↑(Uh_3 (cJ_3 ↑a ↑b) k i) - 2147483648) * 512 - vr_3 (flp_3 (cJ_3 ↑a ↑b)) i k) ^ 2 ≤ ↑(5376 ^ 2)
  --> r : ∑ k ∈ range 21, ∑ i ∈ range 21, (pc2_3 (cJ_3 ↑a ↑b) k i - KP_3 * vr_3 (flp_3 (cJ_3 ↑a ↑b)) i k) ^ 2 ≤ rp_3 7 ^ 2
  rw [sum_PP (cGG a b) a] at p q r
  --> p : ∑ l, ∑ i ∈ range 21, (↑(Ph_3 (cJ_3 ↑a ↑b) (↑((PP (cGG a b) a) l)) i) - 2147483648) ^ 2 ≤ rp_3 6 ^ 2
  --> q : ∑ l, ∑ i ∈ range 21, ((↑(Uh_3 (cJ_3 ↑a ↑b) (↑((PP (cGG a b) a) l)) i) - 2147483648) * 512 - vr_3 (flp_3 (cJ_3 ↑a ↑b)) i ↑((PP (cGG a b) a) l)) ^ 2 ≤ ↑(5376 ^ 2)
  --> r : ∑ l, ∑ i ∈ range 21, (pc2_3 (cJ_3 ↑a ↑b) (↑((PP (cGG a b) a) l)) i - KP_3 * vr_3 (flp_3 (cJ_3 ↑a ↑b)) i ↑((PP (cGG a b) a) l)) ^ 2 ≤ rp_3 7 ^ 2
  simp only [sum_PP (cGG a b) b, (can a b).symm.V e.symm] at p q r
  --> p : ∑ x, ∑ l, (↑(Ph_3 (cJ_3 ↑a ↑b) ↑((PP (cGG a b) a) x) ↑((PP (cGG a b) b) l)) - 2147483648) ^ 2 ≤ rp_3 6 ^ 2
  --> q : ∑ x, ∑ x_1, ((↑(Uh_3 (cJ_3 ↑a ↑b) ↑((PP (cGG a b) a) x) ↑((PP (cGG a b) b) x_1)) - 2147483648) * 512 - Vm b a x_1 x) ^ 2 ≤ ↑(5376 ^ 2)
  --> r : ∑ x, ∑ x_1, (pc2_3 (cJ_3 ↑a ↑b) ↑((PP (cGG a b) a) x) ↑((PP (cGG a b) b) x_1) - KP_3 * Vm b a x_1 x) ^ 2 ≤ rp_3 7 ^ 2
  simp only [pc2_3, cr_ite, sum_PP (cGG a b) a, (can a b).2, orb_eq, cr_eq, (Cm_ok _ _ _ _).1] at r
  --> r : ∑ x, ∑ x_1, (∑ x_2, Cm a x x_2 * (↑(Ph_3 (cJ_3 ↑a ↑b) ↑((PP (cGG a b) a) x_2) ↑((PP (cGG a b) b) x_1)) - 2147483648) - KP_3 * Vm b a x_1 x) ^ 2 ≤ rp_3 7 ^ 2
  refine ⟨fro_le psd_ok.2.1.le ?_, fro_le (by simp) ?_, fro_le psd_ok.2.2.1.le ?_⟩ <;>
    simp [mq, Matrix.mul_apply, sP, sU, e.rows, p, r, mul_comm (512 : ℝ)]
  --> ⊢ ∑ x, ∑ x_1, ((↑(Uh_3 (cJ_3 ↑a ↑b) ↑((PP (cGG a b) a) x) ↑((PP (cGG a b) b) x_1)) - 2147483648) * 512 - Vm b a x_1 x) ^ 2 ≤ 5376 ^ 2
  exact q.trans (by norm_num)
lemma sum_dim (f : ℕ → ℝ) (h : l < 2) : ∑ i ∈ range (dim_3 l), f (l + i) = ∑ i : Ix, if (i = 0 ↔ l = 0) then f i else 0 := by
  rw [Fin.sum_univ_succ]; interval_cases l <;> simp [dim_3]; /-> h : 1 < 2  ⊢ ∑ x ∈ range 20, f (1 + x) = ∑ x, f (↑x + 1) -/ simp [sum_range, add_comm]
lemma sum_lev (f : ℕ → ℝ) : ∑ i ∈ range 21, f i = ∑ l ∈ range 2, ∑ i ∈ range (dim_3 l), f (l + i) :=
  (sum_range_add f 1 20).trans (by simp [sum_range_succ _ 1, dim_3])
structure Blk (A : ℕ → ℕ → ℝ) (q : ℕ → ℕ → ℕ) (a b c : Xc) : Prop where
  apx : ∑ i : Ix, ∑ k : Ix, (A i k * 32 - Nb a b c i k) ^ 2 ≤ eN_3 ^ 2
  lt : ∀ l < 2, ∀ m < 2, sq2 (dim_3 l) (dim_3 m) (fun i k => A (l + i) (m + k)) < q l m - 21
lemma Blk.symm {A q} (h : Blk A q a b c) : Blk (fun i k => A k i) (fun l m => q m l) a c b :=
  ⟨by simp only [Nb_symm a c]; exact sum_comm.trans_le h.1, fun l a m b => sum_comm.trans_lt (h.2 m b l a)⟩
lemma Blk.of {A q} (h : Blk A q (g • a) (g • b) (g • c)) : Blk (fun i k => A (pt_3 (px_3 (enc g) b) i) (pt_3 (px_3 (enc g) c) k)) q a b c := by
  refine ⟨le_of_eq_of_le ?_ h.1, fun l a m b' => lt_of_eq_of_lt ?_ (h.2 l a m b')⟩
  --> ⊢ ∑ i, ∑ k, (A (pt_3 (px_3 (enc g) ↑b) ↑i) (pt_3 (px_3 (enc g) ↑c) ↑k) * 32 - Nb a b c i k) ^ 2 = ∑ i, ∑ k, (A ↑i ↑k * 32 - Nb (g • a) (g • b) (g • c) i k) ^ 2
  · exact Fintype.sum_equiv (PP g b) _ _ fun i => Fintype.sum_equiv (PP g c) _ _ (by simp [Nb_smul])
  --> h : Blk A q (g • a✝) (g • b) (g • c);  l : ℕ;  a : l < 2;  m : ℕ;  b' : m < 2
  --> ⊢ (sq2 (dim_3 l) (dim_3 m) fun i k => A (pt_3 (px_3 (enc g) ↑b) (l + i)) (pt_3 (px_3 (enc g) ↑c) (m + k))) = sq2 (dim_3 l) (dim_3 m) fun i k => A (l + i) (m + k)
  have (A : ℕ → ℕ → ℝ) : sq2 (dim_3 l) (dim_3 m) (fun i k => A (l + i) (m + k)) = _ := sum_dim (fun i => ∑ k ∈ range (dim_3 m), A i (m + k) ^ 2) a
  --> this : ∀ (A : ℕ → ℕ → ℝ), (sq2 (dim_3 l) (dim_3 m) fun i k => A (l + i) (m + k)) = ∑ i, if i = 0 ↔ l = 0 then ∑ k ∈ range (dim_3 m), A (↑i) (m + k) ^ 2 else 0
  rw [this A, this fun i k => A (pt_3 _ i) (pt_3 _ k)]
  --> ⊢ (∑ i, if i = 0 ↔ l = 0 then ∑ k ∈ range (dim_3 m), A (pt_3 (px_3 (enc g) ↑b) ↑i) (pt_3 (px_3 (enc g) ↑c) (m + k)) ^ 2 else 0) = ∑ i, if i = 0 ↔ l = 0 then ∑ k ∈ range (dim_3 m), A (↑i) (m + k) ^ 2 else 0
  refine Fintype.sum_equiv (PP g b) _ _ fun i => if_congr (by simp) ?_ rfl
  --> i : Ix  ⊢ … = ∑ k ∈ range (dim_3 m), A (↑((PP g b) i)) (m + k) ^ 2
  rw [sum_dim (A _ · ^ 2) b', sum_dim (fun k => A _ (pt_3 _ k) ^ 2) b']; /-> ⊢ (∑ i_1, if i_1 = 0 ↔ m = 0 then A (pt_3 (px_3 (enc g) ↑b) ↑i) (pt_3 (px_3 (enc g) ↑c) ↑i_1) ^ 2 else 0) = ∑ i_1, if i_1 = 0 ↔ m = 0 then A ↑((PP g b) i) ↑i_1 ^ 2 else 0 -/ exact Fintype.sum_equiv (PP g c) _ _ (by simp)
lemma KP_pos : 0 < KP_3 := by have := pos_ok.2.2.1; unfold KP_3; /-> this : 0 < rp_3 1  ⊢ 0 < rp_3 1 * 549755813888 / 36305553520301832402894848 -/ positivity
lemma smag_eq (x y) : |sg_3 (smag_3 x y) * 32 - (x - y)| ≤ 32 ∧ sg_3 (smag_3 x y) ^ 2 ≤ nsq_3 x y / 1024 := by
  have := div_apx (max x y - min x y) (d := 32) (by simp)
  --> this : ↑((max x y - min x y) / 32) * ↑32 ≤ ↑(max x y - min x y) ∧ ↑(max x y - min x y) ≤ ↑((max x y - min x y) / 32) * ↑32 + ↑32
  simp only [sg_3, smag_3, nsq_3]; obtain h | h := lt_or_ge x y <;> [simp [h, h.le, dm one_lt_two] at this ⊢; simp [h, h.not_gt] at this ⊢] <;>
    exact ⟨by abs_lin, by grw [← sq, ← this.1]; linarith⟩






… (21 more lines like those above)

lemma blk0 (P : Can b c 1 (2 * j)) (e : Adj a b) (f : Adj a c) (h : need_3 (yi_3 j a) = 1) :
    Blk (fun i k => sg_3 (nent_3 (yi_3 j a) i k)) (fun l m => EN_3 (yi_3 j a) (2 * l + m)) a b c := by
  constructor
  · have p := (cok a).apx KP_pos e.P.1 f.P.1 f.P.2.1 e.P.2.2 f.P.2.2
    generalize hZ : _ - KP_3 • (_ : Mat) = Z at p
    refine (fro_sq (.of fun i k : Ix => sg_3 (nent_3 _ i k) * 32 - Nb a b c i k)).ge.trans (pow_le_pow_left₀ (norm_nonneg _) ?_ 2)
    unfold eN_3; grw [← p, norm_le_add_norm_add _ ((549755813888 : ℝ)⁻¹ • Z)]
    refine add_le_add (fro_le (by norm_num) ?_) (by norm_num [norm_smul]; linarith)
    refine le_trans ?_ (by norm_num : ∑ i : Ix, ∑ k : Ix, (1.51 * 4 + 34 : ℝ) ^ 2 ≤ _)
    gcongr 2 with i _ k; rw [← sq_abs]; gcongr
    have t := TI_eq P e f; have u := ce_ok.1 a a.2; have v := hh_spec a b c
    rw [if_pos ⟨e, f⟩] at v
    have x := abs_le.1 (sv_spec P e f i k); have y := abs_le.1 (kPU_spec (hd_3 a b) i (hd_3 a c) k)
    have w := div_apx (kPU_3 (hd_3 a b) i (hd_3 a c) k) (d := 1048576) (by simp)
    have s : |sg_3 (nent_3 (yi_3 j a) i k) * 32 - _| ≤ _ := (smag_eq ..).1
    rw [abs_le] at s; revert s; unfold sn_3 pv_3
    simp only [yi_3, dm u.1, show EA_3 (zi_3 j a * 1 + mi_3 a) = _ from EA_eq P (t 1).1 (t 0).1 u.1, t, u, v, ← hZ, Matrix.mul_smul, Matrix.add_apply, Matrix.smul_apply, Matrix.sub_apply]
    rw [Matrix.mul_apply]; simp only [mq, Matrix.of_apply, Matrix.transpose_apply, smul_eq_mul, Nb, KP_3]
    push_cast at y w ⊢; intro; split_ifs at x <;> abs_lin
  intro l hl m hm; have v := hh_spec a b c; rw [if_pos ⟨e, f⟩, ← show EA_3 (yi_3 j a) = hh_3 a b c from
    (EA_eq P (TI_eq P e f 1).1 (TI_eq P e f 0).1 (ce_ok.1 a a.2).1).trans (by simp only [TI_eq P e f, ce_ok.1 a a.2])] at v
  
  generalize yi_3 j a = y at h v
  trans (nf_3 (zW_3 1 (y / 1)) (zB_3 1 (y / 1)) (EA_3 y) l m : ℝ) / 1024 + 1 / 2048
  · unfold nf_3 sq2 nent_3; grw [(smag_eq ..).2]; simp only [Nat.cast_sum, sum_div]; linarith
  have : nf_3 (zW_3 1 (y / 1)) (zB_3 1 (y / 1)) (EA_3 y) 1 1 ≤ EM_3 (y / 1) := by
    obtain ⟨z, m, hm, rfl⟩ : ∃ z, ∃ m < 1, y = z * 1 + m := ⟨y / 1, y % 1, by omega⟩
    unfold EM_3; rw [(dm hm z).1, if_pos (sum_pos_iff.2 ⟨m, mem_range.2 hm, by omega⟩)]
    unfold nmax_3; extract_lets S e f; trans f m
    · simp only [f, h, if_true]; generalize EA_3 _ = w at v

      rfl



… (13 more lines like those above)

    · clear_value f; interval_cases m <;> simp
  have : nf_3 (zW_3 1 (y / 1)) (zB_3 1 (y / 1)) (EA_3 y) l m + 21505 ≤ EN_3 y (2 * l + m) * 1024 := by
    unfold EN_3; rw [if_pos h]; interval_cases l <;> interval_cases m <;> simp at this ⊢ <;> omega
  rify at this; linarith
def eX (a b c : ℕ) := npos_3 (pr_3 (cJ_3 a b)) (ac_3 (cG_3 a b) c)
def eQ (a b c : ℕ) := env_3 (cJ_3 a b) (eX a b c)
def eA (a b c i k : ℕ) := sg_3 (ent_3 (bk_3 a b c) i k)
lemma eX_eq : eX a b c = npos_3 (cGG a b • a : Xc) (cGG a b • c : Xc) := by simp [eX, (can a b).2]
lemma blk' (e : Adj a b) (f : Adj a c) : Blk (eA a b c) (eQ a b c) a b c ∧ eA a b c 0 0 = sg_3 (nent_3 (CY_3 (cJ_3 a b) (eX a b c)) 0 0) := by
  obtain ⟨p, q, r, s⟩ := CG_ok _ ((can a b).iff.2 e) (eX a b c) (by rw [eX_eq, (can a b).2.1]; /-> ⊢ npos_3 ↑(cGG a b • a) ↑(cGG a b • c) < nn_3 (orb_3 ↑(cGG a b • a)) -/ exact (f.smul _).np.1)
  --> p : CG_3 (cJ_3 ↑a ↑b) (eX ↑a ↑b ↑c) < 10080
  --> q : ac_3 (CG_3 (cJ_3 ↑a ↑b) (eX ↑a ↑b ↑c)) (pr_3 (flp_3 (cJ_3 ↑a ↑b))) = pr_3 (CJ_3 (cJ_3 ↑a ↑b) (eX ↑a ↑b ↑c))
  --> r : ac_3 (CG_3 (cJ_3 ↑a ↑b) (eX ↑a ↑b ↑c)) (CC_3 (cJ_3 ↑a ↑b) (eX ↑a ↑b ↑c)) = pr_3 (flp_3 (CJ_3 (cJ_3 ↑a ↑b) (eX ↑a ↑b ↑c)))
  --> s : need_3 (CY_3 (cJ_3 ↑a ↑b) (eX ↑a ↑b ↑c)) = 1
  obtain ⟨g, hg⟩ := enc_sur p
  --> g : Γ;  hg : enc g = CG_3 (cJ_3 ↑a ↑b) (eX ↑a ↑b ↑c)
  have z (g a) := pt_px (g := g) (a := a) 0
  --> z : ∀ (g : Γ) (a : Xc), pt_3 (px_3 (enc g) ↑a) ↑0 = ↑((PP g a) 0)
  simp only [PP_zero, Fin.val_zero] at z
  --> z : ∀ (g : Γ) (a : Xc), pt_3 (px_3 (enc g) ↑a) 0 = 0
  unfold eA eQ env_3 ent_3 bk_3; dsimp only; rw [← eX]
  simp only [← hg, cG_eq, gm_enc, dm (px_lt ..), dm (Nat.mod_lt _ two_pos), z, ite_self, and_true]
  simp only [CY_3, CJ_3, ← hg, show CC_3 (cJ_3 a b) (eX a b c) = (cGG a b • c).1 by rw [CC_3, eX_eq, (can a b).2.1, (f.smul _).nbp],
    (can a b).2, cJ_smul, ac_enc, cG_eq, gm_enc, smul_smul] at q r s ⊢
  --> q : ↑((g * cGG a b) • b) = pr_3 (cJ_3 ↑b ↑c);  r : ↑((g * cGG a b) • c) = pr_3 (flp_3 (cJ_3 ↑b ↑c))
  --> s : need_3 (yi_3 (cJ_3 ↑b ↑c / 2) ↑((g * cGG a b) • a)) = 1  ⊢ (long)
  generalize g * cGG a b = g at q r s ⊢
  --> hg : enc g✝ = CG_3 (cJ_3 ↑a ↑b) (eX ↑a ↑b ↑c);  q : ↑(g • b) = pr_3 (cJ_3 ↑b ↑c)
  --> r : ↑(g • c) = pr_3 (flp_3 (cJ_3 ↑b ↑c));  s : need_3 (yi_3 (cJ_3 ↑b ↑c / 2) ↑(g • a)) = 1
  --> ⊢ Blk (fun i k => sg_3 (if cJ_3 ↑b ↑c % 2 = 0 then nent_3 (yi_3 (cJ_3 ↑b ↑c / 2) ↑(g • a)) (pt_3 (px_3 (enc g) ↑b) i) (pt_3 (px_3 (enc g) ↑c) k) else nent_3 (yi_3 (cJ_3 ↑b ↑c / 2) ↑(g • a)) (pt_3 (px_3 (enc g) ↑c) k) (pt_3 (px_3 (enc g) ↑b) i))) (fun l m => EN_3 (yi_3 (cJ_3 ↑b ↑c / 2) ↑(g • a)) (if cJ_3 ↑b ↑c % 2 = 0 then 2 * l + m else 2 * m + l)) a b c
  have P : Can (g • b) (g • c) 1 (cJ_3 b c) := ⟨(can b c).1, by simp [q, r]⟩
  by_cases h : cJ_3 b c % 2 = 0 <;> simp only [h, if_true, if_false]
  --> h : cJ_3 ↑b ↑c % 2 = 0
  --> ⊢ Blk (fun i k => sg_3 (nent_3 (yi_3 (cJ_3 ↑b ↑c / 2) ↑(g • a)) (pt_3 (px_3 (enc g) ↑b) i) (pt_3 (px_3 (enc g) ↑c) k))) (fun l m => EN_3 (yi_3 (cJ_3 ↑b ↑c / 2) ↑(g • a)) (2 * l + m)) a b c
  · exact (blk0 (by rwa [show 2 * _ = cJ_3 b c by omega]) (e.smul g) (f.smul g) s).of
  --> h : ¬cJ_3 ↑b ↑c % 2 = 0
  --> ⊢ Blk (fun i k => sg_3 (nent_3 (yi_3 (cJ_3 ↑b ↑c / 2) ↑(g • a)) (pt_3 (px_3 (enc g) ↑c) k) (pt_3 (px_3 (enc g) ↑b) i))) (fun l m => EN_3 (yi_3 (cJ_3 ↑b ↑c / 2) ↑(g • a)) (2 * m + l)) a b c
  · exact (blk0 (by convert P.symm; rw [flp_3]; omega) (f.smul g) (e.smul g) s).of.symm
lemma blk (e : Adj a b) (f : Adj a c) : Blk (eA a b c) (eQ a b c) a b c := (blk' e f).1
lemma eQ_pos (e : Adj a b) (f : Adj a c) (hl : l < 2) (hm : m < 2) : (0 : ℝ) < eQ a b c l m :=
  lt_trans (((blk e f).2 l hl m hm).trans_le' (by rw [sq2]; positivity)) (by simp)

lemma wb_eq (hr : r < 4) (x) : wb_3 (cJ_3 a b * 4 + r) x = if x < nn_3 (ob (cGG a b • a)) then env_3 (cJ_3 a b) x (r / 2) (r % 2) else 0 := by
  simp only [wb_3, dm hr, (can a b).2, orb_eq]; /-> ⊢ (if x < nn_3 ↑(ob (cGG a b • a)) then env_3 (cJ_3 ↑a ↑b) x ((cJ_3 ↑a ↑b * 4 + r) / 2 % 2) ((cJ_3 ↑a ↑b * 4 + r) % 2) else 0) = … -/ congr 2 <;> omega
lemma wb_cdf (r) : Cdf NB_3 (wb_3 r) (wbC_3 r) (wbS_3 r) := ⟨wbC_3.eq_def r, wbS_3.eq_def r⟩
lemma tot_eq (hl : l < 2) (hm : m < 2) : (tot_3 a b l m : ℝ) = ∑ c ∈ NS a, (eQ a b c l m : ℝ) := by
  simp only [tot_3, cdf_NS (wb_cdf _) (wb_eq (idx_lt hl hm)), sum_NS, eQ, eX_eq, dm hm]
lemma tot_le (e : Adj a b) (hl : l < 2) (hm : m < 2) : 0 < tot_3 a b l m ∧ tot_3 a b l m ≤ qm_3 (l * 2 + m) ^ 2 :=
  ⟨by rify; rw [tot_eq hl hm]; exact sum_pos (fun _ f => eQ_pos e (mem_NS.1 f) hl hm) ⟨b, mem_NS.2 e⟩, qm_ok _ ((can a b).iff.2 e) _ (idx_lt hl hm)⟩
lemma le_tot (e : Adj a b) (hl : l < 2) (hm : m < 2) : ∑ c ∈ NS a, sq2 (dim_3 l) (dim_3 m) (fun i k => eA a b c (l + i) (m + k)) ≤ qm_3 (l * 2 + m) ^ 2 := by
  grw [← (tot_le e hl hm).2, tot_eq hl hm]; gcongr with c f; /-> c : Xc;  f : c ∈ NS a  ⊢ (sq2 (dim_3 l) (dim_3 m) fun i k => eA (↑a) (↑b) (↑c) (l + i) (m + k)) ≤ ↑(eQ (↑a) (↑b) (↑c) l m) -/ linarith [(blk e (mem_NS.1 f)).2 l hl m hm]
lemma uC_pos : 0 < uC_3 ∧ 0 < uN_3 ∧ uC_3 ^ 4 * z11_3 = 1 := by
  obtain ⟨-, p, q, r, -⟩ := pos_ok
  --> p : 0 < rp_3 0;  q : 0 < rp_3 1;  r : 0 < z11_3
  unfold uN_3 uC_3; rw [eta_eq]; /-> ⊢ 0 < 1 / √√z11_3 ∧ 0 < 1 / √√z11_3 / (rp_3 1 / rp_3 0 ^ 2 / 36305553520301832402894848) * 32 ∧ (1 / √√z11_3) ^ 4 * z11_3 = 1 -/ exact ⟨by positivity, by positivity, by simp [pow_mul _ 2 2, r.le, r.ne']⟩
def M1 := M0.scale (rp_3 0) uC_3 pos_ok.2.2.1
def Jx := M0.cI uC_3
lemma inv : M1.Inv Jx := M0.scale_inv _ _ _ uC_pos.1.ne' (cok · |>.unit)
abbrev Big := Fam Xc (Xc × Ix) (Xc × Ix)
def big (A : Xc → Xc → Xc → Ix → Ix → ℝ) : Big := fam fun a x y => if y.1 ∈ NS a ∧ x.1 ∈ NS a then uN_3 * A a y.1 x.1 y.2 x.2 else 0
def Nt := big (eA · · · · ·)
lemma NS_le {f : Xc → ℝ} (z0 : 0 ≤ z) (h : ∀ b, Adj a b → f b ≤ z) : ∑ b ∈ NS a, f b ≤ NB_3 * z := by
  grw [sum_le_card_nsmul _ _ z (by simpa), nsmul_eq_mul, card_NS, (nb_ok _ (ob a).2).1]
lemma big_le {A} (z0 : 0 ≤ z) (h : ∀ a b, Adj a b → ∑ c ∈ NS a, ∑ i, ∑ k, (A : _ → _ → _ → _ → _ → ℝ) a b c i k ^ 2 ≤ z) : Fb (big A) (uN_3 * √(NB_3 * z)) :=
  .of (mul_nonneg uC_pos.2.1.le (Real.sqrt_nonneg _)) fun a => by
    --> ⊢ ‖sit (big A) a‖ ^ 2 ≤ (uN_3 * √(↑NB_3 * z)) ^ 2
    grw [mul_pow, Real.sq_sqrt (by positivity), ← NS_le z0 (h a), fro_sq]
    --> ⊢ ∑ i, ∑ j, sit (big A) a i j ^ 2 ≤ uN_3 ^ 2 * ∑ b ∈ NS a, ∑ c ∈ NS a, ∑ i, ∑ k, A a b c i k ^ 2
    simp [-mem_NS, sit, big, Fintype.sum_prod_type, ite_and, mul_sum, mul_pow]; apply le_of_eq; sums 2 0 3; /-> x✝⁴ : x✝⁵ ∈ NS a;  x✝² : x✝³ ∈ NS a;  x✝¹ : Ix;  x✝ : x✝¹ ∈ univ  ⊢ ∑ x, uN_3 ^ 2 * A a x✝⁵ x✝³ x✝¹ x ^ 2 = ∑ i, uN_3 ^ 2 * A a x✝⁵ x✝³ x✝¹ i ^ 2 -/ rfl
lemma Nt_le : Fb Nt nF_3 := big_le (by positivity) fun a b e => by
  --> ⊢ ∑ c ∈ NS a, ∑ i, ∑ k, eA ↑a ↑b ↑c ↑i ↑k ^ 2 ≤ ∑ l ∈ range 2, ∑ h ∈ range 2, qm_3 (l * 2 + h) ^ 2
  refine le_of_eq_of_le ?_ (sum_le_sum fun l p => sum_le_sum fun m q => le_tot e (mem_range.1 p) (mem_range.1 q))
  --> ⊢ … = ∑ i ∈ range 2, ∑ i_1 ∈ range 2, ∑ c ∈ NS a, sq2 (dim_3 i) (dim_3 i_1) fun i_2 k => eA (↑a) (↑b) (↑c) (i + i_2) (i_1 + k)
  trans ∑ c ∈ NS a, ∑ i ∈ range 21, ∑ k ∈ range 21, eA a b c i k ^ 2; /-> ⊢ … = ∑ c ∈ NS a, ∑ i ∈ range 21, ∑ k ∈ range 21, eA (↑a) (↑b) (↑c) i k ^ 2 -/ simp only [sum_range]
  --> ⊢ ∑ c ∈ NS a, ∑ i ∈ range 21, ∑ k ∈ range 21, eA (↑a) (↑b) (↑c) i k ^ 2 = …
  simp only [sum_lev]; sums 1 3; /-> x✝³ : ℕ;  x✝² : x✝³ ∈ range 2;  x✝¹ : ℕ;  x✝ : x✝¹ ∈ range 2  ⊢ ∑ x ∈ NS a, ∑ x_1 ∈ range (dim_3 x✝³), ∑ i ∈ range (dim_3 x✝¹), eA (↑a) (↑b) (↑x) (x✝³ + x_1) (x✝¹ + i) ^ 2 = ∑ c ∈ NS a, sq2 (dim_3 x✝³) (dim_3 x✝¹) fun i k => eA (↑a) (↑b) (↑c) (x✝³ + i) (x✝¹ + k) -/ rfl
lemma Nt_apx : Fb (M1.cN Jx - Nt) eps_3 := by
  have := big_le (A := fun a b c i k => Nb a b c i k / 32 - eA a b c i k) (by positivity) fun a b e => NS_le (sq_nonneg (eN_3 / 32)) fun c f => by
    --> a b : Xc;  e : Adj a b;  c : Xc;  f : Adj a c
    --> ⊢ ∑ i, ∑ k, (Nb a b c i k / 32 - eA ↑a ↑b ↑c ↑i ↑k) ^ 2 ≤ (eN_3 / 32) ^ 2
    grw [div_pow, ← (blk e f).1]; simp only [sum_div]; apply le_of_eq; sums 0 1; /-> x✝³ : Ix;  x✝² : x✝³ ∈ univ;  x✝¹ : Ix;  x✝ : x✝¹ ∈ univ  ⊢ (Nb a b c x✝³ x✝¹ / 32 - eA ↑a ↑b ↑c ↑x✝³ ↑x✝¹) ^ 2 = (eA ↑a ↑b ↑c ↑x✝³ ↑x✝¹ * 32 - Nb a b c x✝³ x✝¹) ^ 2 / 32 ^ 2 -/ ring
  --> this : Fb (big fun a b c i k => Nb a b c i k / 32 - eA ↑a ↑b ↑c ↑i ↑k) (uN_3 * √(↑NB_3 * (↑NB_3 * (eN_3 / 32) ^ 2)))
  refine (congrArg (Fb · _) ?_).mpr this; rw [← inv.n]; ext ⟨a, ⟨c, k⟩, b, i⟩
  --> a c : Xc;  k : Ix;  b : Xc;  i : Ix
  --> ⊢ ((M1.cN Jx)ᵗ - Nt).ofLp (a, (c, k), b, i) = (big fun a b c i k => Nb a b c i k / 32 - eA ↑a ↑b ↑c ↑i ↑k).ofLp (a, (c, k), b, i)
  simp [ft, M1, Jx, M0.scale_N _ _ _ uC_pos.1.ne' (cok · |>.unit), Nt, big]; split_ifs with h
  --> h : Adj a b ∧ Adj a c
  --> ⊢ rp_3 0 ^ 2 / rp_3 1 * uC_3 * (M0.S a b c i k - rp_3 1 * (Vm b a * (M0.C a)⁻¹ * (Vm c a)ᵀ) i k) - uN_3 * eA ↑a ↑b ↑c ↑i ↑k = uN_3 * (Nb a b c i k / 32 - eA ↑a ↑b ↑c ↑i ↑k)
  · obtain ⟨-, p, q, -⟩ := pos_ok; rw [uN_3, eta_eq, Nb, show M0.C = Cm from rfl]; /-> p : 0 < rp_3 0;  q : 0 < rp_3 1  ⊢ rp_3 0 ^ 2 / rp_3 1 * uC_3 * (M0.S a b c i k - rp_3 1 * (Vm b a * (Cm a)⁻¹ * (Vm c a)ᵀ) i k) - uC_3 / (rp_3 1 / rp_3 0 ^ 2 / 36305553520301832402894848) * 32 * eA ↑a ↑b ↑c ↑i ↑k = uC_3 / (rp_3 1 / rp_3 0 ^ 2 / 36305553520301832402894848) * 32 * ((M0.S a b c i k - rp_3 1 * (Vm b a * (Cm a)⁻¹ * (Vm c a)ᵀ) i k) / 36305553520301832402894848 / 32 - eA ↑a ↑b ↑c ↑i ↑k) -/ field
  --> h : ¬(Adj a b ∧ Adj a c)
  --> ⊢ rp_3 0 ^ 2 / rp_3 1 * uC_3 * (M0.S a b c i k - rp_3 1 * (Vm b a * (M0.C a)⁻¹ * (Vm c a)ᵀ) i k) - 0 = 0
  · obtain h | h := not_and_or.1 h <;> simp [S_zero, Vm_zero, mt Adj.symm h]

end N3
end E
end
end

section -- E.Half3

noncomputable section
namespace E.N3
open Finset Numerics Chance
theorem N0_ok [Ok] : ((∀ «j» : ℕ, «j» < ((2 : ℕ) * Numerics.«NA_3») → (∀ «x» : ℕ, «x» < Numerics.«NB_3» → ((Numerics.«N0_3» «j» «x») < (67108864 : ℕ)))) ∧ (∀ «o» : ℕ, «o» < Numerics.«NO_3» → (∀ «x» : ℕ, «x» < (Numerics.«nn_3» «o») → (((Numerics.«sk_3» (Numerics.«qi_3» ((«o» * Numerics.«NB_3») + «x»)) (0 : ℕ)) = «o») ∧ ((Numerics.«sk_3» (Numerics.«qi_3» ((«o» * Numerics.«NB_3») + «x»)) (1 : ℕ)) = (Numerics.«gm» (Numerics.«fr_3» (Numerics.«pr_3» (Numerics.«qJ_3» ((«o» * Numerics.«NB_3») + «x»)))) (Numerics.«cg_3» «o» (Numerics.«nb_3» «o» «x»)))))))) := Ok.out.2.2.2.2.2.2.2.2.2.2.2.2.2.2.2.2.2.2.2.2.2.2.2.2.2.2.2.2.2.2.2.2.2.2.2.1 theorem gz_ok [Ok] : (∀ «q» : ℕ, «q» < (Numerics.«NQ_3» * (1 : ℕ)) → (((1 : ℝ) * (Numerics.«gz_3» «q» «q»)) ≤ ((Numerics.«qm_3» (0 : ℕ)) ^ (2 : ℕ)))) := Ok.out.2.2.2.2.2.2.2.2.2.2.2.2.2.2.2.2.2.2.2.2.2.2.2.2.2.2.2.2.2.2.2.2.2.2.2.2.1 theorem ph_ok [Ok] : (∀ «j» : ℕ, «j» < ((Numerics.«NO_3» + (1 : ℕ)) + ((2 : ℕ) * Numerics.«NA_3»)) → (∀ «l» : ℕ, «l» < (2 : ℕ) → (∀ «k» : ℕ, «k» < (2 : ℕ) → (Numerics.psd (21 : ℕ) fun «i» «m» : ℕ => ((if («i» = «m») then ((Numerics.«ph_3» (if («j» = (0 : ℕ)) then (0 : ℕ) else (if («j» < (Numerics.«NO_3» + (1 : ℕ))) then (2 : ℕ) else (1 : ℕ))) «l» «k») ^ (2 : ℕ)) else (0 : ℝ)) - (if (((min «i» (1 : ℕ)) = «l») ∧ ((min «m» (1 : ℕ)) = «l»)) then (∑ «x» ∈ Finset.range (Numerics.«dim_3» «k»), ((Numerics.«cR_3» «j» «i» («k» + «x»)) * (Numerics.«cR_3» «j» «m» («k» + «x»)))) else (0 : ℝ))))))) := Ok.out.2.2.2.2.2.2.2.2.2.2.2.2.2.2.2.2.2.2.2.2.2.2.2.2.2.2.2.2.2.2.2.2.2.2.2.2.2.1 theorem cR_ok [Ok] : ((∀ «j» : ℕ, «j» < ((2 : ℕ) * Numerics.«NA_3») → ((∑ «i» ∈ Finset.range (21 : ℕ), (∑ «k» ∈ Finset.range (21 : ℕ), ((Numerics.«cR_3» ((Numerics.«NO_3» + (1 : ℕ)) + «j») «i» «k») ^ (2 : ℕ)))) ≤ ((Numerics.«rp_3» (4 : ℕ)) ^ (2 : ℕ)))) ∧ (∀ «o» : ℕ, «o» < Numerics.«NO_3» → ((∑ «i» ∈ Finset.range (21 : ℕ), (∑ «k» ∈ Finset.range (21 : ℕ), (((Numerics.«cR_3» (0 : ℕ) «i» «k») - (∑ «l» ∈ Finset.range (21 : ℕ), ((Numerics.«uC_3» * (Numerics.«cr_3» «o» «i» «l»)) * (Numerics.«cR_3» («o» + (1 : ℕ)) «k» «l»)))) ^ (2 : ℕ)))) ≤ ((0.000001 : ℝ) ^ (2 : ℕ))))) := Ok.out.2.2.2.2.2.2.2.2.2.2.2.2.2.2.2.2.2.2.2.2.2.2.2.2.2.2.2.2.2.2.2.2.2.2.2.2.2.2.1






… (48 more lines like those above)

open scoped Matrix
variable [Ok] {a b c e f a0 b0 c0 a1 b1 c1 : Xc} {g : Γ} {t l m h k n t0 l0 m0 h0 t1 l1 m1 h1 : ℕ}
def Lv (l : ℕ) : Finset Ix := {i | min i.1 1 = l}
lemma mem_Lv (i : Ix) : min i.1 1 = l ↔ i ∈ Lv l := by simp [Lv]
lemma Lv_add {i} (h : i ∈ Lv l) : l + (i.1 - l) = i := by rw [← mem_Lv] at h; /-> h : min (↑i) 1 = l -/ omega
lemma sum_Lv (f : ℕ → ℝ) : ∑ i ∈ range (dim_3 l), f i = ∑ i ∈ Lv l, f (i - l) := by
  rw [Lv, sum_filter, Fin.sum_univ_succ]; rcases l with _ | _ | l <;> simp [dim_3]; /-> ⊢ ∑ x ∈ range 20, f x = ∑ x, f ↑x -/ simp [sum_range]
lemma Lv0 : Lv 0 = {0} := by ext; /-> a✝ : Ix  ⊢ a✝ ∈ Lv 0 ↔ a✝ ∈ {0} -/ simp [Lv]
lemma lev : Lev Lv := fun f => by simp only [Lv, sum_filter, ← sum_add_distrib]; sums 0; /-> x✝¹ : Ix;  x✝ : x✝¹ ∈ univ  ⊢ f x✝¹ = (if min (↑x✝¹) 1 = 0 then f x✝¹ else 0) + if min (↑x✝¹) 1 = 1 then f x✝¹ else 0 -/ grind
@[simp] lemma PP_Lv (i) : PP g a i ∈ Lv l ↔ i ∈ Lv l := by
  have : (PP g a i).1 = 0 ↔ i.1 = 0 := by simp
  simp only [← mem_Lv]; /-> ⊢ min (↑((PP g a) i)) 1 = l ↔ min (↑i) 1 = l -/ omega
lemma zd_eq (e : Adj a b) (f : Adj a c) : (zd_3 (ob a * NB_3 + npos_3 a b) (npos_3 a c) : ℝ) - 33554432 = eA a b c 0 0 := by
  have p := (f.smul (cGG a b)).np
  --> p : npos_3 ↑(cGG a b • a) ↑(cGG a b • c) < nn_3 ↑(ob (cGG a b • a)) ∧ npos_3 ↑(cGG a b • a) ↑(cGG a b • c) < NB_3 ∧ nb_3 (↑(ob (cGG a b • a))) (npos_3 ↑(cGG a b • a) ↑(cGG a b • c)) = ↑(frG (cGG a b • a) • cGG a b • c)
  have q := N0_ok.1 _ ((can a b).iff.2 e) _ p.2.1
  --> q : N0_3 (cJ_3 ↑a ↑b) (npos_3 ↑(cGG a b • a) ↑(cGG a b • c)) < 67108864
  have : PM_3 (qi_3 (ob a * NB_3 + npos_3 a b)) (npos_3 a c) = eX a b c := by
    simp only [PM_3, N0_ok.2 _ (ob a).2 _ e.np.1, e.q, e.np, f.np, cg_eq, (can a b).2, eX_eq]; /-> ⊢ pos_3 (↑(ob a)) (ac_3 (gm (fr_3 ↑(cGG a b • a)) (enc (cGG a b * (frG a)⁻¹))) ↑(frG a • c)) = npos_3 ↑(cGG a b • a) ↑(cGG a b • c) -/ simp [npos_3, mul_smul]
  simp only [zd_3, dm e.np.2.1, max_lt_iff, e.np, f.np, e.q, this, (blk' e f).2, N0_3, (can a b).2, orb_eq, eX_eq, p, and_self, if_true] at q ⊢
  --> q : nent_3 (CY_3 (cJ_3 ↑a ↑b) (npos_3 ↑(cGG a b • a) ↑(cGG a b • c))) 0 0 < 67108864
  --> ⊢ ↑(zoff_3 (nent_3 (CY_3 (cJ_3 ↑a ↑b) (npos_3 ↑(cGG a b • a) ↑(cGG a b • c))) 0 0)) - 33554432 = sg_3 (nent_3 (CY_3 (cJ_3 ↑a ↑b) (npos_3 ↑(cGG a b • a) ↑(cGG a b • c))) 0 0)
  generalize nent_3 _ _ _ = x at q; unfold zoff_3 sg_3; /-> x : ℕ;  q : x < 67108864  ⊢ ↑(if x % 2 = 0 then 33554432 + x % 67108864 / 2 else 33554432 - x / 2) - 33554432 = if x % 2 = 0 then ↑(x / 2) else -↑(x / 2) -/ split_ifs <;> simp [Nat.mod_eq_of_lt q, show x / 2 ≤ 33554432 by omega]
lemma gz_sum (q r) : gz_3 q r = ∑ x ∈ range (NW_3 * 5 * 2), (zk_3 q x - 33554432 : ℝ) * (zk_3 r x - 33554432) := by
  have A (q c) (p : c ∈ range NW_3) (i) (r : i ∈ range 5) (h) (s : h ∈ range 2) : zk_3 q ((c * 5 + i) * 2 + h) = half (ZD_3 ((q * NW_3 + c) * 5 + i)) h := by
    have (x : ℕ) : zk_3 q x < 4294967296 := by exact (fun y => by unfold zoff_3; split <;> omega : ∀ y, zoff_3 y < 4294967296) _
    rw [mem_range] at p r s; unfold ZD_3 half; simp only [dm p, dm r]; generalize (_ + i) * 2 = x
    --> p : c < NW_3;  r : i < 5;  s : h < 2;  x : ℕ
    --> ⊢ zk_3 q (x + h) = if h % 2 = 0 then (zk_3 q x + 4294967296 * zk_3 q (x + 1)) % 4294967296 else (zk_3 q x + 4294967296 * zk_3 q (x + 1)) / 4294967296 % 4294967296
    have _ := this x; have := this (x + 1); /-> x✝ : zk_3 q x < 4294967296;  this : zk_3 q (x + 1) < 4294967296 -/ interval_cases h <;> simp <;> omega
  have B (u v) : kZ_3 u v = ∑ i ∈ range 5, ∑ h ∈ range 2, half (ZD_3 (u + i)) h * half (ZD_3 (v + i)) h := by simp [kZ_3, sum_range_succ, half]
  simp +contextual only [↓sum_mul_range, A]; unfold gz_3; rw [show (11258999068426240 : ℕ) = 10 * 33554432 ^ 2 by norm_num, show (33554432 : ℝ) = (33554432 : ℕ) by simp]; generalize 33554432 = O; simp [ZS_3, B, sub_mul, mul_sub, ← sum_mul, ← mul_sum]; /-> O : ℕ  ⊢ (long) -/ ring
lemma gz_eq (e : Adj a b) (f : Adj a c) : ∑ z ∈ range 1, gz_3 ((ob a * NB_3 + npos_3 a b) * 1 + z % 1) ((ob a * NB_3 + npos_3 a c) * 1 + z % 1) = ∑ m ∈ NS a, eA a b m 0 0 * eA a c m 0 0 := by
  trans ∑ x ∈ range (NW_3 * 5 * 2 * 1), (zd_3 (ob a * NB_3 + npos_3 a b) x - 33554432 : ℝ) * (zd_3 (ob a * NB_3 + npos_3 a c) x - 33554432)
  --> ⊢ … = ∑ x ∈ range (NW_3 * 5 * 2 * 1), (↑(zd_3 (↑(ob a) * NB_3 + npos_3 ↑a ↑b) x) - 33554432) * (↑(zd_3 (↑(ob a) * NB_3 + npos_3 ↑a ↑c) x) - 33554432)
  · rw [sum_mul_range]; simp only [gz_sum]; sums 1 0; /-> x✝³ : ℕ;  x✝² : x✝³ ∈ range (NW_3 * 5 * 2);  x✝¹ : ℕ;  x✝ : x✝¹ ∈ range 1  ⊢ (↑(zk_3 ((↑(ob a) * NB_3 + npos_3 ↑a ↑b) * 1 + x✝¹ % 1) x✝³) - 33554432) * (↑(zk_3 ((↑(ob a) * NB_3 + npos_3 ↑a ↑c) * 1 + x✝¹ % 1) x✝³) - 33554432) = (↑(zd_3 (↑(ob a) * NB_3 + npos_3 ↑a ↑b) (x✝³ * 1 + x✝¹)) - 33554432) * (↑(zd_3 (↑(ob a) * NB_3 + npos_3 ↑a ↑c) (x✝³ * 1 + x✝¹)) - 33554432) -/ simp only [zk_3, Nat.mod_eq_of_lt (mem_range.1 ‹_›), dm (mem_range.1 ‹_›)]
  --> ⊢ ∑ x ∈ range (NW_3 * 5 * 2 * 1), (↑(zd_3 (↑(ob a) * NB_3 + npos_3 ↑a ↑b) x) - 33554432) * (↑(zd_3 (↑(ob a) * NB_3 + npos_3 ↑a ↑c) x) - 33554432) = …
  rw [← sum_subset (range_mono ((nb_ok _ (ob a).2).1.trans (by rw [NW_3]; omega))) (by simp +contextual [zd_3, zoff_3, dm e.np.2.1, not_lt_of_ge]), sum_nbr]
  --> ⊢ ∑ b_1 ∈ NS a, (↑(zd_3 (↑(ob a) * NB_3 + npos_3 ↑a ↑b) (npos_3 ↑a ↑b_1)) - 33554432) * (↑(zd_3 (↑(ob a) * NB_3 + npos_3 ↑a ↑c) (npos_3 ↑a ↑b_1)) - 33554432) = …
  sums 0; /-> x✝ : x✝¹ ∈ NS a  ⊢ (↑(zd_3 (↑(ob a) * NB_3 + npos_3 ↑a ↑b) (npos_3 ↑a ↑x✝¹)) - 33554432) * (↑(zd_3 (↑(ob a) * NB_3 + npos_3 ↑a ↑c) (npos_3 ↑a ↑x✝¹)) - 33554432) = eA (↑a) (↑b) (↑x✝¹) 0 0 * eA (↑a) (↑c) (↑x✝¹) 0 0 -/ simp only [zd_eq, e, f, mem_NS.1 ‹_›]
lemma rwt_eq (a b c k) : rwt_3 (bk_3 a b c) l k = ∑ i ∈ Lv l, eA a b c i k ^ 2 + 1 := by
  simp +contextual [rwt_3, sum_Lv, Lv_add, eA, sg_3, nsq_3, ← sq]
lemma scan_sum {ν : ℕ → ℝ} (z : ν 0 = 0) (u i q) (p : ∑ x ∈ range i, rwt_3 u l (h + x) ≤ q) :
    ∑ v ∈ range q, ν (scan_3 u l h i v) = ∑ x ∈ range i, rwt_3 u l (h + x) * ν (h + x + 1) := by
  induction i generalizing q with rw [funext (scan_3.eq_def u l h _)]
  --> p : ∑ x ∈ range 0, rwt_3 u l (h + x) ≤ q
  --> ⊢ ∑ v ∈ range q, ν ((fun x => have r := rwt_3 u l (h + (0 - 1)); if 0 = 0 then 0 else if x < r then h + 0 else scan_3 u l h (0 - 1) (x - r)) v) = ∑ x ∈ range 0, …
  | zero => simp [z]
  --> k : ∀ (q : ℕ), ∑ x ∈ range i, rwt_3 u l (h + x) ≤ q → ∑ v ∈ range q, ν (scan_3 u l h i v) = ∑ x ∈ range i, ↑(rwt_3 u l (h + x)) * ν (h + x + 1)
  --> p : ∑ x ∈ range (i + 1), rwt_3 u l (h + x) ≤ q
  --> ⊢ ∑ v ∈ range q, ν ((fun x => have r := rwt_3 u l (h + (i + 1 - 1)); if i + 1 = 0 then 0 else if x < r then h + (i + 1) else scan_3 u l h (i + 1 - 1) (x - r)) v) = ∑ x ∈ range (i + 1), …
  | succ i k => rw [sum_range_succ] at p ⊢; rw [← Nat.add_sub_of_le (le_of_add_le_right p), sum_range_add, ← k _ (Nat.le_sub_of_add_le p), add_comm]; /-> p : ∑ x ∈ range i, rwt_3 u l (h + x) + rwt_3 u l (h + i) ≤ q  ⊢ ∑ x ∈ range (q - rwt_3 u l (h + i)), ν (… (rwt_3 u l (h + i) + x)) + ∑ x ∈ range (rwt_3 u l (h + i)), ν ((fun x => have r := rwt_3 u l (h + (i + 1 - 1)); if i + 1 = 0 then 0 else if x < r then h + (i + 1) else scan_3 u l h (i + 1 - 1) (x - r)) x) = ∑ v ∈ range (q - rwt_3 u l (h + i)), ν (scan_3 u l h i v) + ↑(rwt_3 u l (h + i)) * ν (h + i + 1) -/ simp [sum_range, add_assoc]
lemma pick_ex (e : Adj a b) (hl : l < 2) (hm : h < 2) (ν : ℕ → ℝ) (z : ∀ m : Xc, ν (0 * NN_3 + m) = 0) :
    Ex (fun d => ν (pick1_3 a b l h (randint d 0 (tot_3 a b l h)))) (∑ m ∈ NS a, ∑ j ∈ Lv h, pz_3 a b l h ((j + 1) * NN_3 + m) * ν ((j + 1) * NN_3 + m)) := by
  refine (Ex.rand (tot_le e hl hm).1 fun v => ν (pick1_3 a b l h v)).of (fun _ => rfl) ?_
  --> ⊢ (∑ k ∈ range (tot_3 (↑a) (↑b) l h), ν (pick1_3 (↑a) (↑b) l h k)) / ↑(tot_3 (↑a) (↑b) l h) = ∑ m ∈ NS a, …
  have w := wb_eq (a := a) (b := b) (idx_lt hl hm)
  --> w : ∀ (x : ℕ), wb_3 (cJ_3 ↑a ↑b * 4 + (l * 2 + h)) x = if x < nn_3 ↑(ob (cGG a b • a)) then env_3 (cJ_3 ↑a ↑b) x ((l * 2 + h) / 2) ((l * 2 + h) % 2) else 0
  refine (congrArg (· / _) ((wb_cdf _).split (nb_ok _ (ob (cGG a b • a)).2).1 (fun x k => (w x).trans (if_neg k.not_gt)) fun x v => ν (pick0_3 a b l h x v))).trans ?_
  --> ⊢ (∑ x ∈ range (nn_3 ↑(ob (cGG a b • a))), ∑ v ∈ range (wb_3 (cJ_3 ↑a ↑b * 4 + (l * 2 + h)) x), ν (pick0_3 (↑a) (↑b) l h x v)) / ↑(tot_3 (↑a) (↑b) l h) = …
  rw [sum_nbr, sum_NS, sum_div]; congr! 1 with m f; rw [mem_NS] at f
  --> m : Xc;  f : Adj a m
  --> ⊢ (∑ v ∈ range (wb_3 (cJ_3 ↑a ↑b * 4 + (l * 2 + h)) (npos_3 ↑(cGG a b • a) ↑(cGG a b • m))), ν (pick0_3 (↑a) (↑b) l h (npos_3 ↑(cGG a b • a) ↑(cGG a b • m)) v)) / ↑(tot_3 (↑a) (↑b) l h) = …
  simp only [w, (f.smul _).np, if_true, pick0_3, CC_3, (can a b).2, (f.smul _).nbp, cG_eq, gi_enc, ac_enc, inv_smul_smul, dm hm]
  --> ⊢ (∑ x ∈ range (env_3 (cJ_3 ↑a ↑b) … l h), ν (scan_3 (bk_3 ↑a ↑b ↑m) l h (dim_3 h) x * NN_3 + ↑m)) / ↑(tot_3 (↑a) (↑b) l h) = …
  rw [scan_sum (ν := fun x => ν (x * NN_3 + m)) (z m), sum_Lv, sum_div]
  --> ⊢ ∑ i ∈ Lv h, ↑(rwt_3 (bk_3 ↑a ↑b ↑m) l (h + (↑i - h))) * ν ((h + (↑i - h) + 1) * NN_3 + ↑m) / ↑(tot_3 (↑a) (↑b) l h) = …
  · sums 0; simp only [pz_3, dm m.2, Lv_add ‹_›, Nat.add_sub_cancel]; /-> x✝¹ : Ix;  x✝ : x✝¹ ∈ Lv h  ⊢ ↑(rwt_3 (bk_3 ↑a ↑b ↑m) l ↑x✝¹) * ν ((↑x✝¹ + 1) * NN_3 + ↑m) / ↑(tot_3 (↑a) (↑b) l h) = ↑(rwt_3 (bk_3 ↑a ↑b ↑m) l ↑x✝¹) / ↑(tot_3 (↑a) (↑b) l h) * ν ((↑x✝¹ + 1) * NN_3 + ↑m) -/ ring
  --> ⊢ ∑ x ∈ range (dim_3 h), rwt_3 (bk_3 ↑a ↑b ↑m) l (h + x) ≤ env_3 (cJ_3 ↑a ↑b) … l h
  have := (blk e f).symm.2 h hm l hl; have _ : (dim_3 h : ℝ) ≤ 21 := by interval_cases h <;> norm_num [dim_3]
  --> this : (sq2 (dim_3 h) (dim_3 l) fun i k => eA (↑a) (↑b) (↑m) (l + k) (h + i)) < ↑(eQ (↑a) (↑b) (↑m) l h) - 21
  rify; simp +contextual [sq2, sum_Lv (l := l), Lv_add, rwt_eq, sum_add_distrib, eQ, eX_eq] at this ⊢; /-> this : ∑ x ∈ range (dim_3 h), ∑ x_1 ∈ Lv l, eA (↑a) (↑b) (↑m) (↑x_1) (h + x) ^ 2 < ↑(env_3 (cJ_3 ↑a ↑b) (npos_3 ↑(cGG a b • a) ↑(cGG a b • m)) l h) - 21  ⊢ ∑ x ∈ range (dim_3 h), ∑ i ∈ Lv l, eA (↑a) (↑b) (↑m) (↑i) (h + x) ^ 2 + ↑(dim_3 h) ≤ ↑(env_3 (cJ_3 ↑a ↑b) … l h) -/ linarith
def UV (a b s z : ℕ) (i : Ix) : ℝ := if s = 0 then 1 else eA a b (z % NN_3) i (z / NN_3 - 1)
def Gm (h) := (rm (Lv h) Nt)ᵗ ⋄ rm (Lv h) Nt
def Gp (l m h : ℕ) : Big := fam fun a x y => if x.2 ∈ Lv l then if y.2 ∈ Lv m then Gm h (a, x, y) else 0 else 0
lemma pz_pos (e : Adj a b) (hl : l < 2) (hm : h < 2) (z) : 0 < pz_3 a b l h z ∧ ∑ i ∈ Lv l, eA a b (z % NN_3) i (z / NN_3 - 1) ^ 2 ≤ pz_3 a b l h z * qm_3 (l * 2 + h) ^ 2 := by
  obtain ⟨p, q⟩ := tot_le e hl hm
  --> p : 0 < tot_3 (↑a) (↑b) l h;  q : ↑(tot_3 (↑a) (↑b) l h) ≤ qm_3 (l * 2 + h) ^ 2
  rw [pz_3, rwt_eq]; /-> ⊢ 0 < (… + 1) / ↑(tot_3 (↑a) (↑b) l h) ∧ ∑ i ∈ Lv l, eA (↑a) (↑b) (z % NN_3) (↑i) (z / NN_3 - 1) ^ 2 ≤ (∑ i ∈ Lv l, eA (↑a) (↑b) (z % NN_3) (↑i) (z / NN_3 - 1) ^ 2 + 1) / ↑(tot_3 (↑a) (↑b) l h) * qm_3 (l * 2 + h) ^ 2 -/ exact ⟨by positivity, by grw [← q]; /-> ⊢ … ≤ … * ↑(tot_3 (↑a) (↑b) l h) -/ simp [p.ne']⟩
abbrev HOk (t l m h : ℕ) (a b c e f : Xc) : Prop := (l < 2 ∧ m < 2 ∧ h < 2) ∧ Adj a b ∧ Adj a c ∧ (t = 1 → Adj b e ∧ Adj c f)
lemma raw_ex (o : HOk t l m h a b c e f) {i k} (p : i ∈ Lv l) (q : k ∈ Lv m) :
    Ex (fun d => (fun z => uN2_3 * hwt_3 a b c l m h z * (UV a b (l + m + h) z i * UV a c (l + m + h) z k)) (pick3_3 a b c l m h d)) (Gm h (a, (b, i), c, k)) := by
  obtain ⟨⟨u, v, w⟩, e, f, -⟩ := o
  --> u : l < 2;  v : m < 2;  w : h < 2;  e : Adj a b;  f : Adj a c
  rw [show Gm h (a, (b, i), c, k) = ∑ m ∈ NS a, ∑ j ∈ Lv h, uN_3 * eA a b m i j * (uN_3 * eA a c m k j) by
    simp +contextual [Gm, rm_ap, Nt, big, -mem_NS, mem_NS.2 e, mem_NS.2 f]]
  --> ⊢ Ex … (∑ m ∈ NS a, ∑ j ∈ Lv h, uN_3 * eA ↑a ↑b ↑m ↑i ↑j * (uN_3 * eA ↑a ↑c ↑m ↑k ↑j))
  by_cases s : l + m + h = 0
  --> s : l + m + h = 0
  · obtain ⟨rfl, rfl, rfl⟩ : l = 0 ∧ m = 0 ∧ h = 0 := by omega
    --> ⊢ Ex (fun d => (fun z => uN2_3 * hwt_3 (↑a) (↑b) (↑c) 0 0 0 z * (UV (↑a) (↑b) (0 + 0 + 0) z i * UV (↑a) (↑c) (0 + 0 + 0) z k)) (pick3_3 (↑a) (↑b) (↑c) 0 0 0 d)) (∑ m ∈ NS a, ∑ j ∈ Lv 0, …)
    simp [Lv0] at p q; refine (Ex.rand (n := 1) (by simp) (uN2_3 * hwt_3 a b c 0 0 0 ·)).of (by simp [UV, pick3_3]) ?_
    --> p : i = 0;  q : k = 0  ⊢ (∑ k ∈ range 1, uN2_3 * hwt_3 (↑a) (↑b) (↑c) 0 0 0 k) / ↑1 = ∑ m ∈ NS a, …
    simp only [hwt_3, add_zero, if_true, ← mul_sum, orb_eq, gz_eq e f, Lv0, p, q, uN2_3, mul_mul_mul_comm uN_3 (eA ..), sum_singleton, Fin.val_zero]; /-> ⊢ uN_3 ^ 2 * (1 * ∑ m ∈ NS a, eA (↑a) (↑b) (↑m) 0 0 * eA (↑a) (↑c) (↑m) 0 0) / ↑1 = uN_3 * uN_3 * ∑ i ∈ NS a, eA (↑a) (↑b) (↑i) 0 0 * eA (↑a) (↑c) (↑i) 0 0 -/ ring
  --> s : ¬l + m + h = 0
  let F (z) := uN2_3 * hwt_3 a b c l m h z * (UV a b (l + m + h) z i * UV a c (l + m + h) z k)
  have z (x : Xc) : F (0 * NN_3 + x) = 0 := by simp only [F, hwt_3, s, dm x.2]; /-> ⊢ (uN2_3 * if False then 1 * gz_3 ((orb_3 ↑a * NB_3 + npos_3 ↑a ↑b) * 1 + (0 * NN_3 + ↑x) % 1) ((orb_3 ↑a * NB_3 + npos_3 ↑a ↑c) * 1 + (0 * NN_3 + ↑x) % 1) else if True then 0 else 2 / (pz_3 (↑a) (↑b) l h (0 * NN_3 + ↑x) + pz_3 (↑a) (↑c) m h (0 * NN_3 + ↑x))) * (UV (↑a) (↑b) (l + m + h) (0 * NN_3 + ↑x) i * UV (↑a) (↑c) (l + m + h) (0 * NN_3 + ↑x) k) = 0 -/ simp
  have T (F : ℕ → _) {x y} (p : Ex (F 0) x) (q : Ex (F 1) y) : Ex (fun d => F (randint (part d 0) 0 2) (part d 1)) ((x + y) / 2) := by
    simpa [sum_range_succ] using Ex.bind (F := F) (n := 2) (ν := fun i => if i = 0 then x else y) two_pos (by intro k _; interval_cases k; /-> q✝ : k✝ ∈ Lv m;  k : ℕ;  a✝ : 0 < 2  ⊢ Ex (F 0) (if 0 = 0 then x else y) -/ exacts [p, q])
  refine (T (fun x d => F (pick2_3 a b c l m h x d)) (pick_ex e u w F z) (pick_ex f v w F z)).of (fun d => by rw [pick3_3, if_neg s]) ?_
  --> ⊢ (∑ m ∈ NS a, ∑ j ∈ Lv h, pz_3 (↑a) (↑b) l h ((↑j + 1) * NN_3 + ↑m) * F ((↑j + 1) * NN_3 + ↑m) + ∑ m_1 ∈ NS a, ∑ j ∈ Lv h, pz_3 (↑a) (↑c) m h ((↑j + 1) * NN_3 + ↑m_1) * F ((↑j + 1) * NN_3 + ↑m_1)) / 2 = ∑ m ∈ NS a, …
  simp only [← sum_add_distrib, sum_div]; congr! 2 with x _ j
  --> x : Xc;  a✝¹ : x ∈ NS a;  j : Ix;  a✝ : j ∈ Lv h
  --> ⊢ (pz_3 (↑a) (↑b) l h ((↑j + 1) * NN_3 + ↑x) * F ((↑j + 1) * NN_3 + ↑x) + pz_3 (↑a) (↑c) m h ((↑j + 1) * NN_3 + ↑x) * F ((↑j + 1) * NN_3 + ↑x)) / 2 = uN_3 * eA ↑a ↑b ↑x ↑i ↑j * (uN_3 * eA ↑a ↑c ↑x ↑k ↑j)
  have := (pz_pos e u w ((j + 1) * NN_3 + x)).1; have := (pz_pos f v w ((j + 1) * NN_3 + x)).1
  --> this✝ : 0 < pz_3 (↑a) (↑b) l h ((↑j + 1) * NN_3 + ↑x)
  --> this : 0 < pz_3 (↑a) (↑c) m h ((↑j + 1) * NN_3 + ↑x)
  simp only [F, hwt_3, UV, s, dm x.2]; simp [uN2_3]; /-> ⊢ (… * (uN_3 ^ 2 * (2 / (pz_3 (↑a) (↑b) l h ((↑j + 1) * NN_3 + ↑x) + …)) * (eA ↑a ↑b ↑x ↑i ↑j * eA ↑a ↑c ↑x ↑k ↑j)) + pz_3 (↑a) (↑c) m h ((↑j + 1) * NN_3 + ↑x) * (uN_3 ^ 2 * (2 / (pz_3 (↑a) (↑b) l h ((↑j + 1) * NN_3 + ↑x) + pz_3 (↑a) (↑c) m h ((↑j + 1) * NN_3 + ↑x))) * (eA ↑a ↑b ↑x ↑i ↑j * eA ↑a ↑c ↑x ↑k ↑j))) / 2 = … -/ field
lemma raw_le (o : HOk t l m h a b c e f) (z) : hwt_3 a b c l m h z ^ 2 * ((∑ i ∈ Lv l, UV a b (l + m + h) z i ^ 2) * ∑ i ∈ Lv m, UV a c (l + m + h) z i ^ 2) ≤
    qm_3 (l * 2 + h) ^ 2 * qm_3 (m * 2 + h) ^ 2 := by
  obtain ⟨⟨u, v, w⟩, e, f, -⟩ := o
  --> u : l < 2;  v : m < 2;  w : h < 2;  e : Adj a b;  f : Adj a c
  unfold hwt_3 UV; split_ifs with s
  --> s : l + m + h = 0
  --> ⊢ (1 * gz_3 ((orb_3 ↑a * NB_3 + npos_3 ↑a ↑b) * 1 + z % 1) ((orb_3 ↑a * NB_3 + npos_3 ↑a ↑c) * 1 + z % 1)) ^ 2 * ((∑ x ∈ Lv l, 1 ^ 2) * ∑ x ∈ Lv m, 1 ^ 2) ≤ …
  · obtain ⟨rfl, rfl, rfl⟩ : l = 0 ∧ m = 0 ∧ h = 0 := by omega
    --> ⊢ … * ((∑ x ∈ Lv 0, 1 ^ 2) * ∑ x ∈ Lv 0, 1 ^ 2) ≤ qm_3 (0 * 2 + 0) ^ 2 * qm_3 (0 * 2 + 0) ^ 2
    have k {b} (e : Adj a b) := gz_ok _ (idx_lt (idx_lt (ob a).2 e.np.2.1) (z.mod_lt (by simp)))
    --> k : ∀ {b : Xc}, Adj a b → 1 * gz_3 ((↑(ob a) * NB_3 + npos_3 ↑a ↑b) * 1 + z % 1) ((↑(ob a) * NB_3 + npos_3 ↑a ↑b) * 1 + z % 1) ≤ qm_3 0 ^ 2
    grw [← mul_le_mul (k e) (k f) (by simp only [gz_sum, ← sq]; positivity) (sq_nonneg _), mul_pow, gz_sum, sum_mul_sq_le_sq_mul_sq]; simp only [gz_sum, ← sq, orb_eq, Lv0, sum_singleton]; linarith
  --> s : ¬l + m + h = 0;  h✝ : z / NN_3 = 0
  --> ⊢ 0 ^ 2 * ((∑ x ∈ Lv l, eA (↑a) (↑b) (z % NN_3) (↑x) (z / NN_3 - 1) ^ 2) * ∑ x ∈ Lv m, eA (↑a) (↑c) (z % NN_3) (↑x) (z / NN_3 - 1) ^ 2) ≤ …
  · simp; /-> ⊢ 0 ≤ qm_3 (l * 2 + h) ^ 2 * qm_3 (m * 2 + h) ^ 2 -/ positivity
  --> s : ¬l + m + h = 0;  h✝ : ¬z / NN_3 = 0
  --> ⊢ (2 / (pz_3 (↑a) (↑b) l h z + pz_3 (↑a) (↑c) m h z)) ^ 2 * ((∑ x ∈ Lv l, eA (↑a) (↑b) (z % NN_3) (↑x) (z / NN_3 - 1) ^ 2) * ∑ x ∈ Lv m, eA (↑a) (↑c) (z % NN_3) (↑x) (z / NN_3 - 1) ^ 2) ≤ …
  obtain ⟨_, p⟩ := pz_pos e u w z; obtain ⟨_, q⟩ := pz_pos f v w z
  --> left✝¹ : 0 < pz_3 (↑a) (↑b) l h z
  --> p : ∑ i ∈ Lv l, eA (↑a) (↑b) (z % NN_3) (↑i) (z / NN_3 - 1) ^ 2 ≤ pz_3 (↑a) (↑b) l h z * qm_3 (l * 2 + h) ^ 2
  --> left✝ : 0 < pz_3 (↑a) (↑c) m h z
  --> q : ∑ i ∈ Lv m, eA (↑a) (↑c) (z % NN_3) (↑i) (z / NN_3 - 1) ^ 2 ≤ pz_3 (↑a) (↑c) m h z * qm_3 (m * 2 + h) ^ 2
  grw [p, q, div_pow, ← four_mul_le_sq_add]; /-> ⊢ 2 ^ 2 / (4 * pz_3 (↑a) (↑b) l h z * pz_3 (↑a) (↑c) m h z) * (pz_3 (↑a) (↑b) l h z * qm_3 (l * 2 + h) ^ 2 * (pz_3 (↑a) (↑c) m h z * qm_3 (m * 2 + h) ^ 2)) ≤ … -/ exact le_of_eq (by field)
def Phi (t b e : ℕ) : Mat := .of fun i k => cR_3 (mj_3 t b e) (pt_3 (px_3 (mG_3 t b e) b) i) (pt_3 (px_3 (mG_3 t b e) e) k)
@[simp] lemma px_zero (i : Ix) : pt_3 (px_3 0 a) i = i := by rw [← enc_one, pt_px, PP_one]; /-> ⊢ ↑(1 i) = ↑i -/ rfl
@[simp] lemma Phi0 : Phi 0 b e = 1 := by ext; /-> i✝ j✝ : Ix  ⊢ Phi 0 (↑b) (↑e) i✝ j✝ = 1 i✝ j✝ -/ simp [Phi, mj_3, mG_3, cR_3, Matrix.one_apply, Fin.val_inj]
lemma Phi_le (p : t = 1 → Adj b e) (u : l < 2) (v : k < 2) (U : Ix → ℝ) :
    ∑ x ∈ Lv k, (∑ i ∈ Lv l, Phi t b e i x * U i) ^ 2 ≤ ph_3 (min t 2) l k ^ 2 * ∑ i ∈ Lv l, U i ^ 2 := by
  obtain ⟨g, q⟩ : ∃ g, mG_3 t b e = enc g := by unfold mG_3; split; /-> h✝ : t = 1  ⊢ ∃ g, cG_3 ↑b ↑e = enc g -/ exacts [⟨_, cG_eq⟩, ⟨1, by simp⟩]
  have s (a l) (f : Ix → ℝ) : ∑ i ∈ Lv l, f i = ∑ i ∈ Lv l, f ((PP g a).symm i) := sum_equiv (PP g a) (by simp) (by simp)
  have r : mj_3 t b e < NO_3 + 1 + 2 * NA_3 ∧ (if mj_3 t b e = 0 then 0 else if mj_3 t b e < NO_3 + 1 then 2 else 1) = min t 2 := by
    rw [← (can b e).iff] at p; rw [mj_3, orb_eq]; have := (ob e).2; clear * - p this; /-> p : t = 1 → cJ_3 ↑b ↑e < 2 * NA_3;  this : ↑(ob e) < NO_3  ⊢ (if t = 0 then 0 else if t = 1 then NO_3 + 1 + cJ_3 ↑b ↑e else ↑(ob e) + 1) < NO_3 + 1 + 2 * NA_3 ∧ (if (if t = 0 then 0 else if t = 1 then NO_3 + 1 + cJ_3 ↑b ↑e else ↑(ob e) + 1) = 0 then 0 else if (if t = 0 then 0 else if t = 1 then NO_3 + 1 + cJ_3 ↑b ↑e else ↑(ob e) + 1) < NO_3 + 1 then 2 else 1) = min t 2 -/ rcases t with _ | _ | t <;> simp [this, p] <;> omega
  have := psd_fin (ph_ok _ r.1 l u k v) fun i => if i ∈ Lv l then U ((PP g b).symm i) else 0
  --> this : 0 ≤ ∑ i, ∑ k_1, ((if i ∈ Lv l then U ((Equiv.symm (PP g b)) i) else 0) * if k_1 ∈ Lv l then U ((Equiv.symm (PP g b)) k_1) else 0) * ((if ↑i = ↑k_1 then ph_3 (if mj_3 t ↑b ↑e = 0 then 0 else if mj_3 t ↑b ↑e < NO_3 + 1 then 2 else 1) l k ^ 2 else 0) - if min (↑i) 1 = l ∧ min (↑k_1) 1 = l then ∑ x ∈ range (dim_3 k), cR_3 (mj_3 t ↑b ↑e) (↑i) (k + x) * cR_3 (mj_3 t ↑b ↑e) (↑k_1) (k + x) else 0)
  rw [r.2] at this; rw [s e]; simp +singlePass only [s b l]
  --> this : 0 ≤ ∑ i, ∑ k_1, … * ((if ↑i = ↑k_1 then ph_3 (min t 2) l k ^ 2 else 0) - …)
  --> ⊢ ∑ x ∈ Lv k, (∑ i ∈ Lv l, Phi t (↑b) (↑e) ((Equiv.symm (PP g b)) i) ((Equiv.symm (PP g e)) x) * U ((Equiv.symm (PP g b)) i)) ^ 2 ≤ ph_3 (min t 2) l k ^ 2 * ∑ i ∈ Lv l, U ((Equiv.symm (PP g b)) i) ^ 2
  simp [Phi, q, quad]; /-> ⊢ ∑ i ∈ Lv l, ∑ k_1 ∈ Lv l, U ((Equiv.symm (PP g b)) i) * U ((Equiv.symm (PP g b)) k_1) * ∑ x ∈ Lv k, cR_3 (mj_3 t ↑b ↑e) ↑i ↑x * cR_3 (mj_3 t ↑b ↑e) ↑k_1 ↑x ≤ … -/ simpa +contextual [ite_and, mem_Lv, sum_Lv, Lv_add, mul_sub, Fin.val_inj, ← sum_mul, ← sq, mul_comm (ph_3 .. ^ 2)] using this
def MV (t a b e l s z : ℕ) (x : Ix) := ∑ i ∈ Lv l, Phi t b e i x * UV a b s z i
lemma dotp_eq (s0 s1 z0 z1) : dotp_3 k e t0 a0 b0 l0 s0 z0 t1 a1 b1 l1 s1 z1 = ∑ x ∈ Lv k, MV t0 a0 b0 e l0 s0 z0 x * MV t1 a1 b1 e l1 s1 z1 x := by
  simp +contextual only [dotp_3, sum_Lv, Lv_add, if_false]; sums 0
  --> x✝¹ : Ix;  x✝ : x✝¹ ∈ Lv k  ⊢ (long)
  rename_i x p
  --> x : Ix;  p : x ∈ Lv k  ⊢ (long)
  have (t a l s z) (b : Xc) : (if t = 0 ∧ l = k then UV a b s z x else MV t a b e l s z x) = MV t a b e l s z x := by simp +contextual [MV, Matrix.one_apply, p]
  exact congrArg₂ _ (this t0 a0 l0 s0 z0 b0) (this t1 a1 l1 s1 z1 b1)
def Sw (t : ℕ) (A : Big) (a b c e f : Xc) : Mat := .of fun i k => ∑ x, ∑ y, Phi t b e x i * Phi t c f y k * A (a, (b, x), c, y)



lemma half_ex (o : HOk t l m h a b c e f) (i k) : Ex (fun d => let z := pick3_3 a b c l m h d
    uN2_3 * hwt_3 a b c l m h z * (MV t a b e l (l + m + h) z i * MV t a c f m (l + m + h) z k)) (Sw t (Gp l m h) a b c e f i k) :=
  (Ex.sum fun x p => .sum fun y q => (raw_ex o p q).smul (Phi t b e x i * Phi t c f y k)).of
    (fun d => by simp only [MV]; rw [sum_mul]; simp only [mul_sum]; sums 0 1; ring) (by simp [Sw, Gp])
variable (kn : k < 2 ∧ n < 2)
include kn
lemma half_bd (o : HOk t l m h a b c e f) (z) : (uN2_3 * hwt_3 a b c l m h z) ^ 2 * (∑ i ∈ Lv k, MV t a b e l (l + m + h) z i ^ 2) *
    ∑ i ∈ Lv n, MV t a c f m (l + m + h) z i ^ 2 ≤ bs_3 k n t l m h ^ 2 := by
  simp only [MV, bs_3, mul_pow]; grw [Phi_le (o.2.2.2 · |>.1) o.1.1 kn.1, Phi_le (o.2.2.2 · |>.2) o.1.2.1 kn.2, ← raw_le o z]; /-> ⊢ uN2_3 ^ 2 * hwt_3 (↑a) (↑b) (↑c) l m h z ^ 2 * (ph_3 (min t 2) l k ^ 2 * ∑ i ∈ Lv l, UV (↑a) (↑b) (l + m + h) z i ^ 2) * (ph_3 (min t 2) m n ^ 2 * ∑ i ∈ Lv m, UV (↑a) (↑c) (l + m + h) z i ^ 2) ≤ uN2_3 ^ 2 * ph_3 (min t 2) l k ^ 2 * ph_3 (min t 2) m n ^ 2 * (hwt_3 (↑a) (↑b) (↑c) l m h z ^ 2 * ((∑ i ∈ Lv l, UV (↑a) (↑b) (l + m + h) z i ^ 2) * ∑ i ∈ Lv m, UV (↑a) (↑c) (l + m + h) z i ^ 2)) -/ linarith
lemma core1_ub (o : HOk t l m h a b c e e) : Ub (core1_3 k k e e t l m h a b c) (1 * bs_3 k k t l m h) (ip (Lv k) (Lv k) 1 (Sw t (Gp l m h) a b c e e)) := by
  refine ⟨(Ex.sum (s := Lv k) fun i _ => half_ex o i i).of (by simp [core1_3, dotp_eq, mul_sum]) (by simp [ip, Matrix.one_apply]), fun d => ?_⟩
  --> d : Draw  ⊢ core1_3 k k (↑e) (↑e) t l m h (↑a) (↑b) (↑c) d ^ 2 ≤ (1 * bs_3 k k t l m h) ^ 2
  grw [core1_3, dotp_eq, mul_pow, sum_mul_sq_le_sq_mul_sq, one_mul, ← half_bd ⟨kn.1, kn.1⟩ o, mul_assoc]
lemma core2_ub (o0 : HOk t0 l0 m0 h0 a0 b0 c0 e f) (o1 : HOk t1 l1 m1 h1 a1 b1 c1 e f) : Ub (core2_3 k n e f t0 l0 m0 h0 a0 b0 c0 t1 l1 m1 h1 a1 b1 c1) (bs_3 k n t0 l0 m0 h0 * bs_3 k n t1 l1 m1 h1)
    (ip (Lv k) (Lv n) (Sw t0 (Gp l0 m0 h0) a0 b0 c0 e f) (Sw t1 (Gp l1 m1 h1) a1 b1 c1 e f)) := by
  refine ⟨(Ex.sum fun i _ => .sum fun k _ => (half_ex o0 i k).mul (half_ex o1 i k)).of (fun d => ?_) rfl, fun d => ?_⟩ <;> simp only [core2_3, dotp_eq]
  --> d : Draw  ⊢ (long)
  · rw [mul_assoc _ (Finset.sum ..), sum_mul]; simp only [mul_sum]; sums 0 1; /-> x✝³ : Ix;  x✝² : x✝³ ∈ Lv k;  x✝¹ : Ix;  x✝ : x✝¹ ∈ Lv n  ⊢ (long) -/ ring
  --> d : Draw  ⊢ (long)
  grw [mul_pow, mul_pow, sum_mul_sq_le_sq_mul_sq, sum_mul_sq_le_sq_mul_sq, mul_pow (bs_3 ..), ← half_bd kn o0 (pick3_3 a0 b0 c0 l0 m0 h0 (part d 0)),← half_bd kn o1 (pick3_3 a1 b1 c1 l1 m1 h1 (part d 1))]; linarith

end N3
end E
end
end

section -- E.Box3

noncomputable section
namespace E.N3
open Finset Numerics Chance
theorem f4_ok [Ok] : (∀ «j» : ℕ, «j» < ((2 : ℕ) * Numerics.«NA_3») → ((Numerics.«f4_3» (Numerics.«hd_3» (Numerics.«pr_3» «j») (Numerics.«pr_3» (Numerics.«flp_3» «j»)))) ≤ (Numerics.«rp_3» (10 : ℕ)))) := Ok.out.2.2.2.2.2.2.2.2.2.2.2.2.2.2.2.2.2.2.2.2.2.2.2.2.2.2.2.2.2.2.2.2.2.2.2.2.2.2.2.1















open scoped Matrix Matrix.Norms.Frobenius
variable [Ok] {a b c d : Xc} {g : Γ} {j : ℕ}
lemma ff_eq (e : Adj b a) (f : Adj b c) (i k : Ix) : ff_3 (hd_3 b a) i (hd_3 b c) k = ((FF b a)ᵀ * FF b c) i k := by
  have := abs_le.1 (kFF_spec (hd_3 b a) i (hd_3 b c) k)
  --> this : -(↑1 * ↑0) ≤ (↑(kFF_3 (hd_3 ↑b ↑a) (↑i) (hd_3 ↑b ↑c) ↑k) - 69269232549888) * ↑1 - ∑ l, sF (row_3 (hd_3 ↑b ↑a) ↑i) ↑l * sF (row_3 (hd_3 ↑b ↑c) ↑k) ↑l ∧ (↑(kFF_3 (hd_3 ↑b ↑a) (↑i) (hd_3 ↑b ↑c) ↑k) - 69269232549888) * ↑1 - ∑ l, sF (row_3 (hd_3 ↑b ↑a) ↑i) ↑l * sF (row_3 (hd_3 ↑b ↑c) ↑k) ↑l ≤ ↑1 * ↑0
  simp only [e.sF_eq, f.sF_eq, Nat.cast_one, Nat.cast_zero] at this
  --> this : -(1 * 0) ≤ … * 1 - ∑ x, FF b a x i * FF b c x k ∧ … * 1 - ∑ x, FF b a x i * FF b c x k ≤ 1 * 0
  unfold ff_3; simp only [Matrix.mul_apply, Matrix.transpose_apply]; /-> ⊢ ↑(kFF_3 (hd_3 ↑b ↑a) (↑i) (hd_3 ↑b ↑c) ↑k) - 69269232549888 = ∑ j, FF b a j i * FF b c j k -/ linarith
lemma Adj.four (e : Adj a b) : ‖(FF a b)ᵀ * FF a b‖ ^ 2 ≤ rp_3 10 := by
  refine le_of_eq_of_le ?_ (f4_ok _ ((can a b).iff.2 e))
  --> ⊢ ‖(FF a b)ᵀ * FF a b‖ ^ 2 = f4_3 (hd_3 (pr_3 (cJ_3 ↑a ↑b)) (pr_3 (flp_3 (cJ_3 ↑a ↑b))))
  simp only [(can a b).2, f4_3, sum_range, ff_eq (e.smul _) (e.smul _), fro_sq]; generalize cGG a b = g
  --> g : Γ
  --> ⊢ ∑ i, ∑ j, ((FF a b)ᵀ * FF a b) i j ^ 2 = ∑ x, ∑ x_1, ((FF (g • a) (g • b))ᵀ * FF (g • a) (g • b)) x x_1 ^ 2
  exact Fintype.sum_equiv (PP g b) _ _ fun i => Fintype.sum_equiv (PP g b) _ _ fun k => by
    --> i k : Ix
    --> ⊢ ((FF a b)ᵀ * FF a b) i k ^ 2 = ((FF (g • a) (g • b))ᵀ * FF (g • a) (g • b)) ((PP g b) i) ((PP g b) k) ^ 2
    rw [mul_sub_inv (A' := (FF _ _)ᵀ) (A := (FF a b)ᵀ) (fun i j => FF_smul g a b j i) (FF_smul g a b)]
def ringAmp (a b c d : Xc) (g : Γ) (m : ℕ) := ∑ i ∈ range m, ∑ k ∈ range m,
  ff_3 (hd_3 b a) i (hd_3 b c) k * ff_3 (hd_3 d (g • a : Xc)) (pt_3 (px_3 (enc g) a) i) (hd_3 d c) k
lemma amp_le (e : Adj a b) (f : Adj b c) (h : Adj c d) (k : Adj d (g • a)) {m} (hm : m ≤ 21) : ringAmp a b c d g m ^ 2 ≤ rp_3 10 ^ 2 := by
  have := (sq_nonneg _).trans e.four
  --> this : 0 ≤ rp_3 10
  grw [ringAmp, ← sum_product', sum_mul_sq_le_sq_mul_sq, sq (rp_3 10)]
  --> ⊢ (∑ i ∈ range m ×ˢ range m, ff_3 (hd_3 ↑b ↑a) i.1 (hd_3 ↑b ↑c) i.2 ^ 2) * ∑ i ∈ range m ×ˢ range m, ff_3 (hd_3 ↑d ↑(g • a)) (pt_3 (px_3 (enc g) ↑a) i.1) (hd_3 ↑d ↑c) i.2 ^ 2 ≤ rp_3 10 * rp_3 10
  refine mul_le_mul (le_trans ?_ (fro_four e.symm.four f.four)) (le_trans ?_ (fro_four k.four h.symm.four)) (by positivity) this
  --> ⊢ ∑ i ∈ range m ×ˢ range m, ff_3 (hd_3 ↑b ↑a) i.1 (hd_3 ↑b ↑c) i.2 ^ 2 ≤ ‖(FF b a)ᵀ * FF b c‖ ^ 2
  all_goals
    refine (sum_le_sum_of_subset_of_nonneg (product_subset_product (range_mono hm) (range_mono hm)) fun _ _ _ => sq_nonneg _).trans_eq ?_
    simp only [sum_product, sum_range, pt_px, ff_eq e.symm f, ff_eq k h.symm, fro_sq]
  --> ⊢ ∑ x, ∑ x_1, ((FF d (g • a))ᵀ * FF d c) ((PP g a) x) x_1 ^ 2 = ∑ i, ∑ j, ((FF d (g • a))ᵀ * FF d c) i j ^ 2
  exact Fintype.sum_equiv (PP g a) _ _ fun _ => rfl
def Amp (a b c d γ) := ∑ i, ∑ j, ∑ k, ∑ l, rp_3 0 ^ 4 * FF a b i j * FF b c j k * FF c d k l * FF d (sh γ • a) l (PP (sh γ, 1) a i)
lemma t_four (γ) : M1.K1.t 4 γ = ∑ a, ∑ b, ∑ c, ∑ d, Amp a b c d γ ^ 2 := by
  · rw [Sys.t, Sys.tw, sum_congr rfl fun x h => by simp only [Sys.pw.eq_2 _ _ _ (0 + 1),Sys.pw.eq_2 _ _ _ (1 + 1),Sys.pw.eq_2 _ _ _ (2 + 1), M1.K1.pw_one _ (M1.K1.mem γ x h)]; /-> x : M1.O × M1.O;  h : x ∈ M1.K1.S  ⊢ ∑ x_1 ∈ M1.K1.S, M1.K1.T x x_1 * ∑ x_2 ∈ M1.K1.S, M1.K1.T x_1 x_2 * ∑ x_3 ∈ M1.K1.S, M1.K1.T x_2 x_3 * M1.K1.T x_3 (sh γ • x) = ?m.88 x -/ rfl]
    --> ⊢ ∑ x ∈ M1.K1.S, ∑ x_1 ∈ M1.K1.S, M1.K1.T x x_1 * ∑ x_2 ∈ M1.K1.S, M1.K1.T x_1 x_2 * ∑ x_3 ∈ M1.K1.S, M1.K1.T x_2 x_3 * M1.K1.T x_3 (sh γ • x) = …
    simp only [mul_sum]; unfold Amp
    --> ⊢ ∑ x ∈ M1.K1.S, ∑ x_1 ∈ M1.K1.S, ∑ x_2 ∈ M1.K1.S, ∑ i ∈ M1.K1.S, M1.K1.T x x_1 * (M1.K1.T x_1 x_2 * (M1.K1.T x_2 i * M1.K1.T i (sh γ • x))) = ∑ a, ∑ b, ∑ c, ∑ d, (∑ i, ∑ j, ∑ k, ∑ l, rp_3 0 ^ 4 * FF a b i j * FF b c j k * FF c d k l * FF d (sh γ • a) l ((PP (sh γ, 1) a) i)) ^ 2
    conv_lhs => repeat (rw [M1.sum1]; enter [2, _, 2, _, 2, _])
    sums 0 3 6 9; rw [sq]; repeat (rw [sum_mul_sum]; sums 0 1)
    --> x✝²³ : Xc;  x✝²² : x✝²³ ∈ univ;  x✝²¹ : Xc;  x✝²⁰ : x✝²¹ ∈ univ;  x✝¹⁹ : Xc;  x✝¹⁸ : x✝¹⁹ ∈ univ
    --> x✝¹⁷ : Xc;  x✝¹⁶ : x✝¹⁷ ∈ univ;  x✝¹⁵ : Ix;  x✝¹⁴ : x✝¹⁵ ∈ univ;  x✝¹³ : Ix;  x✝¹² : x✝¹³ ∈ univ
    --> x✝¹¹ : Ix;  x✝¹⁰ : x✝¹¹ ∈ univ;  x✝⁹ : Ix;  x✝⁸ : x✝⁹ ∈ univ;  x✝⁷ : Ix;  x✝⁶ : x✝⁷ ∈ univ;  x✝⁵ : Ix
    --> x✝⁴ : x✝⁵ ∈ univ;  x✝³ : Ix;  x✝² : x✝³ ∈ univ;  x✝¹ : Ix;  x✝ : x✝¹ ∈ univ  ⊢ (long)
    simp only [Mps.K1_T, Mps.f, Prod.smul_mk, Mps.smul_a, Mps.smul_i]; simp [M0, M1, Mps.scale]; ring
lemma fX_ub (e : Adj a b) (f : Adj b c) (h : Adj c d) (w) : ∃ ν : ℕ → ℝ, (∀ p, Ub (fX_3 w a b c d p) (u8_3 * rp_3 10 ^ 2) (ν p)) ∧
    ∀ s : ℕ, ∑ l ∈ range 2, ν (s * 2 + l) = Amp a b c d s ^ 2 := by
  have (s : ℕ) : 2 * pid ((0 + s) % 7) ((1 + s) % 7) ((2 + s) % 7) ((3 + s) % 7) ((4 + s) % 7) ((5 + s) % 7) ((6 + s) % 7) = enc (sh s, 1) := by simp [enc, ZMod.val_add, ZMod.val_ofNat, ZMod.val_one]
  refine ⟨(fX_3 w a b c d · 0), fun p => ⟨.const _, fun _ => ?_⟩, fun s => ?_⟩ <;>
    simp only [fX_3, this, ac_enc, adj_iff, sum_range_succ, dm two_pos, dm one_lt_two,
      show ∀ g x y, box_3 a b c d (g • a : Xc) (px_3 (enc g) a) x y = ringAmp a b c d g y ^ 2 - ringAmp a b c d g x ^ 2 from fun _ _ _ => rfl] <;> split_ifs with k
  --> p : ℕ;  x✝ : Draw;  k : Adj d ((sh ↑(p / 2), 1) • a)
  --> ⊢ (u8_3 * (ringAmp a b c d (sh ↑(p / 2), 1) (1 + p % 2 * 20) ^ 2 - ringAmp a b c d (sh ↑(p / 2), 1) (p % 2) ^ 2)) ^ 2 ≤ (u8_3 * rp_3 10 ^ 2) ^ 2
  · grw [mul_pow, mul_pow, ← sq_abs (_ - _), abs_sub_le_of_nonneg_of_le (sq_nonneg _) (amp_le e f h k (by omega)) (sq_nonneg _) (amp_le e f h k (by omega))]
  --> p : ℕ;  x✝ : Draw;  k : ¬Adj d ((sh ↑(p / 2), 1) • a)  ⊢ 0 ^ 2 ≤ (u8_3 * rp_3 10 ^ 2) ^ 2
  · simp [sq_nonneg]
  --> s : ℕ;  k : Adj d ((sh ↑s, 1) • a)  ⊢ (long)
  · trans (rp_3 0 ^ 4 * ringAmp a b c d (sh s, 1) 21) ^ 2; simp [show ∀ g, ringAmp a b c d g 0 = 0 from fun _ => rfl, u8_3]; /-> ⊢ rp_3 0 ^ 8 * ringAmp a b c d (sh ↑s, 1) 1 ^ 2 + rp_3 0 ^ 8 * (ringAmp a b c d (sh ↑s, 1) 21 ^ 2 - ringAmp a b c d (sh ↑s, 1) 1 ^ 2) = (rp_3 0 ^ 4 * ringAmp a b c d (sh ↑s, 1) 21) ^ 2 -/ ring
    --> ⊢ (rp_3 0 ^ 4 * ringAmp a b c d (sh ↑s, 1) 21) ^ 2 = Amp a b c d ↑s ^ 2
    congr 1; simp only [Amp, ringAmp, sum_range, G_smul, pt_px, ff_eq e.symm f, ff_eq k h.symm, Matrix.mul_apply, sum_mul_sum]; simp only [mul_sum]; sums 0 2 1 3
    --> x✝⁷ : Fin 21;  x✝⁶ : x✝⁷ ∈ univ;  x✝⁵ : Ix;  x✝⁴ : x✝⁵ ∈ univ;  x✝³ : Fin 21;  x✝² : x✝³ ∈ univ
    --> x✝¹ : Ix;  x✝ : x✝¹ ∈ univ
    --> ⊢ rp_3 0 ^ 4 * ((FF b a)ᵀ x✝⁷ x✝⁵ * FF b c x✝⁵ x✝³ * ((FF d ((sh ↑s, 1) • a))ᵀ ((PP (sh ↑s, 1) a) x✝⁷) x✝¹ * FF d c x✝¹ x✝³)) = rp_3 0 ^ 4 * FF a b x✝⁷ x✝⁵ * FF b c x✝⁵ x✝³ * FF c d x✝³ x✝¹ * FF d ((sh ↑s, 1) • a) x✝¹ ((PP (sh ↑s, 1) a) x✝⁷)
    simp only [Matrix.transpose_apply, FF_symm a b, FF_symm c d]; /-> ⊢ rp_3 0 ^ 4 * (FF b a x✝⁵ x✝⁷ * FF b c x✝⁵ x✝³ * (… * FF d c x✝¹ x✝³)) = rp_3 0 ^ 4 * FF b a x✝⁵ x✝⁷ * FF b c x✝⁵ x✝³ * FF d c x✝¹ x✝³ * FF d ((sh ↑s, 1) • a) x✝¹ ((PP (sh ↑s, 1) a) x✝⁷) -/ ring
  --> s : ℕ;  k : ¬Adj d ((sh ↑s, 1) • a)
  --> ⊢ (∑ l ∈ range 0, if Adj d ((sh ↑((s * 2 + l) / 2), 1) • a) then u8_3 * (ringAmp a b c d (sh ↑((s * 2 + l) / 2), 1) (1 + (s * 2 + l) % 2 * 20) ^ 2 - ringAmp a b c d (sh ↑((s * 2 + l) / 2), 1) ((s * 2 + l) % 2) ^ 2) else 0) + 0 + 0 = Amp a b c d ↑s ^ 2
  simp [Amp, G_smul, FF_zero k]

end N3
end E
end
end

section -- E.Word3


noncomputable section
namespace E.N3
open Finset Numerics Chance
theorem pw_ok [Ok] : (∀ «w» : ℕ, «w» < (10 : ℕ) → (((0 : ℕ) < (Numerics.«pwC_3» «w» (256 : ℕ))) ∧ (∀ «p» : ℕ, «p» < (Numerics.«npat_3» «w») → (((Numerics.«pB_3» «w» «p») ^ (2 : ℕ)) ≤ (((Nat.cast (Numerics.«pw_3» «w» «p») : ℝ) * (Numerics.«pu_3» «w»)) ^ (2 : ℕ)))))) := Ok.out.2.2.2.2.2.2.2.2.2.2.2.2.2.2.2.2.2.2.2.2.2.2.2.2.2.2.2.2.2.2.2.2.2.2.2.2.2.2.2.2.1






… (23 more lines like those above)

variable [Ok] {a b c e f a0 b0 c0 a1 b1 c1 : Xc} {t l m h k n w t0 l0 m0 h0 t1 l1 m1 h1 : ℕ} {A A' : Big} {K U V : Mat} {s r : Finset Ix} {z μ : ℝ}
lemma M1_w (a b c e) : M1.w a b c e = if Adj a b ∧ Adj a c ∧ Adj b e ∧ Adj c e then wr_3 a b c e else 0 := by
  simp [M1, Mps.scale, M0, FA, wr_3, wgt, WW_w, tp_eq, iu_3, hW_eq, div_eq_mul_inv]
lemma wr_le (a b c e : Xc) : 0 ≤ wr_3 a b c e ∧ wr_3 a b c e ≤ wm_3 := by
  have := pos_ok.2.2.1; have k (h) := Wt_ok _ (tp_lt a h) _ (tp_lt b h) _ (tp_lt c h) _ (tp_lt e h)
  --> this : 0 < rp_3 1
  --> k : ∀ (h : ℕ), Wt (tp_3 (↑a) h) (tp_3 (↑b) h) (tp_3 (↑c) h) (tp_3 (↑e) h) ≤ 16777216
  unfold wr_3 wm_3 iu_3; /-> ⊢ 0 ≤ ↑(hW (tp_3 (↑a) 0) (tp_3 (↑b) 0) (tp_3 (↑c) 0) (tp_3 (↑e) 0) * hW (tp_3 (↑a) 1) (tp_3 (↑b) 1) (tp_3 (↑c) 1) (tp_3 (↑e) 1)) * (1 / rp_3 1) ∧ ↑(hW (tp_3 (↑a) 0) (tp_3 (↑b) 0) (tp_3 (↑c) 0) (tp_3 (↑e) 0) * hW (tp_3 (↑a) 1) (tp_3 (↑b) 1) (tp_3 (↑c) 1) (tp_3 (↑e) 1)) * (1 / rp_3 1) ≤ 281474976710656 / rp_3 1 -/ exact ⟨by positivity, by grw [hW_eq, mul_one_div, k, k]; /-> ⊢ ↑(16777216 * 16777216) / rp_3 1 ≤ 281474976710656 / rp_3 1 -/ norm_num⟩
lemma wr_sq : wr_3 a b c e ^ 2 ≤ wm_3 ^ 2 := pow_le_pow_left₀ (wr_le ..).1 (wr_le ..).2 2
lemma hop_ub (F : ℕ → Draw → ℝ) {ν : Xc → ℝ} (H : ∀ b, Adj a b → Ub (F b) z (ν b))
    (k : ∀ b, ¬ Adj b a → ¬ Adj a b → ν b = 0 := by intro _ p q; simp +contextual [M1_w, Amp, FF_zero q, p, q]) :
    Ub (fun d => nn_3 (orb_3 a) * F (hop_3 d a) (part d 1)) (NB_3 * z) (∑ b, ν b) := by
  rw [← sum_adj a fun b p => k b p (mt .symm p), sum_NS']
  --> ⊢ Ub … (↑NB_3 * z) (∑ x ∈ range (nn_3 ↑(ob a)), ν (Fin.ofNat NN_3 (nbr_3 (↑a) x)))
  refine .bind (F := fun x => F (nbr_3 a x)) (nn_ok _ (ob a).2) (nb_ok _ (ob a).2).1 fun x p => ?_
  --> x : ℕ;  p : x < nn_3 (orb_3 ↑a)  ⊢ Ub (F (nbr_3 (↑a) x)) z (ν (Fin.ofNat NN_3 (nbr_3 (↑a) x)))
  obtain ⟨b, e, rfl⟩ := np_sur p; /-> b : Xc;  e : Adj a b;  p : npos_3 ↑a ↑b < nn_3 (orb_3 ↑a)  ⊢ Ub (F (nbr_3 (↑a) (npos_3 ↑a ↑b))) z (ν (Fin.ofNat NN_3 (nbr_3 (↑a) (npos_3 ↑a ↑b)))) -/ simpa [e.nbp] using H b e
lemma wr_ub {F} (p : Adj a b) (q : Adj a c) (r : Adj b e) {P} [Decidable P] (H : Adj c e → Ub F z μ) (k : P ↔ Adj c e := by simp [adj_comm]) :
    Ub (fun d => if P then wr_3 a b c e * F d else 0) (wm_3 * z) (M1.w a b c e * μ) := by
  simp only [M1_w, p, q, r, k, true_and]; split_ifs with h; /-> h : Adj c e  ⊢ Ub (fun d => wr_3 ↑a ↑b ↑c ↑e * F d) (wm_3 * z) (wr_3 ↑a ↑b ↑c ↑e * μ) -/ exacts [(H h).smul wr_sq, by simp [Ub, Ex.const, sq_nonneg]]
def Pm (t : ℕ) := fam fun (a : Xc) i k => Phi t a a i k
def Yf (t) (A : Big) := if t = 1 then M1.prime.k1 A else bd (Pm t)ᵗ ⋄ (A ⋄ bd (Pm t))
lemma Yf0 : Yf 0 A = A := by ext ⟨a, i, k⟩; /-> a : Xc;  i k : Xc × Ix  ⊢ (Yf 0 A).ofLp (a, i, k) = A.ofLp (a, i, k) -/ simp [Yf, fmul, bd, ft, Pm, Fintype.sum_prod_type, Matrix.one_apply]
lemma T_ap (i k) : M1.prime.cF (a, (b, c, i), e, k) = M1.w b a c e * Phi 1 c e i k := by
  refine mul_eq_mul_left_iff.2 ((em (Adj c e)).imp (fun h => ?_) fun h => (M1_w ..).trans (by simp [h]))
  --> h : Adj c e
  --> ⊢ M1.F (a, (b, c, i), e, k).2.1.2.1 (a, (b, c, i), e, k).2.2.1 (a, (b, c, i), e, k).2.1.2.2 (a, (b, c, i), e, k).2.2.2 = Phi 1 (↑c) (↑e) i k
  simp [M1, Mps.scale, M0, FF, h, Phi, mj_3, mG_3, cR_3]; /-> ⊢ NO_3 + 1 + cJ_3 ↑c ↑e ≤ NO_3 → rp_3 0 * (↑(Fh_3 (cJ_3 ↑c ↑e) ↑((PP (cGG c e) c) i) ↑((PP (cGG c e) e) k)) - 1048576) = (↑(Dd_3 (NO_3 + cJ_3 ↑c ↑e) ↑((PP (cGG c e) c) i) ↑((PP (cGG c e) e) k)) - 1125899906842624) / 34359738368 / KP_3 / uC_3 -/ omega
lemma Yf_eq : bl (Yf t A) a e f = if t = 1 then ∑ b, ∑ c, M1.w b a c e • ∑ d, M1.w b a d f • Sw t A b c d e f else Sw t A a e f e f := by
  unfold Yf; split_ifs with h <;> ext i k <;> simp [bl, Mps.k1, fmul, bd, ft, Pm, Sw, h, Fintype.sum_prod_type, T_ap, Matrix.sum_apply] <;> simp only [↓mul_sum, mul_sum]
  --> h : t = 1;  i k : Ix
  --> ⊢ ∑ x, ∑ x_1, ∑ x_2, ∑ x_3, ∑ i_1, M1.w x a x_1 e * Phi 1 (↑x_1) (↑e) x_2 i * (A.ofLp (x, (x_1, x_2), x_3, i_1) * (M1.w x a x_3 f * Phi 1 (↑x_3) (↑f) i_1 k)) = ∑ x, ∑ x_1, ∑ x_2, ∑ x_3, ∑ i_1, M1.w x a x_1 e * (M1.w x a x_2 f * (Phi 1 (↑x_1) (↑e) x_3 i * Phi 1 (↑x_2) (↑f) i_1 k * A.ofLp (x, (x_1, x_3), x_2, i_1)))
  · sums 0 1 3 2 4; /-> x✝⁸ : x✝⁹ ∈ univ;  x✝⁶ : x✝⁷ ∈ univ;  x✝⁴ : x✝⁵ ∈ univ;  x✝² : x✝³ ∈ univ;  x✝ : x✝¹ ∈ univ  ⊢ M1.w x✝⁹ a x✝⁷ e * Phi 1 (↑x✝⁷) (↑e) x✝³ i * (A.ofLp (x✝⁹, (x✝⁷, x✝³), x✝⁵, x✝¹) * (M1.w x✝⁹ a x✝⁵ f * Phi 1 (↑x✝⁵) (↑f) x✝¹ k)) = M1.w x✝⁹ a x✝⁷ e * (M1.w x✝⁹ a x✝⁵ f * (Phi 1 (↑x✝⁷) (↑e) x✝³ i * Phi 1 (↑x✝⁵) (↑f) x✝¹ k * A.ofLp (x✝⁹, (x✝⁷, x✝³), x✝⁵, x✝¹))) -/ ring
  --> h : ¬t = 1;  i k : Ix
  --> ⊢ ∑ x, ∑ i_1, Phi t (↑e) (↑e) x i * (A.ofLp (a, (e, x), f, i_1) * Phi t (↑f) (↑f) i_1 k) = ∑ x, ∑ x_1, Phi t (↑e) (↑e) x i * Phi t (↑f) (↑f) x_1 k * A.ofLp (a, (e, x), f, x_1)
  · sums 0 1; /-> x✝² : x✝³ ∈ univ;  x✝ : x✝¹ ∈ univ  ⊢ Phi t (↑e) (↑e) x✝³ i * (A.ofLp (a, (e, x✝³), f, x✝¹) * Phi t (↑f) (↑f) x✝¹ k) = Phi t (↑e) (↑e) x✝³ i * Phi t (↑f) (↑f) x✝¹ k * A.ofLp (a, (e, x✝³), f, x✝¹) -/ ring
omit [Ok] in
lemma ip_lin : (∀ F : Xc → Mat, ip s r K (∑ a, F a) = ∑ a, ip s r K (F a)) ∧ (∀ (z : ℝ) U, ip s r K (z • U) = z * ip s r K U) ∧
    ∀ U V, ip s r K U + ip s r K V = ip s r K (U + V) ∧ ip s r U K + ip s r V K = ip s r (U + V) K := by
  simp [ip, Matrix.sum_apply, mul_sum, mul_add, add_mul, sum_add_distrib, mul_left_comm (K _ _)]; intro; sums 2; /-> F✝ : Xc → Mat;  x✝¹ : Xc;  x✝ : x✝¹ ∈ univ  ⊢ ∑ x ∈ s, ∑ x_1 ∈ r, K x x_1 * F✝ x✝¹ x x_1 = ∑ i ∈ s, ∑ k ∈ r, K i k * F✝ x✝¹ i k -/ rfl
lemma ip_one : ip (Lv 0) (Lv 0) 1 U + ip (Lv 1) (Lv 1) 1 U = ip univ univ 1 U := by simp [ip, Matrix.one_apply, ← lev _]
lemma ip_lev : ip (Lv 0) r U V + ip (Lv 1) r U V = ip univ r U V ∧ ip r (Lv 0) U V + ip r (Lv 1) U V = ip r univ U V := by
  simp only [ip, ← sum_add_distrib, ← lev _, and_self]
omit [Ok] in
lemma ub_rep (F : Draw → ℝ) (H : Ub F z μ) (p : 0 < n := by positivity) : Ub (fun d => (∑ i ∈ range n, F (part d i)) / n) z μ := by
  refine ⟨((Ex.sum (s := range n) fun i _ => H.1.prt i).smul (n : ℝ)⁻¹).of (fun _ => inv_mul_eq_div ..) (by simp [p.ne']), fun d => ?_⟩
  --> d : Draw  ⊢ (fun d => (∑ i ∈ range n, F (part d i)) / ↑n) d ^ 2 ≤ z ^ 2
  grw [div_pow, sq_sum_le_card_mul_sum_sq, sum_le_sum fun _ _ => H.2 _]; simp; /-> ⊢ ↑n * (↑n * z ^ 2) / ↑n ^ 2 ≤ z ^ 2 -/ exact le_of_eq (by field)
omit [Ok] in
lemma ub_comm {F} (H : Ub F (z * μ) (ip s r U V)) : Ub F (μ * z) (ip s r V U) := by simpa only [ip, mul_comm] using H
lemma xT_ub (v : l < 2 ∧ m < 2 ∧ h < 2) (p : Adj a e) (q : Adj a f) (H : ∀ b c d, HOk t l m h b c d e f →
    Ub (core1_3 k n e f t l m h b c d) (z * bs_3 k n t l m h) (ip s r K (Sw t A b c d e f))) : Ub (xT_3 k n e f t l m h a) (z * bh_3 k n t l m h) (ip s r K (bl (Yf t A) a e f)) := by
  simp only [Yf_eq, apply_ite (ip s r K), ip_lin]; unfold xT_3; extract_lets f3 f2 f1
  --> f3 : ℕ → ℕ → ℕ → Draw → ℝ;  f2 : ℕ → ℕ → Draw → ℝ;  f1 : ℕ → Draw → ℝ
  --> ⊢ Ub (fun dr => if t = 1 then ↑(nn_3 (orb_3 ↑a)) * f1 (hop_3 dr ↑a) (part dr 1) else core1_3 k n (↑e) (↑f) t l m h (↑a) (↑e) (↑f) dr) (z * bh_3 k n t l m h) (if t = 1 then ∑ x, ∑ x_1, M1.w x a x_1 e * ∑ x_2, M1.w x a x_2 f * ip s r K (Sw t A x x_1 x_2 e f) else ip s r K (Sw t A a e f e f))
  exact (Ub.ite (fun _ => hop_ub f1 fun b r => ub_rep (fun d => nn_3 (orb_3 b) * f2 b (hop_3 d b) (part d 1)) <| hop_ub (f2 b) fun c s => wr_ub r.symm s p fun u => ub_rep (fun d => nn_3 (orb_3 b) * f3 b c (hop_3 d b) (part d 1)) <| hop_ub (f3 b c) fun d x => wr_ub r.symm x q fun y =>
    H b c d ⟨v, s, x, fun _ => ⟨u, y⟩⟩) fun k => H a e f ⟨v, p, q, k.elim⟩).le (by rw [bh_3]; /-> ⊢ (if t = 1 then ↑NB_3 * (↑NB_3 * (wm_3 * (↑NB_3 * (wm_3 * (z * bs_3 k n t l m h))))) else z * bs_3 k n t l m h) ^ 2 ≤ (z * ((if t = 1 then ↑(NB_3 ^ 3) * wm_3 ^ 2 else 1) * bs_3 k n t l m h)) ^ 2 -/ split <;> push_cast <;> linarith)
lemma xB_ub (v : l < 2 ∧ m < 2 ∧ h < 2) (p : Adj a e) (q : Adj a f) (H : ∀ b c d, HOk t l m h b c d e f →
    Ub (core2_3 k n e f t0 l0 m0 h0 a0 b0 c0 t l m h b c d) (z * bs_3 k n t l m h) (ip s r K (Sw t A b c d e f))) : Ub (xB_3 k n e f t0 l0 m0 h0 a0 b0 c0 t l m h a) (z * bh_3 k n t l m h) (ip s r K (bl (Yf t A) a e f)) := …  -- left out, as it's much like another proof
lemma xA_ub (v : l < 2 ∧ m < 2 ∧ h < 2) (p : Adj a e) (q : Adj a f) (H : ∀ b c d, HOk t l m h b c d e f →
    Ub (xB_3 k n e f t l m h b c d t1 l1 m1 h1 a1) (z * bs_3 k n t l m h) (ip s r K (Sw t A b c d e f))) : Ub (xA_3 k n e f t1 l1 m1 h1 a1 t l m h a) (z * bh_3 k n t l m h) (ip s r K (bl (Yf t A) a e f)) := by
  simp only [Yf_eq, apply_ite (ip s r K), ip_lin]; unfold xA_3; extract_lets f3 f2 f1
  --> f3 : ℕ → ℕ → ℕ → Draw → ℝ;  f2 : ℕ → ℕ → Draw → ℝ;  f1 : ℕ → Draw → ℝ
  --> ⊢ Ub (fun dr => if t = 1 then ↑(nn_3 (orb_3 ↑a)) * f1 (hop_3 dr ↑a) (part dr 1) else xB_3 k n (↑e) (↑f) t l m h (↑a) (↑e) (↑f) t1 l1 m1 h1 (↑a1) dr) (z * bh_3 k n t l m h) (if t = 1 then ∑ x, ∑ x_1, M1.w x a x_1 e * ∑ x_2, M1.w x a x_2 f * ip s r K (Sw t A x x_1 x_2 e f) else ip s r K (Sw t A a e f e f))
  exact (Ub.ite (fun _ => hop_ub f1 fun b r => ub_rep (fun d => nn_3 (orb_3 b) * f2 b (hop_3 d b) (part d 1)) <| hop_ub (f2 b) fun c s => wr_ub r.symm s p fun u => ub_rep (fun d => nn_3 (orb_3 b) * f3 b c (hop_3 d b) (part d 1)) <| hop_ub (f3 b c) fun d x => wr_ub r.symm x q fun y =>
    H b c d ⟨v, s, x, fun _ => ⟨u, y⟩⟩) fun k => H a e f ⟨v, p, q, k.elim⟩).le (by rw [bh_3]; split <;> push_cast <;> linarith)

lemma pat_ub (hw : w < 10) (F : ℕ → _) {ν : ℕ → ℝ} (H : ∀ p, Ub (F p) (pB_3 w p) (ν p)) (e : ∑ p ∈ range (npat_3 w), ν p = μ) :
    Ub (fun d => let p := pwS_3 w 0 256 (randint (part d 0) 0 (pwC_3 w 256)); pwC_3 w 256 * (F p (part d 1) / pw_3 w p)) (pwC_3 w 256 * pu_3 w) μ :=
  (Ub.cdf ⟨pwC_3.eq_def w, pwS_3.eq_def w⟩ (pw_ok w hw).1 (by grind only [npat_3]) (by simp [pw_3]) fun p k => (H p).le ((pw_ok w hw).2 p k)).of e
lemma Y_add : bl (Yf t A) a e f + bl (Yf t A') a e f = bl (Yf t (A + A')) a e f := by ext; unfold Yf; /-> i✝ j✝ : Ix  ⊢ (bl (if t = 1 then M1.prime.k1 A else bd (Pm t)ᵗ ⋄ (A ⋄ bd (Pm t))) a e f + bl (if t = 1 then M1.prime.k1 A' else bd (Pm t)ᵗ ⋄ (A' ⋄ bd (Pm t))) a e f) i✝ j✝ = bl (if t = 1 then M1.prime.k1 (A + A') else bd (Pm t)ᵗ ⋄ ((A + A') ⋄ bd (Pm t))) a e f i✝ j✝ -/ split <;> simp [bl, Mps.k1_add]
lemma G_add : Gp 0 0 h + Gp 1 0 h + (Gp 0 1 h + Gp 1 1 h) = Gm h := by ext ⟨a, ⟨b, _ | i, _⟩, c, _ | k, _⟩ <;> simp [Gp, Lv]
def GG := Ntᵗ ⋄ Nt
lemma GG_eq : Gm 0 + Gm 1 = GG := (lev.gram _).symm
def PQ (w a b e f) := if w = 3 then ip (Lv 1) (Lv 1) (bl (Yf 1 (Gm 1)) a e f) (bl (Yf 1 (Gm 1)) b e f) else
  ip univ univ (bl (Yf (ty0_3 w) GG) a e f) (bl (Yf (ty1_3 w) GG) b e f)
def TQ (w a e) := if w = 4 then ∑ r ∈ range 3, ip (Lv (r % 2)) (Lv (r % 2)) 1 (bl (Yf 1 (Gm (r / 2))) a e e) else ip univ univ 1 (bl (Yf 2 GG) a e e)
lemma pW_ub (hw : w < 4 ∨ w = 5) (p : Adj a e) (q : Adj a f) (r : Adj b e) (s : Adj b f) : Ub (pW_3 w a b e f) (pwC_3 w 256 * pu_3 w) (PQ w a b e f) := by
  have v {x} : 1 - x < 2 := by omega
  apply pat_ub (by omega) (fW_3 w a b e f)
  --> ⊢ ∀ (p : ℕ), Ub (fW_3 w (↑a) (↑b) (↑e) (↑f) p) (pB_3 w p) (?m.45 p)
  · intro x; rw [pB_3, if_pos hw]; /-> x : ℕ  ⊢ Ub (fW_3 w (↑a) (↑b) (↑e) (↑f) x) (bh_3 (1 - x / 2 / 2 / 2 / 2 / 2 / 2 % 2) (1 - x / 2 / 2 / 2 / 2 / 2 / 2 / 2 % 2) (ty1_3 w) (1 - x / 2 / 2 % 2) (1 - x / 2 / 2 / 2 % 2) (1 - x / 2 / 2 / 2 / 2 / 2 % 2) * bh_3 (1 - x / 2 / 2 / 2 / 2 / 2 / 2 % 2) (1 - x / 2 / 2 / 2 / 2 / 2 / 2 / 2 % 2) (ty0_3 w) (1 - x % 2) (1 - x / 2 % 2) (1 - x / 2 / 2 / 2 / 2 % 2)) (?m.45 x) -/ exact xA_ub ⟨v, v, v⟩ p q fun _ _ _ o => ub_comm (xB_ub ⟨v, v, v⟩ r s fun _ _ _ => core2_ub ⟨v, v⟩ o)
  --> ⊢ ∑ p ∈ range (npat_3 w), ip (Lv (1 - p / 2 / 2 / 2 / 2 / 2 / 2 % 2)) (Lv (1 - p / 2 / 2 / 2 / 2 / 2 / 2 / 2 % 2)) (bl (Yf (ty1_3 w) (Gp (1 - p / 2 / 2 % 2) (1 - p / 2 / 2 / 2 % 2) (1 - p / 2 / 2 / 2 / 2 / 2 % 2))) b e f) (bl (Yf (ty0_3 w) (Gp (1 - p % 2) (1 - p / 2 % 2) (1 - p / 2 / 2 / 2 / 2 % 2))) a e f) = PQ w a b e f
  have k (n) (f : ℕ → ℝ) : ∑ p ∈ range (2 ^ (n + 1)), f p = ∑ p ∈ range (2 ^ n), (f (p * 2 + 1) + f (p * 2 + 0)) := by
    rw [pow_succ, sum_mul_range]; /-> ⊢ ∑ i ∈ range (2 ^ n), ∑ j ∈ range 2, f (i * 2 + j) = ∑ p ∈ range (2 ^ n), (f (p * 2 + 1) + f (p * 2 + 0)) -/ simp [sum_range_succ' _ 1]
  rw [show npat_3 w = 2 ^ if w = 3 then 4 else 8 by grind only [npat_3], PQ]; split_ifs with h
  --> h : w = 3
  --> ⊢ ∑ x ∈ range (2 ^ 4), ip (Lv (1 - x / 2 / 2 / 2 / 2 / 2 / 2 % 2)) (Lv (1 - x / 2 / 2 / 2 / 2 / 2 / 2 / 2 % 2)) (bl (Yf (ty1_3 w) (Gp (1 - x / 2 / 2 % 2) (1 - x / 2 / 2 / 2 % 2) (1 - x / 2 / 2 / 2 / 2 / 2 % 2))) b e f) (bl (Yf (ty0_3 w) (Gp (1 - x % 2) (1 - x / 2 % 2) (1 - x / 2 / 2 / 2 / 2 % 2))) a e f) = ip (Lv 1) (Lv 1) (bl (Yf 1 (Gm 1)) a e f) (bl (Yf 1 (Gm 1)) b e f)
  all_goals
    repeat (rw [k]; simp only [dm two_pos, dm one_lt_two, Nat.reduceSub, ip_lin, ip_lev, Y_add, G_add, GG_eq])
    simp [h, ty0_3, ty1_3]; unfold ip; sums 0 1; apply mul_comm
lemma pT_ub (hw : ¬ (w < 4 ∨ w = 5) ∧ w < 8) (p : Adj a e) : Ub (pT_3 w a e) (pwC_3 w 256 * pu_3 w) (TQ w a e) := by
  have v {x} : x % 2 < 2 := by omega
  apply pat_ub (by omega) (fT_3 w a e)
  --> ⊢ ∀ (p : ℕ), Ub (fT_3 w (↑a) (↑e) p) (pB_3 w p) (?m.50 p)
  · intro x; rw [pB_3, if_neg hw.1, if_pos hw.2]; /-> x : ℕ  ⊢ Ub (fT_3 w (↑a) (↑e) x) (1 * bh_3 (x / 2 / 2 % 2) (x / 2 / 2 % 2) (ty0_3 w) (x % 2) (x / 2 % 2) (x / 2 / 2 / 2 % 2)) (?m.50 x) -/ exact xT_ub ⟨v, v, v⟩ p p fun _ _ _ => core1_ub (n := 0) ⟨v, two_pos⟩
  --> ⊢ ∑ p ∈ range (npat_3 w), ip (Lv (p / 2 / 2 % 2)) (Lv (p / 2 / 2 % 2)) 1 (bl (Yf (ty0_3 w) (Gp (p % 2) (p / 2 % 2) (p / 2 / 2 / 2 % 2))) a e e) = TQ w a e
  obtain rfl | rfl | rfl : w = 4 ∨ w = 6 ∨ w = 7 := by omega
  --> ⊢ ∑ p ∈ range (npat_3 4), ip (Lv (p / 2 / 2 % 2)) (Lv (p / 2 / 2 % 2)) 1 (bl (Yf (ty0_3 4) …) a e e) = TQ 4 a e
  all_goals
    first | rw [show npat_3 _ = 3 * 2 * 2 from rfl] | rw [show npat_3 _ = 2 * 2 * 2 * 2 from rfl]
    simp only [↓sum_mul_range]; simp [TQ, ty0_3, sum_range_succ, ip_one, ip_lin, ip_lev, Y_add, G_add, GG_eq]
@[simp] lemma PQ_zero (h : ¬ Adj a e ∨ ¬ Adj a f) (hw : w < 4) : PQ w a b e f = 0 := by
  unfold PQ; /-> ⊢ (if w = 3 then ip (Lv 1) (Lv 1) (bl (Yf 1 (Gm 1)) a e f) (bl (Yf 1 (Gm 1)) b e f) else ip univ univ (bl (Yf (ty0_3 w) GG) a e f) (bl (Yf (ty1_3 w) GG) b e f)) = 0 -/ obtain h | h := h <;> (split; simp [Yf_eq, M1_w, h, ip]; simp [ty0_3, show w < 3 by omega, Yf0, ip, bl, GG, fmul, ft, Nt, big, h])
@[simp] lemma TQ_zero (h : ¬ Adj a e) : TQ 4 a e = 0 := by simp [TQ, Yf_eq, M1_w, h, ip]
def Wq (w a) := ∑ b, if w = 4 then TQ w a b else if w < 8 then ∑ c, if w < 4 then PQ w a a b c else ∑ e, M1.w a b c e *
  if w = 5 then ∑ f, M1.w a b c f * PQ w b c e f else M1.w a b c e * TQ w (if w = 6 then b else e) (if w = 6 then e else b)
  else ∑ c, ∑ d, ∑ s ∈ range (npat_3 w / 2), Amp a b c d s ^ 2
theorem wor_ub (hw : w < 10) (a : Xc) : Ub (wor_3 w a) (wB_3 w) (Wq w a) := by
  unfold wor_3; extract_lets g5 g4 g3 g2 g1
  --> g5 : ℕ → ℕ → ℕ → ℕ → Draw → ℝ;  g4 : ℕ → ℕ → ℕ → Draw → ℝ;  g3 g2 : ℕ → ℕ → Draw → ℝ
  --> g1 : ℕ → Draw → ℝ
  --> ⊢ Ub (fun dr => ↑(nn_3 (orb_3 ↑a)) * g1 (hop_3 dr ↑a) (part dr 1)) (wB_3 w) (Wq w a)
  refine hop_ub g1 fun b p => .ite (fun _ => pT_ub (by omega) p) fun _ => .ite (fun _ => hop_ub (g3 b) fun c q => .ite (fun _ => pW_ub (by omega) p q p q) fun _ =>
    hop_ub (g4 b c) fun e r => wr_ub p q r fun s => .ite (fun _ => hop_ub (g5 b c e) fun f u => wr_ub p q u (pW_ub (by omega) r u s)) fun _ => ?_) fun _ =>
    hop_ub (g2 b) fun c q => hop_ub (pX_3 w a b c) fun d r => ?_
  --> b : Xc;  p : Adj a b;  x✝³ : ¬w = 4;  x✝² : w < 8;  c : Xc;  q : Adj a c;  x✝¹ : ¬w < 4;  e : Xc
  --> r : Adj b e;  s : Adj c e;  x✝ : ¬w = 5
  --> ⊢ Ub (fun dr1 => wr_3 ↑a ↑b ↑c ↑e * pT_3 w (if w = 6 then ↑b else ↑e) (if w = 6 then ↑e else ↑b) dr1) (wm_3 * (↑(pwC_3 w 256) * pu_3 w)) (M1.w a b c e * TQ w (if w = 6 then b else e) (if w = 6 then e else b))
  · simp only [M1_w, p, q, r, s, and_self, if_true]; split_ifs; /-> h✝ : w = 6  ⊢ Ub (fun dr1 => wr_3 ↑a ↑b ↑c ↑e * pT_3 w (↑b) (↑e) dr1) (wm_3 * (↑(pwC_3 w 256) * pu_3 w)) (wr_3 ↑a ↑b ↑c ↑e * TQ w b e) -/ exacts [.smul wr_sq (pT_ub (by omega) r), .smul wr_sq (pT_ub (by omega) r.symm)]
  --> b : Xc;  p : Adj a b;  x✝¹ : ¬w = 4;  x✝ : ¬w < 8;  c : Xc;  q : Adj b c;  d : Xc;  r : Adj c d
  --> ⊢ Ub (pX_3 w ↑a ↑b ↑c ↑d) (↑(pwC_3 w 256) * pu_3 w) (∑ s ∈ range (npat_3 w / 2), Amp a b c d ↑s ^ 2)
  obtain ⟨ν, u, v⟩ := fX_ub p q r w
  --> ν : ℕ → ℝ;  u : ∀ (p : ℕ), Ub (fX_3 w (↑a) (↑b) (↑c) (↑d) p) (u8_3 * rp_3 10 ^ 2) (ν p)
  --> v : ∀ (s : ℕ), ∑ l ∈ range 2, ν (s * 2 + l) = Amp a b c d ↑s ^ 2
  refine pat_ub hw (fX_3 w a b c d) (ν := ν) (fun x => by rw [pB_3, if_neg (by omega), if_neg ‹_›]; exact u x) ?_
  --> ⊢ ∑ p ∈ range (npat_3 w), ν p = ∑ s ∈ range (npat_3 w / 2), Amp a b c d ↑s ^ 2
  simp only [← v, ← sum_mul_range]; congr 2; /-> ⊢ npat_3 w = npat_3 w / 2 * 2 -/ grind only [npat_3]
lemma Wq_site (hw : 4 ≤ w ∧ w < 8) : M1.Qs Lv Nt (bd (Pm 2)ᵗ ⋄ Ntᵗ) w a = Wq w a := by
  have (A : Big) (b e) : ∑ i, ∑ k, rb A b e i k ^ 2 = ∑ i, bl (A ⋄ Aᵗ) b e e i i := by simp only [sq]; /-> ⊢ ∑ x, ∑ x_1, rb A b e x x_1 * rb A b e x x_1 = ∑ i, bl (A ⋄ Aᵗ) b e e i i -/ rfl
  obtain ⟨_, _⟩ := hw
  --> left✝ : 4 ≤ w;  right✝ : w < 8
  simp only [Mps.Qs, Mps.AB, rm_sq, pl_sq]; simp only [Face.mg, fro_sq, this]
  interval_cases w <;> simp [Wq, PQ, TQ, ty0_3, ty1_3, Yf0] <;> simp [Yf, GG, Gm, Mps.k1, ip, Matrix.one_apply]; /-> left✝ : 4 ≤ 4;  right✝ : 4 < 8  ⊢ ∑ x ∈ range 3, ∑ x_1, ∑ x_2 ∈ Lv (x % 2), bl (M1.prime.cFᵗ ⋄ (bd (rm (Lv (x / 2)) Nt)ᵗ ⋄ (bd (rm (Lv (x / 2)) Nt) ⋄ M1.prime.cF))) a x_1 x_1 x_2 x_2 = ∑ x, ∑ r ∈ range 3, ∑ x_1 ∈ Lv (r % 2), bl (M1.prime.cFᵗ ⋄ (bd (rm (Lv (r / 2)) Nt)ᵗ ⋄ (bd (rm (Lv (r / 2)) Nt) ⋄ M1.prime.cF))) a x x x_1 x_1 -/ exact sum_comm
open RealInnerProductSpace
lemma Wq_glob (hw : w < 3) : ∑ a, Wq w a = ⟪GG, if w = 2 then M1.prime.k1 GG else GG⟫ := by
  interval_cases w <;> simp [Wq, PQ, ty0_3, ty1_3, Yf0, ← in_bl]; /-> hw : 2 < 3  ⊢ ⟪GG, Yf 1 GG⟫ = ⟪GG, M1.prime.k1 GG⟫ -/ rfl
lemma Wq3 : q4 (M1.AB Lv Nt 3) = √√(∑ a, Wq 3 a) := by simp [Mps.AB, rm_q4, Wq, PQ, Yf, Gm, Mps.k1]
lemma Wq8 : M1.K1.s 4 = (∑ a, Wq 8 a) / 7 ∧ M1.K1.t 4 0 = ∑ a, Wq 9 a := by
  simp [Wq, npat_3, Sys.s, t_four, sum_range]; sums 1 2 3 4 0; rename_i γ _; /-> x✝⁸ : Xc;  x✝⁷ : x✝⁸ ∈ univ;  x✝⁶ : Xc;  x✝⁵ : x✝⁶ ∈ univ;  x✝⁴ : Xc;  x✝³ : x✝⁴ ∈ univ;  x✝² : Xc;  x✝¹ : x✝² ∈ univ;  γ : Col;  x✝ : γ ∈ univ  ⊢ Amp x✝⁸ x✝⁶ x✝⁴ x✝² γ ^ 2 = Amp x✝⁸ x✝⁶ x✝⁴ x✝² ↑↑γ ^ 2 -/ erw [ZMod.natCast_zmod_val γ]

-- Left out here: 7 repetitive declarations (tm_ok, NTH_ok, EX_ok, …, U_ok).
end E.N3
namespace E.MC
open Finset Numerics Chance MeasureTheory






… (36 more lines like those above)

lemma prod_mul_range (f : ℕ → ℝ) (n m : ℕ) : ∏ i ∈ range (n * m), f i = ∏ i ∈ range n, ∏ j ∈ range m, f (i * m + j) := by
  induction n <;> simp [add_mul, prod_range_add, *]
def dg (d : Draw) (t : ℕ) := hD (randint d (t / 3) 144009660727296000) t
lemma dg_lt (d t) : dg d t < 524160 := by unfold dg hD; /-> ⊢ (if t % 3 = 0 then randint d (t / 3) 144009660727296000 else if t % 3 = 1 then randint d (t / 3) 144009660727296000 / 524160 else randint d (t / 3) 144009660727296000 / 524160 / 524160) % 524160 < 524160 -/ omega
lemma law_dg (n) (I : ℕ → Finset ℕ) (h : ∀ t < n * 3, I t ⊆ range 524160) :
    law.real {d | ∀ t < n * 3, dg d t ∈ I t} = ∏ t ∈ range (n * 3), ((I t).card / 524160 : ℝ) := by
  let J (j : ℕ) := {w ∈ range 144009660727296000 | ∀ k < (3 : ℕ), hD w k ∈ I (j * 3 + k)}
  have : {d | ∀ t < n * 3, dg d t ∈ I t} = ⋂ j ∈ range n, (randint · j 144009660727296000) ⁻¹' J j := by
    ext d; simp [J, randint_lt]
    --> d : Draw
    --> ⊢ (∀ t < n * 3, dg d t ∈ I t) ↔ ∀ i < n, ∀ k < 3, hD (randint d i 144009660727296000) k ∈ I (i * 3 + k)
    exact ⟨fun h j a k b => by simpa [dg, (dm b j).1, hD] using h (j * 3 + k) (by omega),
      fun h t a => by simpa [Nat.div_add_mod', dg, hD] using h (t / 3) (by omega) (t % 3) (by omega)⟩
  rw [this, measureReal_def, indep_uniform.meas_biInter, ENNReal.toReal_prod, prod_mul_range]
  swap; exact fun j _ => (measurable_from_nat (f := … (left out)
    ((measurable_const_mul _).comp (comap_measurable (uniform · j)))) trivial
  --> ⊢ ∏ i ∈ range n, (law ((fun x => randint x i 144009660727296000) ⁻¹' ↑(J i))).toReal = ∏ i ∈ range n, ∏ j ∈ range 3, ↑(#(I (i * 3 + j))) / 524160
  refine prod_congr rfl fun j hj => ?_
  --> j : ℕ;  hj : j ∈ range n
  --> ⊢ (law ((fun x => randint x j 144009660727296000) ⁻¹' ↑(J j))).toReal = ∏ j_1 ∈ range 3, ↑(#(I (j * 3 + j_1))) / 524160
  rw [mem_range] at hj
  --> hj : j < n
  rw [← measureReal_def, ← sum_measureReal_preimage_singleton _ fun _ _ => measurable_randint _ _ trivial]
  --> ⊢ ∑ b ∈ J j, law.real (… ⁻¹' {b}) = …
  refine (sum_congr rfl fun w h => law_randint j (mem_range.1 (mem_filter.1 h).1)).trans ?_
  --> ⊢ ∑ w ∈ range 144009660727296000 with ∀ k < 3, hD w k ∈ I (j * 3 + k), 1 / ↑144009660727296000 = …
  have (t : ℕ) (k : t ∈ range 3) : ((I (j * 3 + t)).card : ℝ) = ∑ u ∈ range 524160, if u ∈ I (j * 3 + t) then 1 else 0 := by
    rw [mem_range] at k; rw [sum_ite_mem, inter_eq_right.2 (h _ (by omega))]; /-> k : t < 3  ⊢ ↑(#(I (j * 3 + t))) = ∑ i ∈ I (j * 3 + t), 1 -/ simp
  rw [prod_congr rfl fun t k => by rw [this t k]]
  --> ⊢ … = ∏ t ∈ range 3, (∑ u ∈ range 524160, if u ∈ I (j * 3 + t) then 1 else 0) / 524160
  have e : (524160 : ℝ) = (524160 : ℕ) := by simp
  rw [sum_filter, show 144009660727296000 = 524160 * 524160 * 524160 by norm_num, e]
  --> ⊢ (∑ a ∈ range (524160 * 524160 * 524160), if ∀ k < 3, hD a k ∈ I (j * 3 + k) then 1 / ↑(524160 * 524160 * 524160) else 0) = ∏ t ∈ range 3, … / ↑524160
  simp only [prod_range_succ', hD, Nat.forall_lt_succ_right]; generalize 524160 = R
  --> R : ℕ  ⊢ (long)
  simp only [sum_mul_range, sum_div, prod_range_zero, one_mul, sum_mul]; simp only [mul_sum, mul_assoc]; simp only [sum_mul, mul_sum]; sums 0 2 1
  --> x✝⁴ : x✝⁵ ∈ range R;  x✝² : x✝³ ∈ range R;  x✝ : x✝¹ ∈ range R  ⊢ (long)
  rename_i _ a _ b _ c; rw [mem_range] at a b c
  --> a : x✝² < R;  b : x✝¹ < R;  c : x✝ < R  ⊢ (long)
  simp [dm b, dm c, Nat.mod_eq_of_lt, a, b, c, ite_and]; /-> ⊢ (if x✝¹ ∈ I (j * 3) then if x✝ ∈ I (j * 3 + 1) then if x✝² ∈ I (j * 3 + 2) then (↑R)⁻¹ * (↑R)⁻¹ * (↑R)⁻¹ else 0 else 0 else 0) = (if x✝² ∈ I (j * 3 + 2) then 1 else 0) / ↑R * ((if x✝ ∈ I (j * 3 + 1) then 1 else 0) / ↑R) * ((if x✝¹ ∈ I (j * 3) then 1 else 0) / ↑R) -/ split_ifs <;> ring
lemma sis {α : Type} {f : Draw → ℝ} (S : Finset α) (F : α → ℝ) (n) (I : α → ℕ → Finset ℕ) (h : ∀ d, 0 ≤ f d ∧ f d < 1)
    (k : ∀ d, ∀ c ∈ S, (∀ t < n, dg d t ∈ I c t) → F c = f d ∧ ∀ b ∈ S, (∀ t < n, dg d t ∈ I b t) → b = c) :
    Mean f (∑ c ∈ S, law.real {d | ∀ t < n, dg d t ∈ I c t} * F c) := by
  have m (c) : MeasurableSet {d | ∀ t < n, dg d t ∈ I c t} := by
    simp only [Set.setOf_forall]
    --> ⊢ MeasurableSet (⋂ i, ⋂ (_ : i < n), {x | dg x i ∈ I c i})
    exact .iInter fun t => .iInter fun _ => measurable_randint (t / 3) 144009660727296000 (t := {w | hD w t ∈ I c t}) trivial
  refine ⟨_, .sum fun c _ => .ind (m c) _, fun d => ⟨?_, (h d).2⟩⟩
  --> d : Draw  ⊢ ∑ i ∈ S, {d | ∀ t < n, dg d t ∈ I i t}.indicator (fun x => F i) d ≤ f d
  · by_cases! e : ∃ c ∈ S, d ∈ {d | ∀ t < n, dg d t ∈ I c t}
    --> e : ∃ c ∈ S, d ∈ {d | ∀ t < n, dg d t ∈ I c t}
    · obtain ⟨c, a, b⟩ := e
      --> c : α;  a : c ∈ S;  b : d ∈ {d | ∀ t < n, dg d t ∈ I c t}
      rw [sum_eq_single_of_mem c a fun _ h n => Set.indicator_of_notMem (by exact mt ((k d c a b).2 _ h) n) _, Set.indicator_of_mem b, (k d c a b).1]
    --> e : ∀ c ∈ S, d ∉ {d | ∀ t < n, dg d t ∈ I c t}
    · exact (sum_eq_zero fun c a => Set.indicator_of_notMem (e c a) _).trans_le (h d).1

lemma ER_add (a b) : ER (a + b) = ER a * ER b := by simp [ER, add_div, Real.exp_add]
lemma ER_sum (s : Finset ℕ) (f : ℕ → ℕ) : ER (∑ i ∈ s, f i) = ∏ i ∈ s, ER (f i) := by simp [ER, sum_div, Real.exp_sum]
lemma ER_one (a) : 1 ≤ ER a := Real.one_le_exp (by positivity)
lemma ER_pos (a) : 0 < ER a := Real.exp_pos _
lemma bit_le (m c) : bit m c ≤ 1 := by rw [bit]; /-> ⊢ m / 2 ^ c % 2 ≤ 1 -/ omega
lemma nest (m a : ℕ → ℕ) : ∑ c ∈ range 7, ER (∑ s ∈ range 6, bit (m s) c * a s) ≤
    ∑ c ∈ range 7, ER (∑ s ∈ range 6, (if c < pop (m s) then 1 else 0) * a s) := by
  have e {b} (h : b ≤ 1) (a) : ER (b * a) = b * (ER a - 1) + 1 := by interval_cases b <;> simp [ER]
  simp only [ER_sum, e (bit_le _ _), e (ite_le_one le_rfl zero_le_one), prod_add_one, prod_mul_distrib]
  --> ⊢ ∑ x ∈ range 7, ∑ x_1 ∈ (range 6).powerset, (∏ x_2 ∈ x_1, ↑(bit (m x_2) x)) * ∏ x ∈ x_1, (ER (a x) - 1) ≤ ∑ x ∈ range 7, ∑ x_1 ∈ (range 6).powerset, (∏ x_2 ∈ x_1, ↑(if x < pop (m x_2) then 1 else 0)) * ∏ x ∈ x_1, (ER (a x) - 1)
  rw [sum_comm, sum_comm (s := range 7)]; gcongr 1 with T
  --> T : Finset ℕ;  a✝ : T ∈ (range 6).powerset
  --> ⊢ ∑ x ∈ range 7, (∏ x_1 ∈ T, ↑(bit (m x_1) x)) * ∏ x ∈ T, (ER (a x) - 1) ≤ ∑ x ∈ range 7, (∏ x_1 ∈ T, ↑(if x < pop (m x_1) then 1 else 0)) * ∏ x ∈ T, (ER (a x) - 1)
  simp only [← sum_mul]; refine mul_le_mul_of_nonneg_right ?_ (prod_nonneg (by simp [ER_one]))
  --> ⊢ ∑ i ∈ range 7, ∏ x ∈ T, ↑(bit (m x) i) ≤ ∑ i ∈ range 7, ∏ x ∈ T, ↑(if i < pop (m x) then 1 else 0)
  simp only [← Nat.cast_prod, ← Nat.cast_sum, Nat.cast_le]
  --> ⊢ ∑ x ∈ range 7, ∏ i ∈ T, bit (m i) x ≤ ∑ x ∈ range 7, ∏ i ∈ T, if x < pop (m i) then 1 else 0
  refine le_trans ?_ (sum_le_sum_of_subset (range_mono (sum_le_card_nsmul (range 7) _ 1 fun c _ => prod_le_one' (s := T) fun s _ => bit_le (m s) c)))
  --> ⊢ ∑ x ∈ range 7, ∏ i ∈ T, bit (m i) x ≤ ∑ x ∈ range (∑ c ∈ range 7, ∏ i ∈ T, bit (m i) c), …
  refine ge_of_eq ((sum_congr rfl fun c h => prod_eq_one fun s k => if_pos ((mem_range.1 h).trans_le (sum_le_sum fun y _ => ?_))).trans (by simp))
  --> c : ℕ;  h : c ∈ range (∑ i ∈ range 7, ∏ i_1 ∈ T, bit (m i_1) i);  s : ℕ;  k : s ∈ T;  y : ℕ
  --> x✝ : y ∈ range 7  ⊢ ∏ i ∈ T, bit (m i) y ≤ bit (m s) y
  simpa using prod_le_prod_of_subset_of_le_one' (singleton_subset_iff.2 k) fun s _ _ => bit_le (m s) y

def thr (w : ℕ → ℕ) (c : ℕ) := if c < 7 then (∑ k ∈ range c, w k) * (576320014815068160 / ∑ k ∈ range 7, w k) / 1099511627776 else 524160
lemma thr_le (w c) : thr w c ≤ 524160 := by
  unfold thr; split_ifs with h
  --> h : c < 7
  --> ⊢ (∑ k ∈ range c, w k) * (576320014815068160 / ∑ k ∈ range 7, w k) / 1099511627776 ≤ 524160
  · grw [sum_le_sum_of_subset (range_mono h.le), Nat.mul_div_le]
  --> h : ¬c < 7  ⊢ 524160 ≤ 524160
  · rfl
lemma thr_mono (w) : Monotone (thr w) := fun a b h => by
  --> ⊢ thr w a ≤ thr w b
  by_cases k : b < 7
  --> k : b < 7
  · simp only [thr, k, h.trans_lt k, if_true]; /-> ⊢ (∑ k ∈ range a, w k) * (576320014815068160 / ∑ k ∈ range 7, w k) / 1099511627776 ≤ (∑ k ∈ range b, w k) * (576320014815068160 / ∑ k ∈ range 7, w k) / 1099511627776 -/ gcongr
  --> k : ¬b < 7
  · exact (thr_le w a).trans (if_neg k).ge
lemma thr_ex (w) {u} (h : u < 524160) : ∃ c < 7, u ∈ Ico (thr w c) (thr w (c + 1)) := by
  by_contra! k; simp at k
  --> k : ∀ c < 7, thr w c ≤ u → thr w (c + 1) ≤ u  ⊢ False
  exact h.not_ge (k 6 (by simp) <| k 5 (by simp) <| k 4 (by simp) <| k 3 (by simp) <| k 2 (by simp) <| k 1 (by simp) <| k 0 (by simp) <| by simp [thr])
def cnt (w c) := thr w (c + 1) - thr w c
lemma hP_eq {a b u c} {w : ℕ → ℕ} (e : EX (a / 1 % 65536) = w 0 ∧ EX (a / 65536 % 65536) = w 1 ∧ EX (a / 4294967296 % 65536) = w 2 ∧ EX (a / 281474976710656 % 65536) = w 3 ∧ EX (b / 1 % 65536) = w 4 ∧ EX (b / 65536 % 65536) = w 5 ∧ EX (b / 4294967296 % 65536) = w 6) (hc : c < 7)
    (h : u ∈ Ico (thr w c) (thr w (c + 1))) : hP a b u = cnt w c * 8 + c := by
  have (k : ℕ) : u < thr w k ↔ c < k := by have := @thr_mono w k c; have := @thr_mono w (c + 1) k; rw [mem_Ico] at h; /-> h : thr w c ≤ u ∧ u < thr w (c + 1);  this✝ : k ≤ c → thr w k ≤ thr w c;  this : c + 1 ≤ k → thr w (c + 1) ≤ thr w k -/ omega
  trans if u < thr w (0 + 1) then cnt w 0 * 8 + 0 else if u < thr w (1 + 1) then cnt w 1 * 8 + 1 else if u < thr w (2 + 1) then cnt w 2 * 8 + 2 else if u < thr w (3 + 1) then cnt w 3 * 8 + 3 else if u < thr w (4 + 1) then cnt w 4 * 8 + 4 else if u < thr w (5 + 1) then cnt w 5 * 8 + 5 else cnt w 6 * 8 + 6
  --> ⊢ hP a b u = if u < thr w (0 + 1) then cnt w 0 * 8 + 0 else if u < thr w (1 + 1) then cnt w 1 * 8 + 1 else if u < thr w (2 + 1) then cnt w 2 * 8 + 2 else if u < thr w (3 + 1) then cnt w 3 * 8 + 3 else if u < thr w (4 + 1) then cnt w 4 * 8 + 4 else if u < thr w (5 + 1) then cnt w 5 * 8 + 5 else cnt w 6 * 8 + 6
  · unfold hP; simp only [junk_ne, false_and, if_false, e, cnt, thr, sum_range_succ, sum_range_zero, zero_add, Nat.reduceAdd, Nat.reduceLT, if_true]
  --> ⊢ (if u < thr w (0 + 1) then cnt w 0 * 8 + 0 else if u < thr w (1 + 1) then cnt w 1 * 8 + 1 else if u < thr w (2 + 1) then cnt w 2 * 8 + 2 else if u < thr w (3 + 1) then cnt w 3 * 8 + 3 else if u < thr w (4 + 1) then cnt w 4 * 8 + 4 else if u < thr w (5 + 1) then cnt w 5 * 8 + 5 else cnt w 6 * 8 + 6) = cnt w c * 8 + c
  · simp only [this]; /-> ⊢ (if c < 0 + 1 then cnt w 0 * 8 + 0 else if c < 1 + 1 then cnt w 1 * 8 + 1 else if c < 2 + 1 then cnt w 2 * 8 + 2 else if c < 3 + 1 then cnt w 3 * 8 + 3 else if c < 4 + 1 then cnt w 4 * 8 + 4 else if c < 5 + 1 then cnt w 5 * 8 + 5 else cnt w 6 * 8 + 6) = cnt w c * 8 + c -/ interval_cases c <;> simp
lemma cnt_ge {w : ℕ → ℕ} {c} {Z : ℝ} (hc : c < 7) (a : (1048576 : ℝ) ≤ w c) (b : (∑ k ∈ range 7, w k : ℕ) ≤ Z) (e : Z < 1073741824) :
    w c * 524160 ≤ cnt w c * (Z * (1 + Z / 274877906944)) := by
  have f : w c * (576320014815068160 / ∑ k ∈ range 7, w k) ≤ (cnt w c + 1) * 1099511627776 := by
    have := (Nat.mul_le_mul_right _ (sum_le_sum_of_subset (f := w) (range_mono hc))).trans (Nat.mul_div_le 576320014815068160 _)
    --> this : (∑ x ∈ range c.succ, w x) * (576320014815068160 / ∑ x ∈ range 7, w x) ≤ 576320014815068160
    unfold cnt thr; rw [sum_range_succ _ c, add_mul (Finset.sum ..)] at this ⊢; /-> this : (∑ x ∈ range c, w x) * … + w c * (576320014815068160 / ∑ x ∈ range 7, w x) ≤ 576320014815068160  ⊢ … ≤ (((if c + 1 < 7 then ((∑ x ∈ range c, w x) * (576320014815068160 / ∑ k ∈ range 7, w k) + w c * (576320014815068160 / ∑ k ∈ range 7, w k)) / 1099511627776 else 524160) - if c < 7 then (∑ k ∈ range c, w k) * (576320014815068160 / ∑ k ∈ range 7, w k) / 1099511627776 else 524160) + 1) * 1099511627776 -/ split_ifs <;> omega
  have g := single_le_sum (f := w) (by simp) (mem_range.2 hc)
  --> g : w c ≤ ∑ x ∈ range 7, w x
  generalize ∑ k ∈ range 7, w k = z at b f g
  --> z : ℕ;  b : ↑z ≤ Z;  f : w c * (576320014815068160 / z) ≤ (cnt w c + 1) * 1099511627776;  g : w c ≤ z
  rify at g
  --> g : ↑(w c) ≤ ↑z
  have h := (div_apx 576320014815068160 (d := z) (by rify; linarith)).2
  --> h : ↑576320014815068160 ≤ ↑(576320014815068160 / z) * ↑z + ↑z
  generalize _ / z = q at f h; rify at f; push_cast at h; grw [b] at h g
  --> g : ↑(w c) ≤ Z;  q : ℕ;  h : 576320014815068160 ≤ ↑q * Z + Z
  --> f : ↑(w c) * ↑q ≤ (↑(cnt w c) + 1) * 1099511627776
  have : 0 ≤ Z := by linarith
  have k : w c * 524160 - 1.001 * Z ≤ cnt w c * Z := by nlinarith
  grw [← mul_assoc, ← k]; /-> ⊢ ↑(w c) * 524160 ≤ (↑(w c) * 524160 - 1.001 * Z) * (1 + Z / 274877906944) -/ nlinarith

variable (z : ℕ) (s x m : ℕ → ℕ) (t c h : ℕ)
abbrev NV := gN (zg z) * 12
def ms (k : ℕ) := (if PV (zg z * 128 + t) / 128 ^ k % 128 < t then s (PV (zg z * 128 + t) / 128 ^ k % 128) else 0) / 128 ^ k % 128
def lsum := ∑ k ∈ range 6, lvl (zg z) t k (m k) c
def wts (c : ℕ) := EX (lsum z (ms z s t) t c)
def word := (cnt (wts z s t) c * 8 + c) * 4398046511104 + hO (RW (z * 128 + t)) c (ms z s t 0) (ms z s t 1) (ms z s t 2) (ms z s t 3) (ms z s t 4) (ms z s t 5)
def Run := ∀ t < NV z, x t < 7 ∧ s t = word z s t (x t)
def rd := if h % 8 = 0 then 0 else s (ED (zg z) (h - 1) / 6) / 128 ^ (ED (zg z) h % 6) % 128
def stX (t : ℕ) : ℕ := word z (fun p => if p < t then stX p else 0) t (x t)
def plX (p : ℕ) := 7 * af (PS (z * 128 + p) % 64) (x (PS (z * 128 + p) / 64 % 256)) + af (PS (z * 128 + p) % 64) (x (PS (z * 128 + p) / 16384))
def cubes : ℝ := ∏ i ∈ range (gQ (zg z)), ∏ j ∈ range 4,
  (let f b := Wt (x b) (x (b + 2)) (x (b + 10)) (x (b + 12)); f (i * 10 + j * 2) * f (i * 10 + j * 2 + 1) : ℕ)
def fre := 7 - pop (rd z s (t * 8 + 6))
def colD (d : Draw) (v : ℕ) := if v < NV z then s v / 4398046511104 % 8 else NTH (rd z s ((v - NV z) * 8 + 6)) (dg d v * fre z s (v - NV z) / 524160)
def ratio : ℝ := ∏ t ∈ range (NV z), (fre z s t : ℝ) / (s t / 4398046511104 / 8 : ℕ)
lemma scatter (σ f : ℕ → ℕ) (a : ∀ k < 6, f k < 128) (b : ∀ k < 6, ∀ l < 6, σ k % 6 ≠ σ l % 6 ∨ k = l) (v) {k} (hk : k < 6) :
    let w := v * 4398046511104 + ∑ k ∈ range 6, f k * 128 ^ (σ k % 6); w / 4398046511104 = v ∧ w / 128 ^ (σ k % 6) % 128 = f k := by
  let e := Equiv.ofBijective (fun k : Fin 6 => Fin.ofNat 6 (σ k)) <| Finite.injective_iff_bijective.1
    fun k l e => Fin.ext ((b k k.2 l l.2).neg_resolve_left (congrArg Fin.val e))
  have (f : Fin 6 → ℕ) (a : ∀ k, f k < 128) (k : Fin 6) : let w := v * 4398046511104 + ∑ k, f k * 128 ^ k.1; w / 4398046511104 = v ∧ w / 128 ^ k.1 % 128 = f k := by
    have := a 0; have := a 1; have := a 2; have := a 3; have := a 4; have := a 5
    --> this✝⁴ : f 0 < 128;  this✝³ : f 1 < 128;  this✝² : f 2 < 128;  this✝¹ : f 3 < 128;  this✝ : f 4 < 128
    --> this : f 5 < 128
    rw [Fin.sum_univ_six]; /-> ⊢ let w := v * 4398046511104 + (f 0 * 128 ^ ↑0 + f 1 * 128 ^ ↑1 + f 2 * 128 ^ ↑2 + f 3 * 128 ^ ↑3 + f 4 * 128 ^ ↑4 + f 5 * 128 ^ ↑5); … -/ fin_cases k <;> simp <;> omega
  have := this (f <| e.symm ·) (fun _ => a _ (Fin.isLt _)) (e ⟨k, hk⟩)
  --> this : let w := v * 4398046511104 + ∑ k, f ↑(e.symm k) * 128 ^ ↑k; w / 4398046511104 = v ∧ w / 128 ^ ↑(e ⟨k, hk⟩) % 128 = f ↑(e.symm (e ⟨k, hk⟩))
  rw [← e.sum_comp] at this; simp only [e.symm_apply_apply] at this; rw [sum_range]; /-> this : (v * 4398046511104 + ∑ x, f ↑x * 128 ^ ↑(e x)) / 4398046511104 = v ∧ (v * 4398046511104 + ∑ x, f ↑x * 128 ^ ↑(e x)) / 128 ^ ↑(e ⟨k, hk⟩) % 128 = f k  ⊢ let w := v * 4398046511104 + ∑ i, f ↑i * 128 ^ (σ ↑i % 6); … -/ exact this
variable {z s x t c h} {j k : ℕ}
lemma rd_lt : rd z s h < 128 := by unfold rd; /-> ⊢ (if h % 8 = 0 then 0 else s (ED (zg z) (h - 1) / 6) / 128 ^ (ED (zg z) h % 6) % 128) < 128 -/ split <;> omega
lemma ms_lt : ms z s t k < 128 := Nat.mod_lt _ (by simp)
lemma ms_congr (e : ∀ p < t, s p = x p) : wts z s t = wts z x t ∧ word z s t = word z x t := by
  unfold word wts; rw [show ms z s t = ms z x t by ext; simp +contextual [ms, e]]; simp only [and_self]
lemma stX_eq : stX z x t = word z (stX z x) t (x t) := by rw [stX, (ms_congr fun _ h => if_pos h).2]
variable [Ok] (hz : z < mcs 1)
include hz
lemma ms_eq (ht : t < NV z) (hk : k < 6) : ms z s t k = rd z s (EI (zg z) t k) := by
  obtain ⟨-, -, a, b, -⟩ := EI_ok _ (RC_ok z hz).1 t ht k hk
  --> a : ED (zg z) (EI (zg z) t k) = t * 6 + k
  --> b : if EI (zg z) t k % 8 = 0 then t ≤ PV (zg z * 128 + t) / 128 ^ k % 128 else PV (zg z * 128 + t) / 128 ^ k % 128 = ED (zg z) (EI (zg z) t k - 1) / 6 ∧ ED (zg z) (EI (zg z) t k - 1) / 6 < t
  split_ifs at b with h
  --> h : EI (zg z) t k % 8 = 0;  b : t ≤ PV (zg z * 128 + t) / 128 ^ k % 128
  · simp [ms, rd, h, b.not_gt]
  --> h : ¬EI (zg z) t k % 8 = 0
  --> b : PV (zg z * 128 + t) / 128 ^ k % 128 = ED (zg z) (EI (zg z) t k - 1) / 6 ∧ ED (zg z) (EI (zg z) t k - 1) / 6 < t
  · simp only [ms, rd, h, b, a, dm hk, if_true, if_false]
lemma Run.out (r : Run z s x) (ht : t < NV z) (hk : k < 6) : s t / 4398046511104 = cnt (wts z s t) (x t) * 8 + x t ∧
    s t / 128 ^ (ED (zg z) (EI (zg z) t k + 1) % 6) % 128 = tm (RC z (EI (zg z) t k)) (ms z s t k) (x t) := by
  have u := (RC_ok z hz).2.2.2; have v := EI_ok _ (RC_ok z hz).1 t ht
  --> u : ∀ t < gN (zg z) * 12, ∀ s < 6, RW (z * 128 + t) / 512 ^ s % 512 = RC z (EI (zg z) t s) * 6 + ED (zg z) (EI (zg z) t s + 1) % 6 ∧ RC z (t * 8 + s) < 84 ∧ 1 - RC z (t * 8 + s) / 42 = AC (zg z) (t * 8 + s) ∧ TWI z (t * 8 + 6) = 0 ∧ ∀ y < 7, af (RC z (t * 8 + s)) (af (TWI z (t * 8 + s)) y) = af (TWI z (t * 8 + s + 1)) y
  --> v : ∀ s < 6, EI (zg z) t s / 8 < gN (zg z) * 12 ∧ EI (zg z) t s % 8 < 6 ∧ ED (zg z) (EI (zg z) t s) = t * 6 + s ∧ (if EI (zg z) t s % 8 = 0 then t ≤ PV (zg z * 128 + t) / 128 ^ s % 128 else PV (zg z * 128 + t) / 128 ^ s % 128 = ED (zg z) (EI (zg z) t s - 1) / 6 ∧ ED (zg z) (EI (zg z) t s - 1) / 6 < t) ∧ ∀ k < 6, ED (zg z) (EI (zg z) t s + 1) % 6 ≠ ED (zg z) (EI (zg z) t k + 1) % 6 ∨ s = k
  obtain ⟨a, b⟩ := r t ht
  --> a : x t < 7;  b : s t = word z s t (x t)
  have := scatter _ (fun k => tm (RC z (EI (zg z) t k)) (ms z s t k) (x t)) (fun k h => (tm_ok _
    (by simpa [Nat.div_add_mod'] using (u _ (v k h).1 _ (v k h).2.1).2.1) _ ms_lt _ a).1) (fun k h => (v k h).2.2.2.2) (cnt (wts z s t) (x t) * 8 + x t) hk
  --> this : have w := (cnt (wts z s t) (x t) * 8 + x t) * 4398046511104 + ∑ k ∈ range 6, tm (RC z (EI (zg z) t k)) (ms z s t k) (x t) * 128 ^ (ED (zg z) (EI (zg z) t k + 1) % 6); w / 4398046511104 = cnt (wts z s t) (x t) * 8 + x t ∧ w / 128 ^ (ED (zg z) (EI (zg z) t k + 1) % 6) % 128 = tm (RC z (EI (zg z) t k)) (ms z s t k) (x t)
  suffices e : hO (RW (z * 128 + t)) (x t) (ms z s t 0) (ms z s t 1) (ms z s t 2) (ms z s t 3) (ms z s t 4) (ms z s t 5) = ∑ k ∈ range 6, _ by rw [b]; unfold word; rw [e]; /-> e : hO (RW (z * 128 + t)) (x t) (ms z s t 0) (ms z s t 1) (ms z s t 2) (ms z s t 3) (ms z s t 4) (ms z s t 5) = ∑ k ∈ range 6, ?m.177 k  ⊢ ((cnt (wts z s t) (x t) * 8 + x t) * 4398046511104 + ∑ k ∈ range 6, ?m.177 k) / 4398046511104 = cnt (wts z s t) (x t) * 8 + x t ∧ ((cnt (wts z s t) (x t) * 8 + x t) * 4398046511104 + ∑ k ∈ range 6, ?m.177 k) / … % 128 = … -/ exact this
  --> ⊢ hO (RW (z * 128 + t)) (x t) (ms z s t 0) (ms z s t 1) (ms z s t 2) (ms z s t 3) (ms z s t 4) (ms z s t 5) = ∑ k ∈ range 6, … * 128 ^ (ED (zg z) (EI (zg z) t k + 1) % 6)
  trans ∑ k ∈ range 6, TR (RW (z * 128 + t) / 512 ^ k % 512 * 1024 + ms z s t k % 128 * 8 + x t % 8)
  --> ⊢ … = ∑ k ∈ range 6, TR (RW (z * 128 + t) / 512 ^ k % 512 * 1024 + ms z s t k % 128 * 8 + x t % 8)
  · simp [hO, sum_range_succ]
  --> ⊢ ∑ k ∈ range 6, TR (RW (z * 128 + t) / 512 ^ k % 512 * 1024 + ms z s t k % 128 * 8 + x t % 8) = …
  refine sum_congr rfl fun k h => ?_
  --> hk : k✝ < 6
  --> this : have w := …; … ∧ w / 128 ^ (ED (zg z) (EI (zg z) t k✝ + 1) % 6) % 128 = tm (RC z (EI (zg z) t k✝)) (ms z s t k✝) (x t)
  --> h : k ∈ range 6
  --> ⊢ TR (RW (z * 128 + t) / 512 ^ k % 512 * 1024 + ms z s t k % 128 * 8 + x t % 8) = tm (RC z (EI (zg z) t k)) (ms z s t k) (x t) * 128 ^ (ED (zg z) (EI (zg z) t k + 1) % 6)
  clear this; have := @ms_lt z s t k
  --> this : ms z s t k < 128
  rw [(u t ht k (mem_range.1 h)).1, TR]; congr 2 <;> omega
lemma Run.top (r : Run z s x) (ht : t < NV z) : s t / 4398046511104 / 8 = cnt (wts z s t) (x t) ∧ s t / 4398046511104 % 8 = x t := by
  rw [(r.out hz ht (k := 0) (by simp)).1]; /-> ⊢ (cnt (wts z s t) (x t) * 8 + x t) / 8 = cnt (wts z s t) (x t) ∧ (cnt (wts z s t) (x t) * 8 + x t) % 8 = x t -/ exact dm (Nat.lt_succ_of_lt (r t ht).1) _
lemma Run.step (r : Run z s x) (hj : j < NV z) (hk : k < 6) : let h := j * 8 + k; let c := x (ED (zg z) h / 6)
    pop (rd z s (h + 1)) = pop (rd z s h) + AC (zg z) h * (1 - bit (rd z s h) c) ∧ AC (zg z) h ≤ 1 ∧
    ∀ y < 7, (AC (zg z) h ≠ 0 → af (TWI z h) y ≠ c) → bit (rd z s (h + 1)) (af (TWI z (h + 1)) y) = bit (rd z s h) (af (TWI z h) y) := by
  obtain ⟨a, b, -⟩ := ED_ok _ (RC_ok z hz).1 j hj k hk
  --> a : ED (zg z) (j * 8 + k) / 6 < gN (zg z) * 12
  --> b : EI (zg z) (ED (zg z) (j * 8 + k) / 6) (ED (zg z) (j * 8 + k) % 6) = j * 8 + k
  obtain ⟨-, c, d, -, e⟩ := (RC_ok z hz).2.2.2 j hj k hk
  --> c : RC z (j * 8 + k) < 84;  d : 1 - RC z (j * 8 + k) / 42 = AC (zg z) (j * 8 + k)
  --> e : ∀ y < 7, af (RC z (j * 8 + k)) (af (TWI z (j * 8 + k)) y) = af (TWI z (j * 8 + k + 1)) y
  have := (r.out hz a (k := ED (zg z) (j * 8 + k) % 6) (by omega)).2
  --> this : s (ED (zg z) (j * 8 + k) / 6) / 128 ^ (ED (zg z) (EI (zg z) (ED (zg z) (j * 8 + k) / 6) (ED (zg z) (j * 8 + k) % 6) + 1) % 6) % 128 = tm (RC z (EI (zg z) (ED (zg z) (j * 8 + k) / 6) (ED (zg z) (j * 8 + k) % 6))) (ms z s (ED (zg z) (j * 8 + k) / 6) (ED (zg z) (j * 8 + k) % 6)) (x (ED (zg z) (j * 8 + k) / 6))
  rw [ms_eq hz a (by omega), b] at this
  --> this : s (ED (zg z) (j * 8 + k) / 6) / 128 ^ (ED (zg z) (j * 8 + k + 1) % 6) % 128 = tm (RC z (j * 8 + k)) (rd z s (j * 8 + k)) (x (ED (zg z) (j * 8 + k) / 6))
  obtain ⟨-, p, q⟩ := tm_ok _ c _ (@rd_lt z s (j * 8 + k)) _ (r _ a).1
  --> p : pop (tm (RC z (j * 8 + k)) (rd z s (j * 8 + k)) (x (ED (zg z) (j * 8 + k) / 6))) = pop (rd z s (j * 8 + k)) + (1 - RC z (j * 8 + k) / 42) * (1 - bit (rd z s (j * 8 + k)) (x (ED (zg z) (j * 8 + k) / 6)))
  --> q : ∀ y < 7, bit (tm (RC z (j * 8 + k)) (rd z s (j * 8 + k)) (x (ED (zg z) (j * 8 + k) / 6))) (af (RC z (j * 8 + k)) y) = if y = x (ED (zg z) (j * 8 + k) / 6) ∧ RC z (j * 8 + k) < 42 then 1 else bit (rd z s (j * 8 + k)) y
  dsimp only; rw [rd, if_neg (by omega), Nat.add_sub_cancel, this, ← d]
  exact ⟨p, by simp, fun y l n => by rw [← e y l, q (af _ _) (Nat.mod_lt _ (by simp)), if_neg (by omega)]⟩
lemma Run.inv (r : Run z s x) (hj : j < NV z) : ∀ k ≤ 6, pop (rd z s (j * 8 + k)) ≤ ∑ i ∈ range k, AC (zg z) (j * 8 + i) ∧ ∀ y < 7,
    (∀ k < 6, AC (zg z) (j * 8 + k) ≠ 0 → af (TWI z (j * 8 + k)) y ≠ x (ED (zg z) (j * 8 + k) / 6)) → bit (rd z s (j * 8 + k)) (af (TWI z (j * 8 + k)) y) = 0
  | 0, _ => by simp [rd, pop, bit]
  | k + 1, h => by
    --> ⊢ pop (rd z s (j * 8 + (k + 1))) ≤ ∑ i ∈ range (k + 1), AC (zg z) (j * 8 + i) ∧ ∀ y < 7, (∀ k < 6, AC (zg z) (j * 8 + k) ≠ 0 → af (TWI z (j * 8 + k)) y ≠ x (ED (zg z) (j * 8 + k) / 6)) → bit (rd z s (j * 8 + (k + 1))) (af (TWI z (j * 8 + (k + 1))) y) = 0
    obtain ⟨a, b, c⟩ := r.step hz hj h; obtain ⟨d, e⟩ := r.inv hj k (by omega)
    --> a : pop (rd z s (j * 8 + k + 1)) = pop (rd z s (j * 8 + k)) + AC (zg z) (j * 8 + k) * (1 - bit (rd z s (j * 8 + k)) (x (ED (zg z) (j * 8 + k) / 6)))
    --> b : AC (zg z) (j * 8 + k) ≤ 1
    --> c : ∀ y < 7, (AC (zg z) (j * 8 + k) ≠ 0 → af (TWI z (j * 8 + k)) y ≠ x (ED (zg z) (j * 8 + k) / 6)) → bit (rd z s (j * 8 + k + 1)) (af (TWI z (j * 8 + k + 1)) y) = bit (rd z s (j * 8 + k)) (af (TWI z (j * 8 + k)) y)
    --> d : pop (rd z s (j * 8 + k)) ≤ ∑ i ∈ range k, AC (zg z) (j * 8 + i)
    --> e : ∀ y < 7, (∀ k < 6, AC (zg z) (j * 8 + k) ≠ 0 → af (TWI z (j * 8 + k)) y ≠ x (ED (zg z) (j * 8 + k) / 6)) → bit (rd z s (j * 8 + k)) (af (TWI z (j * 8 + k)) y) = 0
    exact ⟨by grw [← add_assoc, a, Nat.sub_le, sum_range_succ]; omega, fun y l n => (c y l (n k h)).trans (e y l n)⟩
lemma Run.bound (r : Run z s x) {P : ℕ → ℕ} (hP : ∀ h, PO (zg z) h (pop (rd z s h)) = P h) (ht : t < NV z) :
    524160 * ER (∑ k ∈ range 6, P (EI (zg z) t k + 1)) ≤ cnt (wts z s t) (x t) * ER (UU (zg z) t + ∑ k ∈ range 6, P (EI (zg z) t k)) := by
  have g := (RC_ok z hz).1
  --> g : zg z < mcs 0
  have A (k) (hk : k < 6) : let h := EI (zg z) t k; let m := ms z s t k
      pop m < KK (zg z) h + 1 ∧ dl (zg z) h (pop m) ≤ 10000 ∧ P h = PO (zg z) h (pop m) ∧ P (h + 1) = lvl (zg z) t k m (x t) + PO (zg z) (h + 1) (pop m + AC (zg z) h) := by
    obtain ⟨a, b, c, -⟩ := EI_ok _ g t ht k hk
    --> a : EI (zg z) t k / 8 < gN (zg z) * 12;  b : EI (zg z) t k % 8 < 6
    --> c : ED (zg z) (EI (zg z) t k) = t * 6 + k
    have d := (r.inv hz a _ b.le).1; have e := (r.step hz a b).1; have f := (ED_ok _ g _ a _ b).2.2 _ (@ms_lt z s t k)
    --> d : pop (rd z s (EI (zg z) t k / 8 * 8 + EI (zg z) t k % 8)) ≤ ∑ i ∈ range (EI (zg z) t k % 8), AC (zg z) (EI (zg z) t k / 8 * 8 + i)
    --> e : pop (rd z s (EI (zg z) t k / 8 * 8 + EI (zg z) t k % 8 + 1)) = pop (rd z s (EI (zg z) t k / 8 * 8 + EI (zg z) t k % 8)) + AC (zg z) (EI (zg z) t k / 8 * 8 + EI (zg z) t k % 8) * (1 - bit (rd z s (EI (zg z) t k / 8 * 8 + EI (zg z) t k % 8)) (x (ED (zg z) (EI (zg z) t k / 8 * 8 + EI (zg z) t k % 8) / 6)))
    --> f : ↑(7 - pop (ms z s t k)) ≤ ER (PO (zg z) (EI (zg z) t k / 8 * 8 + 6) (pop (ms z s t k))) ∧ dl (zg z) (EI (zg z) t k / 8 * 8 + EI (zg z) t k % 8) (pop (ms z s t k)) < 10000 ∧ PO (zg z) (EI (zg z) t k / 8 * 8 + EI (zg z) t k % 8 + 1) (pop (ms z s t k) + AC (zg z) (EI (zg z) t k / 8 * 8 + EI (zg z) t k % 8)) ≤ PO (zg z) (EI (zg z) t k / 8 * 8 + EI (zg z) t k % 8 + 1) (pop (ms z s t k))
    rw [← KK] at d
    --> d : pop (rd z s (EI (zg z) t k / 8 * 8 + EI (zg z) t k % 8)) ≤ KK (zg z) (EI (zg z) t k)
    simp only [Nat.div_add_mod', c, dm hk, ← hP, ms_eq hz ht hk, lvl] at d e f ⊢
    --> d : pop (rd z s (EI (zg z) t k)) ≤ KK (zg z) (EI (zg z) t k)
    --> e : pop (rd z s (EI (zg z) t k + 1)) = pop (rd z s (EI (zg z) t k)) + AC (zg z) (EI (zg z) t k) * (1 - bit (rd z s (EI (zg z) t k)) (x t))
    --> f : ↑(7 - pop (rd z s (EI (zg z) t k))) ≤ ER (PO (zg z) (EI (zg z) t k / 8 * 8 + 6) (pop (rd z s (EI (zg z) t k)))) ∧ dl (zg z) (EI (zg z) t k) (pop (rd z s (EI (zg z) t k))) < 10000 ∧ PO (zg z) (EI (zg z) t k + 1) (pop (rd z s (EI (zg z) t k)) + AC (zg z) (EI (zg z) t k)) ≤ PO (zg z) (EI (zg z) t k + 1) (pop (rd z s (EI (zg z) t k)))
    --> ⊢ pop (rd z s (EI (zg z) t k)) < KK (zg z) (EI (zg z) t k) + 1 ∧ dl (zg z) (EI (zg z) t k) (pop (rd z s (EI (zg z) t k))) ≤ 10000 ∧ True ∧ PO (zg z) (EI (zg z) t k + 1) (pop (rd z s (EI (zg z) t k + 1))) = bit (rd z s (EI (zg z) t k)) (x t) * dl (zg z) (EI (zg z) t k) (pop (rd z s (EI (zg z) t k))) + PO (zg z) (EI (zg z) t k + 1) (pop (rd z s (EI (zg z) t k)) + AC (zg z) (EI (zg z) t k))
    obtain h | h := Nat.le_one_iff_eq_zero_or_eq_one.1 (bit_le (rd z s (EI (zg z) t k)) (x t)) <;> simp [e, h, d, f.2.1.le]
    --> h : bit (rd z s (EI (zg z) t k)) (x t) = 1
    --> ⊢ PO (zg z) (EI (zg z) t k + 1) (pop (rd z s (EI (zg z) t k))) = … + …
    rw [dl]; /-> ⊢ … = PO (zg z) (EI (zg z) t k + 1) (pop (rd z s (EI (zg z) t k))) - … + PO (zg z) (EI (zg z) t k + 1) (pop (rd z s (EI (zg z) t k)) + AC (zg z) (EI (zg z) t k)) -/ omega
  have B (c) := EX_ok (lsum z (ms z s t) t c) ((sum_le_card_nsmul _ _ _ fun k h => Nat.mul_le_mul (bit_le ..) (A k (mem_range.1 h)).2.1).trans_lt (by simp))
  --> B : ∀ (c : ℕ), 1048576 * ER (lsum z (ms z s t) t c) < ↑(EX (lsum z (ms z s t) t c)) ∧ ↑(EX (lsum z (ms z s t) t c)) < ↑(1048576 + 2) * ER (lsum z (ms z s t) t c)
  obtain ⟨p, q⟩ := (ite_one.1 (U_ok _ g t ht _ (A 0 (by simp)).1 _ (A 1 (by simp)).1 _ (A 2 (by simp)).1 _ (A 3 (by simp)).1 _ (A 4 (by simp)).1 _ (A 5 (by simp)).1)).1
  have s6 (f : ℕ → ℕ) : ∑ k ∈ range 6, f k = f 0+f 1+f 2+f 3+f 4+f 5 := by simp [sum_range_succ]
  have C := cnt_ge (w := wts z s t) (r t ht).1 (by grw [wts, ← (B _).1, ← ER_one, mul_one]) (by
    grw [Nat.cast_sum, sum_le_sum (f := fun c => (wts z s t c : ℝ)) fun c _ => (B c).2.le, ← mul_sum]
    gcongr _ * ?_; exact (nest ..).trans_eq (by simp only [s6])) p
  grw [wts, ← (B _).1] at C
  rw [sum_congr rfl fun k h => (A k (mem_range.1 h)).2.2.2, sum_congr rfl fun k h => (A k (mem_range.1 h)).2.2.1,
    sum_add_distrib, ER_add, ← lsum, s6, s6]
  have (a b c d e : ℝ) (p : 1048576 * a * 524160 ≤ b * c) (q : c * d ≤ 1048576 * e) (_ : 0 ≤ b) (_ : 0 < d) : 524160 * (a * d) ≤ b * e := by
    linear_combination (p * d + b * q) / 1048576
  exact this _ _ _ _ _ C.le q (by simp) (ER_pos _)
lemma Run.pos (r : Run z s x) (ht : t < NV z) : (0 : ℝ) < cnt (wts z s t) (x t) :=
  pos_of_mul_pos_left ((r.bound hz (fun _ => rfl) ht).trans_lt' (by simp [ER_pos])) (ER_pos _).le
lemma Run.range (r : Run z s x) : 524160 ^ NV z * ratio z s ≤ ∏ t ∈ range (NV z), ER (UU (zg z) t + PO (zg z) (t * 8) 0) := by
  let P (h) := PO (zg z) h (pop (rd z s h))
  have u := EI_ok _ (RC_ok z hz).1; have v := ED_ok _ (RC_ok z hz).1
  --> u : ∀ t < gN (zg z) * 12, ∀ s < 6, EI (zg z) t s / 8 < gN (zg z) * 12 ∧ EI (zg z) t s % 8 < 6 ∧ ED (zg z) (EI (zg z) t s) = t * 6 + s ∧ (if EI (zg z) t s % 8 = 0 then t ≤ PV (zg z * 128 + t) / 128 ^ s % 128 else PV (zg z * 128 + t) / 128 ^ s % 128 = ED (zg z) (EI (zg z) t s - 1) / 6 ∧ ED (zg z) (EI (zg z) t s - 1) / 6 < t) ∧ ∀ k < 6, ED (zg z) (EI (zg z) t s + 1) % 6 ≠ ED (zg z) (EI (zg z) t k + 1) % 6 ∨ s = k
  --> v : ∀ j < gN (zg z) * 12, ∀ k < 6, ED (zg z) (j * 8 + k) / 6 < gN (zg z) * 12 ∧ EI (zg z) (ED (zg z) (j * 8 + k) / 6) (ED (zg z) (j * 8 + k) % 6) = j * 8 + k ∧ ∀ m < 128, ↑(7 - pop m) ≤ ER (PO (zg z) (j * 8 + 6) (pop m)) ∧ dl (zg z) (j * 8 + k) (pop m) < 10000 ∧ PO (zg z) (j * 8 + k + 1) (pop m + AC (zg z) (j * 8 + k)) ≤ PO (zg z) (j * 8 + k + 1) (pop m)
  have A (f : ℕ → ℕ) : ∑ t ∈ .range (NV z), ∑ k ∈ .range 6, f (EI (zg z) t k) = ∑ j ∈ .range (NV z), ∑ k ∈ .range 6, f (j * 8 + k) := by
    simp only [← sum_product']
    --> ⊢ ∑ x ∈ Finset.range (NV z) ×ˢ Finset.range 6, f (EI (zg z) x.1 x.2) = ∑ x ∈ Finset.range (NV z) ×ˢ Finset.range 6, f (x.1 * 8 + x.2)
    refine sum_nbij' (fun p => (EI (zg z) p.1 p.2 / 8, EI (zg z) p.1 p.2 % 8)) (fun p => (ED (zg z) (p.1 * 8 + p.2) / 6, ED (zg z) (p.1 * 8 + p.2) % 6)) ?_ ?_ ?_ ?_ ?_ <;>
    simp +contextual [u, v, Nat.div_add_mod'] <;> omega
  have B := prod_le_prod (by simp [(ER_pos _).le]) fun t h => r.bound hz (P := P) (fun _ => rfl) (mem_range.1 h)
  --> B : ∏ i ∈ Finset.range (NV z), 524160 * ER (∑ k ∈ Finset.range 6, P (EI (zg z) i k + 1)) ≤ ∏ i ∈ Finset.range (NV z), ↑(cnt (wts z s i) (x i)) * ER (UU (zg z) i + ∑ k ∈ Finset.range 6, P (EI (zg z) i k))
  have C (j) (h : j < NV z) : fre z s j ≤ ER (P (j * 8 + 6)) := ((v j h 0 (by simp)).2.2 _ rd_lt).1
  have := prod_pos fun t h => r.pos hz (mem_range.1 h)
  --> this : 0 < ∏ i ∈ Finset.range (NV z), ↑(cnt (wts z s i) (x i))
  grw [ratio, prod_congr rfl fun t h => by rw [(r.top hz (mem_range.1 h)).1], prod_div_distrib, prod_le_prod (by simp) fun t h => C t (mem_range.1 h), mul_div_assoc', div_le_iff₀' this]
  --> ⊢ 524160 ^ NV z * ∏ i ∈ Finset.range (NV z), ER (P (i * 8 + 6)) ≤ (∏ i ∈ Finset.range (NV z), ↑(cnt (wts z s i) (x i))) * …
  simp only [prod_mul_distrib, ← ER_sum, sum_add_distrib, A P, A fun h => P (h + 1), prod_const, card_range] at B ⊢
  --> B : 524160 ^ NV z * ER (∑ j ∈ Finset.range (NV z), ∑ k ∈ Finset.range 6, P (j * 8 + k + 1)) ≤ (∏ x_1 ∈ Finset.range (NV z), ↑(cnt (wts z s x_1) (x x_1))) * ER (∑ x ∈ Finset.range (NV z), UU (zg z) x + ∑ j ∈ Finset.range (NV z), ∑ k ∈ Finset.range 6, P (j * 8 + k))
  --> ⊢ 524160 ^ NV z * ER (∑ i ∈ Finset.range (NV z), P (i * 8 + 6)) ≤ … * ER (∑ x ∈ Finset.range (NV z), UU (zg z) x + ∑ x ∈ Finset.range (NV z), PO (zg z) (x * 8) 0)
  simp only [sum_range_succ (fun k => P (_ + (k + 1))) 5, sum_range_succ' (fun k => P (_ * 8 + k)) 5, sum_add_distrib, ER_add, add_assoc] at B ⊢
  --> B : 524160 ^ NV z * (ER (∑ x ∈ Finset.range (NV z), ∑ x_1 ∈ Finset.range 5, P (x * 8 + (x_1 + 1))) * ER (∑ x ∈ Finset.range (NV z), P (x * 8 + (5 + 1)))) ≤ … * (ER (∑ x ∈ Finset.range (NV z), UU (zg z) x) * (ER (∑ x ∈ Finset.range (NV z), ∑ x_1 ∈ Finset.range 5, P (x * 8 + (x_1 + 1))) * ER (∑ x ∈ Finset.range (NV z), P (x * 8 + 0))))
  --> ⊢ … ≤ … * (ER (∑ x ∈ Finset.range (NV z), UU (zg z) x) * ER (∑ x ∈ Finset.range (NV z), PO (zg z) (x * 8) 0))
  simp only [show ∀ t, PO (zg z) (t * 8) 0 = P (t * 8 + 0) by simp [P, rd, pop, bit]]
  --> ⊢ … ≤ … * (… * ER (∑ x ∈ Finset.range (NV z), P (x * 8 + 0)))
  exact le_of_mul_le_mul_left (by linarith) (ER_pos (∑ j ∈ .range (NV z), ∑ k ∈ .range 5, P (j * 8 + (k + 1))))
lemma smp_eq (d) : ∃ s, (∀ t < NV z, ∀ c < 7, dg d t ∈ Ico (thr (wts z s t) c) (thr (wts z s t) (c + 1)) → s t = word z s t c) ∧
    smp d z = ratio z s * cubes z (plX z (colD z s d)) := by
  let s := smp.st z (zg z) (randint d · 144009660727296000)
  refine ⟨s, fun t ht c hc e => ?_, ?_⟩
  --> t : ℕ;  ht : t < NV z;  c : ℕ;  hc : c < 7
  --> e : dg d t ∈ Ico (thr (wts z s t) c) (thr (wts z s t) (c + 1))  ⊢ s t = word z s t c
  · have A (w) (hw : w < 2) : hL ((zg z * 128 + t) * 1536 + w) (ms z s t 0) (ms z s t 1) (ms z s t 2) (ms z s t 3) (ms z s t 4) (ms z s t 5) = ∑ c ∈ range 4, lsum z (ms z s t) t (w * 4 + c) * 65536 ^ c := by
      trans ∑ k ∈ range 6, LW (((zg z * 128 + t) * 1536 + w) % 8388608 + (ms z s t k % 128 * 2 + k * 256))
      --> ⊢ … = ∑ k ∈ range 6, LW (((zg z * 128 + t) * 1536 + w) % 8388608 + (ms z s t k % 128 * 2 + k * 256))
      · simp [hL, sum_range_succ]
      --> ⊢ ∑ k ∈ range 6, LW (((zg z * 128 + t) * 1536 + w) % 8388608 + (ms z s t k % 128 * 2 + k * 256)) = …
      simp only [lsum, sum_mul]; rw [sum_comm]; sums 0; rename_i k hk
      --> k : ℕ;  hk : k ∈ range 6  ⊢ … = ∑ x ∈ range 4, lvl (zg z) t k (ms z s t k) (w * 4 + x) * 65536 ^ x
      obtain ⟨_, _, _, -⟩ := RC_ok z hz
      --> left✝² : zg z < mcs 0;  left✝¹ : zg z < 42;  left✝ : gN (zg z) < 11
      have := @ms_lt z s t k; rw [mem_range] at hk; rw [NV] at ht; rw [Nat.mod_eq_of_lt this, Nat.mod_eq_of_lt (b := 8388608) (by omega)]; unfold LW; rw [if_pos (by omega)]; sums 0; /-> ht : t < gN (zg z) * 12;  hk : k < 6;  this : ms z s t k < 128;  x✝ : x✝¹ ∈ range 4  ⊢ (long) -/ congr 2 <;> omega
    have B (c) : lsum z (ms z s t) t c ≤ 60000 := sum_le_card_nsmul _ _ (1 * 10000) fun k h => Nat.mul_le_mul (bit_le ..) <| by
      --> hc : c✝ < 7;  e : dg d t ∈ Ico (thr (wts z s t) c✝) (thr (wts z s t) (c✝ + 1));  k : ℕ
      --> h : k ∈ range 6  ⊢ dl (zg z) (EI (zg z) t k) (pop (ms z s t k)) ≤ 10000
      obtain ⟨a, b, -⟩ := EI_ok _ (RC_ok z hz).1 t ht k (mem_range.1 h)
      --> a : EI (zg z) t k / 8 < gN (zg z) * 12;  b : EI (zg z) t k % 8 < 6
      simpa [Nat.div_add_mod'] using ((ED_ok _ (RC_ok z hz).1 _ a _ b).2.2 _ ms_lt).2.1.le
    have C := hP_eq (a := hL ((zg z * 128 + t) * 1536 + 0) (ms z s t 0) (ms z s t 1) (ms z s t 2) (ms z s t 3) (ms z s t 4) (ms z s t 5)) (b := hL ((zg z * 128 + t) * 1536 + 1) (ms z s t 0) (ms z s t 1) (ms z s t 2) (ms z s t 3) (ms z s t 4) (ms z s t 5)) (by
      have := B 0; have := B 1; have := B 2; have := B 3; have := B 4; have := B 5; have := B 6; have := B 7
      --> this✝⁶ : lsum z (ms z s t) t 0 ≤ 60000;  this✝⁵ : lsum z (ms z s t) t 1 ≤ 60000
      --> this✝⁴ : lsum z (ms z s t) t 2 ≤ 60000;  this✝³ : lsum z (ms z s t) t 3 ≤ 60000
      --> this✝² : lsum z (ms z s t) t 4 ≤ 60000;  this✝¹ : lsum z (ms z s t) t 5 ≤ 60000
      --> this✝ : lsum z (ms z s t) t 6 ≤ 60000;  this : lsum z (ms z s t) t 7 ≤ 60000  ⊢ (long)
      rw [A 0 two_pos, A 1 one_lt_two]; simp [sum_range_succ]; and_intros <;> exact congrArg EX (by omega)) hc e
    --> C : hP (hL ((zg z * 128 + t) * 1536 + 0) (ms z s t 0) (ms z s t 1) (ms z s t 2) (ms z s t 3) (ms z s t 4) (ms z s t 5)) (hL ((zg z * 128 + t) * 1536 + 1) (ms z s t 0) (ms z s t 1) (ms z s t 2) (ms z s t 3) (ms z s t 4) (ms z s t 5)) (dg d t) = cnt (wts z s t) c * 8 + c
    unfold word; rw [← C]; nth_rw 1 [← (dm (Nat.lt_succ_of_lt hc) (cnt (wts z s t) c)).2]; rw [← C]
    refine (smp.st.eq_def ..).trans ?_
    simp only [junk_ne, false_and, if_false, ms, dg, Nat.reducePow, add_zero, s]
  --> ⊢ smp d z = ratio z s * cubes z (plX z (colD z s d))
  have : smp d z = (∏ j ∈ range (gN (zg z)), ((∏ k ∈ range 12, fre z s (j * 12 + k) : ℕ) : ℝ)) * cubes z (plX z (colD z s d)) /
      ∏ j ∈ range (gN (zg z) * 4), ((∏ k ∈ range 3, s (j * 3 + k) / 4398046511104 / 8 : ℕ) : ℝ) := by
    have (j : ℕ) : rd z s (j * 8 + 6) = s (FP (zg z) j) / FD (zg z) j % 128 := if_neg (by omega)
    unfold smp; simp only [AF, dm (Nat.mod_lt _ (by simp : 0 < 64)), hW_eq, cubes, plX, colD, fre, this, junk_ne, false_and, if_false]; rfl
  rw [this, ratio, prod_div_distrib, mul_div_right_comm]; push_cast; congr 2
  --> ⊢ ∏ x ∈ range (gN (zg z)), ∏ i ∈ range 12, ↑(fre z s (x * 12 + i)) = ∏ x ∈ range (NV z), ↑(fre z s x)
  · rw [prod_mul_range]
  --> ⊢ ∏ x ∈ range (gN (zg z) * 4), ∏ i ∈ range 3, ↑(s (x * 3 + i) / 4398046511104 / 8) = ∏ x ∈ range (NV z), ↑(s x / 4398046511104 / 8)
  · rw [show NV z = gN (zg z) * 4 * 3 from (mul_assoc _ 4 3).symm, prod_mul_range _ _ 3]
omit hz in
lemma cubes_le : 0 ≤ cubes z (plX z x) ∧ cubes z (plX z x) ≤ (281474976710656 ^ 4) ^ gQ (zg z) := by
  have l (p) : plX z x p < 49 := by unfold plX af; /-> ⊢ 7 * (((PS (z * 128 + p) % 64 / 7 % 6 + 1) * x (PS (z * 128 + p) / 64 % 256) + PS (z * 128 + p) % 64) % 7) + ((PS (z * 128 + p) % 64 / 7 % 6 + 1) * x (PS (z * 128 + p) / 16384) + PS (z * 128 + p) % 64) % 7 < 49 -/ omega
  have (a b c e : ℕ) := Wt_ok _ (l a) _ (l b) _ (l c) _ (l e)
  --> this : ∀ (a b c e : ℕ), Wt (plX z x a) (plX z x b) (plX z x c) (plX z x e) ≤ 16777216
  unfold cubes; refine ⟨by positivity, le_trans (b := ∏ i ∈ range (gQ (zg z)), ∏ j ∈ range 4, ((16777216 * 16777216 : ℕ) : ℝ)) ?_ (by simp)⟩
  --> ⊢ ∏ i ∈ range (gQ (zg z)), ∏ j ∈ range 4, ↑(have f := fun b => Wt (plX z x b) (plX z x (b + 2)) (plX z x (b + 10)) (plX z x (b + 12)); f (i * 10 + j * 2) * f (i * 10 + j * 2 + 1)) ≤ ∏ i ∈ range (gQ (zg z)), ∏ j ∈ range 4, ↑(16777216 * 16777216)
  gcongr; /-> i : ℕ;  a✝¹ : i ∈ range (gQ (zg z));  j : ℕ;  a✝ : j ∈ range 4  ⊢ … ≤ 16777216 * 16777216 -/ exact Nat.mul_le_mul (this ..) (this ..)
theorem smp_mean {α : Type} (S : Finset α) (X : α → ℕ → ℕ) (F : α → ℝ) {l : ℝ} (l0 : 0 ≤ l)
    (l1 : l * (∏ t ∈ range (NV z), ER (UU (zg z) t + PO (zg z) (t * 8) 0)) * (281474976710656 ^ 4) ^ gQ (zg z) < 1) (lt : ∀ c v, X c v < 7)
    (inj : ∀ b ∈ S, ∀ c ∈ S, (∀ v < NV z + NV z, X b v = X c v) → b = c)
    (val : ∀ c ∈ S, ∀ j < NV z, ∀ k < 6, AC (zg z) (j * 8 + k) ≠ 0 → af (TWI z (j * 8 + k)) (X c (NV z + j)) ≠ X c (ED (zg z) (j * 8 + k) / 6))
    (hF : ∀ c ∈ S, ∀ x, (∀ v < NV z + NV z, x v = X c v) → cubes z (plX z x) = F c) :
    Mean (fun d => l * 524160 ^ NV z * smp d z) (l * ∑ c ∈ S, F c) := by
  let s (c) := stX z (X c)
  have r (c) : Run z (s c) (X c) := fun t _ => ⟨lt c t, stX_eq⟩
  have (c : α) (hc : c ∈ S) (j) (hj : j < NV z) : ∃ J ⊆ range 524160, J.card * fre z (s c) j = 524160 ∧
      ∀ u ∈ J, NTH (rd z (s c) (j * 8 + 6)) (u * fre z (s c) j / 524160) = X c (NV z + j) := by
    have := ((r c).inv hz hj 6 le_rfl).2 _ (lt ..) (val c hc j hj)
    --> this : bit (rd z (s c) (j * 8 + 6)) (af (TWI z (j * 8 + 6)) (X c (NV z + j))) = 0
    simp [(RC_ok z hz).2.2.2 j hj 0, af, Nat.mod_eq_of_lt (lt ..)] at this
    --> this : bit (rd z (s c) (j * 8 + 6)) (X c (NV z + j)) = 0
    obtain ⟨a, b⟩ := (NTH_ok _ rd_lt _ (lt ..)).neg_resolve_left this
    --> a : rank (rd z (s c) (j * 8 + 6)) (X c (NV z + j)) < 7 - pop (rd z (s c) (j * 8 + 6))
    --> b : NTH (rd z (s c) (j * 8 + 6)) (rank (rd z (s c) (j * 8 + 6)) (X c (NV z + j))) = X c (NV z + j)
    have : fre z (s c) j ≤ 7 := Nat.sub_le ..
    rw [← b]; rw [← fre] at a; generalize rank _ _ = i, fre _ _ _ = f at a this ⊢; clear * - a this
    --> i f : ℕ;  a : i < f;  this : f ≤ 7
    --> ⊢ ∃ J ⊆ range 524160, #J * f = 524160 ∧ ∀ u ∈ J, NTH (rd z (s c) (j * 8 + 6)) (u * f / 524160) = NTH (rd z (s c) (j * 8 + 6)) i
    refine ⟨Ico (i * (524160 / f)) ((i + 1) * (524160 / f)), fun u h => ?_, ?_, fun u h => congrArg _ ?_⟩ <;> interval_cases f <;> simp at * <;> omega
  choose! J J1 J2 J3 using this
  --> J : α → ℕ → Finset ℕ;  J1 : ∀ c ∈ S, ∀ j < NV z, J c j ⊆ range 524160
  --> J2 : ∀ c ∈ S, ∀ j < NV z, #(J c j) * fre z (s c) j = 524160
  --> J3 : ∀ c ∈ S, ∀ j < NV z, ∀ u ∈ J c j, NTH (rd z (s c) (j * 8 + 6)) (u * fre z (s c) j / 524160) = X c (NV z + j)
  let I (c t) := if t < NV z then Ico (thr (wts z (s c) t) (X c t)) (thr (wts z (s c) t) (X c t + 1)) else J c (t - NV z)
  refine (sis S (fun c => l * 524160 ^ NV z * (ratio z (s c) * F c)) (NV z + NV z) I (fun d => ?_) fun d => ?_).of ?_
  --> d : Draw  ⊢ 0 ≤ l * 524160 ^ NV z * smp d z ∧ l * 524160 ^ NV z * smp d z < 1
  · obtain ⟨s, a, b⟩ := smp_eq hz d
    --> r : ∀ (c : α), Run z (s✝ c) (X c);  J2 : ∀ c ∈ S, ∀ j < NV z, #(J c j) * fre z (s✝ c) j = 524160
    --> J3 : ∀ c ∈ S, ∀ j < NV z, ∀ u ∈ J c j, NTH (rd z (s✝ c) (j * 8 + 6)) (u * fre z (s✝ c) j / 524160) = X c (NV z + j)
    --> s : ℕ → ℕ
    --> a : ∀ t < NV z, ∀ c < 7, dg d t ∈ Ico (thr (wts z s t) c) (thr (wts z s t) (c + 1)) → s t = word z s t c
    --> b : smp d z = ratio z s * cubes z (plX z (colD z s d))
    choose x p q using fun t => thr_ex (wts z s t) (dg_lt d t)
    --> x : ℕ → ℕ;  p : ∀ (t : ℕ), x t < 7
    --> q : ∀ (t : ℕ), dg d t ∈ Ico (thr (wts z s t) (x t)) (thr (wts z s t) (x t + 1))
    obtain ⟨_, e⟩ := @cubes_le z (colD z s d) _
    --> left✝ : 0 ≤ cubes z (plX z (colD z s d))
    --> e : cubes z (plX z (colD z s d)) ≤ (281474976710656 ^ 4) ^ gQ (zg z)
    have : 0 ≤ ratio z s := by rw [ratio]; /-> ⊢ 0 ≤ ∏ t ∈ range (NV z), ↑(fre z s t) / ↑(s t / 4398046511104 / 8) -/ positivity
    rw [b]; refine ⟨by positivity, lt_of_le_of_lt ?_ l1⟩
    --> ⊢ l * 524160 ^ NV z * (ratio z s * cubes z (plX z (colD z s d))) ≤ (l * ∏ t ∈ range (NV z), ER (UU (zg z) t + PO (zg z) (t * 8) 0)) * (281474976710656 ^ 4) ^ gQ (zg z)
    grw [e, ← Run.range hz fun t h => ⟨p t, a t h _ (p t) (q t)⟩]; /-> ⊢ l * 524160 ^ NV z * (ratio z s * (281474976710656 ^ 4) ^ gQ (zg z)) ≤ l * (524160 ^ NV z * ratio z s) * (281474976710656 ^ 4) ^ gQ (zg z) -/ linarith
  --> d : Draw
  --> ⊢ ∀ c ∈ S, (∀ t < NV z + NV z, dg d t ∈ I c t) → l * 524160 ^ NV z * (ratio z (s c) * F c) = l * 524160 ^ NV z * smp d z ∧ ∀ b ∈ S, (∀ t < NV z + NV z, dg d t ∈ I b t) → b = c
  · obtain ⟨s', a, b⟩ := smp_eq hz d
    --> s' : ℕ → ℕ
    --> a : ∀ t < NV z, ∀ c < 7, dg d t ∈ Ico (thr (wts z s' t) c) (thr (wts z s' t) (c + 1)) → s' t = word z s' t c
    --> b : smp d z = ratio z s' * cubes z (plX z (colD z s' d))
    have (c : α) (hc : c ∈ S) (e : ∀ t < NV z + NV z, dg d t ∈ I c t) : ratio z s' = ratio z (s c) ∧ ∀ v < NV z + NV z, colD z s' d v = X c v := by
      have A (t) : t < NV z → s' t = s c t := t.strong_induction_on fun t ih h => by
        --> t : ℕ;  ih : ∀ m < t, m < NV z → s' m = s c m;  h : t < NV z  ⊢ s' t = s c t
        have k := ms_congr (z := z) fun p l => ih p l (l.trans h)
        --> k : wts z s' t = wts z (s c) t ∧ word z s' t = word z (s c) t
        rw [a t h _ (lt c t) (by simpa only [k, I, if_pos h] using e t (by omega)), k.2, ← (r c t h).2]
      have B (j) (h : j < NV z) : rd z s' (j * 8 + 6) = rd z (s c) (j * 8 + 6) := by
        simp [rd, A _ (ED_ok _ (RC_ok z hz).1 j h 5 (by simp)).1]
      refine ⟨prod_congr rfl (by simp +contextual [fre, A, B]), fun v h => ?_⟩
      --> v : ℕ;  h : v < NV z + NV z
      unfold colD; split_ifs with k
      --> k : v < NV z  ⊢ s' v / 4398046511104 % 8 = X c v
      · rw [A v k, ((r c).top hz k).2]
      --> k : ¬v < NV z  ⊢ NTH (rd z s' ((v - NV z) * 8 + 6)) (dg d v * fre z s' (v - NV z) / 524160) = X c v
      · rw [fre, B _ (by omega)]; /-> ⊢ NTH (rd z (s c) ((v - NV z) * 8 + 6)) (dg d v * (7 - pop (rd z (s c) ((v - NV z) * 8 + 6))) / 524160) = X c v -/ exact (J3 c hc _ (by omega) _ (by simpa only [I, if_neg k] using e v h)).trans (congrArg _ (by omega))
    intro c hc e; obtain ⟨p, q⟩ := this c hc e
    --> c : α;  hc : c ∈ S;  e : ∀ t < NV z + NV z, dg d t ∈ I c t;  p : ratio z s' = ratio z (s c)
    --> q : ∀ v < NV z + NV z, colD z s' d v = X c v
    exact ⟨by rw [b, p, hF c hc _ q], fun b hb e => inj b hb c hc fun v h => by rw [← q v h, (this b hb e).2 v h]⟩
  --> ⊢ l * ∑ c ∈ S, F c = ∑ c ∈ S, law.real {d | ∀ t < NV z + NV z, dg d t ∈ I c t} * (l * 524160 ^ NV z * (ratio z (s c) * F c))
  rw [mul_sum]; refine sum_congr rfl fun c hc => ?_
  --> c : α;  hc : c ∈ S
  --> ⊢ l * F c = law.real {d | ∀ t < NV z + NV z, dg d t ∈ I c t} * (l * 524160 ^ NV z * (ratio z (s c) * F c))
  have e : NV z + NV z = gN (zg z) * 8 * 3 := by rw [NV]; /-> ⊢ gN (zg z) * 12 + gN (zg z) * 12 = gN (zg z) * 8 * 3 -/ omega
  rw [e, law_dg _ _ fun t h => ?_, ← e, prod_range_add, ← prod_mul_distrib]
  --> ⊢ l * F c = (∏ x ∈ range (NV z), ↑(#(I c x)) / 524160 * (↑(#(I c (NV z + x))) / 524160)) * …
  · suffices k : (∏ t ∈ range (NV z), ((I c t).card / 524160 * ((I c (NV z + t)).card / 524160) : ℝ)) * (∏ t ∈ range (NV z), 524160) * ratio z (s c) = 1 by
      --> k : ((∏ t ∈ range (NV z), ↑(#(I c t)) / 524160 * (↑(#(I c (NV z + t))) / 524160)) * ∏ t ∈ range (NV z), 524160) * ratio z (s c) = 1
      rw [prod_const, card_range] at k; /-> k : … * 524160 ^ NV z * ratio z (s c) = 1 -/ linear_combination -l * F c * k
    rw [ratio, ← prod_mul_distrib, ← prod_mul_distrib]; refine prod_eq_one fun t h => ?_
    --> t : ℕ;  h : t ∈ range (NV z)  ⊢ … * 524160 * (↑(fre z (s c) t) / ↑(s c t / 4398046511104 / 8)) = 1
    rw [mem_range] at h
    --> h : t < NV z
    have := (r c).pos hz h; have k := J2 c hc t h; rify at k
    --> this : 0 < ↑(cnt (wts z (s c) t) (X c t));  k : ↑(#(J c t)) * ↑(fre z (s c) t) = 524160
    simp [I, h, (r c).top hz h]; rw [← cnt]; field_simp; /-> ⊢ ↑(#(J c t)) * ↑(fre z (s c) t) = 524160 -/ linarith
  --> t : ℕ;  h : t < gN (zg z) * 8 * 3  ⊢ I c t ⊆ range 524160
  · simp only [I]; split
    --> h✝ : t < NV z  ⊢ Ico (thr (wts z (s c) t) (X c t)) (thr (wts z (s c) t) (X c t + 1)) ⊆ range 524160
    exacts [fun u h => mem_range.2 ((mem_Ico.1 h).2.trans_le (thr_le ..)), J1 c hc _ (by omega)]

end MC
end E
end
end

section -- E.Link

noncomputable section
namespace E.MC
open Finset Numerics Chance
theorem SV_ok [Ok] : (∀ «z» : ℕ, «z» < (Numerics.«mcs» (1 : ℕ)) → ((∀ «v» : ℕ, «v» < ((Numerics.«gN» (Numerics.«zg» «z»)) * (24 : ℕ)) → ((Numerics.«SP» (Numerics.«zg» «z») «v») < (2048 : ℕ))) ∧ (∀ «k» : ℕ, «k» < (Numerics.«ZP» «z» (0 : ℕ)) → (∀ «i» : ℕ, «i» < (Numerics.«ZP» «z» (1 : ℕ)) → (∀ «j» : ℕ, «j» < (Numerics.«ZP» «z» (2 : ℕ)) → (((Numerics.«SV» (Numerics.«zg» «z») (((«k» * (256 : ℕ)) + («i» * (16 : ℕ))) + «j»)) < ((Numerics.«gN» (Numerics.«zg» «z»)) * (24 : ℕ))) ∧ ((Numerics.«isP» (Numerics.«SP» (Numerics.«zg» «z») (Numerics.«SV» (Numerics.«zg» «z») (((«k» * (256 : ℕ)) + («i» * (16 : ℕ))) + «j»))) «k» «i» «j») = (1 : ℕ)))))))) := …  -- left out, as it's much like another proof
 theorem EP_ok [Ok] : (∀ «z» : ℕ, «z» < (Numerics.«mcs» (1 : ℕ)) → (∀ «j» : ℕ, «j» < ((Numerics.«gN» (Numerics.«zg» «z»)) * (12 : ℕ)) → (∀ «k» : ℕ, «k» < (6 : ℕ) → (((Numerics.«AC» (Numerics.«zg» «z») ((«j» * (8 : ℕ)) + «k»)) = (0 : ℕ)) ∨ ((Numerics.«epOk» «z» ((«j» * (8 : ℕ)) + «k») (Numerics.«EP» (Numerics.«zg» «z») ((«j» * (8 : ℕ)) + «k») (0 : ℕ)) (Numerics.«EP» (Numerics.«zg» «z») ((«j» * (8 : ℕ)) + «k») (1 : ℕ))) = (1 : ℕ)))))) := …  -- left out, as it's much like another proof
 theorem PS_ok [Ok] : (((Numerics.«mcs» (1 : ℕ)) = (1024 : ℕ)) ∧ (∀ «z» : ℕ, «z» < (Numerics.«mcs» (1 : ℕ)) → (((Numerics.«gQ» (Numerics.«zg» «z»)) = (Numerics.«ZP» «z» (6 : ℕ))) ∧ (∀ «p» : ℕ, «p» < (70 : ℕ) → (((Numerics.«ZP» «z» (6 : ℕ)) = (0 : ℕ)) ∨ ((Numerics.«psOk» «z» (Numerics.«PS» ((«z» * (128 : ℕ)) + «p»)) (Numerics.«plP» «p» ((«p» % (2 : ℕ)) * (2 : ℕ))) (Numerics.«plP» «p» (1 : ℕ))) = (1 : ℕ))))))) := …  -- left out, as it's much like another proof
 theorem lam_ok [Ok] : (∀ «t» : ℕ, «t» < (8 : ℕ) → (((0 : ℝ) < (Numerics.«mcl» «t»)) ∧ (((0 : ℕ) < (Numerics.«mcn» «t»)) ∧ (((0 : ℝ) < (Numerics.«mcq» «t»)) ∧ (∀ «i» : ℕ, «i» < (Numerics.«mcz» «t») → ((Numerics.«mcB» ((«t» * (128 : ℕ)) + «i»)) < (1 : ℝ))))))) := …  -- left out, as it's much like another proof






… (20 more lines like those above)

variable {z t P Q : ℕ} {c : ℤ → Lay}
structure Conf (z : ℕ) (c : ℤ → Lay) : Prop where
  per (k i j : ℤ) : c (k + ZP z 0) i j = c k (i + ZP z 3) (j + ZP z 4) + ZP z 7
  tor (k i j : ℤ) : c k (i + ZP z 1) j = c k i j + ZP z 8 ∧ c k i (j + ZP z 2) = c k i j + ZP z 9
  good (k i j : ℕ) : k < 4 → i < 6 → c k i j ≠ c (k + 1) i j ∧ c k i j ≠ c k (i + 1) j ∧ (j < ZP z 5 → c k i j ≠ c k i (j + 1))
instance zp0 : NeZero (ZP z 0) := ⟨by simp [ZP, zpar, ite_eq_iff]⟩
instance zp1 : NeZero (ZP z 1) := ⟨by simp [ZP, zpar, ite_eq_iff]⟩
instance zp2 : NeZero (ZP z 2) := ⟨by simp [ZP, zpar, ite_eq_iff]⟩
def atP (c : ℤ → Lay) (P : ℕ) := (c (P / 256 : ℕ) (P / 16 % 16 : ℕ) (P % 16 : ℕ)).val
lemma Conf.edge (h : Conf z c) (e : edge z P Q = 1) : atP c P ≠ atP c Q := by
  obtain ⟨p, q, e | e | ⟨a, e⟩⟩ := (ite_one.1 e).1 <;> simp only [atP, (ite_one.1 e).1, ne_eq, val_inj] <;> have := h.good _ _ (P % 16) p q
  --> p : P / 256 < 4;  q : P / 16 % 16 < 6;  e : isP Q (P / 256 + 1) (P / 16 % 16) (P % 16) = 1
  --> this : c ↑(P / 256) ↑(P / 16 % 16) ↑(P % 16) ≠ c (↑(P / 256) + 1) ↑(P / 16 % 16) ↑(P % 16) ∧ c ↑(P / 256) ↑(P / 16 % 16) ↑(P % 16) ≠ c (↑(P / 256)) (↑(P / 16 % 16) + 1) ↑(P % 16) ∧ (P % 16 < ZP z 5 → c ↑(P / 256) ↑(P / 16 % 16) ↑(P % 16) ≠ c (↑(P / 256)) (↑(P / 16 % 16)) (↑(P % 16) + 1))
  --> ⊢ ¬c ↑(P / 256) ↑(P / 16 % 16) ↑(P % 16) = c ↑(P / 256 + 1) ↑(P / 16 % 16) ↑(P % 16)
  exacts [this.1, this.2.1, this.2.2 a]
def plC (c : ℤ → Lay) (p : ℕ) := 7 * atP c (plP p (p % 2 * 2)) + atP c (plP p 1)
variable [Ok]
lemma Conf.red (h : Conf z c) (hz : z < mcs 1) (P) : site z P < NV z + NV z ∧ af (twi z P) (atP c (SP (zg z) (site z P))) = atP c P := by
  obtain ⟨a, b⟩ := (SV_ok z hz).2 _ (Nat.mod_lt (P / 256) (NeZero.pos _)) _ (Nat.mod_lt (zc z P 0) (NeZero.pos _)) _ (Nat.mod_lt (zc z P 1) (NeZero.pos _))
  --> a : SV (zg z) (P / 256 % ZP z 0 * 256 + zc z P 0 % ZP z 1 * 16 + zc z P 1 % ZP z 2) < gN (zg z) * 24
  --> b : isP (SP (zg z) (SV (zg z) (P / 256 % ZP z 0 * 256 + zc z P 0 % ZP z 1 * 16 + zc z P 1 % ZP z 2))) (P / 256 % ZP z 0) (zc z P 0 % ZP z 1) (zc z P 1 % ZP z 2) = 1
  refine ⟨a.trans_eq (mul_add _ 12 12), ?_⟩
  --> ⊢ af (twi z P) (atP c (SP (zg z) (site z P))) = atP c P
  have (q : ℕ) (k i j : ℤ) : c (k + ZP z 0 * q) i j = c k (i + q * ZP z 3) (j + q * ZP z 4) + q * ZP z 7 := by
    induction q generalizing i j with
    --> ⊢ c (k + ↑(ZP z 0) * ↑0) i j = c k (i + ↑0 * ↑(ZP z 3)) (j + ↑0 * ↑(ZP z 4)) + ↑0 * ↑(ZP z 7)
    | zero => simp
    --> ih : ∀ (i j : ℤ), c (k + ↑(ZP z 0) * ↑q) i j = c k (i + ↑q * ↑(ZP z 3)) (j + ↑q * ↑(ZP z 4)) + ↑q * ↑(ZP z 7)
    --> ⊢ c (k + ↑(ZP z 0) * ↑(q + 1)) i j = c k (i + ↑(q + 1) * ↑(ZP z 3)) (j + ↑(q + 1) * ↑(ZP z 4)) + ↑(q + 1) * ↑(ZP z 7)
    | succ q ih => simp [mul_add, ← add_assoc, h.per, ih]; /-> ⊢ c k (i + ↑(ZP z 3) + ↑q * ↑(ZP z 3)) (j + ↑(ZP z 4) + ↑q * ↑(ZP z 4)) + ↑q * ↑(ZP z 7) + ↑(ZP z 7) = c k (i + (↑q + 1) * ↑(ZP z 3)) (j + (↑q + 1) * ↑(ZP z 4)) + (↑q + 1) * ↑(ZP z 7) -/ ring_nf
  have e (k) (i j : ℕ) := tor_mul (x := c k) (n := ZP z 1) (β := ZP z 8) (m := ZP z 2) (γ := ZP z 9) (mem_tor.2 ⟨fun i j => (h.tor k i j).1, fun i j => (h.tor k i j).2⟩)
    (i % ZP z 1 : ℕ) (j % ZP z 2 : ℕ) (i / ZP z 1 : ℕ) (j / ZP z 2 : ℕ)
  --> e : ∀ (k : ℤ) (i j : ℕ), c k (↑(i % ZP z 1) + ↑(ZP z 1) * ↑(i / ZP z 1)) (↑(j % ZP z 2) + ↑(ZP z 2) * ↑(j / ZP z 2)) = c k ↑(i % ZP z 1) ↑(j % ZP z 2) + ↑↑(i / ZP z 1) * ↑(ZP z 8) + ↑↑(j / ZP z 2) * ↑(ZP z 9)
  replace this (k i j : ℕ) := this (k / ZP z 0) (k % ZP z 0 : ℕ) i j
  --> this : ∀ (k i j : ℕ), c (↑(k % ZP z 0) + ↑(ZP z 0) * ↑(k / ZP z 0)) ↑i ↑j = c (↑(k % ZP z 0)) (↑i + ↑(k / ZP z 0) * ↑(ZP z 3)) (↑j + ↑(k / ZP z 0) * ↑(ZP z 4)) + ↑(k / ZP z 0) * ↑(ZP z 7)
  simp only [← Nat.cast_mul, ← Nat.cast_add, Nat.mod_add_div, Int.cast_natCast] at e this
  --> e : ∀ (k : ℤ) (i j : ℕ), c k ↑i ↑j = c k ↑(i % ZP z 1) ↑(j % ZP z 2) + ↑(i / ZP z 1 * ZP z 8) + ↑(j / ZP z 2 * ZP z 9)
  --> this : ∀ (k i j : ℕ), c ↑k ↑i ↑j = c ↑(k % ZP z 0) ↑(i + k / ZP z 0 * ZP z 3) ↑(j + k / ZP z 0 * ZP z 4) + ↑(k / ZP z 0 * ZP z 7)
  simp only [atP, site, (ite_one.1 b).1]
  --> ⊢ af (twi z P) (ZMod.val (c ↑(P / 256 % ZP z 0) ↑(zc z P 0 % ZP z 1) ↑(zc z P 1 % ZP z 2))) = ZMod.val (c ↑(P / 256) ↑(P / 16 % 16) ↑(P % 16))
  refine .trans ?_ (congrArg _ ((this ..).trans (congrArg (· + _) (e _ (zc z P 0) (zc z P 1)))).symm)
  --> ⊢ … = ZMod.val (c ↑(P / 256 % ZP z 0) ↑(zc z P 0 % ZP z 1) ↑(zc z P 1 % ZP z 2) + ↑(zc z P 0 / ZP z 1 * ZP z 8) + ↑(zc z P 1 / ZP z 2 * ZP z 9) + ↑(P / 256 / ZP z 0 * ZP z 7))
  simp only [ZMod.val_add, ZMod.val_natCast, af, twi, Nat.mod_div_self]; /-> ⊢ ((0 % 6 + 1) * ZMod.val … + (P / 256 / ZP z 0 * ZP z 7 + zc z P 0 / ZP z 1 * ZP z 8 + zc z P 1 / ZP z 2 * ZP z 9) % 7) % 7 = (((ZMod.val (c ↑(P / 256 % ZP z 0) ↑(zc z P 0 % ZP z 1) ↑(zc z P 1 % ZP z 2)) + zc z P 0 / ZP z 1 * ZP z 8 % 7) % 7 + zc z P 1 / ZP z 2 * ZP z 9 % 7) % 7 + P / 256 / ZP z 0 * ZP z 7 % 7) % 7 -/ omega
lemma mce_est {i} (ht : t < 8) (hi : i < mcz t) (S : Finset (ℤ → Lay)) (h : ∀ c ∈ S, Conf (t * 128 + i) c) :
    Est (mce · t (t * 128 + i)) (mcl t / mcz t * (∑ c ∈ S, cubes (t * 128 + i) (plC c) - mcq t)) := by
  have l : i < 128 := by unfold mcz at hi; /-> hi : i < if t = 2 ∨ t = 7 then 1 else if t < 2 then 21 else 126 -/ grind
  have hz : t * 128 + i < mcs 1 := by rw [PS_ok.1]; /-> ⊢ t * 128 + i < 1024 -/ omega
  obtain ⟨_, _, _, b⟩ := lam_ok t ht
  --> left✝² : 0 < mcl t;  left✝¹ : 0 < mcn t;  left✝ : 0 < mcq t;  b : ∀ i < mcz t, mcB (t * 128 + i) < 1
  replace b := b i hi; unfold mcB at b; rw [(dm l t).1] at b; generalize t * 128 + i = z at h hz b ⊢
  --> z : ℕ;  h : ∀ c ∈ S, Conf z c;  hz : z < mcs 1
  --> b : (lam t * ∏ t ∈ range (gN (zg z) * 12), ER (UU (zg z) t + PO (zg z) (t * 8) 0)) * (281474976710656 ^ 4) ^ gQ (zg z) < 1
  --> ⊢ Est (fun x => mce x t z) (mcl t / ↑(mcz t) * (∑ c ∈ S, cubes z (plC c) - mcq t))
  refine (((smp_mean hz S (fun c v => atP c (SP (zg z) v)) (cubes z <| plC ·) (by rw [lam]; positivity) b (fun _ _ => ZMod.val_lt _)
    (fun b p c q e => ?_) (fun c p j hj k hk n e => ?_) fun c p x e => ?_).sub (c := lam t * mcq t) (by rw [lam]; positivity)).bet _ (by rw [lam]; /-> ⊢ ↑(mcn t) * (mcl t / ↑(mcz t) / ↑(mcn t) * ∑ c ∈ S, cubes z (plC c) - mcl t / ↑(mcz t) / ↑(mcn t) * mcq t) = mcl t / ↑(mcz t) * (∑ c ∈ S, cubes z (plC c) - mcq t) -/ field_simp))
  --> b : ℤ → Lay;  p : b ∈ S;  c : ℤ → Lay;  q : c ∈ S
  --> e : ∀ v < NV z + NV z, atP b (SP (zg z) v) = atP c (SP (zg z) v)  ⊢ b = c
  · replace p := h b p; replace q := h c q; simp only [funext_iff]
    --> p : Conf z b;  q : Conf z c  ⊢ ∀ (x x_1 x_2 : ℤ), b x x_1 x_2 = c x x_1 x_2
    refine per_ind (ZP z 0) (fun k => ?_) fun k hk => per_ind (ZP z 1) (by simp [p.tor, q.tor]) fun i hi =>
      per_ind (ZP z 2) (by simp [p.tor, q.tor]) fun j hj => ?_
    --> k : ℤ
    --> ⊢ (∀ (x x_1 : ℤ), b (k + ↑(ZP z 0)) x x_1 = c (k + ↑(ZP z 0)) x x_1) ↔ ∀ (x x_1 : ℤ), b k x x_1 = c k x x_1
    · exact (Equiv.addRight (ZP z 3 : ℤ)).forall_congr fun i => (Equiv.addRight (ZP z 4 : ℤ)).forall_congr (by simp [p.per, q.per])
    --> hi✝ : i✝ < mcz t;  l : i✝ < 128;  k : ℕ;  hk : k < ZP z 0;  hi : i < ZP z 1;  j : ℕ;  hj : j < ZP z 2
    --> ⊢ b ↑k ↑i ↑j = c ↑k ↑i ↑j
    obtain ⟨u, v⟩ := (SV_ok z hz).2 k hk i hi j hj
    --> u : SV (zg z) (k * 256 + i * 16 + j) < gN (zg z) * 24
    --> v : isP (SP (zg z) (SV (zg z) (k * 256 + i * 16 + j))) k i j = 1
    simpa only [atP, (ite_one.1 v).1, val_inj] using e _ (u.trans_eq (mul_add _ 12 12))
  --> c : ℤ → Lay;  p : c ∈ S;  j : ℕ;  hj : j < NV z;  k : ℕ;  hk : k < 6;  n : AC (zg z) (j * 8 + k) ≠ 0
  --> e : af (TWI z (j * 8 + k)) (atP c (SP (zg z) (NV z + j))) = atP c (SP (zg z) (ED (zg z) (j * 8 + k) / 6))
  --> ⊢ False
  · obtain ⟨a, u, v, w⟩ := (ite_one.1 ((EP_ok z hz j hj k hk).resolve_left n)).1
    --> a : edge z (EP (zg z) (j * 8 + k) 0) (EP (zg z) (j * 8 + k) 1) = 1 ∨ edge z (EP (zg z) (j * 8 + k) 1) (EP (zg z) (j * 8 + k) 0) = 1
    --> u : site z (EP (zg z) (j * 8 + k) 0) = ED (zg z) (j * 8 + k) / 6
    --> v : site z (EP (zg z) (j * 8 + k) 1) = gN (zg z) * 12 + (j * 8 + k) / 8
    --> w : ∀ y < 7, af (twi z (EP (zg z) (j * 8 + k) 0)) (af (TWI z (j * 8 + k)) y) = af (twi z (EP (zg z) (j * 8 + k) 1)) y
    replace p := h c p
    --> p : Conf z c
    refine a.elim p.edge (fun a => (p.edge a).symm) ?_
    --> ⊢ atP c (EP (zg z) (j * 8 + k) 0) = atP c (EP (zg z) (j * 8 + k) 1)
    rw [← (p.red hz _).2, ← (p.red hz (EP _ _ 1)).2, u, v, (dm (by omega) j).1, ← e]; /-> ⊢ af (twi z (EP (zg z) (j * 8 + k) 0)) (af (TWI z (j * 8 + k)) (atP c (SP (zg z) (NV z + j)))) = af (twi z (EP (zg z) (j * 8 + k) 1)) (atP c (SP (zg z) (gN (zg z) * 12 + j))) -/ exact w _ (ZMod.val_lt _)
  --> c : ℤ → Lay;  p : c ∈ S;  x : ℕ → ℕ;  e : ∀ v < NV z + NV z, x v = atP c (SP (zg z) v)
  --> ⊢ cubes z (plX z x) = cubes z (plC c)
  · obtain ⟨a, b⟩ := PS_ok.2 z hz
    --> a : gQ (zg z) = ZP z 6
    --> b : ∀ p < 70, ZP z 6 = 0 ∨ psOk z (PS (z * 128 + p)) (plP p (p % 2 * 2)) (plP p 1) = 1
    refine prod_congr rfl fun i hi => prod_congr rfl fun j hj => ?_
    --> hi✝ : i✝ < mcz t;  l : i✝ < 128;  hi : i ∈ range (gQ (zg z));  j : ℕ;  hj : j ∈ range 4
    --> ⊢ ↑(have f := fun b => Wt (plX z x b) (plX z x (b + 2)) (plX z x (b + 10)) (plX z x (b + 12)); f (i * 10 + j * 2) * f (i * 10 + j * 2 + 1)) = ↑(have f := fun b => Wt (plC c b) (plC c (b + 2)) (plC c (b + 10)) (plC c (b + 12)); f (i * 10 + j * 2) * f (i * 10 + j * 2 + 1))
    simp only [mem_range, a] at hi hj
    --> hi : i < ZP z 6;  hj : j < 4
    have : ZP z 6 ≤ 6 := by simp [ZP, zpar]; /-> ⊢ (if z / 128 < 3 then 6 else 0) ≤ 6 -/ split <;> simp
    have (q : ℕ) (hq : q < 70) : plX z x q = plC c q := by
      obtain ⟨u, v, w, y⟩ := (ite_one.1 ((b q hq).resolve_left (by omega))).1
      --> u : PS (z * 128 + q) % 64 = twi z (plP q (q % 2 * 2))
      --> v : PS (z * 128 + q) / 64 % 256 = site z (plP q (q % 2 * 2))
      --> w : PS (z * 128 + q) % 64 = twi z (plP q 1);  y : PS (z * 128 + q) / 16384 = site z (plP q 1)
      rw [plX, v, y]; nth_rw 1 [u]; /-> ⊢ 7 * af (twi z (plP q (q % 2 * 2))) (x (site z (plP q (q % 2 * 2)))) + af (PS (z * 128 + q) % 64) (x (site z (plP q 1))) = plC c q -/ simp only [w, e, (h c p).red hz, plC]
    simp (disch := omega) only [this]
variable {X : Type} [MulAction G X] [Fintype X] {A : Face X} (s : Slab (1 = 1) WW 0 A) {i : ℕ}
def mcI (A : Face X) (t i : ℕ) := if t < 3 then (A.row 6 (t % 2 : ℕ)).tw 4 fun f j => sh (zpar t i 7) • f (j + zpar t i 3) else
  (layer 6 (zpar t i 8) 6 (zpar t i 9)).tw 4 (mv (zpar t i 3) (zpar t i 4) (zpar t i 7))
def mcQ (A : Face X) (t) := (∑ i ∈ range (mcz t), mcI A t i) / mcz t
def mcD (A : Face X) (t) := mcl t * (mcQ A t - mcq t) ⊔ 0
include s in
lemma mcI_eq (t) (l : i < 128) : ∃ S : Finset _, (∀ c ∈ S, Conf (t * 128 + i) c) ∧ (t < 8 → mcI A t i = ∑ c ∈ S, cubes (t * 128 + i) (plC c)) := by
  classical
  have Q (h : t < 8) := (PS_ok.2 (t * 128 + i) (by rw [PS_ok.1]; omega)).1
  --> Q : t < 8 → gQ (zg (t * 128 + i)) = ZP (t * 128 + i) 6
  have Z (a) : ZP (t * 128 + i) a = zpar t i a := by simp only [ZP, dm l]
  generalize t * 128 + i = z at Q Z ⊢; unfold mcI; split_ifs with ht; swap
  --> z : ℕ;  Q : t < 8 → gQ (zg z) = ZP z 6;  Z : ∀ (a : ℕ), ZP z a = zpar t i a;  ht : ¬t < 3
  --> ⊢ ∃ S, (∀ c ∈ S, Conf z c) ∧ (t < 8 → (layer 6 (↑(zpar t i 8)) 6 ↑(zpar t i 9)).tw 4 ⇑(mv ↑(zpar t i 3) ↑(zpar t i 4) ↑(zpar t i 7)) = ∑ c ∈ S, cubes z (plC c))
  · refine ⟨_, fun c k => ?_, fun h => tw_cub.trans ((cast_card ..).trans (sum_congr rfl (by simp [cubes, Q h, Z, zpar, ht])))⟩
    --> c : ℤ → Lay
    --> k : c ∈ Cub 4 (↑(zpar t i 3)) (↑(zpar t i 4)) (↑(zpar t i 7)) 6 (↑(zpar t i 8)) 6 ↑(zpar t i 9)
    --> ⊢ Conf z c
    have e : zpar t i 0 = 4 ∧ zpar t i 1 = 6 ∧ zpar t i 2 = 6 := by simp [zpar, ht]
    constructor <;> simp only [Z, e, mem_cub.1 k, ne_eq] <;> simp
  --> z : ℕ;  Q : t < 8 → gQ (zg z) = ZP z 6;  Z : ∀ (a : ℕ), ZP z a = zpar t i a;  ht : t < 3
  --> ⊢ ∃ S, (∀ c ∈ S, Conf z c) ∧ (t < 8 → ((A.row 6 ↑(t % 2)).tw 4 fun f j => sh ↑(zpar t i 7) • f (j + ↑(zpar t i 3))) = ∑ c ∈ S, cubes z (plC c))
  let σ := (Equiv.addRight (zpar t i 3 : ℤ)).symm.arrowCongr (MulAction.toPerm (β := X) (sh (zpar t i 7)))
  have W {f} (h : A.wt 4 6 f ≠ 0) {k i} (p : k < 4) (q : i < 6) :=
    (ite_ne_right_iff.1 (s.w .. ▸ prod_ne_zero_iff.1 (prod_ne_zero_iff.1 h k (mem_range.2 p)) i (mem_range.2 q))).1
  --> W : ∀ {f : ℤ → ℤ → X}, A.wt 4 6 f ≠ 0 → ∀ {k i : ℕ}, k < 4 → i < 6 → s.adj (f ↑k ↑i) (f (↑k) (↑i + 1)) ∧ s.adj (f ↑k ↑i) (f (↑k + 1) ↑i) ∧ s.adj (f (↑k) (↑i + 1)) (f (↑k + 1) (↑i + 1)) ∧ s.adj (f (↑k + 1) ↑i) (f (↑k + 1) (↑i + 1))
  refine ⟨{f ∈ Cy (Cyc univ 6 (t % 2 : ℕ)) 4 σ | A.wt 4 6 f ≠ 0}.image fun f k i j => s.d (f k i) (j % 3).toNat, forall_mem_image.2 fun f h => ?_, fun l => ?_⟩
  --> f : ℤ → ℤ → X;  h : f ∈ {f ∈ Cy (Cyc univ 6 ↑(t % 2)) 4 σ | A.wt 4 6 f ≠ 0}
  --> ⊢ Conf z fun k i j => s.d (f k i) (j % 3).toNat
  · simp only [mem_filter, mem_cy, mem_cyc] at h
    --> h : ((∀ (i : ℤ), (∀ (i_1 : ℤ), f i i_1 ∈ univ) ∧ ∀ (i_1 : ℤ), f i (i_1 + ↑6) = sh ↑(t % 2) • f i i_1) ∧ ∀ (i : ℤ), f (i + ↑4) = σ (f i)) ∧ A.wt 4 6 f ≠ 0
    have e (k : ℤ) : (k % 3).toNat < 3 := by omega
    have : zpar t i 0 = 4 ∧ zpar t i 1 = 6 ∧ zpar t i 2 = 3 ∧ zpar t i 8 = t % 2 ∧ zpar t i 4 = 0 ∧ zpar t i 9 = 0 := by simp [zpar, ht]
    refine ⟨?_, ?_, fun k i j p q => ?_⟩
    --> ⊢ ∀ (k i j : ℤ), s.d (f (k + ↑(ZP z 0)) i) (j % 3).toNat = s.d (f k (i + ↑(ZP z 3))) ((j + ↑(ZP z 4)) % 3).toNat + ↑(ZP z 7)
    iterate 2 · simp only [Z, this, h]; simp [σ, s.eqv _ _ _ (e _)]
    --> l : i✝ < 128;  Z : ∀ (a : ℕ), ZP z a = zpar t i✝ a
    --> this : zpar t i✝ 0 = 4 ∧ zpar t i✝ 1 = 6 ∧ zpar t i✝ 2 = 3 ∧ zpar t i✝ 8 = t % 2 ∧ zpar t i✝ 4 = 0 ∧ zpar t i✝ 9 = 0
    --> k j : ℕ;  p : k < 4;  q : i < 6
    --> ⊢ s.d (f ↑k ↑i) (↑j % 3).toNat ≠ s.d (f (↑k + 1) ↑i) (↑j % 3).toNat ∧ s.d (f ↑k ↑i) (↑j % 3).toNat ≠ s.d (f (↑k) (↑i + 1)) (↑j % 3).toNat ∧ (j < ZP z 5 → s.d (f ↑k ↑i) (↑j % 3).toNat ≠ s.d (f ↑k ↑i) ((↑j + 1) % 3).toNat)
    have := W h.2 p q; simp only [s.adj_iff] at this
    --> this : (∀ l < 0 + 3, s.d (f ↑k ↑i) l ≠ s.d (f (↑k) (↑i + 1)) l) ∧ (∀ l < 0 + 3, s.d (f ↑k ↑i) l ≠ s.d (f (↑k + 1) ↑i) l) ∧ (∀ l < 0 + 3, s.d (f (↑k) (↑i + 1)) l ≠ s.d (f (↑k + 1) (↑i + 1)) l) ∧ ∀ l < 0 + 3, s.d (f (↑k + 1) ↑i) l ≠ s.d (f (↑k + 1) (↑i + 1)) l
    refine ⟨this.2.1 _ (e j), this.1 _ (e j), fun h => ?_⟩
    --> h : j < ZP z 5  ⊢ s.d (f ↑k ↑i) (↑j % 3).toNat ≠ s.d (f ↑k ↑i) ((↑j + 1) % 3).toNat
    have := (s.val (f k i)).2
    --> this : (1 = 1 → s.d (f ↑k ↑i) 0 ≠ s.d (f ↑k ↑i) 1) ∧ (1 = 1 → s.d (f ↑k ↑i) (0 + 2) ≠ s.d (f ↑k ↑i) (0 + 1))
    simp [Z, zpar, ht] at h <;> interval_cases j <;> simp at this ⊢ <;> simp [this, Ne.symm this.2]
  --> l : t < 8
  --> ⊢ … = ∑ c ∈ image (fun f k i j => s.d (f k i) (j % 3).toNat) ({f ∈ Cy (Cyc univ 6 ↑(t % 2)) 4 σ | A.wt 4 6 f ≠ 0}), cubes z (plC c)
  refine ((A.row 6 _).tw_cy (σ := σ) fun f => by simp +contextual [σ, mem_cyc, add_right_comm _ (6 : ℤ), sh_comm (zpar t i 7)]).trans ?_
  --> ⊢ ∑ f ∈ Cy (A.row 6 ↑(t % 2)).S 4 σ, ∏ i ∈ range 4, (A.row 6 ↑(t % 2)).T (f ↑i) (f (↑i + 1)) = …
  rw [sum_image fun f _ g _ e => funext₂ fun i j => s.inj _ _ fun k h => by convert congrFun₃ e i j k <;> omega, ← sum_filter_ne_zero]
  --> ⊢ ∑ x ∈ Cy (A.row 6 ↑(t % 2)).S 4 σ with ∏ i ∈ range 4, (A.row 6 ↑(t % 2)).T (x ↑i) (x (↑i + 1)) ≠ 0, ∏ i ∈ range 4, (A.row 6 ↑(t % 2)).T (x ↑i) (x (↑i + 1)) = ∑ x ∈ Cy (Cyc univ 6 ↑(t % 2)) 4 σ with A.wt 4 6 x ≠ 0, cubes z (plC fun k i j => s.d (x k i) (j % 3).toNat)
  refine sum_congr (by congr) fun f h => ?_
  --> f : ℤ → ℤ → X;  h : f ∈ {f ∈ Cy (Cyc univ 6 ↑(t % 2)) 4 σ | A.wt 4 6 f ≠ 0}
  --> ⊢ ∏ i ∈ range 4, (A.row 6 ↑(t % 2)).T (f ↑i) (f (↑i + 1)) = cubes z (plC fun k i j => s.d (f k i) (j % 3).toNat)
  simp only [Face.row_T]; rw [prod_comm, cubes]; refine prod_congr (by simp [Q l, Z, zpar, ht]) fun i p => prod_congr rfl fun j q => ?_
  --> l✝ : i✝ < 128;  Z : ∀ (a : ℕ), ZP z a = zpar t i✝ a;  p : i ∈ range (gQ (zg z));  j : ℕ
  --> q : j ∈ range 4
  --> ⊢ A.w (f ↑j ↑i) (f (↑j) (↑i + 1)) (f (↑j + 1) ↑i) (f (↑j + 1) (↑i + 1)) = ↑(have f := fun b => Wt (plC (fun k i j => s.d (f k i) (j % 3).toNat) b) (plC (fun k i j => s.d (f k i) (j % 3).toNat) (b + 2)) (plC (fun k i j => s.d (f k i) (j % 3).toNat) (b + 10)) (plC (fun k i j => s.d (f k i) (j % 3).toNat) (b + 12)); f (i * 10 + j * 2) * f (i * 10 + j * 2 + 1))
  simp [Q l, Z, zpar, ht] at p q
  --> p : i < 6;  q : j < 4
  rw [s.w, if_pos (W (mem_filter.1 h).2 q p), WW.tr, WW_w, WW.tr, WW_w]
  interval_cases i <;> interval_cases j <;> simp [plC, plP, atP, pn]
include s in
theorem mc_est : Est mcstat (∑ t ∈ range 8, mcD A t) := by
  rw [sum_mul_range _ 2 4]
  --> ⊢ Est mcstat (∑ i ∈ range 2, ∑ j ∈ range 4, mcD A (i * 4 + j))
  refine .sum (f := fun h d => ∑ t ∈ range 4, mc (h * 4 + t) (part d t)) fun h a => .sum (f := fun t => mc (h * 4 + t)) fun t b => .max ?_
  --> h : ℕ;  a : h < 2;  t : ℕ;  b : t < 4
  --> ⊢ Est (fun x => ∑ i ∈ range (mcz (h * 4 + t)), mce (part x i) (h * 4 + t) ((h * 4 + t) * 128 + i)) (mcl (h * 4 + t) * (mcQ A (h * 4 + t) - mcq (h * 4 + t)))
  have ht := idx_lt a b; generalize h * 4 + t = t at ht
  --> b : t✝ < 4;  ht : t < 2 * 4
  --> ⊢ Est (fun x => ∑ i ∈ range (mcz t), mce (part x i) t (t * 128 + i)) (mcl t * (mcQ A t - mcq t))
  have l : mcz t ≠ 0 ∧ mcz t < 128 := by unfold mcz; /-> ⊢ (if t = 2 ∨ t = 7 then 1 else if t < 2 then 21 else 126) ≠ 0 ∧ (if t = 2 ∨ t = 7 then 1 else if t < 2 then 21 else 126) < 128 -/ grind
  convert Est.sum (f := fun i d => mce d t (t * 128 + i)) (ν := fun i => mcl t / mcz t * (mcI A t i - mcq t)) fun i (hi : i < mcz t) => ?_
  --> ⊢ mcl t * (mcQ A t - mcq t) = ∑ i ∈ range (mcz t), mcl t / ↑(mcz t) * (mcI A t i - mcq t)
  · have := l.1; simp [← mul_sum, mcQ]; /-> this : mcz t ≠ 0  ⊢ mcl t * ((∑ i ∈ range (mcz t), mcI A t i) / ↑(mcz t) - mcq t) = mcl t / ↑(mcz t) * (∑ i ∈ range (mcz t), mcI A t i - ↑(mcz t) * mcq t) -/ field
  --> i : ℕ;  hi : i < mcz t
  --> ⊢ Est (fun d => mce d t (t * 128 + i)) (mcl t / ↑(mcz t) * (mcI A t i - mcq t))
  obtain ⟨S, p, q⟩ := mcI_eq s t (hi.trans l.2)
  --> S : Finset (ℤ → Lay);  p : ∀ c ∈ S, Conf (t * 128 + i) c
  --> q : t < 8 → mcI A t i = ∑ c ∈ S, cubes (t * 128 + i) (plC c)
  exact q ht ▸ mce_est ht hi S p
omit [Ok] in
lemma QA_eq (β γ) : QA β γ = (∑ i ∈ range (6 * 3 * 7),
    (layer 6 β 6 γ).tw 4 (mv (i / 7 / 3 : ℕ) ((i / 7 / 3 + 2 * (i / 7 % 3)) % 6 : ℕ) (i % 7 : ℕ))) / 126 := by
  let F (a b : ℕ) := ∑ α, (layer 6 β 6 γ).tw 4 (mv a b α)
  have (a b : ℕ) : F a b = F (a % 6) (b % 6) := by
    refine Fintype.sum_equiv (.addLeft ((a / 6 : ℤ) * β + (b / 6 : ℤ) * γ)) _ _ fun α => sum_congr rfl fun x h => congrArg _ ?_
    --> α : Col;  x : Lay;  h : x ∈ (layer 6 β 6 γ).S
    --> ⊢ (mv (↑a) (↑b) α) x = (mv (↑(a % 6)) (↑(b % 6)) ((Equiv.addLeft (↑(↑a / 6) * β + ↑(↑b / 6) * γ)) α)) x
    ext i j; /-> i j : ℤ  ⊢ (mv (↑a) (↑b) α) x i j = (mv (↑(a % 6)) (↑(b % 6)) ((Equiv.addLeft (↑(↑a / 6) * β + ↑(↑b / 6) * γ)) α)) x i j -/ simpa [add_assoc, Int.emod_add_mul_ediv] using congrArg (· + α) (tor_mul (layer_tor.le h) (i + a % 6) (j + b % 6) (a / 6) (b / 6))
  trans (∑ p ∈ range 6, ∑ q ∈ range 3, F p ((p + 2 * q) % 6)) / 126
  --> ⊢ QA β γ = (∑ p ∈ range 6, ∑ q ∈ range 3, F p ((p + 2 * q) % 6)) / 126
  · trans (∑ p ∈ range (7 * 6), ∑ q ∈ range (7 * 3), F p (p + 2 * q)) / 6174
    --> ⊢ QA β γ = (∑ p ∈ range (7 * 6), ∑ q ∈ range (7 * 3), F p (p + 2 * q)) / 6174
    · simp only [sum_range]; /-> ⊢ QA β γ = (∑ i, ∑ i_1, F (↑i) (↑i + 2 * ↑i_1)) / 6174 -/ rfl
    --> ⊢ (∑ p ∈ range (7 * 6), ∑ q ∈ range (7 * 3), F p (p + 2 * q)) / 6174 = …
    clear_value F
    trans (∑ _ ∈ range 7, ∑ p ∈ range 6, ∑ _ ∈ range 7, ∑ q ∈ range 3, F p ((p + 2 * q) % 6)) / 6174
    --> ⊢ … = (∑ x ∈ range 7, ∑ p ∈ range 6, ∑ x ∈ range 7, …) / 6174
    · simp only [↓sum_mul_range]; refine congrArg (· / _) ?_; sums 0 1 2 3; rw [this, eq_comm, this]; /-> x✝⁷ : ℕ;  x✝⁶ : x✝⁷ ∈ range 7;  x✝⁵ : ℕ;  x✝⁴ : x✝⁵ ∈ range 6;  x✝³ : ℕ;  x✝² : x✝³ ∈ range 7;  x✝¹ : ℕ;  x✝ : x✝¹ ∈ range 3  ⊢ F (x✝⁵ % 6) ((x✝⁵ + 2 * x✝¹) % 6 % 6) = F ((x✝⁷ * 6 + x✝⁵) % 6) ((x✝⁷ * 6 + x✝⁵ + 2 * (x✝³ * 3 + x✝¹)) % 6) -/ congr 1 <;> omega
    --> ⊢ (∑ x ∈ range 7, ∑ p ∈ range 6, ∑ x ∈ range 7, …) / 6174 = (∑ p ∈ range 6, ∑ q ∈ range 3, F p ((p + 2 * q) % 6)) / 126
    · simp [← mul_sum]; /-> ⊢ 7 * (7 * ∑ i ∈ range 6, ∑ q ∈ range 3, F i ((i + 2 * q) % 6)) / 6174 = (∑ i ∈ range 6, ∑ q ∈ range 3, F i ((i + 2 * q) % 6)) / 126 -/ ring
  --> ⊢ (∑ p ∈ range 6, ∑ q ∈ range 3, F p ((p + 2 * q) % 6)) / 126 = …
  simp only [↓sum_mul_range]; refine congrArg (· / _) ?_; sums 0 1
  --> x✝³ : ℕ;  x✝² : x✝³ ∈ range 6;  x✝¹ : ℕ;  x✝ : x✝¹ ∈ range 3
  --> ⊢ F x✝³ ((x✝³ + 2 * x✝¹) % 6) = ∑ j ∈ range 7, (layer 6 β 6 γ).tw 4 ⇑(mv ↑(((x✝³ * 3 + x✝¹) * 7 + j) / 7 / 3) ↑((((x✝³ * 3 + x✝¹) * 7 + j) / 7 / 3 + 2 * (((x✝³ * 3 + x✝¹) * 7 + j) / 7 % 3)) % 6) ↑(((x✝³ * 3 + x✝¹) * 7 + j) % 7))
  simp only [sum_range, dm (Fin.isLt _), dm (mem_range.1 ‹_›)]; /-> ⊢ F x✝³ ((x✝³ + 2 * x✝¹) % 6) = ∑ x, (layer 6 β 6 γ).tw 4 ⇑(mv ↑x✝³ ↑((x✝³ + 2 * x✝¹) % 6) ↑↑x) -/ exact sum_congr rfl fun α _ => by erw [ZMod.natCast_zmod_val α]


end MC
end E
end
end

section -- E.Val

noncomputable section
namespace E
open Finset Classical Problem Filter Real

lemma greedy {V : Type} [AddCommGroup V] (e : Fin 3 → V) (he : ∀ i, e i ≠ 0) (s : Finset V) (c : V → Col)
    (h : ∀ x i, x ∉ s → x + e i ∉ s → c x ≠ c (x + e i)) :
    ∃ d : V → Col, (∀ x i, d x ≠ d (x + e i)) ∧ ∀ x ∉ s, d x = c x := by
  induction s using Finset.induction generalizing c with
  --> h : ∀ (x : V) (i : Fin 3), x ∉ ∅ → x + e i ∉ ∅ → c x ≠ c (x + e i)
  --> ⊢ ∃ d, (∀ (x : V) (i : Fin 3), d x ≠ d (x + e i)) ∧ ∀ x ∉ ∅, d x = c x
  | empty => exact ⟨c, by simpa using h⟩
  | insert a s ha ih =>
    --> a : V;  ha : a ∉ s
    --> ih : ∀ (c : V → Col), (∀ (x : V) (i : Fin 3), x ∉ s → x + e i ∉ s → c x ≠ c (x + e i)) → ∃ d, (∀ (x : V) (i : Fin 3), d x ≠ d (x + e i)) ∧ ∀ x ∉ s, d x = c x
    --> h : ∀ (x : V) (i : Fin 3), x ∉ insert a s → x + e i ∉ insert a s → c x ≠ c (x + e i)
    --> ⊢ ∃ d, (∀ (x : V) (i : Fin 3), d x ≠ d (x + e i)) ∧ ∀ x ∉ insert a s, d x = c x
    obtain ⟨k, hk⟩ := not_forall.1 (mt (Fintype.card_le_of_surjective
      (Sum.elim (fun i => c (a + e i)) fun i => c (a - e i))) (by simp))
    --> k : Col;  hk : ¬∃ a_1, Sum.elim (fun i => c (a + e i)) (fun i => c (a - e i)) a_1 = k
    simp at hk
    --> hk : (∀ (x : Fin 3), ¬c (a + e x) = k) ∧ ∀ (x : Fin 3), ¬c (a - e x) = k
    obtain ⟨d, h1, h2⟩ := ih (fun x => if x = a then k else c x) fun x i hx hy => by
      --> x : V;  i : Fin 3;  hx : x ∉ s;  hy : x + e i ∉ s
      --> ⊢ (if x = a then k else c x) ≠ if x + e i = a then k else c (x + e i)
      split_ifs with p q q
      --> p : x = a;  q : x + e i = a  ⊢ k ≠ k
      · simp [p, he] at q
      --> p : x = a;  q : ¬x + e i = a  ⊢ k ≠ c (x + e i)
      · exact p ▸ Ne.symm (hk.1 i)
      --> p : ¬x = a;  q : x + e i = a  ⊢ c x ≠ k
      · simpa [← q] using hk.2 i
      --> p : ¬x = a;  q : ¬x + e i = a  ⊢ c x ≠ c (x + e i)
      · exact h x i (by simp [*]) (by simp [*])
    --> d : V → Col;  h1 : ∀ (x : V) (i : Fin 3), d x ≠ d (x + e i)
    --> h2 : ∀ x ∉ s, d x = if x = a then k else c x
    exact ⟨d, h1, by simp +contextual [h2]⟩

lemma mem_cube {L : ℕ} {x : Site} : x ∈ cube L ↔ ∀ i, 0 ≤ x i ∧ x i < L := by simp [cube]

lemma count_le_Z3 {L n : ℕ} (h : L + 2 ≤ n) [NeZero n] : (count L : ℝ) ≤ Z3 n 0 n 0 n 0 := by
  rw [Z3_eq, Nat.cast_le, ← Nat.card_eq_finsetCard]
  --> ⊢ count L ≤ Nat.card ↥(Cub n 0 0 0 n 0 n 0)
  suffices ∀ c : {c : cube L → Fin 7 // ∀ x y, (grid L).Adj x y → c x ≠ c y},
      ∃ d : Cub n 0 0 0 n 0 n 0, ∀ x, c.1 x = d.1 (x.1 0) (x.1 1) (x.1 2) by
    --> this : ∀ (c : { c // ∀ (x y : ↥(cube L)), (grid L).Adj x y → c x ≠ c y }), ∃ d, ∀ (x : ↥(cube L)), ↑c x = ↑d (↑x 0) (↑x 1) (↑x 2)
    choose d hd using this
    --> d : { c // ∀ (x y : ↥(cube L)), (grid L).Adj x y → c x ≠ c y } → ↥(Cub n 0 0 0 n 0 n 0)
    --> hd : ∀ (c : { c // ∀ (x y : ↥(cube L)), (grid L).Adj x y → c x ≠ c y }) (x : ↥(cube L)), ↑c x = ↑(d c) (↑x 0) (↑x 1) (↑x 2)
    exact Nat.card_le_card_of_injective d fun a b k => Subtype.ext (funext fun x => by rw [hd, hd, k])
  rintro ⟨c, hc⟩
  --> c : ↥(cube L) → Fin 7;  hc : ∀ (x y : ↥(cube L)), (grid L).Adj x y → c x ≠ c y
  --> ⊢ ∃ d, ∀ (x : ↥(cube L)), ↑⟨c, hc⟩ x = ↑d (↑x 0) (↑x 1) (↑x 2)
  have : Fact (1 < n) := ⟨by omega⟩
  let v (x : Fin 3 → ZMod n) : Site := fun i => (x i).val
  obtain ⟨d, h1, h2⟩ := greedy (V := Fin 3 → ZMod n) (Pi.single · 1) (by simp) {x | v x ∉ cube L}
    (fun x => if k : v x ∈ cube L then c ⟨_, k⟩ else (0 : Fin 7)) fun x i p q => by
      --> x : Fin 3 → ZMod n;  i : Fin 3;  p : x ∉ {x | v x ∉ cube L}
      --> q : x + Pi.single i 1 ∉ {x | v x ∉ cube L}
      --> ⊢ (if k : v x ∈ cube L then c ⟨v x, k⟩ else 0) ≠ if k : v (x + Pi.single i 1) ∈ cube L then c ⟨v (x + Pi.single i 1), k⟩ else 0
      simp only [mem_filter_univ, not_not] at p q
      --> p : v x ∈ cube L;  q : v (x + Pi.single i 1) ∈ cube L
      erw [dif_pos p, dif_pos q]
      --> ⊢ c ⟨v x, p⟩ ≠ c ⟨v (x + Pi.single i 1), q⟩
      have : v (x + Pi.single i 1) = v x + Pi.single i 1 := by
        ext j
        --> j : Fin 3  ⊢ v (x + Pi.single i 1) j = (v x + Pi.single i 1) j
        by_cases k : j = i
        --> k : j = i
        · have := (mem_cube.1 p i).2
          --> this : v x i < ↑L
          simp only [v, k, Pi.add_apply, Pi.single_eq_same] at this ⊢
          --> this : ↑(x i).val < ↑L  ⊢ ↑(x i + 1).val = ↑(x i).val + 1
          rw [ZMod.val_add_of_lt] <;> rw [ZMod.val_one] <;> omega
        --> k : ¬j = i
        · simp [v, k]
      exact hc _ _ ⟨by simp [this], .inl ⟨i, this⟩⟩
  --> d : (Fin 3 → ZMod n) → Col;  h1 : ∀ (x : Fin 3 → ZMod n) (i : Fin 3), d x ≠ d (x + Pi.single i 1)
  --> h2 : ∀ x ∉ {x | v x ∉ cube L}, d x = if k : v x ∈ cube L then c ⟨v x, k⟩ else 0
  refine ⟨⟨fun k i j => d ![k, i, j], mem_cub.2 ⟨by simp, by simp, by simp, fun k i j => ?_⟩⟩, fun x => ?_⟩
  --> k i j : ℤ
  --> ⊢ d ![↑k, ↑i, ↑j] ≠ d ![↑(k + 1), ↑i, ↑j] ∧ d ![↑k, ↑i, ↑j] ≠ d ![↑k, ↑(i + 1), ↑j] ∧ d ![↑k, ↑i, ↑j] ≠ d ![↑k, ↑i, ↑(j + 1)]
  · refine ⟨(h1 _ 0).trans_eq ?_, (h1 _ 1).trans_eq ?_, (h1 _ 2).trans_eq ?_⟩ <;>
    exact congrArg d (funext fun t => by fin_cases t <;> simp [-Matrix.cons_add])
  --> x : ↥(cube L)  ⊢ ↑⟨c, hc⟩ x = ↑⟨fun k i j => d ![↑k, ↑i, ↑j], ⋯⟩ (↑x 0) (↑x 1) (↑x 2)
  · have a : v (fun i => x.1 i) = x := funext fun i => by
      --> i : Fin 3  ⊢ v (fun i => ↑(↑x i)) i = ↑x i
      have := mem_cube.1 x.2 i
      --> this : 0 ≤ ↑x i ∧ ↑x i < ↑L
      exact (ZMod.val_intCast _).trans (Int.emod_eq_of_lt this.1 (by omega))
    refine ((h2 (fun i => x.1 i) (by simp [a])).trans (by simp [a]; rfl)).symm.trans (congrArg d ?_)
    --> ⊢ (fun i => ↑(↑x i)) = ![↑(↑x 0), ↑(↑x 1), ↑(↑x 2)]
    ext t; /-> t : Fin 3  ⊢ ↑(↑x t) = ![↑(↑x 0), ↑(↑x 1), ↑(↑x 2)] t -/ fin_cases t <;> rfl

lemma Z3_le_count {n : ℕ} [NeZero n] : Z3 n 0 n 0 n 0 ≤ count n := by
  rw [Z3_eq, Nat.cast_le, ← Nat.card_eq_finsetCard]
  --> ⊢ Nat.card ↥(Cub n 0 0 0 n 0 n 0) ≤ count n
  refine Nat.card_le_card_of_injective (fun c => ⟨fun x => c.1 (x.1 0) (x.1 1) (x.1 2), ?_⟩) fun c d h => ?_
  --> c : ↥(Cub n 0 0 0 n 0 n 0)
  --> ⊢ ∀ (x y : ↥(cube n)), (grid n).Adj x y → (fun x => ↑c (↑x 0) (↑x 1) (↑x 2)) x ≠ (fun x => ↑c (↑x 0) (↑x 1) (↑x 2)) y
  · have a (x y : Site) (i) (h : y = x + Pi.single i 1) : c.1 (x 0) (x 1) (x 2) ≠ c.1 (y 0) (y 1) (y 2) := by
      fin_cases i <;> simp [h, mem_cub.1 c.2]
    rintro x y ⟨-, ⟨i, h⟩ | ⟨i, h⟩⟩
    --> x y : ↥(cube n);  i : Fin 3;  h : ↑y = ↑x + Pi.single i 1
    exacts [a _ _ i h, (a _ _ i h).symm]
  --> c d : ↥(Cub n 0 0 0 n 0 n 0)
  --> h : (fun c => ⟨fun x => ↑c (↑x 0) (↑x 1) (↑x 2), ⋯⟩) c = (fun c => ⟨fun x => ↑c (↑x 0) (↑x 1) (↑x 2), ⋯⟩) d
  --> ⊢ c = d
  · replace h := congrFun (congrArg Subtype.val h); simp only [Subtype.ext_iff, funext_iff]
    --> h : ∀ (a : ↥(cube n)), ↑(… c) a = ↑(… d) a  ⊢ ∀ (x x_1 x_2 : ℤ), ↑c x x_1 x_2 = ↑d x x_1 x_2
    refine per_ind n ?_ fun k hk => per_ind n ?_ fun i hi => per_ind n ?_ fun j hj =>
      h ⟨![k, i, j], by simp [mem_cube, Fin.forall_fin_succ, *]⟩
    --> ⊢ ∀ (i : ℤ), (∀ (x x_1 : ℤ), ↑c (i + ↑n) x x_1 = ↑d (i + ↑n) x x_1) ↔ ∀ (x x_1 : ℤ), ↑c i x x_1 = ↑d i x x_1
    all_goals simp [mem_cub.1 c.2, mem_cub.1 d.2]

lemma Sys.t_exp {X : Type} [MulAction G X] (Y : Sys X) {m n : ℕ} [Ev m] [Ev n] (hmn : m ≤ n) {u : ℝ}
    (h : Y.t m 0 ≤ exp (m * u)) : Y.t n 0 ≤ exp (n * u) := by
  rw [exp_nat_mul] at *; /-> h : Y.t m 0 ≤ rexp u ^ m  ⊢ Y.t n 0 ≤ rexp u ^ n -/ exact Y.t_lp hmn (exp_nonneg _) h

lemma upper_of {a b : ℕ} [ha : Ev a] [hb : Ev b] {u : ℝ} (h : (layer a 0 b 0).rad ≤ exp (a * b * u)) : Upper u := by
  obtain ⟨c, hc⟩ : ∃ c : ℝ, (layer a 0 b 0).S.card ≤ exp (a * b * c) :=
    ⟨_ / (a * b), by rw [mul_div_cancel₀ _ (NeZero.ne _)]; /-> ⊢ ↑(#(layer a 0 b 0).S) ≤ rexp ?m.56 -/ exact le_exp_log _⟩
  have A (n) [Ev n] (p : a ≤ n) (q : b ≤ n) : Z3 n 0 n 0 n 0 ≤ exp (n * (n * (n * u + c))) := by
    refine Sys.t_exp _ q ((Z3_12.trans_le (Sys.t_exp _ p ?_)).trans_eq (congrArg _ (mul_left_comm ..)))
    --> ⊢ (layer b 0 n 0).t a 0 ≤ rexp (↑a * (↑b * (↑n * u + c)))
    refine (Z3_23.trans Z3_12).trans_le ((Sys.t_card _).trans ?_)
    --> ⊢ ↑(#(layer a 0 b 0).S) * (layer a 0 b 0).rad ^ n ≤ rexp (↑a * (↑b * (↑n * u + c)))
    have := (layer a 0 b 0).rad_nn
    --> this : 0 ≤ (layer a 0 b 0).rad
    grw [hc, h, ← exp_nat_mul, ← exp_add]; /-> ⊢ rexp (↑a * ↑b * c + ↑n * (↑a * ↑b * u)) ≤ rexp (↑a * (↑b * (↑n * u + c))) -/ exact le_of_eq (by ring_nf)
  let n (L : ℕ) := 2 * (L / 2 + 2)
  have B : Tendsto (fun L : ℕ => (n L / L : ℝ)) atTop (nhds 1) := by
    refine tendsto_of_tendsto_of_tendsto_of_le_of_le' (h := fun L : ℕ => (1 + 4 / L : ℝ)) tendsto_const_nhds
      (by simpa using (tendsto_const_div_atTop_nhds_zero_nat (4 : ℝ)).const_add 1) ?_ ?_ <;>
    filter_upwards [eventually_gt_atTop 0] with L hL <;> field_simp <;> norm_cast <;> simp only [n] <;> omega
  have C := (B.pow 2).mul ((B.mul_const u).add (tendsto_const_div_atTop_nhds_zero_nat c))
  --> C : Tendsto (fun x => (↑(n x) / ↑x) ^ 2 * (↑(n x) / ↑x * u + c / ↑x)) atTop (nhds (1 ^ 2 * (1 * u + 0)))
  refine (limsup_le_limsup ?_ (isCoboundedUnder_le_of_le _ (x := 0) fun L => by positivity) C.isBoundedUnder_le).trans
    (by simp [C.limsup_eq])
  --> ⊢ (fun L => log ↑(count L) / ↑L ^ 3) ≤ᶠ[atTop] fun x => (↑(n x) / ↑x) ^ 2 * (↑(n x) / ↑x * u + c / ↑x)
  filter_upwards [eventually_gt_atTop (a + b)] with L hL
  --> L : ℕ;  hL : a + b < L  ⊢ log ↑(count L) / ↑L ^ 3 ≤ (↑(n L) / ↑L) ^ 2 * (↑(n L) / ↑L * u + c / ↑L)
  have : 0 < count L := by
    have a (x y : Site) (i) (h : y = x + Pi.single i 1) : ((∑ i, x i : ℤ) : Col) ≠ (∑ i, y i : ℤ) := by
      simp [h, sum_add_distrib]
    refine Finite.card_pos_iff.2 ⟨fun x => ((∑ i, x.1 i : ℤ) : Col), ?_⟩
    --> ⊢ ∀ (x y : ↥(cube L)), (grid L).Adj x y → (fun x => ↑(∑ i, ↑x i)) x ≠ (fun x => ↑(∑ i, ↑x i)) y
    rintro x y ⟨-, ⟨i, h⟩ | ⟨i, h⟩⟩
    --> x y : ↥(cube L);  i : Fin 3;  h : ↑y = ↑x + Pi.single i 1
    exacts [a _ _ i h, (a _ _ i h).symm]
  grw [(log_le_iff_le_exp (by positivity)).2 ((count_le_Z3 (L := L) (by simp only [n]; omega)).trans
    (A (n L) (by simp only [n]; omega) (by simp only [n]; /-> ⊢ b ≤ 2 * (L / 2 + 2) -/ omega)))]
  --> ⊢ ↑(n L) * (↑(n L) * (↑(n L) * u + c)) / ↑L ^ 3 ≤ (↑(n L) / ↑L) ^ 2 * (↑(n L) / ↑L * u + c / ↑L)
  exact le_of_eq (by ring)

lemma lower_of {u : ℝ} (a : ℕ) (h : ∀ (n : ℕ) [Ev n], a ≤ n → exp (n * (n * u)) ≤ (layer n 0 n 0).rad) : Lower u := by
  refine le_limsup_of_frequently_le (frequently_atTop.2 fun b => ⟨2 * (a + b + 1), by omega, ?_⟩)
    (isBoundedUnder_of ⟨log 7, fun L => div_le_of_le_mul₀ (by positivity) (by positivity) ?_⟩)
  --> b : ℕ  ⊢ u ≤ log ↑(count (2 * (a + b + 1))) / ↑(2 * (a + b + 1)) ^ 3
  · grw [le_div_iff₀ (by positivity), ← log_le_log (by positivity) (((pow_le_pow_left₀ (exp_nonneg _)
      (h (2 * (a + b + 1)) (by omega)) _).trans (Sys.rad_le _)).trans Z3_le_count), log_pow, log_exp]
    --> ⊢ u * ↑(2 * (a + b + 1)) ^ 3 ≤ ↑(2 * (a + b + 1)) * (↑(2 * (a + b + 1)) * (↑(2 * (a + b + 1)) * u))
    exact le_of_eq (by ring)
  --> L : ℕ  ⊢ log ↑(count L) ≤ log 7 * ↑L ^ 3
  · obtain k | k := (count L).eq_zero_or_pos
    --> k : count L = 0
    · simp [k]; /-> ⊢ 0 ≤ log 7 * ↑L ^ 3 -/ positivity
    --> k : count L > 0
    have : count L ≤ 7 ^ L ^ 3 := (Finite.card_subtype_le _).trans (by rw [Nat.card_fun, Nat.card_eq_finsetCard]; /-> ⊢ Nat.card (Fin 7) ^ #(cube L) ≤ 7 ^ L ^ 3 -/ simp [cube])
    grw [this]; /-> ⊢ log ↑(7 ^ L ^ 3) ≤ log 7 * ↑L ^ 3 -/ simp [mul_comm]

end E
end
end

section -- E.Pipe


noncomputable section
namespace E
open Finset Numerics Classical






… (12 more lines like those above)

instance ev6 : Ev 6 := ⟨by decide, by decide⟩
variable {X X' ι : Type} [MulAction G X] [MulAction G X'] {Y : Sys X} {Y' : Sys X'} {m n L : ℕ} [hm : Ev m] [hn : Ev n] [hL : Ev L]
  {x r e c S T U V M0 M1 M2 u CS CT klo khi p1 q1 p3 q3 ua CSa CTa kloa khia p1a q1a p3a q3a ub CSb CTb klob khib p1b q1b p3b q3b uc CSc CTc kloc khic p1c q1c p3c q3c BS BT AS AT : ℝ}

lemma root_pos (x m) : 0 < root x m := Real.exp_pos _
lemma le_root (x) (m : ℕ) [Ev m] : x ≤ root x m ^ m := by
  rw [root, ← Real.exp_nat_mul, mul_div_cancel₀ _ (NeZero.ne _), Real.log_abs]; /-> ⊢ x ≤ Real.exp (Real.log x) -/ exact Real.le_exp_log _
lemma root_split (he : 0 ≤ e) (r) : e ^ m * S ≤ (e * r) ^ m + (e * root (S - r ^ m) m) ^ m := by
  grw [mul_pow, mul_pow, ← le_root]; /-> ⊢ e ^ m * S ≤ e ^ m * r ^ m + e ^ m * (S - r ^ m) -/ exact le_of_eq (by ring)
lemma Sys.ups (h : m ≤ n) (hr : Y.rad ≤ r) (hT : Y.t m 0 ≤ T) : Y.t n 0 ≤ upS r T m n :=
  Y.t_ext h hr (root_pos ..).le (by linarith [le_root (T - r ^ m) m])
lemma Sys.rad_root (nn : ∀ x y, 0 ≤ Y.T x y) (h : Y.s m ≤ S) : Y.rad ≤ root S m :=
  (Y.z7.perron nn).trans <| le_of_pow_le_pow_left₀ hm.pos.ne' (root_pos ..).le <| by
    --> ⊢ ⋯.rad ^ m ≤ root S m ^ m
    grw [Y.z7.rad_le, ← s_avg, h, ← le_root]
lemma Sys.s_up (h : m ≤ n) (he : 0 ≤ e) (hr : Y.z7.rad ≤ e * r) (hS : Y.s m ≤ e ^ m * S) : Y.s n ≤ e ^ n * upS r S m n := by
  rw [s_avg, Y.z7.avg] at *
  --> hS : ∑ i, ⋯.eigenvalues i ^ m ≤ e ^ m * S  ⊢ ∑ i, ⋯.eigenvalues i ^ n ≤ e ^ n * upS r S m n
  exact (ext_pow h hr (mul_nonneg he (root_pos ..).le) (hS.trans (root_split he r))).trans_eq (by rw [upS]; /-> ⊢ (e * r) ^ n + (e * root (S - r ^ m) m) ^ n = e ^ n * (r ^ n + root (S - r ^ m) m ^ n) -/ ring)

def Pair (Y : Sys X) (e : ℝ) (m : ℕ) (S T : ℝ) : Prop := Y.s m ≤ e ^ m * S ∧ Y.t m 0 ≤ e ^ m * T
lemma Pair.up (p : Pair Y e m S T) (f : Full Y.S) (h : m ≤ n) (he : 0 ≤ e) (hr : Y.z7.rad ≤ e * r)
    (hx : 0 ≤ x) (lo : e * x ≤ Y.z7.rad) : Pair Y e n (upS r S m n) (upT r x S T m n) := by
  have a := Y.s_up h he hr p.1
  --> a : Y.s n ≤ e ^ n * upS r S m n
  refine ⟨a, (Y.mult f h (mul_nonneg he (root_pos ((T - x ^ m) / 6) m).le) ?_).trans (by rw [upT, mul_pow]; /-> ⊢ Y.s n + 6 * (e ^ n * root ((T - x ^ m) / 6) m ^ n) ≤ e ^ n * (upS r S m n + 6 * root ((T - x ^ m) / 6) m ^ n) -/ linarith)⟩
  --> ⊢ Y.t m 0 ≤ Y.s m + 6 * (e * root ((T - x ^ m) / 6) m) ^ m
  grw [p.2, Y.s_avg, ← Y.z7.rad_le, ← lo, mul_pow, mul_pow, ← le_root]; /-> ⊢ e ^ m * T ≤ e ^ m * x ^ m + 6 * (e ^ m * ((T - x ^ m) / 6)) -/ exact le_of_eq (by ring)
lemma Pair.mono (p : Pair Y e m S T) (he : 0 < e) (h : e ≤ c * x) : Pair Y c m (x ^ m * S) (x ^ m * T) := by
  have a {u S} (k : u ≤ e ^ m * S) (z : 0 ≤ u) : u ≤ c ^ m * (x ^ m * S) := by
    have := nonneg_of_mul_nonneg_right (z.trans k) (by positivity)
    --> this : 0 ≤ S
    grw [k, h, mul_pow, mul_assoc]
  exact ⟨a p.1 (by grw [Y.s_avg, ← Y.z7.rad_le, ← hm.ev.pow_nonneg]), a p.2 ((hm.ev.pow_nonneg _).trans Y.rad_le)⟩
lemma Pair.mix (p : Pair Y e m S T) (f : Full Y.S) (f' : Full Y'.S) {u v : ℝ} (hu : 0 ≤ u) (hv : 0 ≤ v) (hc : 0 < c)
    (z : 0 ≤ Y.t m 1) (h0 : Y'.t m 0 ≤ c ^ m * u * Y.t m 0) (h1 : Y'.t m 1 ≤ c ^ m * v * Y.t m 1)
    (hU : av u v ≤ U) (hV : u ≤ V) : Pair Y' (c * e) m (mix U V S T) (V * T) := by
  have a : Y.t m 1 ≤ Y.t m 0 := Y.z7.tw_le 1
  obtain ⟨p, q⟩ := p
  --> p : Y.s m ≤ e ^ m * S;  q : Y.t m 0 ≤ e ^ m * T
  rw [Y.s_eq f] at p; rw [av] at hU
  --> hU : (u + 6 * v) / 7 ≤ U;  p : (Y.t m 0 + 6 * Y.t m 1) / 7 ≤ e ^ m * S
  constructor
  --> ⊢ Y'.s m ≤ (c * e) ^ m * Numerics.mix U V S T
  · grw [Y'.s_eq f', h0, h1, mul_pow, Numerics.mix]
    --> ⊢ (c ^ m * u * Y.t m 0 + 6 * (c ^ m * v * Y.t m 1)) / 7 ≤ c ^ m * e ^ m * (U * S + min (max (V - U) 0) (6 * U) * (T - S) / 6)
    set d := min (max (V - U) 0) (6 * U)
    --> ⊢ (c ^ m * u * Y.t m 0 + 6 * (c ^ m * v * Y.t m 1)) / 7 ≤ c ^ m * e ^ m * (U * S + d * (T - S) / 6)
    obtain ⟨d1, d2, d3⟩ : 0 ≤ d ∧ 0 ≤ 6 * U - d ∧ 0 ≤ U + d - u := by grind
    have : (u * Y.t m 0 + 6 * v * Y.t m 1) / 7 ≤ e ^ m * (U * S + d * (T - S) / 6) := by
      linarith [mul_nonneg d3 (sub_nonneg.2 a), mul_nonneg z (sub_nonneg.2 hU), mul_nonneg d2 (sub_nonneg.2 p),
        mul_nonneg d1 (sub_nonneg.2 q)]
    linear_combination c ^ m * this
  --> ⊢ Y'.t m 0 ≤ (c * e) ^ m * (V * T)
  · have := z.trans a
    --> this : 0 ≤ Y.t m 0
    have := hu.trans hV
    --> this : 0 ≤ V
    grw [h0, hV, q]; /-> ⊢ c ^ m * V * (e ^ m * T) ≤ (c * e) ^ m * (V * T) -/ exact le_of_eq (by ring)

lemma Sys.Grp.tem {H : Type} [AddCommGroup H] [Fintype H] {σ : H → X → X} (g : Y.Grp σ) {v : X → ℝ}
    (hv : ∀ h, ∀ x ∈ Y.S, v (σ h x) = v x) (hc : 0 < c) (he : 0 < e) (ok : 0 < tem M0 M1 M2 S m)
    (hS : (∑ h, Y.tw m (σ h)) / Fintype.card H ≤ e ^ m * S)
    (h0 : Y.mom v 0 ≤ c * M0) (h1 : c * e * M1 ≤ Y.mom v 1) (h2 : Y.mom v 2 ≤ c * e ^ 2 * M2) :
    g.rad ≤ e * tem M0 M1 M2 S m := by
  have k := (ite_ne_right_iff.1 ok.ne').1
  --> k : root (S - (M1 / M0) ^ m) m * M0 < M1
  have b0 := root_pos (S - (M1 / M0) ^ m) m
  --> b0 : 0 < root (S - (M1 / M0) ^ m) m
  replace hS := hS.trans (root_split he.le (M1 / M0))
  --> hS : (∑ h, Y.tw m (σ h)) / ↑(Fintype.card H) ≤ (e * (M1 / M0)) ^ m + (e * root (S - (M1 / M0) ^ m) m) ^ m
  rw [Numerics.tem, if_pos k]
  --> ⊢ g.rad ≤ e * ((M2 - root (S - (M1 / M0) ^ m) m * M1) / (M1 - root (S - (M1 / M0) ^ m) m * M0))
  generalize root _ m = b at *
  --> b : ℝ;  k : b * M0 < M1;  b0 : 0 < b
  --> hS : (∑ h, Y.tw m (σ h)) / ↑(Fintype.card H) ≤ (e * (M1 / M0)) ^ m + (e * b) ^ m
  --> ⊢ g.rad ≤ e * ((M2 - b * M1) / (M1 - b * M0))
  have z0 := nonneg_of_mul_nonneg_right ((Y.mom0_nn v).trans h0) hc
  --> z0 : 0 ≤ M0
  have p1 : 0 < M1 := by nlinarith
  have q1 := lt_of_lt_of_le (by positivity : (0 : ℝ) < _) h1
  --> q1 : 0 < Y.mom v 1
  have p0 := pos_of_mul_pos_right ((pos_of_mul_pos_right (q1.trans_le (Y.mom_le v 1)) (pow_nonneg Y.rad_nn _)).trans_le h0) hc.le
  --> p0 : 0 < M0
  have t := g.temple hv (by positivity) (by gcongr; rw [le_div_iff₀ p0]; exact k.le) hS q1
    (by grw [h0, ← h1]; /-> ⊢ e * (M1 / M0) * (c * M0) ≤ c * e * M1 -/ exact le_of_eq (by field_simp))
  --> t : g.rad * (Y.mom v 1 - e * b * Y.mom v 0) ≤ Y.mom v 2 - e * b * Y.mom v 1
  have := g.rad_nn
  --> this : 0 ≤ g.rad
  grw [h0, ← h1, h2] at t
  --> t : g.rad * (c * e * M1 - e * b * (c * M0)) ≤ c * e ^ 2 * M2 - e * b * (c * e * M1)
  rw [mul_div_assoc', le_div_iff₀ (by linarith)]
  --> ⊢ g.rad * (M1 - b * M0) ≤ e * (M2 - b * M1)
  exact le_of_mul_le_mul_left (by linarith) (mul_pos hc he)

lemma Gap.up (g : Gap Y e p1 q1) (p : Pair Y 1 m S T) (f : Full Y.S) (h : m ≤ n) (k : gB S m < 0.9) :
    0 < e ∧ Pair Y e n (upS (gR p1 q1 S m) (1.00002 ^ m * S) m n) (gT p1 q1 S T m n) :=
  have := abs_le.1 g.1
  ⟨by linarith, (p.mono one_pos (by linarith)).up f h (by linarith) (g.2.2 m _ (root_pos ..).le k (by grw [gB, ← le_root, p.1]; /-> ⊢ 1 ^ m * S ≤ 0.99999 ^ m + (S - 0.99999 ^ m) -/ simp))
    (by norm_num) (by linarith [g.2.1])⟩
lemma Pair.scale (p : Pair Y e m S T) (z : 0 ≤ c) (h : ∀ γ, Y'.t m γ = c ^ m * Y.t m γ) : Pair Y' (c * e) m S T := by
  simp only [Pair, Sys.s, h, ← mul_sum, mul_pow, mul_assoc, mul_div_assoc]; /-> ⊢ c ^ m * ((∑ i, Y.t m i) / 7) ≤ c ^ m * (e ^ m * S) ∧ c ^ m * Y.t m 0 ≤ c ^ m * (e ^ m * T) -/ exact p.imp (fun _ => by gcongr; assumption) fun _ => by gcongr
lemma Pair.step {Z : Type} [MulAction G Z] {W : Sys Z} (p : Pair Y 1 m S T) (q : Pair W 1 m U V) (f : Full Y.S) (f' : Full Y'.S) (g : Full W.S)
    {k} (d : k ∣ L) {r : Col → ℝ} (h : ∀ γ, 0 ≤ r γ ∧ r γ ^ L ≤ W.t m γ ∧ 0 ≤ Y.t m γ ∧ Y'.t m γ ≤ r γ ^ k * Y.t m γ) :
    Pair Y' 1 m (Numerics.mix (root U L ^ k) (root V L ^ k) S T) (root V L ^ k * T) := by
  obtain ⟨a, b, -, c⟩ := h 0; obtain ⟨a', b', z, c'⟩ := h 1; obtain ⟨j, d⟩ := d
  --> a : 0 ≤ r 0;  b : r 0 ^ L ≤ W.t m 0;  c : Y'.t m 0 ≤ r 0 ^ k * Y.t m 0;  a' : 0 ≤ r 1
  --> b' : r 1 ^ L ≤ W.t m 1;  z : 0 ≤ Y.t m 1;  c' : Y'.t m 1 ≤ r 1 ^ k * Y.t m 1;  j : ℕ;  d : L = k * j
  simp [Pair] at q; rw [← one_mul 1]
  --> q : W.s m ≤ U ∧ W.t m 0 ≤ V
  --> ⊢ Pair Y' (1 * 1) m (Numerics.mix (root U L ^ k) (root V L ^ k) S T) (root V L ^ k * T)
  refine p.mix f f' (pow_nonneg a k) (pow_nonneg a' k) one_pos z (by simpa) (by simpa)
    (le_of_pow_le_pow_left₀ (right_ne_zero_of_mul (d ▸ hL.pos.ne')) (pow_pos (root_pos ..) _).le ?_)
    (pow_le_pow_left₀ a (le_of_pow_le_pow_left₀ hL.pos.ne' (root_pos ..).le (by grw [b, q.2, ← le_root])) _)
  --> ⊢ av (r 0 ^ k) (r 1 ^ k) ^ j ≤ (root U L ^ k) ^ j
  have := (convexOn_pow j).2 (pow_nonneg a k) (pow_nonneg a' k) (by norm_num) (by norm_num) (by norm_num : 1 / 7 + 6 / 7 = (1 : ℝ))
  --> this : (fun x => x ^ j) ((1 / 7) • r 0 ^ k + (6 / 7) • r 1 ^ k) ≤ (1 / 7) • (fun x => x ^ j) (r 0 ^ k) + (6 / 7) • (fun x => x ^ j) (r 1 ^ k)
  simp only [smul_eq_mul, ← pow_mul, ← d] at this ⊢
  --> this : (1 / 7 * r 0 ^ k + 6 / 7 * r 1 ^ k) ^ j ≤ 1 / 7 * r 0 ^ L + 6 / 7 * r 1 ^ L
  --> ⊢ av (r 0 ^ k) (r 1 ^ k) ^ j ≤ root U L ^ L
  grw [← le_root, ← q.1, W.s_eq g, show ∀ x y, av x y = 1 / 7 * x + 6 / 7 * y from fun _ _ => by rw [av]; ring, this]; /-> ⊢ 1 / 7 * r 0 ^ L + 6 / 7 * r 1 ^ L ≤ (W.t m 0 + 6 * W.t m 1) / 7 -/ linarith
variable (Y) in
lemma Sys.mom_cs (v) : Y.mom v 1 ^ 2 ≤ Y.mom v 0 * Y.mom v 2 := by
  simp only [mom0, mom1, mom2, ← sq]; /-> ⊢ (∑ x ∈ Y.S, v x * ∑ y ∈ Y.S, Y.T x y * v y) ^ 2 ≤ (∑ x ∈ Y.S, v x ^ 2) * ∑ x ∈ Y.S, (∑ y ∈ Y.S, Y.T x y * v y) ^ 2 -/ exact sum_mul_sq_le_sq_mul_sq ..
lemma Sys.t_ge (z : 0 ≤ x) (h : x ≤ Y.z7.rad) : x ^ n ≤ Y.t n 0 := by
  grw [h, Sys.Grp.rad_le, sum_le_sum fun γ _ => Y.z7.tw_le γ]; /-> ⊢ (∑ i, Y.t n 0) / ↑(Fintype.card Col) ≤ Y.t n 0 -/ simp
lemma Pair.log (p : Pair Y 1 6 S T) (f : Full Y.S) (h : 6 ≤ n) (a : .exp x ≤ Y.z7.rad) (b : Y.z7.rad ≤ .exp r) : Y.t n 0 ≤ .exp (n * (r + ovf S T x n)) := by
  have z := Y.z7.rad_nn
  --> z : 0 ≤ ⋯.rad
  grw [((p.mono (c := Y.z7.rad) (x := .exp (-x)) one_pos (by grw [← a, ← Real.exp_add]; simp)).up f h z (mul_one _).ge zero_le_one (mul_one _).le).2,
    Real.le_exp_log (upT ..), b, ovf, mul_add, mul_div_cancel₀ _ (NeZero.ne _), Real.exp_add, Real.exp_nat_mul]
lemma Gap.log (g : Gap Y e p1 q1) (p : Pair Y 1 6 S T) (f : Full Y.S) (h : 6 ≤ n) (k : gB S 6 < 0.9) :
    0 < e ∧ Y.t n 0 ≤ .exp (n * (.log e + gG S * (p1 + gB S 6 * q1) ^ 2 + gO S T n)) := by
  have z : 0 < e := by linarith [abs_le.1 g.1]
  refine ⟨z, p.log f h (by rw [Real.exp_log (by norm_num)]; exact g.2.1) ?_⟩
  --> ⊢ ⋯.rad ≤ Real.exp (Real.log e + gG S * (p1 + gB S 6 * q1) ^ 2)
  grw [g.2.2 6 (gB S 6) (root_pos ..).le k (by grw [gB, ← le_root, p.1]; simp), Real.exp_add, Real.exp_log z, ← Real.add_one_le_exp]; simp only [gG, gapV]; /-> ⊢ e * (1 + 1.001 * ((1 - gB S 6 + gB S 6 ^ 6 / ↑6) / (1 - gB S 6) ^ 2 * (p1 + gB S 6 * q1) ^ 2)) ≤ e * (1.001 * ((1 - gB S 6 + gB S 6 ^ 6 / ↑6) / (1 - gB S 6) ^ 2 * (1 + gB S 6 * 0) ^ 2) * (p1 + gB S 6 * q1) ^ 2 + 1) -/ linarith
lemma Sys.Grp.log {H : Type} [AddCommGroup H] [Fintype H] {σ : H → X → X} (g : Y.Grp σ) {v : X → ℝ} (hv : ∀ h, ∀ x ∈ Y.S, v (σ h x) = v x) (ok : 1 < amp S x)
    (hS : (∑ h, Y.tw 6 (σ h)) / Fintype.card H ≤ S) (h0 : Y.mom v 0 ≤ .exp M0) (h1 : .exp M1 ≤ Y.mom v 1) (h2 : Y.mom v 2 ≤ .exp M2) (z : x ≤ M1 - M0)
    (k : M1 - M0 + (M0 + M2 - 2 * M1) * amp S x ≤ r) : g.rad ≤ .exp r := by
  have b := one_div_pos.1 (one_pos.trans ok); have := Y.mom0_nn v
  --> b : 0 < 1 - root (Real.exp (-x) ^ 6 * S - 1) 6;  this : 0 ≤ Y.mom v 0
  have s : 0 ≤ S := by grw [← hS, ← g.rad_le]; /-> ⊢ 0 ≤ g.rad ^ 6 -/ positivity
  have c := Y.mom_cs v; grw [h2, h0, ← h1, sq, ← Real.exp_add, ← Real.exp_add, Real.exp_le_exp] at c
  --> c : M1 + M1 ≤ M0 + M2
  have c := sub_nonneg.2 (Real.one_le_exp (x := M0 + M2 - 2 * M1) (by linarith))
  --> c : 0 ≤ Real.exp (M0 + M2 - 2 * M1) - 1
  have e (M) : Numerics.tem 1 1 M (.exp (-x) ^ 6 * S) 6 = 1 + amp S x * (M - 1) := by simp [Numerics.tem, amp, sub_pos.1 b]; /-> ⊢ (M - root (Real.exp (-x) ^ 6 * S - 1) 6) / (1 - root (Real.exp (-x) ^ 6 * S - 1) 6) = 1 + (1 - root (Real.exp (-x) ^ 6 * S - 1) 6)⁻¹ * (M - 1) -/ field
  refine (g.tem hv (Real.exp_pos M0) (Real.exp_pos (M1 - M0)) ((e (.exp (M0 + M2 - 2 * M1))).ge.trans_lt' (by positivity)) ?_ (by simpa)
    (by simpa [← Real.exp_add]) (by simp only [sq, ← Real.exp_add]; convert h2; ring)).trans ?_
  --> ⊢ (∑ h, Y.tw 6 (σ h)) / ↑(Fintype.card H) ≤ Real.exp (M1 - M0) ^ 6 * (Real.exp (-x) ^ 6 * S)
  · grw [hS, ← z, Real.exp_neg]; /-> ⊢ S ≤ Real.exp x ^ 6 * ((Real.exp x)⁻¹ ^ 6 * S) -/ simp
  --> ⊢ Real.exp (M1 - M0) * Numerics.tem 1 1 (Real.exp (M0 + M2 - 2 * M1)) (Real.exp (-x) ^ 6 * S) 6 ≤ Real.exp r
  · grw [e, one_add_mul_self_le_rpow_one_add (by linarith) ok.le, ← k, Real.exp_add, Real.exp_mul]; /-> ⊢ Real.exp (M1 - M0) * (1 + (Real.exp (M0 + M2 - 2 * M1) - 1)) ^ amp S x ≤ Real.exp (M1 - M0) * Real.exp (M0 + M2 - 2 * M1) ^ amp S x -/ simp
lemma Sys.Grp.low {H : Type} [AddCommGroup H] [Fintype H] {σ : H → X → X} (g : Y.Grp σ) {v : X → ℝ} (hv : ∀ h, ∀ x ∈ Y.S, v (σ h x) = v x)
    (h0 : Y.mom v 0 ≤ .exp M0) (h1 : .exp M1 ≤ Y.mom v 1) (z : x ≤ M1 - M0) : .exp x ≤ g.rad := by
  have := g.rad_nn; grw [z, Real.exp_sub, h1, g.mom_le hv, h0]; /-> this : 0 ≤ g.rad  ⊢ g.rad ^ 1 * Real.exp M0 / Real.exp M0 ≤ g.rad -/ simp

section
variable [Fintype X] {A : Face X}
def Two (A : Face X) (u CS CT klo khi p1 q1 p3 q3 : ℝ) : Prop := ∃ (ι : Type) (_ : Fintype ι) (M : Mps X ι), 0 < u ∧ (∀ a b c e, M.w a b c e = A.w a b c e / u) ∧
  Gap M.K1 1.000001 1e-4 0 ∧ Pair M.K1 1 4 CS CT ∧ (M.Rads → M.prime.Eng klo khi p1 q1 p3 q3)
lemma Face.row_nn (A : Face X) {γ} (x y) : 0 ≤ (A.row n γ).T x y := by rw [row_T]; /-> ⊢ 0 ≤ ∏ i ∈ range n, A.w (x ↑i) (x (↑i + 1)) (y ↑i) (y (↑i + 1)) -/ exact prod_nonneg fun _ _ => A.nn ..
lemma Two.rad (h : Two A u CS CT klo khi p1 q1 p3 q3) (kL : 6 ≤ L) (p : Pair (A.row L 0) 1 6 S T) :
    let U := kRU u L S; let V := kRU u L T; let T0 := kRT CS CT; let S1 := mix U V (kRS CS) T0; let S3 := mix U V S1 (V * T0)
    let E1 := gG S1 * (p1 + gB S1 6 * q1) ^ 2 + gO S1 (V * T0) L
    gB CS 4 < 0.9 ∧ gB S1 6 < 0.9 ∧ gB S3 6 < 0.9 ∧ T0 ≤ 1.04 ^ 6 ∧ V * T0 ≤ 1.04 ^ 6 ∧ V * (V * T0) ≤ 1.04 ^ 6 → ∀ z ≤ .log u + .log klo - E1,
    (∀ n [Ev n], L ≤ n → .exp (n * z) ≤ (A.row n 0).z7.rad) ∧ (1 < amp S (L * z) → (A.row L 0).z7.rad ≤
      .exp (L * (.log u + (khi - 1) - E1 + amp S (L * z) * (E1 + gG S3 * (p3 + gB S3 6 * q3) ^ 2 + gO S3 (V * (V * T0)) L)))) := by
  intro U V T0 S1 S3 E1 ⟨o0, o1, o3, t0, t1, t3⟩ z hz; let m := 6; have k : 4 ≤ m := by decide
  --> U V T0 S1 S3 E1 : ℝ;  o0 : gB CS 4 < 0.9;  o1 : gB S1 6 < 0.9;  o3 : gB S3 6 < 0.9
  --> t0 : T0 ≤ 1.04 ^ 6;  t1 : V * T0 ≤ 1.04 ^ 6;  t3 : V * (V * T0) ≤ 1.04 ^ 6;  z : ℝ
  --> hz : z ≤ Real.log u + Real.log klo - E1
  obtain ⟨ι, _, M, u0, w, g, c, e⟩ := h
  --> ι : Type;  w✝ : Fintype ι;  M : Mps X ι;  u0 : 0 < u
  --> w : ∀ (a b c e : X), M.w a b c e = A.w a b c e / u;  g : Gap M.K1 1.000001 1e-4 0
  --> c : Pair M.K1 1 4 CS CT;  e : M.Rads → M.prime.Eng klo khi p1 q1 p3 q3
  have t (n γ x y) [Ev n] : (M.row n γ).T x y = (u ^ n)⁻¹ * (A.row n γ).T x y := by simp [w, inv_mul_eq_div]
  have q := (p.scale (by positivity) (Sys.t_map (.refl _) (by simp) (t L 0 · ·) (by simp) m)).mono (by positivity) (mul_comm ..).le
  --> q : Pair (M.row L 0) 1 6 ((u ^ L)⁻¹ ^ 6 * S) ((u ^ L)⁻¹ ^ 6 * T)
  simp only [inv_pow, inv_mul_eq_div] at q
  --> q : Pair (M.row L 0) 1 6 (S / (u ^ L) ^ 6) (T / (u ^ L) ^ 6)
  have s {κ : Type} [Fintype κ] (N : Mps X κ) (e : N.toFace = M.toFace) {S T} (p : Pair N.K1 1 m S T) : Pair N.prime.K1 1 m (mix U V S T) (V * T) := by
    simp only [Pair, Sys.s, N.prime_t]
    --> ⊢ (∑ x, N.K3.t m x) / 7 ≤ 1 ^ m * mix U V S T ∧ N.K3.t m 0 ≤ 1 ^ m * (V * T)
    refine p.step q N.K1_full full_univ full_univ.cyc hL.ev.two_dvd fun γ => ⟨(N.row m γ).rad_nn, ?_⟩
    --> γ : Col
    --> ⊢ (N.row m γ).rad ^ L ≤ (M.row L 0).t m γ ∧ 0 ≤ N.K1.t m γ ∧ N.K3.t m γ ≤ (N.row m γ).rad ^ 2 * N.K1.t m γ
    rw [← e, N.swap, ← N.phi0, ← N.phi2]; /-> ⊢ (N.row m γ).rad ^ L ≤ (N.row m γ).t L 0 ∧ 0 ≤ (N.row m γ).mom (N.phi m γ) 0 ∧ (N.row m γ).mom (N.phi m γ) 2 ≤ (N.row m γ).rad ^ 2 * (N.row m γ).mom (N.phi m γ) 0 -/ exact ⟨Sys.rad_le _, Sys.mom0_nn .., Sys.mom_le ..⟩
  have a : Pair _ 1 m (kRS CS) T0 := (g.up c M.K1_full k o0).2.mono (by norm_num) (one_mul _).ge
  --> a : Pair M.K1 1 m (kRS CS) T0
  have b := s M rfl a; have d := s M.prime rfl b
  --> b : Pair M.prime.K1 1 m (mix U V (kRS CS) T0) (V * T0)
  --> d : Pair M.prime.prime.K1 1 m (mix U V (mix U V (kRS CS) T0) (V * T0)) (V * (V * T0))
  have R {κ : Type} [Fintype κ] {N : Mps X κ} {S T U V} (p : Pair N.K1 1 m S T) (q : Pair N.prime.K1 1 m U V) (a : T ≤ 1.04 ^ m) (b : V ≤ 1.04 ^ m) :
      N.K1.rad ≤ 1.04 ∧ N.K2.rad ≤ 1.04 := by
    simp [Pair, N.prime_t] at p q
    --> p : N.K1.s m ≤ S ∧ N.K1.t m 0 ≤ T;  q : N.prime.K1.s m ≤ U ∧ N.K3.t m 0 ≤ V
    constructor <;> refine le_of_pow_le_pow_left₀ ev6.pos.ne' (by norm_num) ((Sys.rad_le _).trans ?_)
    --> ⊢ N.K1.t 6 0 ≤ 1.04 ^ 6
    · exact p.2.trans a
    --> ⊢ N.K2.t 6 0 ≤ 1.04 ^ 6
    have := (N.row m 0).mom_cs (N.phi m 0); have z := (N.row m 0).mom0_nn (N.phi m 0)
    --> hz : z✝ ≤ Real.log u + Real.log klo - E1
    --> this : (N.row m 0).mom (N.phi m 0) 1 ^ 2 ≤ (N.row m 0).mom (N.phi m 0) 0 * (N.row m 0).mom (N.phi m 0) 2
    --> z : 0 ≤ (N.row m 0).mom (N.phi m 0) 0
    simp only [N.phi0, N.phi1, N.phi2] at this z; /-> this : N.K2.t m 0 ^ 2 ≤ N.K1.t m 0 * N.K3.t m 0;  z : 0 ≤ N.K1.t m 0 -/ exact le_of_sq_le_sq (by grw [this, q.2, b, p.2, a, sq]) (by positivity)
  obtain ⟨ξ, κ, k0, lo, hi, k2, g1, g3⟩ := e ⟨(R a b t0 t1).2, R b d t1 t3⟩
  --> ξ κ : ℝ;  k0 : 0 < klo;  lo : klo ≤ κ;  hi : κ ≤ khi;  k2 : ξ * κ ≤ M.prime.K2.rad
  --> g1 : Gap M.prime.K1 ξ p1 q1;  g3 : Gap M.prime.prime.K1 (ξ * κ ^ 2) p3 q3
  obtain ⟨x0, b⟩ := g1.log b (Mps.K1_full _) kL o1
  --> x0 : 0 < ξ
  --> b : M.prime.K1.t L 0 ≤ Real.exp (↑L * (Real.log ξ + gG (mix U V (kRS CS) T0) * (p1 + gB (mix U V (kRS CS) T0) 6 * q1) ^ 2 + gO (mix U V (kRS CS) T0) (V * T0) L))
  replace d := (g3.log d (Mps.K1_full _) kL o3).2
  --> d : M.prime.prime.K1.t L 0 ≤ Real.exp (↑L * (Real.log (ξ * κ ^ 2) + gG … * (p3 + gB (mix U V (mix U V (kRS CS) T0) (V * T0)) 6 * q3) ^ 2 + gO (mix U V (mix U V (kRS CS) T0) (V * T0)) (V * (V * T0)) L))
  clear R s q a e
  have k1 := k0.trans_le lo; grw [lo] at hz
  --> hz : z ≤ Real.log u + Real.log κ - E1;  k1 : 0 < κ
  have E (n) [Ev n] : let f := (A.row n 0).mom (M.prime.phi n 0)
      f 0 = M.prime.K1.t n 0 ∧ .exp (n * (.log u + (.log ξ + .log κ))) ≤ f 1 ∧ f 2 = .exp (n * .log u) ^ 2 * M.prime.prime.K1.t n 0 := by
    replace t (x y) := (eq_inv_mul_iff_mul_eq₀ (by positivity)).1 (t n 0 x y)
    --> t : ∀ (x y : ℤ → X), u ^ n * (M.row n 0).T x y = (A.row n 0).T x y
    simp only [Real.exp_nat_mul, Real.exp_add, Real.exp_log, u0, x0, k1]
    --> ⊢ (A.row n 0).mom (M.prime.phi n 0) 0 = M.prime.K1.t n 0 ∧ (u * (ξ * κ)) ^ n ≤ (A.row n 0).mom (M.prime.phi n 0) 1 ∧ (A.row n 0).mom (M.prime.phi n 0) 2 = (u ^ n) ^ 2 * M.prime.prime.K1.t n 0
    refine ⟨by rw [← Mps.phi0, Sys.mom0, Sys.mom0]; rfl, le_trans (b := u ^ n * M.prime.K2.t n 0) (by grw [← Sys.rad_le, k2, mul_pow]) (le_of_eq ?_), ?_⟩
    --> ⊢ u ^ n * M.prime.K2.t n 0 = (A.row n 0).mom (M.prime.phi n 0) 1
    all_goals simp only [Mps.prime_t, ← Mps.phi1, ← Mps.phi2, Sys.mom1, Sys.mom2, ← t, mul_assoc, mul_left_comm _ (u ^ n), ← mul_sum, mul_pow]; rfl
  refine ⟨fun n _ l => (Sys.z7 _).low (fun _ _ _ => M.prime.phi_inv n ..) ((E n).1.trans_le (Sys.t_exp _ l b)) (E n).2.1 ?_, fun ok =>
    (Sys.z7 _).log (fun _ _ _ => M.prime.phi_inv L ..) ok ((Sys.s_avg _).ge.trans (by simpa using p.1)) ((E L).1.trans_le b) (E L).2.1
      (by grw [(E L).2.2, d, sq, ← Real.exp_add, ← Real.exp_add]) ?_ ?_⟩
  --> n : ℕ;  x✝ : Ev n;  l : L ≤ n
  --> ⊢ ↑n * z ≤ ↑n * (Real.log u + (Real.log ξ + Real.log κ)) - ↑n * (Real.log ξ + gG (mix U V (kRS CS) T0) * (p1 + gB (mix U V (kRS CS) T0) 6 * q1) ^ 2 + gO (mix U V (kRS CS) T0) (V * T0) L)
  iterate 2 · grw [hz]; unfold E1 S1; linarith
  --> ok : 1 < amp S (↑L * z)  ⊢ (long)
  grw [← hi, ← Real.log_le_sub_one_of_pos k1, Real.log_mul x0.ne' (by positivity), Real.log_pow]; push_cast [E1, S3, S1]; linarith
end
variable [Fintype X] [Fintype X'] {A : Face X} {A' : Face X'} {hv : Prop} {W : Face (Col × Col)}
lemma slab_pair {k} (s0 : Slab hv W 0 A) (tb : Pair (A.row L 0) 1 6 BS BT) (ta : Pair (layer L 0 n 0) 1 6 AS AT) (s : Slab hv W k A') (h : k ∣ 2) :
    Pair (A'.row L 0) 1 6 (mix (root AS n ^ k) (root AT n ^ k) BS BT) (root AT n ^ k * BT) := by
  refine tb.step ta full_univ.cyc full_univ.cyc layer_full (h.trans hn.ev.two_dvd) fun γ => ⟨(layer L 0 6 γ).rad_nn, ?_⟩
  --> γ : Col
  --> ⊢ (layer L 0 6 γ).rad ^ n ≤ (layer L 0 n 0).t 6 γ ∧ 0 ≤ (A.row L 0).t 6 γ ∧ (A'.row L 0).t 6 γ ≤ (layer L 0 6 γ).rad ^ k * (A.row L 0).t 6 γ
  rw [s.eq (Nat.le_of_dvd two_pos h), s0.eq (by simp)]; /-> ⊢ … ∧ 0 ≤ (layer L 0 6 γ).mom (psi L 0 6 γ hv W) 0 ∧ (layer L 0 6 γ).mom (psi L 0 6 γ hv W) k ≤ (layer L 0 6 γ).rad ^ k * (layer L 0 6 γ).mom (psi L 0 6 γ hv W) 0 -/ exact ⟨(Sys.rad_le _).trans_eq (Z3_12.trans (Z3_23.trans Z3_12)), Sys.mom0_nn .., Sys.mom_le ..⟩
omit [Fintype X] in
lemma Sys.t_log (h : .exp x ≤ Y.z7.rad) : .exp (n * x) ≤ Y.t n 0 := Real.exp_nat_mul .. ▸ t_ge (Real.exp_nonneg _) h
theorem lower_pipe (s0 : Slab hv W 0 A) (s1 : Slab hv W 2 A') (a : (A.row L 0).t n 0 ≤ .exp (n * (L * M0)))
    (b : ∀ n [Ev n], L ≤ n → .exp (n * M1) ≤ (A'.row n 0).z7.rad) : Lower ((M1 - M0) / 2) := by
  refine lower_of (n + L) fun j _ l => ?_
  --> j : ℕ;  x✝ : Ev j;  l : n + L ≤ j  ⊢ Real.exp (↑j * (↑j * ((M1 - M0) / 2))) ≤ (layer j 0 j 0).rad
  have a : (A.row j 0).t j 0 ≤ .exp (j * (j * M0)) := Sys.t_exp _ (m := L) (by omega) (by rw [A.swap, mul_left_comm]; /-> ⊢ (A.row L 0).t j 0 ≤ Real.exp (↑j * (↑L * M0)) -/ exact Sys.t_exp _ (by omega) a)
  have c := (layer j 0 j 0).mom_le (psi j 0 j 0 hv W) 2
  --> c : (layer j 0 j 0).mom (psi j 0 j 0 hv W) 2 ≤ (layer j 0 j 0).rad ^ 2 * (layer j 0 j 0).mom (psi j 0 j 0 hv W) 0
  have := (layer j 0 j 0).rad_nn
  --> this : 0 ≤ (layer j 0 j 0).rad
  grw [← s0.eq (by simp), ← s1.eq (by simp), a, ← Sys.t_log (b j (by omega))] at c
  --> c : Real.exp (↑j * (↑j * M1)) ≤ (layer j 0 j 0).rad ^ 2 * Real.exp (↑j * (↑j * M0))
  rw [← div_le_iff₀ (by positivity), ← Real.exp_sub] at c
  --> c : Real.exp (↑j * (↑j * M1) - ↑j * (↑j * M0)) ≤ (layer j 0 j 0).rad ^ 2
  exact le_of_sq_le_sq (le_of_eq_of_le (by rw [← Real.exp_nat_mul]; ring_nf) c) this
lemma thin_pipe {k} [Ev k] (h : (layer k 0 n 0).t m 0 ≤ .exp x) (l : k ≤ L) (p : Pair (layer L 0 m 0) 1 6 S T) : (layer L 0 m 0).s 12 ≤ upS (.exp (L * (x / k) / n)) S 6 12 := by
  have : Ev 12 := ⟨by decide, by decide⟩
  refine (Sys.s_up (by simp) zero_le_one ?_ p.1).trans_eq (by rw [one_pow, one_mul])
  --> ⊢ ⋯.rad ≤ 1 * Real.exp (↑L * (x / ↑k) / ↑n)
  refine le_of_pow_le_pow_left₀ hn.pos.ne' (by positivity) ((Sys.t_ge (Sys.Grp.rad_nn _) le_rfl).trans (Z3_12.trans_le ?_))
  --> ⊢ Z3 L 0 n 0 m 0 ≤ (1 * Real.exp (↑L * (x / ↑k) / ↑n)) ^ n
  rw [one_mul, ← Real.exp_nat_mul, mul_div_cancel₀ _ (NeZero.ne _)]
  --> ⊢ Z3 L 0 n 0 m 0 ≤ Real.exp (↑L * (x / ↑k))
  exact Sys.t_exp _ l ((Z3_23.trans Z3_12).trans_le (by rwa [mul_div_cancel₀ _ (NeZero.ne _)]))
theorem upper_pipe (h : (half_grp n m).rad ≤ .exp ((2 * m : ℕ) * ((2 * n : ℕ) * x))) : Upper x := by
  apply upper_of (a := 2 * n) (b := 2 * m)
  --> ⊢ (layer (2 * n) 0 (2 * m) 0).rad ≤ Real.exp (↑(2 * n) * ↑(2 * m) * x)
  grw [(half_grp n m).perron layer_nn, h]; /-> ⊢ Real.exp (↑(2 * m) * (↑(2 * n) * x)) ≤ Real.exp (↑(2 * n) * ↑(2 * m) * x) -/ exact le_of_eq (by push_cast; /-> ⊢ Real.exp (2 * ↑m * (2 * ↑n * x)) = Real.exp (2 * ↑n * (2 * ↑m) * x) -/ ring_nf)

end E
end
end

section -- E.Tst


noncomputable section
namespace E.MC
open Finset Numerics











def Le (w : ℕ → ℝ) (q : ℝ) (f : ℕ → ℝ) : Prop := (∀ i, 0 ≤ w i) ∧ ∑ i ∈ range 8, w i = 1 ∧ q ≤ ∑ i ∈ range 8, w i * f i
variable {w f g : ℕ → ℝ} {p q y : ℝ} {X : Type} [MulAction G X] {Y : Sys X} {m n L : ℕ} [hm : Ev m] [hn : Ev n] [Ev L]
namespace Le
variable (h : Le w q f)
include h
lemma of (k : p ≤ q) : Le w p f := ⟨h.1, h.2.1, k.trans h.2.2⟩
lemma add (c : ℕ) (k : Le w p g) : Le w (q + c * p) fun i => f i + c * g i := ⟨h.1, h.2.1, by
  --> ⊢ q + ↑c * p ≤ ∑ i ∈ range 8, w i * (fun i => f i + ↑c * g i) i
  grw [h.2.2, k.2.2]; /-> ⊢ ∑ i ∈ range 8, w i * f i + ↑c * ∑ i ∈ range 8, w i * g i ≤ ∑ i ∈ range 8, w i * (fun i => f i + ↑c * g i) i -/ simp [mul_add, sum_add_distrib, mul_sum, mul_left_comm]⟩
lemma div : Le w (q / 7) (f · / 7) := ⟨h.1, h.2.1, by grw [h.2.2]; /-> ⊢ (∑ i ∈ range 8, w i * f i) / 7 ≤ ∑ i ∈ range 8, w i * (fun x => f x / 7) i -/ simp [sum_div, mul_div_assoc]⟩
lemma sup : q ≤ 1 ^ 6 * (f 7⊔f 0 ⊔f 1 ⊔f 2 ⊔f 3 ⊔f 4 ⊔f 5 ⊔f 6) := by
  grw [h.2.2, one_pow, ← h.2.1, sum_mul]; gcongr with i k; exact h.1 i; rw [mem_range] at k; /-> i : ℕ;  k : i < 8  ⊢ f i ≤ max (max (max (max (max (max (max (f 7) (f 0)) (f 1)) (f 2)) (f 3)) (f 4)) (f 5)) (f 6) -/ interval_cases i <;> simp
lemma pmean (k : m ≤ n) (z : ∀ i, 0 < g i) : ∃ r, 0 ≤ r ∧ r ^ m = ∑ i ∈ range 8, w i * g i ^ m ∧ r ^ n ≤ ∑ i ∈ range 8, w i * g i ^ n := by
  have p (i) (_ : i ∈ range 8) := (pow_pos (z i) m).le
  --> p : ∀ i ∈ range 8, 0 ≤ g i ^ m
  have q := sum_nonneg fun i k => mul_nonneg (h.1 i) (p i k)
  --> h : Le w q✝ f;  q : 0 ≤ ∑ i ∈ range 8, w i * g i ^ m
  refine ⟨_, Real.rpow_nonneg q _, Real.rpow_inv_natCast_pow q hm.pos.ne', ?_⟩
  --> ⊢ ((∑ i ∈ range 8, w i * g i ^ m) ^ (↑m)⁻¹) ^ n ≤ ∑ i ∈ range 8, w i * g i ^ n
  grw [← Real.rpow_mul_natCast q, Real.rpow_arith_mean_le_arith_mean_rpow _ _ _ (fun i _ => h.1 i) h.2.1 p (by simpa [one_le_inv_mul₀, hm.pos])]
  --> ⊢ ∑ i ∈ range 8, w i * (g i ^ m) ^ ((↑m)⁻¹ * ↑n) ≤ ∑ i ∈ range 8, w i * g i ^ n
  simp [Real.rpow_mul_natCast, Real.pow_rpow_inv_natCast, (z _).le, hm.pos.ne']
end Le
lemma crs_le (k : m ≤ n) (a : Le w (Y.rad ^ m) f) (b : Le w (Y.t m 0) g) : Le w (Y.t n 0) fun i => crs (f i) (g i) m n := by
  obtain ⟨r, r0, r1, r2⟩ := a.pmean k fun i => root_pos (f i) m
  --> r : ℝ;  r0 : 0 ≤ r;  r1 : r ^ m = ∑ i ∈ range 8, w i * root (f i) m ^ m
  --> r2 : r ^ n ≤ ∑ i ∈ range 8, w i * root (f i) m ^ n
  obtain ⟨s, s0, s1, s2⟩ := a.pmean k fun i => root_pos (g i - root (f i) m ^ m) m
  --> s : ℝ;  s0 : 0 ≤ s;  s1 : s ^ m = ∑ i ∈ range 8, w i * root (g i - root (f i) m ^ m) m ^ m
  --> s2 : s ^ n ≤ ∑ i ∈ range 8, w i * root (g i - root (f i) m ^ m) m ^ n
  refine ⟨a.1, a.2.1, (Y.t_ext k (le_of_pow_le_pow_left₀ hm.pos.ne' r0 ?_) s0 ?_).trans (by grw [r2, s2]; /-> ⊢ ∑ i ∈ range 8, w i * root (f i) m ^ n + ∑ i ∈ range 8, w i * root (g i - root (f i) m ^ m) m ^ n ≤ ∑ i ∈ range 8, w i * (fun i => crs (f i) (g i) m n) i -/ simp [crs, upS, mul_add, sum_add_distrib])⟩
  --> ⊢ Y.rad ^ m ≤ r ^ m
  · grw [a.2.2, r1]; gcongr; /-> i : ℕ;  a✝ : i ∈ range 8  ⊢ 0 ≤ w i -/ exacts [a.1 _, le_root ..]
  --> ⊢ Y.t m 0 ≤ r ^ m + s ^ m
  · grw [b.2.2, r1, s1, ← sum_add_distrib]; gcongr with i; /-> i : ℕ;  a✝ : i ∈ range 8  ⊢ w i * g i ≤ w i * root (f i) m ^ m + w i * root (g i - root (f i) m ^ m) m ^ m -/ nlinarith only [a.1 i, le_root (g i - root (f i) m ^ m) m]
lemma Le.avg {f : ℕ → ℝ} (k : Full Y.S) (a : Le w (Y.t 6 0) f) (b : Le w (Y.t 6 1) g) : Le w (Y.s 6) fun i => av (f i) (g i) :=
  (a.add 6 b).div.of (Y.s_eq k 6).le
variable [Ok] [Fintype X] {A : Face X}
def dB (A : Face X) := ∑ t ∈ range 3, mcD A (0 + t)
def dA (A : Face X) := ∑ t ∈ range 5, mcD A (3 + t)
lemma vert {a b} (l : a + b ≤ 8) (h : ∑ t ∈ range b, mcD A (a + t) < y) : ∃ w, ∀ t, a ≤ t ∧ t < a + b → Le w (mcQ A t) (mcv t y) := by
  let d (t) := if t ∈ Ico a (a + b) then mcD A t else 0
  replace h : ∑ t ∈ range 8, d t < y := by rw [sum_ite_mem, inter_eq_right.2 (by grind), sum_Ico_eq_sum_range]; /-> ⊢ ∑ k ∈ range (a + b - a), mcD A (a + k) < y -/ simpa
  have z (t) : 0 ≤ d t := by unfold d mcD; /-> ⊢ 0 ≤ if t ∈ Ico a (a + b) then max (mcl t * (mcQ A t - mcq t)) 0 else 0 -/ positivity
  have := (sum_nonneg fun t _ => z t).trans_lt h; rw [← sub_pos] at h
  --> h : 0 < y - ∑ t ∈ range 8, d t;  this : 0 < y
  have a : ∑ i ∈ range 8, (d i + (y - ∑ t ∈ range 8, d t) / 8) / y = 1 := by simp [← sum_div, sum_add_distrib]; /-> ⊢ (∑ t ∈ range 8, d t + 8 * ((y - ∑ t ∈ range 8, d t) / 8)) / y = 1 -/ field
  --> ⊢ ∃ w, ∀ (t : ℕ), a✝ ≤ t ∧ t < a✝ + b → Le w (mcQ A t) (mcv t y)
  refine ⟨_, fun t k => ⟨fun i => by have := z i; positivity, a, ?_⟩⟩
  --> t : ℕ;  k : a✝ ≤ t ∧ t < a✝ + b
  --> ⊢ mcQ A t ≤ ∑ i ∈ range 8, (d i + (y - ∑ t ∈ range 8, d t) / 8) / y * mcv t y i
  have l := k.2.trans_le l; have := (lam_ok t l).1
  --> l : t < 8;  this : 0 < mcl t
  simp only [mcv, mul_add, sum_add_distrib, ← sum_mul, a]; simp [l]; grw [← h, show d t = _ from if_pos (mem_Ico.2 k), mcD, ← le_sup_left]; /-> ⊢ mcQ A t ≤ mcq t + (mcl t * (mcQ A t - mcq t) + 0 / 8) / y * (y / mcl t) -/ exact le_of_eq (by field)
theorem row_pair (h : dB A < y) (k : 4 ≤ L) : Pair (A.row L 0) 1 6 (rowP 0 y L) (rowP 1 y L) := by
  obtain ⟨w, v⟩ := vert (by simp) h
  --> w : ℕ → ℝ;  v : ∀ (t : ℕ), 0 ≤ t ∧ t < 0 + 3 → Le w (mcQ A t) (mcv t y)
  have a (t : ℕ) (l : t < 2) : Le w ((A.row L 0).t 6 t) (cr4 t y L) := by
    have g := A.grp (n := 6) (γ := t) 3 2 rfl rfl
    --> g : (A.row 6 ↑t).Grp fun h f i => sh (h.2 + 2 * ↑↑h.1 * ↑t) • f (i + 2 * ↑↑h.1)
    have l3 : t < 3 := by omega
    rw [A.swap]; refine crs_le k ((v t (by omega)).of ((pow_le_pow_left₀ (Sys.rad_nn _) (g.perron A.row_nn) 4).trans (g.rad_le.trans_eq ?_)))
      (if_pos l3 ▸ (v 2 (by simp)).of ((A.swap ..).trans_le (((Sys.z7 _).tw_le _).trans ((A.swap ..).trans_le (by simp [mcQ, mcz, mcI, zpar, Sys.t])))))
    --> ⊢ (∑ h, (A.row 6 ↑t).tw 4 fun f i => sh (h.2 + 2 * ↑↑h.1 * ↑t) • f (i + 2 * ↑↑h.1)) / ↑(Fintype.card (Fin 3 × Col)) = mcQ A t
    rw [mcQ, show mcz t = 3 * 7 by grind [mcz], sum_mul_range, Fintype.sum_prod_type]; simp only [sum_range]; congr 1; sums 0 1
    --> x✝³ : Fin 3;  x✝² : x✝³ ∈ univ;  x✝¹ : Col;  x✝ : x✝¹ ∈ univ
    --> ⊢ ((A.row 6 ↑t).tw 4 fun f i => sh (x✝¹ + 2 * ↑↑x✝³ * ↑t) • f (i + 2 * ↑↑x✝³)) = mcI A t (↑x✝³ * 7 + ↑x✝¹)
    rename_i α _; simp only [mcI, zpar, dm (n := 7) α.2]; simp [l3, Nat.mod_eq_of_lt l]; /-> x✝¹ : x✝² ∈ univ;  α : Col;  x✝ : α ∈ univ  ⊢ ((A.row 6 ↑t).tw 4 fun f i => sh (α + 2 * ↑↑x✝² * ↑t) • f (i + 2 * ↑↑x✝²)) = (A.row 6 ↑t).tw 4 fun f j => sh (↑↑α + 2 * ↑↑x✝² * ↑t) • f (j + 2 * ↑↑x✝²) -/ erw [ZMod.natCast_zmod_val α]
  exact ⟨(Le.avg full_univ.cyc (a 0 two_pos) (a 1 one_lt_two)).sup, (a 0 two_pos).sup⟩
theorem lay_pair (h : dA A < y) (k : 6 ≤ L ∧ 4 ≤ n) : Pair (layer L 0 n 0) 1 6 (layP 0 y L n) (layP 1 y L n) := by
  obtain ⟨w, v⟩ := vert (by simp) h
  --> w : ℕ → ℝ;  v : ∀ (t : ℕ), 3 ≤ t ∧ t < 3 + 5 → Le w (mcQ A t) (mcv t y)
  have u (β γ) : Z3 4 0 6 β 6 γ ≤ Z3 4 0 6 γ 6 0 := Z3_12.trans_le (((Sys.z7 _).tw_le β).trans_eq (Z3_12.trans Z3_23))
  have a (t) (b c : Col) (e : t < 7 ∧ 2 < t ∧ ∃ u ≠ 0, ∃ d ∈ [c, -c], ((zpar t 0 8 : Col), (zpar t 0 9 : Col)) ∈ [(u * b, u * d), (u * d, u * b)]) :
      Le w ((layer n 0 6 c).t 6 b) (cr4 t y n) := by
    simp only [List.mem_pair, Prod.ext_iff] at e; obtain ⟨p, q, e⟩ := e
    --> p : t < 7;  q : 2 < t
    --> e : ∃ u, u ≠ 0 ∧ ∃ d, (d = c ∨ d = -c) ∧ (↑(zpar t 0 8) = u * b ∧ ↑(zpar t 0 9) = u * d ∨ ↑(zpar t 0 8) = u * d ∧ ↑(zpar t 0 9) = u * b)
    refine (crs_le (Y := layer 6 (zpar t 0 8) 6 (zpar t 0 9)) k.2 ((v t (by omega)).of (rad_QA.trans_eq ?_))
      (if_neg (Nat.not_lt.2 q) ▸ (v 7 (by simp)).of ((u ..).trans ((u ..).trans (by simp [mcQ, mcz, mcI, zpar, mv_zero, Z3, Sys.t]))))).of (Z3_12.trans_le ?_)
    --> ⊢ QA ↑(zpar t 0 8) ↑(zpar t 0 9) = mcQ A t
    · rw [QA_eq]; /-> ⊢ (∑ i ∈ range (6 * 3 * 7), (layer 6 (↑(zpar t 0 8)) 6 ↑(zpar t 0 9)).tw 4 ⇑(mv ↑(i / 7 / 3) ↑((i / 7 / 3 + 2 * (i / 7 % 3)) % 6) ↑(i % 7))) / 126 = mcQ A t -/ interval_cases t <;> rfl
    --> ⊢ Z3 n 0 6 b 6 c ≤ (layer 6 (↑(zpar t 0 8)) 6 ↑(zpar t 0 9)).t n 0
    obtain ⟨u, hu, d, rfl | rfl, ⟨r, s⟩ | ⟨r, s⟩⟩ := e <;> rw [r, s]
    --> u : Col;  hu : u ≠ 0;  d : Col;  r : ↑(zpar t 0 8) = u * b;  s : ↑(zpar t 0 9) = u * d
    --> ⊢ Z3 n 0 6 b 6 d ≤ (layer 6 (u * b) 6 (u * d)).t n 0
    exacts [Z3_unit hu, (Z3_unit hu).trans Z3_23.le, Z3_neg.trans (Z3_unit hu), Z3_neg.trans ((Z3_unit hu).trans Z3_23.le)]
  have b {γ f g} (p : Le w ((layer n 0 6 γ).s 6) f) (q : Le w _ g) : Le w ((layer L 0 n 0).t 6 γ) _ :=
    (crs_le k.1 (p.of ((pow_le_pow_left₀ (Sys.rad_nn _) ((Sys.z7 _).perron layer_nn) 6).trans (Sys.Grp.rad_le _))) q).of (Z3_12.trans Z3_23).le
  --> b : ∀ {γ : Col} {f g : ℕ → ℝ}, Le w ((layer n 0 6 γ).s 6) f → Le w ((layer n 0 6 γ).t 6 0) g → Le w ((layer L 0 n 0).t 6 γ) fun i => crs (f i) (g i) 6 L
  have s (f : Col → ℝ) : ∑ i, f i = f 0 + f 1 + f 2 + f 3 + f 4 + f 5 + f 6 := Fin.sum_univ_seven f
  have h0 := a 3 0 0 (by decide); have h1 := a 4 1 0 (by decide); have h2 := a 4 0 1 (by decide); have h3 := a 5 1 1 (by decide); have h4 := a 6 2 1 (by decide); have h5 := a 6 3 1 (by decide); have h6 := a 6 4 1 (by decide); have h7 := a 6 5 1 (by decide); have h8 := a 5 6 1 (by decide)
  --> h0 : Le w ((layer n 0 6 0).t 6 0) (cr4 3 y n);  h1 : Le w ((layer n 0 6 0).t 6 1) (cr4 4 y n)
  --> h2 : Le w ((layer n 0 6 1).t 6 0) (cr4 4 y n);  h3 : Le w ((layer n 0 6 1).t 6 1) (cr4 5 y n)
  --> h4 : Le w ((layer n 0 6 1).t 6 2) (cr4 6 y n);  h5 : Le w ((layer n 0 6 1).t 6 3) (cr4 6 y n)
  --> h6 : Le w ((layer n 0 6 1).t 6 4) (cr4 6 y n);  h7 : Le w ((layer n 0 6 1).t 6 5) (cr4 6 y n)
  --> h8 : Le w ((layer n 0 6 1).t 6 6) (cr4 5 y n)
  have c := b (.avg layer_full h0 h1) h0
  --> c : Le w ((layer L 0 n 0).t 6 0) fun i => crs (av (cr4 3 y n i) (cr4 4 y n i)) (cr4 3 y n i) 6 L
  refine ⟨(c.avg layer_full (b (f := fun i => (cr4 4 y n i + 2 * cr4 5 y n i + 4 * cr4 6 y n i) / 7) ⟨c.1, c.2.1, ?_⟩ h2)).sup, c.sup⟩
  --> ⊢ (layer n 0 6 1).s 6 ≤ ∑ i ∈ range 8, w i * (fun i => (cr4 4 y n i + 2 * cr4 5 y n i + 4 * cr4 6 y n i) / 7) i
  simp only [Sys.s, s, mul_add, mul_div_assoc', ← sum_div, sum_add_distrib, mul_left_comm (w _), ← mul_sum]; /-> ⊢ ((layer n 0 6 1).t 6 0 + (layer n 0 6 1).t 6 1 + (layer n 0 6 1).t 6 2 + (layer n 0 6 1).t 6 3 + (layer n 0 6 1).t 6 4 + (layer n 0 6 1).t 6 5 + (layer n 0 6 1).t 6 6) / 7 ≤ (∑ x ∈ range 8, w x * cr4 4 y n x + 2 * ∑ i ∈ range 8, w i * cr4 5 y n i + 4 * ∑ i ∈ range 8, w i * cr4 6 y n i) / 7 -/ linarith [h0.2.2,h1.2.2,h2.2.2,h3.2.2,h4.2.2,h5.2.2,h6.2.2,h7.2.2,h8.2.2]
lemma _root_.E.Pair.swap (h : Pair (layer L 0 n 0) 1 6 p q) : Pair (layer n 0 L 0) 1 6 p q := by
  simpa using h.scale (Y' := layer n 0 L 0) zero_le_one fun _ => Z3_23.trans (by simp [Z3])

end MC
end E
end
end

section -- E.Ccv

noncomputable section
namespace E
open Finset
abbrev Wg := {θ : ℕ → ℝ // ∑ j ∈ range 8, θ j = 1}
def Wg.ok (θ : Wg) (f : ℕ → ℝ) : Prop := ∑ j ∈ range 8, θ.1 j * f j ≤ 1 ∧ ∀ j, 0 ≤ f j
def Cc (θ : Wg) (k : ℕ) (u : ℕ → ℝ) (U : ℝ) : Prop := k ≤ 4 → 0 ≤ U ∧ ∃ f, θ.ok f ∧ ∀ j, |u j| ≤ U * f j ^ (k / 4 : ℝ)
variable {θ : Wg} {k l : ℕ} {u v : ℕ → ℝ} {U V : ℝ}
lemma Wg.ok.mix (p : θ.ok u) (q : θ.ok v) (a : 0 ≤ U) (b : 0 ≤ V) : ∃ s ≥ 0, ∃ t ≥ 0, ∃ c ≥ 0, s + t = 1 ∧ U = s * c ∧ V = t * c ∧ θ.ok fun j => s * u j + t * v j := by
  obtain ⟨t, s, _, _, e, f⟩ := Icc_subset_segment (show U ∈ Set.Icc 0 (U + V) by simp [a, b])
  --> t s : ℝ;  left✝¹ : 0 ≤ t;  left✝ : 0 ≤ s;  e : t + s = 1;  f : t • 0 + s • (U + V) = U
  simp at f; refine ⟨s, ‹_›, t, ‹_›, U + V, by positivity, by linarith, f.symm, by grind, ?_, fun j => by beta_reduce; grw [← p.2, ← q.2]; /-> f : s * (U + V) = U;  j : ℕ  ⊢ 0 ≤ s * 0 + t * 0 -/ simp⟩
  --> f : s * (U + V) = U  ⊢ ∑ j ∈ range 8, ↑θ j * (fun j => s * u j + t * v j) j ≤ 1
  simp only [mul_add, sum_add_distrib, mul_left_comm (θ.1 _), ← mul_sum]; grw [p.1, q.1]; /-> ⊢ s * 1 + t * 1 ≤ 1 -/ linarith
namespace Cc
lemma bd (h : ∀ j, |u j| ≤ U) : Cc θ k u U := fun _ => ⟨(abs_nonneg _).trans (h 0), 1, by simp [Wg.ok, θ.2], by simpa⟩
lemma const (h : 0 ≤ U) : Cc θ 0 (fun _ => U) U := bd fun _ => (abs_of_nonneg h).le
lemma mul (p : Cc θ k u U) (q : Cc θ l v V) : Cc θ (k + l) (fun j => u j * v j) (U * V) := fun _ => by
  --> ⊢ 0 ≤ U * V ∧ ∃ f, θ.ok f ∧ ∀ (j : ℕ), |(fun j => u j * v j) j| ≤ U * V * f j ^ (↑(k + l) / 4)
  obtain ⟨_, f, a, p⟩ := p (by omega); obtain ⟨_, g, b, q⟩ := q (by omega)
  --> left✝¹ : 0 ≤ U;  f : ℕ → ℝ;  a : θ.ok f;  p : ∀ (j : ℕ), |u j| ≤ U * f j ^ (↑k / 4);  left✝ : 0 ≤ V
  --> g : ℕ → ℝ;  b : θ.ok g;  q : ∀ (j : ℕ), |v j| ≤ V * g j ^ (↑l / 4)
  obtain ⟨s, s0, t, t0, c, _, e, x, y, h⟩ := a.mix b (U := k / 4) (V := l / 4) (by positivity) (by positivity)
  --> s : ℝ;  s0 : s ≥ 0;  t : ℝ;  t0 : t ≥ 0;  c : ℝ;  left✝ : c ≥ 0;  e : s + t = 1;  x : ↑k / 4 = s * c
  --> y : ↑l / 4 = t * c;  h : θ.ok fun j => s * f j + t * g j
  refine ⟨by positivity, _, h, fun j => ?_⟩; have a := a.2 j; have b := b.2 j
  --> j : ℕ;  a : 0 ≤ f j;  b : 0 ≤ g j
  --> ⊢ |(fun j => u j * v j) j| ≤ U * V * (s * f j + t * g j) ^ (↑(k + l) / 4)
  grw [abs_mul, p, q, show (k + l : ℕ) / 4 = c by grind, x, y, ← Real.geom_mean_le_arith_mean2_weighted s0 t0 a b e,
    Real.mul_rpow (by positivity) (by positivity), Real.rpow_mul a, Real.rpow_mul b]; /-> ⊢ U * (f j ^ s) ^ c * (V * (g j ^ t) ^ c) ≤ U * V * ((f j ^ s) ^ c * (g j ^ t) ^ c) -/ linarith
lemma mono (p : Cc θ k u U) (h : k ≤ l) : Cc θ l u U := by simpa [h] using p.mul (bd (k := l - k) fun _ => abs_one.le)
lemma add (p : Cc θ k u U) (q : Cc θ l v V) : Cc θ (k ⊔ l) (fun j => u j + v j) (U + V) := fun z => by
  --> ⊢ 0 ≤ U + V ∧ ∃ f, θ.ok f ∧ ∀ (j : ℕ), |(fun j => u j + v j) j| ≤ (U + V) * f j ^ (↑(max k l) / 4)
  obtain ⟨x, f, a, p⟩ := p.mono le_sup_left z; obtain ⟨y, g, b, q⟩ := q.mono le_sup_right z
  --> x : 0 ≤ U;  f : ℕ → ℝ;  a : θ.ok f;  p : ∀ (j : ℕ), |u j| ≤ U * f j ^ (↑(max k l) / 4);  y : 0 ≤ V
  --> g : ℕ → ℝ;  b : θ.ok g;  q : ∀ (j : ℕ), |v j| ≤ V * g j ^ (↑(max k l) / 4)
  obtain ⟨s, s0, t, t0, c, _, e, rfl, rfl, h⟩ := a.mix b x y
  --> s : ℝ;  s0 : s ≥ 0;  t : ℝ;  t0 : t ≥ 0;  c : ℝ;  left✝ : c ≥ 0;  e : s + t = 1
  --> p✝ : Cc θ k u (s * c);  x : 0 ≤ s * c;  p : ∀ (j : ℕ), |u j| ≤ s * c * f j ^ (↑(max k l) / 4)
  --> h : θ.ok fun j => s * f j + t * g j;  q✝ : Cc θ l v (t * c);  y : 0 ≤ t * c
  --> q : ∀ (j : ℕ), |v j| ≤ t * c * g j ^ (↑(max k l) / 4)
  --> ⊢ 0 ≤ s * c + t * c ∧ ∃ f, θ.ok f ∧ ∀ (j : ℕ), |(fun j => u j + v j) j| ≤ (s * c + t * c) * f j ^ (↑(max k l) / 4)
  refine ⟨by positivity, _, h, fun j => ?_⟩
  --> j : ℕ  ⊢ |(fun j => u j + v j) j| ≤ (s * c + t * c) * (s * f j + t * g j) ^ (↑(max k l) / 4)
  have := (Real.concaveOn_rpow (p := (k ⊔ l : ℕ) / 4) (by positivity) (by grw [z]; simp)).2 (a.2 j) (b.2 j) s0 t0 e
  --> this : s • (fun x => x ^ (↑(max k l) / 4)) (f j) + t • (fun x => x ^ (↑(max k l) / 4)) (g j) ≤ (fun x => x ^ (↑(max k l) / 4)) (s • f j + t • g j)
  simp only [smul_eq_mul] at this; grw [abs_add_le, p, q, ← this, ← add_mul s, e]; /-> this : s * f j ^ (↑(max k l) / 4) + t * g j ^ (↑(max k l) / 4) ≤ (s * f j + t * g j) ^ (↑(max k l) / 4)  ⊢ s * c * f j ^ (↑(max k l) / 4) + t * c * g j ^ (↑(max k l) / 4) ≤ 1 * c * (s * f j ^ (↑(max k l) / 4) + t * g j ^ (↑(max k l) / 4)) -/ linarith
lemma pow (p : Cc θ k u U) : Cc θ (k * l) (fun j => u j ^ l) (U ^ l) := by
  induction l with
  --> ⊢ Cc θ (k * 0) (fun j => u j ^ 0) (U ^ 0)
  | zero => simpa using const zero_le_one
  --> h : Cc θ (k * l) (fun j => u j ^ l) (U ^ l)
  --> ⊢ Cc θ (k * (l + 1)) (fun j => u j ^ (l + 1)) (U ^ (l + 1))
  | succ l h => exact h.mul p
lemma sqrt (p : Cc θ k u U) : Cc θ (if k ≤ 4 then (k + 1) / 2 else 5) (fun j => √(u j)) √U := by
  split; swap; /-> h✝ : ¬k ≤ 4  ⊢ Cc θ 5 (fun j => √(u j)) √U -/ simp [Cc]
  --> h✝ : k ≤ 4  ⊢ Cc θ ((k + 1) / 2) (fun j => √(u j)) √U
  obtain ⟨x, f, a, p⟩ := p.mono (l := (k + 1) / 2 * 2) (by omega) (by omega)
  --> x : 0 ≤ U;  f : ℕ → ℝ;  a : θ.ok f;  p : ∀ (j : ℕ), |u j| ≤ U * f j ^ (↑((k + 1) / 2 * 2) / 4)
  refine fun _ => ⟨by simp, f, a, fun j => ?_⟩
  --> x✝ : (k + 1) / 2 ≤ 4;  j : ℕ  ⊢ |(fun j => √(u j)) j| ≤ √U * f j ^ (↑((k + 1) / 2) / 4)
  beta_reduce; grw [abs_of_nonneg (by simp), le_abs_self (u j), p, Real.sqrt_mul x, Real.sqrt_eq_rpow (_ ^ _), ← Real.rpow_mul (a.2 j)]; push_cast; ring_nf; /-> ⊢ √U * f j ^ (↑((1 + k) / 2) * (1 / 4)) ≤ √U * f j ^ (↑((1 + k) / 2) * (1 / 4)) -/ rfl
lemma var (z : 0 < U) (p : ∀ j, 0 ≤ u j) (q : ∑ j ∈ range 8, θ.1 j * u j ≤ U) : Cc θ 4 u U := fun _ =>
  ⟨z.le, (u · / U), ⟨by simpa [mul_div_assoc', ← sum_div, div_le_one z], fun j => div_nonneg (p j) z.le⟩, by simp [abs_of_nonneg, p, mul_div_cancel₀, z.ne']⟩
lemma ext {d : ℕ → ℝ} {t} (z : ∀ w, 0 ≤ d w) (h : ∑ w ∈ range 6, d w ≤ t) (k : t ≤ 1) : ∃ θ : Wg,
    (∀ w < 6, ∀ x b c r, |x| ≤ |b| + |c| * d w → Cc θ 4 (fun j => if j = 7 then |x| else 1e-40 + |b| + |c| * (|r| + if j = w then 0 else 1 / 999))
      (1e-40 + |b| + |c| * (0.999 * |r| + 0.001))) ∧
    ∀ u U V, Cc θ 4 u U → (∀ j < 7, V ≤ u j) → u 7 ≤ (1 - t) * (1000 * U - 999 * u 6) + t * (1000 * U - 999 * V) := by
  let θ (j : ℕ) := if j = 7 then 0.001 else 0.999 * if j = 6 then 1 - ∑ w ∈ range 6, d w else d j
  have e : ∑ j ∈ range 8, θ j = 1 := by simp [θ, sum_range_succ]; /-> ⊢ 0.999 * d 0 + 0.999 * d 1 + 0.999 * d 2 + 0.999 * d 3 + 0.999 * d 4 + 0.999 * d 5 + 0.999 * (1 - (d 0 + d 1 + d 2 + d 3 + d 4 + d 5)) + 1e-3 = 1 -/ ring
  have p (j) : 0 ≤ θ j := by have := z j; have := sub_nonneg.2 (h.trans k); /-> this✝ : 0 ≤ d j;  this : 0 ≤ 1 - ∑ w ∈ range 6, d w -/ positivity
  refine ⟨⟨θ, e⟩, fun w _ x b c r q => var (by positivity) (fun _ => by positivity) (by interval_cases w <;> simp [θ, sum_range_succ] <;> linarith), fun u U V q r => ?_⟩
  --> u : ℕ → ℝ;  U V : ℝ;  q : Cc ⟨θ, e⟩ 4 u U;  r : ∀ j < 7, V ≤ u j
  obtain ⟨_, f, ⟨a, -⟩, q⟩ := q le_rfl
  --> left✝ : 0 ≤ U;  f : ℕ → ℝ;  q : ∀ (j : ℕ), |u j| ≤ U * f j ^ (↑4 / 4)
  --> a : ∑ j ∈ range 8, ↑⟨θ, e⟩ j * f j ≤ 1
  have : ∑ j ∈ range 8, θ j * u j ≤ U * 1 := by
    grw [← a, mul_sum]; gcongr 1 with j; have := p j; grw [le_abs_self (u j), q]; /-> j : ℕ;  a✝ : j ∈ range 8;  this : 0 ≤ θ j  ⊢ θ j * (U * f j ^ (↑4 / 4)) ≤ U * (↑⟨θ, e⟩ j * f j) -/ simp [mul_left_comm]
  have s := mul_nonneg (sub_nonneg.2 h) (sub_nonneg.2 (r 6 (by simp)))
  --> s : 0 ≤ (t - ∑ w ∈ range 6, d w) * (u 6 - V)
  simp [θ, sum_range_succ] at this s; /-> this : 0.999 * d 0 * u 0 + 0.999 * d 1 * u 1 + 0.999 * d 2 * u 2 + 0.999 * d 3 * u 3 + 0.999 * d 4 * u 4 + 0.999 * d 5 * u 5 + 0.999 * (1 - (d 0 + d 1 + d 2 + d 3 + d 4 + d 5)) * u 6 + 1e-3 * u 7 ≤ U;  s : 0 ≤ (t - (d 0 + d 1 + d 2 + d 3 + d 4 + d 5)) * (u 6 - V) -/ linarith [mul_le_mul_of_nonneg_left (r 0 (by simp)) (z 0),mul_le_mul_of_nonneg_left (r 1 (by simp)) (z 1),mul_le_mul_of_nonneg_left (r 2 (by simp)) (z 2),mul_le_mul_of_nonneg_left (r 3 (by simp)) (z 3),mul_le_mul_of_nonneg_left (r 4 (by simp)) (z 4),mul_le_mul_of_nonneg_left (r 5 (by simp)) (z 5)]
end Cc

end E
end
end

section -- E.Eng3



noncomputable section
namespace E.N3
open Finset Numerics Chance
theorem la_ok [Ok] : (∀ «w» : ℕ, «w» < (10 : ℕ) → (∀ «o» : ℕ, «o» < (Numerics.«no_3» «w») → (((0 : ℝ) < (Numerics.«la_3» «w» «o»)) ∧ (((0 : ℕ) < (Numerics.«ns_3» «w» «o»)) ∧ (((|((Numerics.«lc_3» «w» «o») * (if ((«w» / (4 : ℕ)) = (1 : ℕ)) then (Numerics.«wB_3» «w») else ((Nat.cast Numerics.«NN_3» : ℝ) * (Numerics.«wB_3» «w»))))|) - (((Numerics.«la_3» «w» «o») / (Nat.cast (Numerics.«ns_3» «w» «o») : ℝ)) * (Numerics.«lq_3» «w» «o»))) < (1 : ℝ)))))) := …  -- left out, as it's much like another proof
 theorem lb_ok [Ok] : ((((0 : ℝ) < Numerics.«r4_3») ∧ (((0 : ℝ) < Numerics.«eps_3») ∧ (((0 : ℝ) < Numerics.«tau_3») ∧ ((0 : ℝ) < (Numerics.«rp_3» (8 : ℕ)))))) ∧ (∀ «i» : ℕ, «i» < (2 : ℕ) → (∀ «o» : ℕ, «o» < Numerics.«NO_3» → ((((Nat.cast (Numerics.«osz_3» «o») : ℝ) * ((((1 : ℝ) + (Numerics.«yt_3» ((4 : ℕ) + «i»))) / (Numerics.«la_3» ((4 : ℕ) + «i») «o»)) * ((Numerics.«sB_3» ((4 : ℕ) + «i») «o» (0 : ℝ)) + (Numerics.«sB_3» ((4 : ℕ) + «i») «o» (Numerics.«mcq» (8 : ℕ)))))) ≤ (Numerics.«la_3» ((4 : ℕ) + «i») Numerics.«NO_3»)) ∧ (((Numerics.«sB_3» ((6 : ℕ) + «i») «o» (0 : ℝ)) ≤ ((Numerics.«rp_3» (5 : ℕ)) ^ (2 : ℕ))) ∧ ((((1 : ℝ) + (Numerics.«yt_3» ((6 : ℕ) + «i»))) / (Numerics.«la_3» ((6 : ℕ) + «i») «o»)) ≤ (Numerics.«rp_3» (8 : ℕ)))))))) := …  -- left out, as it's much like another proof
 theorem z_ok [Ok] : (((|((((Numerics.«uC_3» ^ (4 : ℕ)) * Numerics.«z12_3») - (1 : ℝ)))|) ≤ (0.0000001 : ℝ)) ∧ (((-(0.0000001 : ℝ)) ≤ Numerics.«dlo_3») ∧ ((Numerics.«dhi_3» ≤ (0.0000001 : ℝ)) ∧ (Numerics.«mE_3» ≤ (0.0001 : ℝ))))) := …  -- left out, as it's much like another proof
 theorem eb_ok [Ok] : (((0 : ℝ) < (Numerics.«mcq» (8 : ℕ))) ∧ (((Numerics.«eb_3» (0 : ℕ) (0 : ℝ) (0 : ℝ) (0 : ℝ) (0 : ℝ) (Numerics.«mcq» (8 : ℕ)) (Numerics.«mcq» (8 : ℕ)) (1 : ℕ)) ≤ (0.0000002 : ℝ)) ∧ ((Numerics.«eb_3» (1 : ℕ) (1 : ℝ) (1 : ℝ) (0 : ℝ) (0 : ℝ) (Numerics.«mcq» (8 : ℕ)) (Numerics.«mcq» (8 : ℕ)) (1 : ℕ)) ≤ (0.0000001 : ℝ)))) := …  -- left out, as it's much like another proof






… (52 more lines like those above)

open scoped Matrix Matrix.Norms.Frobenius RealInnerProductSpace
variable [Ok] {w o i : ℕ} {y Y t S T g1 b1 g3 b3 : ℝ}
def QQ (w o) := if w / 4 = 1 then Wq w (.ofNat NN_3 (rep_3 o)) else ∑ a, Wq w a
def dfc (w o) := la_3 w o * ((if w = 1 then -1 else 1) * QQ w o - lq_3 w o) ⊔ 0
def df (w) := ∑ o ∈ range (no_3 w), dfc w o
lemma df_nn (w) : 0 ≤ df w := sum_nonneg fun _ _ => le_sup_right
theorem eng_est : Est (rec2_3 10) (∑ w ∈ range 10, df w) := by
  refine .seq (F := fun w => rec1_3 w (no_3 w)) rec2_3.eq_def fun w p => .seq (F := leaf_3 w) (rec1_3.eq_def w) fun o q => .max ?_
  --> w : ℕ;  p : w < 10;  o : ℕ;  q : o < no_3 w
  --> ⊢ Est (fun x => -Real.log (∏ ii ∈ range (ns_3 w o), (1 - (lc_3 w o * wtop_3 w o (part x ii) - la_3 w o / ↑(ns_3 w o) * lq_3 w o)))) (la_3 w o * ((if w = 1 then -1 else 1) * QQ w o - lq_3 w o))
  obtain ⟨_, _, b⟩ := la_ok w p o q
  --> left✝¹ : 0 < la_3 w o;  left✝ : 0 < ns_3 w o
  --> b : |lc_3 w o * if w / 4 = 1 then wB_3 w else ↑NN_3 * wB_3 w| - la_3 w o / ↑(ns_3 w o) * lq_3 w o < 1
  have : Ub (wtop_3 w o) (if w / 4 = 1 then wB_3 w else NN_3 * wB_3 w) (QQ w o) := by
    refine .ite (fun h => ?_) fun _ => (Ub.bind (F := wor_3 w) (ν := fun a => Wq w (.ofNat NN_3 a)) pos_ok.1 le_rfl fun a h => ?_).of (by simp [sum_range])
    --> h : w / 4 = 1  ⊢ Ub (wor_3 w (rep_3 o)) (wB_3 w) (Wq w (Fin.ofNat NN_3 (rep_3 o)))
    · rw [no_3, if_pos h] at q; lift o to Fin NO_3 using q; /-> o : Fin NO_3;  left✝¹ : 0 < la_3 w ↑o;  left✝ : 0 < ns_3 w ↑o;  b : |lc_3 w ↑o * if w / 4 = 1 then wB_3 w else ↑NN_3 * wB_3 w| - la_3 w ↑o / ↑(ns_3 w ↑o) * lq_3 w ↑o < 1  ⊢ Ub (wor_3 w (rep_3 ↑o)) (wB_3 w) (Wq w (Fin.ofNat NN_3 (rep_3 ↑o))) -/ simpa using wor_ub p _
    --> x✝ : ¬w / 4 = 1;  a : ℕ;  h : a < NN_3  ⊢ Ub (wor_3 w a) (wB_3 w) (Wq w (Fin.ofNat NN_3 a))
    · lift a to Xc using h; /-> a : Fin NN_3  ⊢ Ub (wor_3 w ↑a) (wB_3 w) (Wq w (Fin.ofNat NN_3 ↑a)) -/ simpa using wor_ub p _
  obtain ⟨u, v⟩ := this.smul (c := lc_3 w o) le_rfl
  --> u : Ex (fun x => lc_3 w o * wtop_3 w o x) (lc_3 w o * QQ w o)
  --> v : ∀ (d : Draw), (fun x => lc_3 w o * wtop_3 w o x) d ^ 2 ≤ (lc_3 w o * if w / 4 = 1 then wB_3 w else ↑NN_3 * wB_3 w) ^ 2
  exact Mean.bet ⟨_, u.sub _, fun d => ⟨le_rfl, by grw [← b, ← sq_le_sq.1 (v d), ← le_abs_self]⟩⟩ _ (by rw [lc_3]; /-> ⊢ ↑(ns_3 w o) * ((la_3 w o / ↑(ns_3 w o) * if w = 1 then -1 else 1) * QQ w o - la_3 w o / ↑(ns_3 w o) * lq_3 w o) = la_3 w o * … -/ field)
lemma dfc_le (q : o < no_3 w) (h : df w ≤ y) : dfc w o ≤ y := (single_le_sum (f := dfc w) (fun _ _ => le_sup_right) (mem_range.2 q)).trans h
lemma QQ_le (h : dfc w o ≤ y) (p : w < 10) (q : o < no_3 w) : (if w = 1 then -1 else 1) * QQ w o ≤ qb_3 w o y := by
  have := (la_ok w p o q).1; grw [qb_3, ← h, dfc, ← le_sup_left]; /-> this : 0 < la_3 w o  ⊢ (if w = 1 then -1 else 1) * QQ w o ≤ lq_3 w o + la_3 w o * ((if w = 1 then -1 else 1) * QQ w o - lq_3 w o) / la_3 w o -/ simp [this.ne']
lemma glob_le (h : df w ≤ y) (p : w < 10 ∧ w / 4 ≠ 1 := by simp) : (if w = 1 then -1 else 1) * ∑ a, Wq w a ≤ qb_3 w 0 y := by
  have q : 0 < no_3 w := by simp [no_3, p]
  simpa [QQ, p] using QQ_le (dfc_le q h) p.1 q
lemma jm_nn : 0 ≤ jm_3 := by have := uC_pos.1; have := psd_ok.1; rw [jm_3]; /-> this✝ : 0 < uC_3;  this : 0 < rp_3 2  ⊢ 0 ≤ 1 / uC_3 / rp_3 2 -/ positivity
lemma J_le {γ : Type} [Fintype γ] (a) (Z : Matrix Ix γ ℝ) : ‖sit Jx a * Z‖ ≤ jm_3 * ‖Z‖ := by
  change ‖uC_3⁻¹ • (Cm a)⁻¹ * Z‖ ≤ _
  --> ⊢ ‖uC_3⁻¹ • (Cm a)⁻¹ * Z‖ ≤ jm_3 * ‖Z‖
  grw [Matrix.smul_mul, norm_smul, (cok a).inv, norm_inv, Real.norm_of_nonneg uC_pos.1.le, jm_3]; /-> ⊢ uC_3⁻¹ * (‖Z‖ / rp_3 2) ≤ 1 / uC_3 / rp_3 2 * ‖Z‖ -/ exact le_of_eq (by ring)
lemma J_mul : ∀ a, sit Jx a * sit M1.cC a = 1 := M0.cI_mul _ _ _ uC_pos.1.ne' (cok · |>.unit)
lemma J_apx : Fb (Jx - (Pm 2)ᵗ) (jm_3 * 0.000001) := by
  have := jm_nn; refine ⟨by positivity, fun a => ?_⟩
  --> this : 0 ≤ jm_3;  a : Xc  ⊢ ‖sit (Jx - (Pm 2)ᵗ) a‖ ≤ jm_3 * 1e-6
  grw [← fro_le (A := Phi 0 a a - sit M1.cC a * (Phi 2 a a)ᵀ) (by norm_num) (le_of_eq_of_le ?_ (cR_ok.2 _ (ob a).2)), ← J_le a]
  --> ⊢ ‖sit (Jx - (Pm 2)ᵗ) a‖ ≤ ‖sit Jx a * (Phi 0 ↑a ↑a - sit M1.cC a * (Phi 2 ↑a ↑a)ᵀ)‖
  · rw [Phi0, mul_sub, ← mul_assoc, J_mul, mul_one, one_mul]; /-> ⊢ ‖sit (Jx - (Pm 2)ᵗ) a‖ ≤ ‖sit Jx a - (Phi 2 ↑a ↑a)ᵀ‖ -/ rfl
  --> ⊢ ∑ i, ∑ j, (Phi 0 ↑a ↑a - sit M1.cC a * (Phi 2 ↑a ↑a)ᵀ) i j ^ 2 = ∑ i ∈ range 21, ∑ k ∈ range 21, (cR_3 0 i k - ∑ l ∈ range 21, uC_3 * cr_3 (↑(ob a)) i l * cR_3 (↑(ob a) + 1) k l) ^ 2
  simp only [sum_range, Phi, mG_3, mj_3]; simp; /-> ⊢ ∑ x, ∑ x_1, (cR_3 0 ↑x ↑x_1 - (sit M1.cC a * (Matrix.of fun i k => cR_3 (↑(ob a) + 1) ↑i ↑k)ᵀ) x x_1) ^ 2 = ∑ i, ∑ i_1, (cR_3 0 ↑i ↑i_1 - ∑ i_2, uC_3 * Cm a i i_2 * cR_3 (↑(ob a) + 1) ↑i_1 ↑i_2) ^ 2 -/ rfl
lemma T_le : Fb M1.prime.cF tau_3 := ⟨Real.sqrt_nonneg _, fun a => Real.le_sqrt_of_sq_le <| by
  --> ⊢ ‖sit M1.prime.cF a‖ ^ 2 ≤ ↑(NN_3 ^ 3) * (wm_3 * rp_3 4) ^ 2
  trans ∑ b, ∑ c, ∑ e, M1.w b a c e ^ 2 * ∑ i, ∑ k, Phi 1 c e i k ^ 2
  --> ⊢ ‖sit M1.prime.cF a‖ ^ 2 ≤ ∑ b, ∑ c, ∑ e, M1.w b a c e ^ 2 * ∑ i, ∑ k, Phi 1 (↑c) (↑e) i k ^ 2
  · simp only [fro_sq, Fintype.sum_prod_type, mul_sum, ← mul_pow, ← T_ap]; apply le_of_eq; sums 0 1 3; /-> x✝⁴ : x✝⁵ ∈ univ;  x✝² : x✝³ ∈ univ;  x✝ : x✝¹ ∈ univ  ⊢ ∑ x, ∑ y, sit M1.prime.cF a (x✝⁵, x✝³, x) (x✝¹, y) ^ 2 = ∑ x, ∑ x_1, M1.prime.cF.ofLp (a, (x✝⁵, x✝³, x), x✝¹, x_1) ^ 2 -/ rfl
  --> ⊢ ∑ b, ∑ c, ∑ e, M1.w b a c e ^ 2 * ∑ i, ∑ k, Phi 1 (↑c) (↑e) i k ^ 2 ≤ ↑(NN_3 ^ 3) * (wm_3 * rp_3 4) ^ 2
  trans ∑ b : Xc, ∑ c : Xc, ∑ e : Xc, wm_3 ^ 2 * rp_3 4 ^ 2; swap; simp; /-> ⊢ ↑NN_3 * (↑NN_3 * (↑NN_3 * (wm_3 ^ 2 * rp_3 4 ^ 2))) ≤ ↑NN_3 ^ 3 * (wm_3 * rp_3 4) ^ 2 -/ linarith
  --> ⊢ ∑ b, ∑ c, ∑ e, M1.w b a c e ^ 2 * ∑ i, ∑ k, Phi 1 (↑c) (↑e) i k ^ 2 ≤ ∑ b, ∑ c, ∑ e, wm_3 ^ 2 * rp_3 4 ^ 2
  gcongr 3 with b _ c _ e; rw [M1_w]; split_ifs with h; swap; simp; /-> b : Xc;  a✝² : b ∈ univ;  c : Xc;  a✝¹ : c ∈ univ;  e : Xc;  a✝ : e ∈ univ;  h : ¬(Adj b a ∧ Adj b c ∧ Adj a e ∧ Adj c e)  ⊢ 0 ≤ wm_3 ^ 2 * rp_3 4 ^ 2 -/ positivity
  --> b : Xc;  a✝² : b ∈ univ;  c : Xc;  a✝¹ : c ∈ univ;  e : Xc;  a✝ : e ∈ univ
  --> h : Adj b a ∧ Adj b c ∧ Adj a e ∧ Adj c e
  --> ⊢ wr_3 ↑b ↑a ↑c ↑e ^ 2 * ∑ i, ∑ k, Phi 1 (↑c) (↑e) i k ^ 2 ≤ wm_3 ^ 2 * rp_3 4 ^ 2
  grw [wr_sq, ← cR_ok.1 _ ((can c e).iff.2 h.2.2.2), sum_PP (cGG c e) c]; /-> ⊢ wm_3 ^ 2 * ∑ i, ∑ k, Phi 1 (↑c) (↑e) i k ^ 2 ≤ wm_3 ^ 2 * ∑ l, ∑ k ∈ range 21, cR_3 (NO_3 + 1 + cJ_3 ↑c ↑e) (↑((PP (cGG c e) c) l)) k ^ 2 -/ simp [sum_PP (cGG c e) e, Phi, mj_3, mG_3]⟩
def QS := M1.Qs Lv (M1.cN Jx) (M1.cG Jx)
lemma yt_pos (w) : 0 < yt_3 w := by rw [yt_3]; /-> ⊢ 0 < if w = 5 then 0.2 else 2e-2 -/ positivity
lemma QS_le (p : w / 4 = 1) (a) (h : dfc w (ob a) ≤ y) : QS w a ≤ sB_3 w (ob a) y := by
  have := yt_pos w
  --> this : 0 < yt_3 w
  grw [QS, Mps.Qs_eqv (σ := MulAction.toPerm (frG a)) (p := PP (frG a)) ?_ ?_ ?_ ?_ (by simp),
    Mps.Qs_apx inv J_le jm_nn (w := wm_3) ?_ Nt_apx T_le Nt_le J_apx this, Wq_site (by omega), sB_3, ← QQ_le h (by omega) (by simp [no_3, p])]
  --> ⊢ (1 + yt_3 w) * Wq w ((MulAction.toPerm (frG a)) a) + (1 + 1 / yt_3 w) * dQ w eps_3 nF_3 jm_3 (↑(Fintype.card Xc) * wm_3) tau_3 ≤ (1 + yt_3 w) * ((if w = 1 then -1 else 1) * QQ w ↑(ob a)) + (1 + 1 / yt_3 w) * dQ w eps_3 nF_3 jm_3 (↑NN_3 * wm_3) tau_3
  · simp [QQ, p, show w ≠ 1 by omega]
  --> ⊢ 0 ≤ wm_3 ∧ ∀ (a b c e : Xc), M1.w a b c e ≤ wm_3
  · have z := (wr_le a a a a).elim le_trans; /-> z : 0 ≤ wm_3 -/ exact ⟨z, fun _ _ _ _ => by rw [M1_w]; split; /-> h✝ : Adj x✝³ x✝² ∧ Adj x✝³ x✝¹ ∧ Adj x✝² x✝ ∧ Adj x✝¹ x✝  ⊢ wr_3 ↑x✝³ ↑x✝² ↑x✝¹ ↑x✝ ≤ wm_3 -/ exacts [(wr_le ..).2, z]⟩
  --> ⊢ ∀ (a_1 b c e : Xc), M1.w ((MulAction.toPerm (frG a)) a_1) ((MulAction.toPerm (frG a)) b) ((MulAction.toPerm (frG a)) c) ((MulAction.toPerm (frG a)) e) = M1.w a_1 b c e
  · simp [M1, Mps.scale, M0, FA, wgt_smul]
  --> ⊢ Eqv (MulAction.toPerm (frG a)) (fun x => Equiv.prodShear (MulAction.toPerm (frG a)) (PP (frG a))) (PP (frG a)) M1.cF
  · exact fun _ _ _ => congrArg (_ * ·) (FF_smul ..)
  --> ⊢ Eqv (MulAction.toPerm (frG a)) (PP (frG a)) (PP (frG a)) M1.cC
  · exact fun _ _ _ => congrArg (_ * ·) (Cm_ok ..).1
  --> ⊢ Eqv (MulAction.toPerm (frG a)) (PP (frG a)) (PP (frG a)) Jx
  generalize frG a = g; refine fun a i k => congrArg (_ * ·) (?_ : (Cm (g • a))⁻¹ _ _ = (Cm a)⁻¹ i k)
  --> h : dfc w ↑(ob a✝) ≤ y;  g : Γ;  i k : Ix
  --> ⊢ (Cm (g • a))⁻¹ ((MulAction.toPerm g) a, (PP g a) i, (PP g a) k).2.1 ((MulAction.toPerm g) a, (PP g a) i, (PP g a) k).2.2 = (Cm a)⁻¹ i k
  simp [← show (Cm (g • a)).submatrix (PP g a) (PP g a) = Cm a from Matrix.ext fun _ _ => (Cm_ok ..).1]
lemma QS_nn (h : i < 2) (a) : 0 ≤ QS (4 + i) a := by interval_cases i <;> simp [QS, Mps.Qs]; /-> h : 0 < 2  ⊢ 0 ≤ ∑ r ∈ range 3, ‖sit (M1.AB Lv (M1.cN Jx) r) a‖ ^ 2 -/ positivity
lemma QS_l2 (p : i < 2) (h : df (4 + i) ≤ mcq 8) : l2 (QS (4 + i)) ≤ √(L2_3 (4 + i) + df (4 + i) * la_3 (4 + i) NO_3) := by
  have q : (4 + i) / 4 = 1 := by omega
  refine Real.sqrt_le_sqrt ((sum_le_sum fun a _ => pow_le_pow_left₀ (QS_nn p a) (QS_le q a le_rfl) 2).trans ?_)
  --> ⊢ ∑ i_1, sB_3 (4 + i) (↑(ob i_1)) (dfc (4 + i) ↑(ob i_1)) ^ 2 ≤ L2_3 (4 + i) + df (4 + i) * la_3 (4 + i) NO_3
  rw [L2_3, df, no_3, if_pos q, sum_mul, ← sum_add_distrib, ← sum_osz fun o => sB_3 _ o (dfc _ o) ^ 2]
  --> ⊢ ∑ o ∈ range NO_3, ↑(osz_3 o) * sB_3 (4 + i) o (dfc (4 + i) o) ^ 2 ≤ ∑ x ∈ range NO_3, (↑(osz_3 x) * sB_3 (4 + i) x 0 ^ 2 + dfc (4 + i) x * la_3 (4 + i) NO_3)
  gcongr 1 with o r; rw [mem_range] at r; have s : o < no_3 (4 + i) := by rwa [no_3, if_pos q]
  --> o : ℕ;  r : o < NO_3  ⊢ … ≤ ↑(osz_3 o) * sB_3 (4 + i) o 0 ^ 2 + dfc (4 + i) o * la_3 (4 + i) NO_3
  have := (la_ok _ (by omega) o s).1; have := yt_pos (4 + i); have : 0 ≤ dfc (4 + i) o := le_sup_right
  grw [← (lb_ok.2 i p o r).1]; simp only [sB_3, qb_3]; grw [← dfc_le s h]; exact le_of_eq (by ring)
def dC := df 6 + df 7 + df 8 + df 9
def tf (c g1 b1 g3 b3) := ef_3 c g1 b1 g3 b3 (ms_3 dC) |zf_3 0 (df 0)| |zf_3 1 (df 1)| |zf_3 2 (df 2)| |zf_3 3 (df 3)| |zf_3 4 (df 4)| |zf_3 5 (df 5)|
def Bud (y Y t : ℝ) : Prop := 0 < Y ∧ dC ≤ y ∧ ∑ w ∈ range 6, df w ≤ t * Y ∧ t ≤ 1
lemma Bud.eb (h : Bud y Y t) (c) (_ : 0 ≤ g1) (_ : 0 ≤ b1) (_ : 0 ≤ g3) (_ : 0 ≤ b3) :
    tf c g1 b1 g3 b3 ≤ (1 - t) * Numerics.eb_3 c g1 b1 g3 b3 y Y 0 + t * eb_3 c g1 b1 g3 b3 y Y 1 := by
  obtain ⟨z, p, q, r⟩ := h; obtain ⟨_, _, _, _⟩ := lb_ok.1
  --> z : 0 < Y;  p : dC ≤ y;  q : ∑ w ∈ range 6, df w ≤ t * Y;  r : t ≤ 1;  left✝² : 0 < r4_3
  --> left✝¹ : 0 < eps_3;  left✝ : 0 < tau_3;  right✝ : 0 < rp_3 8
  obtain ⟨θ, u, v⟩ := Cc.ext (fun w => div_nonneg (df_nn w) z.le) (by rwa [← sum_div, div_le_iff₀ z]) r
  --> θ : Wg
  --> u : ∀ w < 6, ∀ (x b c r : ℝ), |x| ≤ |b| + |c| * (df w / Y) → Cc θ 4 (fun j => if j = 7 then |x| else 1e-40 + |b| + |c| * (|r| + if j = w then 0 else 1 / 999)) (1e-40 + |b| + |c| * (0.999 * |r| + 1e-3))
  --> v : ∀ (u : ℕ → ℝ) (U V : ℝ), Cc θ 4 u U → (∀ j < 7, V ≤ u j) → u 7 ≤ (1 - t) * (1000 * U - 999 * u 6) + t * (1000 * U - 999 * V)
  replace u (w) (k : w < 6) := u w k (zf_3 w (df w)) (zf_3 w 0) (zf_3 w Y - zf_3 w 0) (rz_3 w) <| by
    --> w : ℕ;  k : w < 6  ⊢ |zf_3 w (df w)| ≤ |zf_3 w 0| + |zf_3 w Y - zf_3 w 0| * (df w / Y)
    have a := df_nn w; have b : df w ≤ Y := by grw [single_le_sum (fun w _ => df_nn w) (mem_range.2 k), q, r, one_mul]
    --> a : 0 ≤ df w
    rw [← sub_le_iff_le_add']; grw [abs_sub_abs_le_abs_sub]; unfold zf_3; split
    --> h✝ : w < 4
    --> ⊢ |(qb_3 w 0 (df w) + if w = 1 then 1e-7 else 0) - (qb_3 w 0 0 + if w = 1 then 1e-7 else 0)| ≤ |(qb_3 w 0 Y + if w = 1 then 1e-7 else 0) - (qb_3 w 0 0 + if w = 1 then 1e-7 else 0)| * (df w / Y)
    · have := (la_ok w (by omega) 0 (by simp [no_3, Nat.div_eq_of_lt ‹_›])).1
      --> this : 0 < la_3 w 0
      simp [qb_3, abs_div, abs_of_nonneg, a, z.le, this.le]; /-> ⊢ df w / la_3 w 0 ≤ Y / la_3 w 0 * (df w / Y) -/ exact le_of_eq (by field)
    --> h✝ : ¬w < 4
    --> ⊢ |L2_3 w + df w * la_3 w NO_3 - (L2_3 w + 0 * la_3 w NO_3)| ≤ |L2_3 w + Y * la_3 w NO_3 - (L2_3 w + 0 * la_3 w NO_3)| * (df w / Y)
    simp [abs_mul, abs_of_nonneg, a, z.le];    /-> ⊢ df w * |la_3 w NO_3| ≤ Y * |la_3 w NO_3| * (df w / Y) -/ exact le_of_eq (by field)
  --> u : ∀ w < 6, Cc θ 4 (fun j => if j = 7 then |zf_3 w (df w)| else 1e-40 + |zf_3 w 0| + |zf_3 w Y - zf_3 w 0| * (|rz_3 w| + if j = w then 0 else 1 / 999)) (1e-40 + |zf_3 w 0| + |zf_3 w Y - zf_3 w 0| * (0.999 * |rz_3 w| + 1e-3))
  have H {s S z0 Z0 z1 Z1 z2 Z2 z3 Z3 z4 Z4 z5 Z5} (_ : Cc θ 0 s S) (_ : Cc θ 4 z0 Z0) (_ : Cc θ 4 z1 Z1) (_ : Cc θ 4 z2 Z2) (_ : Cc θ 4 z3 Z3) (_ : Cc θ 4 z4 Z4) (_ : Cc θ 4 z5 Z5) :
      Cc θ 4 (fun j => ef_3 c g1 b1 g3 b3 (s j) (z0 j) (z1 j) (z2 j) (z3 j) (z4 j) (z5 j)) (ef_3 c g1 b1 g3 b3 S Z0 Z1 Z2 Z3 Z4 Z5) := by
    have : 0 ≤ mE_3 := (by rw [mE_3]; positivity); have : 0 ≤ mH_3 := (by rw [mH_3]; positivity); have : 0 ≤ tau_3 := (by rw [tau_3]; /-> ⊢ 0 ≤ √(↑(NN_3 ^ 3) * (wm_3 * rp_3 4) ^ 2) -/ positivity)
    clear u v; by_cases e : c = 0 <;> simp only [ef_3, e, if_true, if_false, bD, bY, bE, bP, bM, bQ, pyt] <;> apply Cc.mono
    --> e : c = 0  ⊢ (long)
    repeat with_reducible first | (show Cc ..; assumption) | (apply Cc.const; with_unfolding_all positivity) | apply Cc.add | apply Cc.mul | apply Cc.pow | apply Cc.sqrt | decide
  have e (j : ℕ) : |if j = 7 then ms_3 dC else ms_3 y| ≤ ms_3 y := by unfold ms_3; split <;> rw [abs_of_nonneg (by simp)]; /-> h✝ : j = 7  ⊢ √(rp_3 5 ^ 2 + rp_3 8 * dC) ≤ √(rp_3 5 ^ 2 + rp_3 8 * y) -/ grw [p]
  have := fun V => v _ _ V (H (.bd e) (u 0 (by simp)) (u 1 (by simp)) (u 2 (by simp)) (u 3 (by simp)) (u 4 (by simp)) (u 5 (by simp)))
  unfold tf eb_3; simp only [Nat.reduceEqDiff, if_true, if_false] at this ⊢; apply this
  intro j k; /-> j : ℕ;  k : j < 7  ⊢ (long) -/ interval_cases j <;> simp only [Nat.reduceEqDiff, if_true, if_false, min_le_iff, le_refl, or_true, true_or]
theorem two_ok (h : Bud (mcq 8) (mcq 8) 1) (hy : dC ≤ y) : ∃ klo khi p1 q1 p3 q3, Two FA (rp_3 1) (qb_3 8 0 y / 7) (qb_3 9 0 y) klo khi p1 q1 p3 q3 ∧ 1 - 3e-7 ≤ klo ∧ klo ≤ 1 + 3e-7 ∧
    0 ≤ p1 ∧ 0 ≤ q1 ∧ (p1 + 1 * q1) ^ 2 ≤ 1e-7 ∧ ∀ g1 b1 g3 b3, tf 0 g1 b1 g3 b3 = 1 + dlo_3 + 1e-7 - 5e-12 - klo + g1 * (p1 + b1 * q1) ^ 2 ∧
      tf 1 g1 b1 g3 b3 = khi - 1 - dhi_3 - 5e-12 + g1 * (p1 + b1 * q1) ^ 2 + g3 * (p3 + b3 * q3) ^ 2 := by
  have t0 := h.eb 0 le_rfl le_rfl le_rfl le_rfl; have t1 := h.eb 1 zero_le_one zero_le_one le_rfl le_rfl
  --> t0 : tf 0 0 0 0 0 ≤ (1 - 1) * eb_3 0 0 0 0 0 (mcq 8) (mcq 8) 0 + 1 * eb_3 0 0 0 0 0 (mcq 8) (mcq 8) 1
  --> t1 : tf 1 1 1 0 0 ≤ (1 - 1) * eb_3 1 1 1 0 0 (mcq 8) (mcq 8) 0 + 1 * eb_3 1 1 1 0 0 (mcq 8) (mcq 8) 1
  grw [eb_ok.2.1] at t0; grw [eb_ok.2.2] at t1; revert t0 t1; obtain ⟨_, _, _, _⟩ := lb_ok.1
  --> left✝² : 0 < r4_3;  left✝¹ : 0 < eps_3;  left✝ : 0 < tau_3;  right✝ : 0 < rp_3 8
  --> ⊢ tf 0 0 0 0 0 ≤ (1 - 1) * eb_3 0 0 0 0 0 (mcq 8) (mcq 8) 0 + 1 * 2e-7 → tf 1 1 1 0 0 ≤ (1 - 1) * eb_3 1 1 1 0 0 (mcq 8) (mcq 8) 0 + 1 * 1e-7 → …
  have k (w) := le_abs_self (zf_3 w (df w)); conv at k => enter [w, 1]; rw [zf_3]
  --> k : ∀ (w : ℕ), (if w < 4 then qb_3 w 0 (df w) + if w = 1 then 1e-7 else 0 else L2_3 w + df w * la_3 w NO_3) ≤ |zf_3 w (df w)|
  have h0 := k 0; have h1 := k 1; have h2 := k 2; have h3 := k 3; have h4 := k 4; have h5 := k 5; clear k; simp only [Nat.reduceLT, Nat.reduceEqDiff, if_true, if_false, add_zero] at h0 h1 h2 h3 h4 h5
  --> h0 : qb_3 0 0 (df 0) ≤ |zf_3 0 (df 0)|;  h1 : qb_3 1 0 (df 1) + 1e-7 ≤ |zf_3 1 (df 1)|
  --> h2 : qb_3 2 0 (df 2) ≤ |zf_3 2 (df 2)|;  h3 : qb_3 3 0 (df 3) ≤ |zf_3 3 (df 3)|
  --> h4 : L2_3 4 + df 4 * la_3 4 NO_3 ≤ |zf_3 4 (df 4)|
  --> h5 : L2_3 5 + df 5 * la_3 5 NO_3 ≤ |zf_3 5 (df 5)|
  have d (i) (p : i < 2) := QS_l2 p (by grw [single_le_sum (fun w _ => df_nn w) (mem_range.2 (by omega : _ < 6)), h.2.2.1, one_mul])
  --> d : ∀ i < 2, l2 (QS (4 + i)) ≤ √(L2_3 (4 + i) + df (4 + i) * la_3 (4 + i) NO_3)
  replace h (w) (p : 6 ≤ w ∧ w < 10) : df w ≤ dC := by obtain ⟨_, _⟩ := p; rw [dC]; /-> left✝ : 6 ≤ w;  right✝ : w < 10  ⊢ df w ≤ df 6 + df 7 + df 8 + df 9 -/ interval_cases w <;> linarith [df_nn 6, df_nn 7, df_nn 8, df_nn 9]
  have s := M0.scale_ap (rp_3 0) uC_3 pos_ok.2.2.1; rw [← M1] at s; dsimp only at s
  --> s : ∀ (a : Xc) (i k : Ix), (M1.cC ⋄ M1.cC).ofLp (a, i, k) = uC_3 ^ 2 * M0.Q a i k ∧ (M1.cVᵗ ⋄ M1.cV).ofLp (a, i, k) = uC_3 ^ 2 * (rp_3 0 ^ 2 * M0.H a i k) ∧ ∀ (b : Xc), (M1.cV ⋄ M1.cC).ofLp (a, (b, i), k) = uC_3 ^ 2 * (rp_3 0 * M0.Y b a i k) ∧ (M1.cS ⋄ M1.cV).ofLp (a, (b, i), k) = uC_3 ^ 2 * (rp_3 0 ^ 3 / rp_3 1 * M0.R b a i k)
  have r (a) : ‖sit (M1.cS ⋄ M1.cV - M1.cV ⋄ M1.cC) a‖ ^ 2 ≤ E2_3 (ob a) ∧ ‖sit (M1.cVᵗ ⋄ M1.cV - M1.cC ⋄ M1.cC) a‖ ^ 2 ≤ E1_3 (ob a) := by
    grw [E2_3, ← rho_le]; simp only [fro_sq, sit, Matrix.of_apply, PiLp.sub_apply, Fintype.sum_prod_type, s, E1_3, sum_range, Hr_eq, Qr_eq, mul_sum]
    --> ⊢ ∑ x, ∑ x_1, ∑ x_2, (uC_3 ^ 2 * (rp_3 0 ^ 3 / rp_3 1 * M0.R x a x_1 x_2) - uC_3 ^ 2 * (rp_3 0 * M0.Y x a x_1 x_2)) ^ 2 ≤ ∑ x, ∑ x_1, ∑ i, uC_3 ^ 4 * (rp_3 0 ^ 3 / rp_3 1 * M0.R x a x_1 i - rp_3 0 * M0.Y x a x_1 i) ^ 2 ∧ ∑ i, ∑ j, (uC_3 ^ 2 * (rp_3 0 ^ 2 * M0.H a i j) - uC_3 ^ 2 * M0.Q a i j) ^ 2 ≤ ∑ x, ∑ x_1, (uC_3 ^ 2 * (rp_3 0 ^ 2 * M0.H a x x_1) - uC_3 ^ 2 * M0.Q a x x_1) ^ 2
    exact ⟨le_of_eq (by sums 0 1 2; ring), le_rfl⟩
  have p : Iso (M1.cP Jx) := Mps.iso_of (x := uC_3) J_mul (by simp [s, Hr_eq, Qr_eq]) fun a => (psd_ok.2.2.2.2 _ (ob a).2).2
  have z : ‖M1.cC ⋄ M1.cC‖ ^ 2 = uC_3 ^ 4 * z11_3 ∧ ‖M1.cV ⋄ M1.cC‖ ^ 2 = uC_3 ^ 4 * z12_3 ∧ ⟪M1.cV ⋄ M1.cC, M1.cS ⋄ M1.cV⟫ = uC_3 ^ 4 * (rp_3 0 ^ 4 / rp_3 1 * M0.Z22) := by
    rw [← M1.Z_eq.1, ← real_inner_self_eq_norm_sq]; simp only [z_eq, fam_in, Fintype.sum_prod_type, s, Mps.Z11, Mps.Z12, Mps.Z22, dot, mul_sum]
    and_intros <;> (repeat sums 0) <;> ring
  rw [uC_pos.2.2] at z; have z1 := z.2.1 ▸ z_ok.1
  --> z : ‖M1.cC ⋄ M1.cC‖ ^ 2 = 1 ∧ …;  z1 : |‖M1.cV ⋄ M1.cC‖ ^ 2 - 1| ≤ 1e-7
  unfold tf ef_3; extract_lets n a b x; intro t0 t1
  --> n a b x : ℝ
  --> t0 : (if 0 = 0 then |zf_3 1 (df 1)| + 4 * (r4_3 * eps_3) * n ^ 3 else n ^ 4 + 2 * x ^ 2 + bE mE_3 mH_3 n a b x (ms_3 dC) ^ 2 * 0.5 + 0 * (bP mE_3 mH_3 n a b x (ms_3 dC) + 0 * bQ mE_3 mH_3 n a b x (ms_3 dC)) ^ 2) + bD mE_3 mH_3 n a b x (ms_3 dC) + 0 * (a ^ 2 + 0 * (2.01 * mE_3)) ^ 2 ≤ … + 1 * 2e-7
  --> t1 : (if 1 = 0 then |zf_3 1 (df 1)| + 4 * (r4_3 * eps_3) * n ^ 3 else n ^ 4 + 2 * x ^ 2 + bE mE_3 mH_3 n a b x (ms_3 dC) ^ 2 * 0.5 + 0 * (bP mE_3 mH_3 n a b x (ms_3 dC) + 0 * bQ mE_3 mH_3 n a b x (ms_3 dC)) ^ 2) + bD mE_3 mH_3 n a b x (ms_3 dC) + 1 * (a ^ 2 + 1 * (2.01 * mE_3)) ^ 2 ≤ … + 1 * 1e-7
  --> ⊢ (long)
  have c : r4_3 = √√(Fintype.card Xc) := by simp [r4_3]
  have hn : q4 (M1.cN Jx) ≤ n := by unfold n; grw [Nt_apx.apx, c, ← h0, ← glob_le le_rfl, Wq_glob three_pos, q4_in]; /-> ⊢ √√⟪Ntᵗ ⋄ Nt, Ntᵗ ⋄ Nt⟫ + √√↑(Fintype.card Xc) * eps_3 ≤ √√((if 0 = 1 then -1 else 1) * ⟪GG, if 0 = 2 then M1.prime.k1 GG else GG⟫) + √√↑(Fintype.card Xc) * eps_3 -/ simp [GG]
  have ha : q4 (M1.cA Jx) ≤ a := by
    have : q4 (M1.AB Lv (M1.cN Jx) 3) ≤ √√|zf_3 3 (df 3)| + r4_3 * (eps_3 * tau_3) := by grw [(Mps.AB_apx Nt_apx T_le 3).apx, Wq3, c, ← h3, ← glob_le le_rfl]; /-> ⊢ √√(∑ a, Wq 3 a) + √√↑(Fintype.card Xc) * (eps_3 * tau_3) ≤ √√((if 3 = 1 then -1 else 1) * ∑ a, Wq 3 a) + √√↑(Fintype.card Xc) * (eps_3 * tau_3) -/ simp
    have k := d 0 two_pos; rw [add_zero] at k
    --> k : l2 (QS 4) ≤ √(L2_3 4 + df 4 * la_3 4 NO_3)
    rw [q4_l2] at this ⊢; unfold a; grw [← h4, ← k, ← (Real.sqrt_le_iff.1 this).2, QS]
    --> this : √(l2 (gq (M1.AB Lv (M1.cN Jx) 3))) ≤ √√|zf_3 3 (df 3)| + r4_3 * (eps_3 * tau_3)
    --> ⊢ √(l2 (gq (M1.cA Jx))) ≤ √(l2 (M1.Qs Lv (M1.cN Jx) (M1.cG Jx) 4) + l2 (gq (M1.AB Lv (M1.cN Jx) 3)))
    exact Real.sqrt_le_sqrt (l2_le (fun _ => norm_nonneg _) fun _ => Mps.gq_A _ lev)
  have g (i) (p : i < 2) (a) : QS (6 + i) a ≤ ms_3 dC ^ 2 := by
    obtain ⟨-, u, v⟩ := lb_ok.2 i p _ (ob a).2; have := (df_nn 6).trans (h 6 (by simp))
    --> u : sB_3 (6 + i) (↑(ob a)) 0 ≤ rp_3 5 ^ 2;  v : (1 + yt_3 (6 + i)) / la_3 (6 + i) ↑(ob a) ≤ rp_3 8
    --> this : 0 ≤ dC
    grw [QS_le (by omega) a (dfc_le (by rw [no_3, if_pos (by omega)]; simp) (h _ (by omega))), ms_3, Real.sq_sqrt (by positivity), ← u, ← v]; simp only [sB_3, qb_3]; /-> ⊢ (1 + yt_3 (6 + i)) * (lq_3 (6 + i) ↑(ob a) + dC / la_3 (6 + i) ↑(ob a)) + (1 + 1 / yt_3 (6 + i)) * dQ (6 + i) eps_3 nF_3 jm_3 (↑NN_3 * wm_3) tau_3 ≤ (1 + yt_3 (6 + i)) * (lq_3 (6 + i) ↑(ob a) + 0 / la_3 (6 + i) ↑(ob a)) + (1 + 1 / yt_3 (6 + i)) * dQ (6 + i) eps_3 nF_3 jm_3 (↑NN_3 * wm_3) tau_3 + (1 + yt_3 (6 + i)) / la_3 (6 + i) ↑(ob a) * dC -/ exact le_of_eq (by ring)
  have m : M1.Meas Jx mE_3 mH_3 n a b x (ms_3 dC) := by
    refine ⟨inv, ?_, p, ⟨by positivity, by positivity⟩, (Mps.H_le inv J_le jm_nn p (f := fun a => √(E2_3 (ob a)) + 1.005 * √(E1_3 (ob a))) fun a => ?_).trans (by rw [mH_3, sum_osz]), hn, ha, ?_,
      (Mps.X_apx inv Nt_apx T_le (n := n) ?_ ha).trans ?_, q4_schur _ (Real.sqrt_nonneg _) (pl_le _) (fun a => (kk_eq _ a).1.trans_le (g 0 two_pos a)) fun a => (kk_eq _ a).2.trans_le (g 1 one_lt_two a)⟩
    --> ⊢ ‖M1.cVᵗ ⋄ M1.cV - M1.cC ⋄ M1.cC‖ * 1.005 + ‖M1.cS ⋄ M1.cV - M1.cV ⋄ M1.cC‖ ≤ mE_3
    · rw [mE_3, sum_osz, sum_osz]; grw [← (r _).1, ← (r _).2]; /-> ⊢ … ≤ √(∑ a, ‖sit (M1.cVᵗ ⋄ M1.cV - M1.cC ⋄ M1.cC) a‖ ^ 2) * 1.005 + √(∑ a, ‖sit (M1.cS ⋄ M1.cV - M1.cV ⋄ M1.cC) a‖ ^ 2) -/ simp [← sit_sq]
    --> t0 : (if 0 = 0 then … else n ^ 4 + 2 * x ^ 2 + bE mE_3 mH_3 n a✝ b x (ms_3 dC) ^ 2 * 0.5 + 0 * (bP mE_3 mH_3 n a✝ b x (ms_3 dC) + 0 * bQ mE_3 mH_3 n a✝ b x (ms_3 dC)) ^ 2) + bD mE_3 mH_3 n a✝ b x (ms_3 dC) + 0 * (a✝ ^ 2 + 0 * (2.01 * mE_3)) ^ 2 ≤ …
    --> t1 : (if 1 = 0 then … else n ^ 4 + 2 * x ^ 2 + bE mE_3 mH_3 n a✝ b x (ms_3 dC) ^ 2 * 0.5 + 0 * (bP mE_3 mH_3 n a✝ b x (ms_3 dC) + 0 * bQ mE_3 mH_3 n a✝ b x (ms_3 dC)) ^ 2) + bD mE_3 mH_3 n a✝ b x (ms_3 dC) + 1 * (a✝ ^ 2 + 1 * (2.01 * mE_3)) ^ 2 ≤ …
    --> ha : q4 (M1.cA Jx) ≤ a✝;  a : Xc
    --> ⊢ ‖sit (M1.cS ⋄ M1.cV - M1.cV ⋄ M1.cC) a‖ + 1.005 * ‖sit (M1.cVᵗ ⋄ M1.cV - M1.cC ⋄ M1.cC) a‖ ≤ √(E2_3 ↑(ob a)) + 1.005 * √(E1_3 ↑(ob a))
    · grw [← (r _).1, ← (r _).2]; /-> ⊢ … ≤ √(‖sit (M1.cS ⋄ M1.cV - M1.cV ⋄ M1.cC) a‖ ^ 2) + 1.005 * √(‖sit (M1.cVᵗ ⋄ M1.cV - M1.cC ⋄ M1.cC) a‖ ^ 2) -/ simp
    --> ⊢ q4 (M1.pl (M1.cG Jx) (M1.cN Jx)) ≤ b
    · have k := d 1 one_lt_two; simp only [Nat.reduceAdd] at k; unfold b; /-> k : l2 (QS 5) ≤ √(L2_3 5 + df 5 * la_3 5 NO_3)  ⊢ q4 (M1.pl (M1.cG Jx) (M1.cN Jx)) ≤ √√|zf_3 5 (df 5)| -/ grw [q4_l2, ← h5, ← k, l2_le (f := gq _) (g := QS 5) (h := 0) (fun _ => norm_nonneg _)] <;> simp [l2, QS, Mps.Qs, inv.n, gq_le]
    --> ⊢ q4 Nt ≤ n
    · unfold n; grw [c, ← Nt_apx.1, ← h0, ← glob_le le_rfl, Wq_glob three_pos, q4_in]; /-> ⊢ √√⟪Ntᵗ ⋄ Nt, Ntᵗ ⋄ Nt⟫ ≤ √√((if 0 = 1 then -1 else 1) * ⟪GG, if 0 = 2 then M1.prime.k1 GG else GG⟫) + √√↑(Fintype.card Xc) * 0 -/ simp [GG]
    --> ⊢ √⟪Ntᵗ ⋄ Nt, M1.prime.k1 (Ntᵗ ⋄ Nt)⟫ + √√↑(Fintype.card Xc) * eps_3 * (tau_3 * n + a) ≤ x
    · unfold x; grw [c, ← h2, ← glob_le le_rfl, Wq_glob (by simp)]; /-> ⊢ … ≤ √((if 2 = 1 then -1 else 1) * ⟪GG, if 2 = 2 then M1.prime.k1 GG else GG⟫) + √√↑(Fintype.card Xc) * eps_3 * (tau_3 * n + a) -/ simp [GG]
  obtain ⟨_, _, _, _, _, _⟩ := m.nn; obtain ⟨-, _, _, _⟩ := z_ok
  --> left✝⁶ : 0 ≤ mE_3;  left✝⁵ : 0 ≤ mH_3;  left✝⁴ : 0 < n;  left✝³ : 0 < a;  left✝² : 0 ≤ b
  --> right✝¹ : 0 ≤ x;  left✝¹ : -1e-7 ≤ dlo_3;  left✝ : dhi_3 ≤ 1e-7;  right✝ : mE_3 ≤ 1e-4  ⊢ (long)
  have : 0 ≤ bD mE_3 mH_3 n a b x (ms_3 dC) := by simp only [bD, bY, bM, pyt, ms_3]; /-> ⊢ 0 ≤ 2 * (1e-2 * n + 3.11 * mH_3) * n * a ^ 2 + 2 * (√(rp_3 5 ^ 2 + rp_3 8 * dC) * mH_3 * n) * x + 2 * (1.005 * n ^ 2 + 2 * x) * (b * a) + 4 * 3.04 * mE_3 * √((b * a) ^ 2 + (1.005 * a ^ 2) ^ 2 + 2 * (√(rp_3 5 ^ 2 + rp_3 8 * dC) * mH_3 * a * a ^ 2)) + 1.04 * (x + 3.04 * mE_3) ^ 2 + 4 * n * mH_3 * mE_3 + 5.2 * mE_3 ^ 2 -/ positivity
  have : 0 ≤ n ^ 4 + 2 * x ^ 2 + bE mE_3 mH_3 n a b x (ms_3 dC) ^ 2 / 2 ∧ 0 ≤ (a ^ 2 + 1 * (2.01 * mE_3)) ^ 2 ∧ 0 ≤ |zf_3 1 (df 1)| + 4 * (r4_3 * eps_3) * n ^ 3 := by and_intros <;> positivity
  have : dlo_3 ≤ dhi_3 := by grw [dlo_3, z22.1, z22.2, dhi_3]
  simp only [one_ne_zero, if_true, if_false] at t0 t1 ⊢
  --> t0 : … + bD mE_3 mH_3 n a b x (ms_3 dC) + 0 * (a ^ 2 + 0 * (2.01 * mE_3)) ^ 2 ≤ …
  --> t1 : … + bD mE_3 mH_3 n a b x (ms_3 dC) + 1 * (a ^ 2 + 1 * (2.01 * mE_3)) ^ 2 ≤ …  ⊢ (long)
  refine ⟨_, _, _, _, _, _, ⟨Ix, _, M1, pos_ok.2.2.1, fun _ _ _ _ => rfl, m.gap z1 z.1 ‹_›, ?_, fun r => m.eng (w := 1e-7 - |zf_3 1 (df 1)| - 4 * (r4_3 * eps_3) * n ^ 3) r z1 z.1 ?_ ?_
    ⟨‹dlo_3 ≥ _›, ‹dhi_3 ≤ _›, ?_⟩⟩, ?_⟩
  rotate_left 3; /-> r : M1.Rads  ⊢ -0.5 ≤ 1e-7 - |zf_3 1 (df 1)| - 4 * (r4_3 * eps_3) * n ^ 3 ∧ n ^ 4 + 2 * x ^ 2 + bD mE_3 mH_3 n a b x (ms_3 dC) + bE mE_3 mH_3 n a b x (ms_3 dC) ^ 2 / 2 ≤ 1e-7 -/ iterate 2 · and_intros <;> intros <;> and_intros <;> first | positivity | linarith
  --> ⊢ Pair M1.K1 1 4 (qb_3 8 0 y / 7) (qb_3 9 0 y)
  · simp [Pair, Wq8]; grw [← glob_le ((h 8 (by simp)).trans hy),← glob_le ((h 9 (by simp)).trans hy)]; /-> ⊢ (∑ a, Wq 8 a) / 7 ≤ ((if 8 = 1 then -1 else 1) * ∑ a, Wq 8 a) / 7 ∧ ∑ a, Wq 9 a ≤ (if 9 = 1 then -1 else 1) * ∑ a, Wq 9 a -/ simp
  --> r : M1.Rads  ⊢ ⟪M1.cV ⋄ M1.cC, M1.cS ⋄ M1.cV⟫ - 2 * ‖M1.cV ⋄ M1.cC‖ ^ 2 + 1 ∈ Set.Icc dlo_3 dhi_3
  · grw [Set.mem_Icc, dlo_3, dhi_3, z22.1, ← z22.2]; /-> ⊢ uC_3 ^ 4 * (rp_3 0 ^ 4 / rp_3 1 * M0.Z22) - 2 * (uC_3 ^ 4 * z12_3) + 1 ≤ … ∧ ⟪M1.cV ⋄ M1.cC, M1.cS ⋄ M1.cV⟫ - 2 * ‖M1.cV ⋄ M1.cC‖ ^ 2 + 1 ≤ uC_3 ^ 4 * (rp_3 0 ^ 4 / rp_3 1 * M0.Z22) - 2 * (uC_3 ^ 4 * z12_3) + 1 -/ simp [z]
  --> r : M1.Rads  ⊢ 1e-7 - |zf_3 1 (df 1)| - 4 * (r4_3 * eps_3) * n ^ 3 ≤ ‖M1.cN Jx ⋄ M1.cN Jx‖ ^ 2
  have k {u v e : ℝ} (_ : 0 ≤ u) (_ : 0 ≤ v) (h : u ≤ v + e) : u ^ 4 ≤ v ^ 4 + 4 * e * u ^ 3 := by
    grw [← sub_le_iff_le_add'.2 h]; /-> ⊢ u ^ 4 ≤ v ^ 4 + 4 * (u - v) * u ^ 3 -/ linarith [show 0 ≤ (u - v) ^ 2 * (3 * u ^ 2 + 2 * u * v + v ^ 2) by positivity]
  have u : q4 Nt ≤ n := by unfold n; grw [← h0, ← glob_le le_rfl, Wq_glob three_pos, q4_in]; simp [GG]; /-> ⊢ 0 ≤ r4_3 * eps_3 -/ positivity
  have v : 0 ≤ q4 Nt := Real.sqrt_nonneg _; replace k := k (v := q4 _) v (Real.sqrt_nonneg _) Nt_apx.symm.apx
  --> k : q4 Nt ^ 4 ≤ q4 (M1.cN Jx) ^ 4 + 4 * (√√↑(Fintype.card Xc) * eps_3) * q4 Nt ^ 3
  grw [← u, ← h1, ← glob_le le_rfl, Wq_glob (by simp), c]; generalize q4 Nt ^ 3 = t at k ⊢
  --> t : ℝ;  k : q4 Nt ^ 4 ≤ q4 (M1.cN Jx) ^ 4 + 4 * (√√↑(Fintype.card Xc) * eps_3) * t
  --> ⊢ 1e-7 - ((if 1 = 1 then -1 else 1) * ⟪GG, if 1 = 2 then M1.prime.k1 GG else GG⟫ + 1e-7) - 4 * (√√↑(Fintype.card Xc) * eps_3) * t ≤ ‖M1.cN Jx ⋄ M1.cN Jx‖ ^ 2
  simp [q4, inv.n, pow_mul _ 2 2, GG] at k ⊢; /-> k : ‖Ntᵗ ⋄ Nt‖ ^ 2 ≤ ‖M1.cN Jx ⋄ M1.cN Jx‖ ^ 2 + 4 * (√√↑NN_3 * eps_3) * t  ⊢ ‖Ntᵗ ⋄ Nt‖ ^ 2 ≤ ‖M1.cN Jx ⋄ M1.cN Jx‖ ^ 2 + 4 * (√√↑NN_3 * eps_3) * t -/ exact k
theorem slb_ok {L n : ℕ} [Ev L] [Ev n] (h0 : Bud (mcq 8) (mcq 8) 1) (h : Bud y Y t) (l : 6 ≤ L ∧ 6 ≤ n) (p : Pair (FA.row L 0) 1 6 S T) (ok : 0 < slb_3 i L n S T y Y 0) :
    (∀ j [Ev j], L ≤ j → .exp (j * ((1 - t) * slb_3 0 L n S T y Y 0 + t * slb_3 0 L n S T y Y 1)) ≤ (FA.row j 0).z7.rad) ∧ (FA.row L 0).t n 0 ≤ .exp (n * (L * ((1 - t) * slb_3 1 L n S T y Y 0 + t * slb_3 1 L n S T y Y 1))) := by
  obtain ⟨klo,khi,p1,q1,p3,q3, a, _, _, _, _, b, c⟩ := two_ok h0 h.2.1
  --> klo khi p1 q1 p3 q3 : ℝ;  a : Two FA (rp_3 1) (qb_3 8 0 y / 7) (qb_3 9 0 y) klo khi p1 q1 p3 q3
  --> left✝³ : 1 - 3e-7 ≤ klo;  left✝² : klo ≤ 1 + 3e-7;  left✝¹ : 0 ≤ p1;  left✝ : 0 ≤ q1
  --> b : (p1 + 1 * q1) ^ 2 ≤ 1e-7
  --> c : ∀ (g1 b1 g3 b3 : ℝ), tf 0 g1 b1 g3 b3 = 1 + dlo_3 + 1e-7 - 5e-12 - klo + g1 * (p1 + b1 * q1) ^ 2 ∧ tf 1 g1 b1 g3 b3 = khi - 1 - dhi_3 - 5e-12 + g1 * (p1 + b1 * q1) ^ 2 + g3 * (p3 + b3 * q3) ^ 2
  replace a := a.rad l.1 p
  unfold slb_3 at ok ⊢; extract_lets CS U V T0 S1 S3 b1 b3 g1 g3 o z B at ok ⊢
  --> CS U V T0 S1 S3 b1 b3 g1 g3 o z B : ℝ
  --> ok : 0 < if 0 < g1 ∧ 0 < g3 ∧ 1 < B ∧ gB CS 4 < 0.9 ∧ b1 < 0.9 ∧ b3 < 0.9 ∧ T0 ≤ 1.04 ^ 6 ∧ V * T0 ≤ 1.04 ^ 6 ∧ V * (V * T0) ≤ 1.04 ^ 6 then Real.log (rp_3 1) - o + if i = 0 then dlo_3 + 1e-7 - 1e-11 - eb_3 0 g1 b1 0 0 y Y 0 else dhi_3 + 5e-12 + B * (o + gO S3 (V * (V * T0)) L) + ovf S T (↑L * z) n / ↑L + eb_3 1 ((B - 1) * g1) b1 (B * g3) b3 y Y 0 else 0
  --> ⊢ (long)
  replace ok := (ite_ne_right_iff.1 ok.ne').1; simp only [if_pos ok, one_ne_zero, if_true, if_false]; obtain ⟨u, v, w, ok⟩ := ok
  --> u : 0 < g1;  v : 0 < g3;  w : 1 < B
  --> ok : gB CS 4 < 0.9 ∧ b1 < 0.9 ∧ b3 < 0.9 ∧ T0 ≤ 1.04 ^ 6 ∧ V * T0 ≤ 1.04 ^ 6 ∧ V * (V * T0) ≤ 1.04 ^ 6
  --> ⊢ (long)
  have r : 0 < b1 := root_pos ..
  have t0 := h.eb 0 u.le r.le le_rfl le_rfl
  --> t0 : tf 0 g1 b1 0 0 ≤ (1 - t) * eb_3 0 g1 b1 0 0 y Y 0 + t * eb_3 0 g1 b1 0 0 y Y 1  ⊢ (long)
  have t1 := h.eb 1 (mul_pos (sub_pos.2 w) u).le r.le (mul_pos (one_pos.trans w) v).le (show 0 < b3 from root_pos ..).le
  --> t1 : tf 1 ((B - 1) * g1) b1 (B * g3) b3 ≤ (1 - t) * eb_3 1 ((B - 1) * g1) b1 (B * g3) b3 y Y 0 + t * eb_3 1 ((B - 1) * g1) b1 (B * g3) b3 y Y 1
  --> ⊢ (long)
  simp only [c] at t0 t1
  --> t0 : 1 + dlo_3 + 1e-7 - 5e-12 - klo + g1 * (p1 + b1 * q1) ^ 2 ≤ …
  --> t1 : khi - 1 - dhi_3 - 5e-12 + (B - 1) * g1 * (p1 + b1 * q1) ^ 2 + B * g3 * (p3 + b3 * q3) ^ 2 ≤ …
  --> ⊢ (long)
  have : klo - 1 - 1e-12 ≤ .log klo := by have : 0 < klo := (by linarith); grw [← Real.one_sub_inv_le_log_of_pos this]; field_simp; /-> ⊢ klo * (klo - 1 - 1e-12) ≤ klo - 1 -/ nlinarith only [‹_ ≤ klo›, ‹klo ≤ _›]
  have : g1 * (p1 + b1 * q1) ^ 2 ≤ g1 * 1e-7 := by grw [← b, ok.2.1, show (0.9 : ℝ) ≤ 1 by norm_num]
  replace a (z) (h : z ≤ .log (rp_3 1) + .log klo - (g1 * (p1 + b1 * q1) ^ 2 + o)) := a ok z h
  refine ⟨(a _ (by linarith)).1, ?_⟩
  --> ⊢ (FA.row L 0).t n 0 ≤ Real.exp (↑n * (↑L * ((1 - t) * (Real.log (rp_3 1) - o + (dhi_3 + 5e-12 + B * (o + gO S3 (V * (V * T0)) L) + ovf S T (↑L * z) n / ↑L + eb_3 1 ((B - 1) * g1) b1 (B * g3) b3 y Y 0)) + t * (Real.log (rp_3 1) - o + (dhi_3 + 5e-12 + B * (o + gO S3 (V * (V * T0)) L) + ovf S T (↑L * z) n / ↑L + eb_3 1 ((B - 1) * g1) b1 (B * g3) b3 y Y 1)))))
  replace a := a z (by unfold z; /-> ⊢ Real.log (rp_3 1) - 4e-7 - g1 * 1e-7 - o ≤ Real.log (rp_3 1) + Real.log klo - (g1 * (p1 + b1 * q1) ^ 2 + o) -/ linarith)
  grw [p.log full_univ.cyc l.2 (a.1 L le_rfl) (a.2 w)]
  nth_rw 1 [← mul_div_cancel₀ (ovf ..) (NeZero.ne (L : ℝ))]; rw [← mul_add]; gcongr 3; simp only [B, g1, g3, b1, b3, o, S3, S1, T0, U, V, CS] at t1 ⊢; linarith

-- Left out here: 18 repetitive declarations (dig_ok, cid_ok, orb_ok, …, dig_eq).
end E.N3
namespace E.N5
open Finset Numerics Chance
variable [Ok]
variable {a b c : Xc} {g h : Γ} {j l : ℕ}
lemma cid_dd (a : Xc) : cid_5 (dd a 0).val (dd a 1).val (dd a 2).val (dd a 3).val (dd a 4).val = a := by simpa [dig_eq] using (dig_ok a a.2).2.1
lemma dd_inj (h : ∀ l < 5, dd a l = dd b l) : a = b := by ext; rw [← cid_dd a, ← cid_dd b]; simp [h]
lemma vd_iff (v) : Vd v ↔ v 0≠v 1 ∧ v 1≠v 2 ∧ v 2≠v 3 ∧ v 3≠v 4 := by
  simp [Valid, Nat.forall_lt_succ_right, -Order.lt_two_iff] <;> grind

-- Left out here: 161 repetitive declarations (dd_valid, dd_sur, mir_lt, …, cdf_NS).
open Finset Numerics Chance
theorem NQ_ok [Ok] : ((Numerics.«NQ_5» * (27 : ℕ)) = ((1289276 : ℕ) + (1 : ℕ))) := Ok.out.2.2.2.2.2.2.2.2.2.2.2.2.2.2.2.2.2.2.2.2.2.2.2.2.2.2.2.2.2.2.2.2.2.2.2.2.2.2.2.2.2.2.2.2.2.2.2.2.2.2.2.2.2.2.2.2.2.2.2.2.2.2.2.2.2.2.2.2.2.2.2.2.2.2.2.2.2.2.1
-- Left out here: 20 repetitive declarations (lP_ok, lU_ok, CG_ok, …, smag_eq).
open scoped Matrix Matrix.Norms.Frobenius
variable [Ok] {a b c : Xc} {g : Γ} {j r l m : ℕ} {z : ℝ}
def DD (u v) := ∑ l ∈ range 29, LP_5 (u * 29 + l) * GU_5 (v * 29 + l)
lemma DD_spec (e : Adj a b) (f : Adj a c) {i k} (hi : i < 26) (hk : k < 26) : row_5 (hd_5 a b) (1 + i) ≤ 1289276 ∧ ∀ D, DD (row_5 (hd_5 a b) (1 + i)) (row_5 (hd_5 a c) (1 + k)) = D → D < 4294967296 ∧
    kPU_5 (hd_5 a b) (1 + i) (hd_5 a c) (1 + k) / 262144 + 8589934592 ≤ D + 1397441429504 + 24700 ∧ D + 1397441429504 ≤ kPU_5 (hd_5 a b) (1 + i) (hd_5 a c) (1 + k) / 262144 + 8589934592 + 24700 := by
  have r {b i} (e : Adj a b) (h : i < 26) : ∃ q < NQ_5, ∃ k : Ix, k.1 ≠ 0 ∧ q * 27 + k = row_5 (hd_5 a b) (1 + i) :=
    ⟨_, idx_lt (ob a).2 e.np.2.1, PP (frG a) b ⟨1 + i, by omega⟩, by simp, by simp only [row_5, hd_5, fr_eq, orb_eq, ← pt_px, dm (px_lt _ _)]⟩
  obtain ⟨q, x, i', y, u⟩ := r e hi; obtain ⟨q', x', k', y', v⟩ := r f hk
  --> q : ℕ;  x : q < NQ_5;  i' : Ix;  y : ↑i' ≠ 0;  u : q * 27 + ↑i' = row_5 (hd_5 ↑a ↑b) (1 + i);  q' : ℕ
  --> x' : q' < NQ_5;  k' : Ix;  y' : ↑k' ≠ 0;  v : q' * 27 + ↑k' = row_5 (hd_5 ↑a ↑c) (1 + k)
  refine ⟨by have := NQ_ok; omega, fun D h => ?_⟩
  --> D : ℕ;  h : DD (row_5 (hd_5 ↑a ↑b) (1 + i)) (row_5 (hd_5 ↑a ↑c) (1 + k)) = D
  replace x := (lP_ok _ x _ i'.2).resolve_left y; replace y := (lU_ok _ x' _ k'.2).resolve_left y'
  --> x : (∀ l < 27, 0 < lP_5 (q * 27 + ↑i') l ∧ lP_5 (q * 27 + ↑i') l < 2 * 8192) ∧ ∑ l ∈ range 27, (lP_5 (q * 27 + ↑i') l - 8192 + (8192 - lP_5 (q * 27 + ↑i') l)) ≤ 32768
  --> y : (∀ l < 27, 0 < lU_5 (q' * 27 + ↑k') l ∧ lU_5 (q' * 27 + ↑k') l < 2 * 4096) ∧ ∑ l ∈ range 27, (lU_5 (q' * 27 + ↑k') l - 4096 + (4096 - lU_5 (q' * 27 + ↑k') l)) ≤ 16384
  have z := kPU_spec (hd_5 a b) (1 + i) (hd_5 a c) (1 + k); rw [u] at x; rw [v] at y; clear * - x y z h
  --> x : (∀ l < 27, 0 < lP_5 (row_5 (hd_5 ↑a ↑b) (1 + i)) l ∧ lP_5 (row_5 (hd_5 ↑a ↑b) (1 + i)) l < 2 * 8192) ∧ ∑ l ∈ range 27, (lP_5 (row_5 (hd_5 ↑a ↑b) (1 + i)) l - 8192 + (8192 - lP_5 (row_5 (hd_5 ↑a ↑b) (1 + i)) l)) ≤ 32768
  --> y : (∀ l < 27, 0 < lU_5 (row_5 (hd_5 ↑a ↑c) (1 + k)) l ∧ lU_5 (row_5 (hd_5 ↑a ↑c) (1 + k)) l < 2 * 4096) ∧ ∑ l ∈ range 27, (lU_5 (row_5 (hd_5 ↑a ↑c) (1 + k)) l - 4096 + (4096 - lU_5 (row_5 (hd_5 ↑a ↑c) (1 + k)) l)) ≤ 16384
  --> z : |(↑(kPU_5 (hd_5 ↑a ↑b) (1 + i) (hd_5 ↑a ↑c) (1 + k)) - 364791569817010176) * ↑1024 - ∑ l, sP (row_5 (hd_5 ↑a ↑b) (1 + i)) ↑l * sU (row_5 (hd_5 ↑a ↑c) (1 + k)) ↑l| ≤ ↑1024 * ↑27
  generalize row_5 (hd_5 a b) _ = u, row_5 (hd_5 a c) _ = v at x y z h
  --> u v : ℕ
  --> x : (∀ l < 27, 0 < lP_5 u l ∧ lP_5 u l < 2 * 8192) ∧ ∑ l ∈ range 27, (lP_5 u l - 8192 + (8192 - lP_5 u l)) ≤ 32768
  --> y : (∀ l < 27, 0 < lU_5 v l ∧ lU_5 v l < 2 * 4096) ∧ ∑ l ∈ range 27, (lU_5 v l - 4096 + (4096 - lU_5 v l)) ≤ 16384
  --> z : |… - ∑ l, sP u ↑l * sU v ↑l| ≤ ↑1024 * ↑27;  h : DD u v = D
  have s : (D : ℝ) = ∑ l ∈ range 27, ((lP_5 u l - 8192 : ℝ) * (lU_5 v l - 4096) + 3 * 33554432) := by
    replace x := x.1; replace y := y.1; rw [← h, DD]; unfold LP_5 GU_5; generalize lP_5 = α, lU_5 = β at x y ⊢; clear * - x y
    --> α β : ℕ → ℕ → ℕ;  x : ∀ l < 27, 0 < α u l ∧ α u l < 2 * 8192
    --> y : ∀ l < 27, 0 < β v l ∧ β v l < 2 * 4096  ⊢ (long)
    rw [sum_congr rfl fun l k => by simp only [dm (mem_range.1 k)]; rfl, sum_range_succ, sum_range_succ]
    simp only [Nat.reduceLT, Nat.reduceEqDiff, if_true, if_false, mul_one, one_mul, ← sum_add_distrib, Nat.cast_sum]; sums 0; rename_i l k; rw [mem_range] at k; rw [if_pos k, if_pos k]; push_cast [ (x l k).2.le, (y l k).2.le]; /-> l : ℕ;  k : l < 27  ⊢ ↑(α u l) * ↑(β v l) + (16384 - ↑(α u l)) * 4096 + (8192 - ↑(β v l)) * 8192 = (↑(α u l) - 8192) * (↑(β v l) - 4096) + 3 * 33554432 -/ ring
  have t (l) (k : l ∈ range 27) : (lP_5 u l - 8192 : ℝ) * (lU_5 v l - 4096) + 3 * 33554432 ≤ 134217728 ∧ |(lP_5 u l - 8192) * (lU_5 v l - 4096) - sP u l * sU v l / 268435456| ≤
      ((lP_5 u l - 8192 + (8192 - lP_5 u l) : ℕ) + (lU_5 v l - 4096 + (4096 - lU_5 v l) : ℕ) + 1) / 2 := by
    have d (x y : ℕ) : (x - y + (y - x) : ℕ) = |(x - y : ℝ)| := by obtain h | h := le_total x y <;> simp [h, abs_of_nonneg, abs_of_nonpos]
    obtain ⟨x1, x2⟩ : |(lP_5 u l - 8192 : ℝ)| ≤ 8192 ∧ |lP_5 u l - 8192 - sP u l / 32768| ≤ 1 / 2 := (by replace x := x.1 l (mem_range.1 k); have : lP_5 u l * 32768 + 2147483648 ≤ fP_5 u l + 268435456 + 16384 ∧ fP_5 u l + 268435456 ≤ lP_5 u l * 32768 + 2147483648 + 16384 := (by clear * - x; unfold lP_5 at x ⊢; omega); rify at this x; simp only [sP, ite_self]; push_cast; constructor <;> abs_lin); obtain ⟨y1, y2⟩ : |(lU_5 v l - 4096 : ℝ)| ≤ 4096 ∧ |lU_5 v l - 4096 - sU v l / 8192| ≤ 1 / 2 := (by replace y := y.1 l (mem_range.1 k); have : lU_5 v l * 8192 + 2147483648 ≤ fU_5 v l + 33554432 + 4096 ∧ fU_5 v l + 33554432 ≤ lU_5 v l * 8192 + 2147483648 + 4096 := (by clear * - y; unfold lU_5 at y ⊢; omega); rify at this y; simp only [sU, ite_self]; push_cast; /-> this : ↑(lU_5 v l) * 8192 + 2147483648 ≤ ↑(fU_5 v l) + 33554432 + 4096 ∧ ↑(fU_5 v l) + 33554432 ≤ ↑(lU_5 v l) * 8192 + 2147483648 + 4096;  y : 0 < ↑(lU_5 v l) ∧ ↑(lU_5 v l) < 2 * 4096  ⊢ |↑(lU_5 v l) - 4096| ≤ 4096 ∧ |↑(lU_5 v l) - 4096 - (↑(fU_5 v l) - 2147483648) / 8192| ≤ 1 / 2 -/ constructor <;> abs_lin)
    rw [d, d]; push_cast; generalize (lP_5 u l - 8192 : ℝ) = α, (lU_5 v l - 4096 : ℝ) = β at x1 x2 y1 y2 ⊢
    --> α β : ℝ;  x1 : |α| ≤ 8192;  x2 : |α - sP u l / 32768| ≤ 1 / 2;  y1 : |β| ≤ 4096
    --> y2 : |β - sU v l / 8192| ≤ 1 / 2
    --> ⊢ α * β + 3 * 33554432 ≤ 134217728 ∧ |α * β - sP u l * sU v l / 268435456| ≤ (|α| + |β| + 1) / 2
    refine ⟨by grw [le_abs_self (α * β), abs_mul, x1, y1]; norm_num, ?_⟩
    --> ⊢ |α * β - sP u l * sU v l / 268435456| ≤ (|α| + |β| + 1) / 2
    grw [show α * β - sP u l * sU v l / 268435456 = α * (β - sU v l / 8192) + (α - sP u l / 32768) * (β - (β - sU v l / 8192)) by ring, abs_add_le, abs_mul, abs_mul, y2, x2, abs_sub, y2]; /-> ⊢ |α| * (1 / 2) + 1 / 2 * (|β| + 1 / 2) ≤ (|α| + |β| + 1) / 2 -/ linarith
  have p := sum_le_sum (t · · |>.1); have q := (abs_sum_le_sum_abs ..).trans (sum_le_sum (t · · |>.2))
  --> p : ∑ i ∈ range 27, ((↑(lP_5 u i) - 8192) * (↑(lU_5 v i) - 4096) + 3 * 33554432) ≤ ∑ i ∈ range 27, 134217728
  --> q : |∑ i ∈ range 27, ((↑(lP_5 u i) - 8192) * (↑(lU_5 v i) - 4096) - sP u i * sU v i / 268435456)| ≤ ∑ i ∈ range 27, (↑(lP_5 u i - 8192 + (8192 - lP_5 u i)) + ↑(lU_5 v i - 4096 + (4096 - lU_5 v i)) + 1) / 2
  rw [← s] at p; grw [sum_sub_distrib, ← sum_div, ← sum_div, sum_add_distrib, sum_add_distrib, ← Nat.cast_sum, ← Nat.cast_sum, x.2, y.2, sum_range fun l => sP u l * _] at q
  --> p : ↑D ≤ ∑ i ∈ range 27, 134217728
  --> q : |∑ x ∈ range 27, (↑(lP_5 u x) - 8192) * (↑(lU_5 v x) - 4096) - (∑ i, sP u ↑i * sU v ↑i) / 268435456| ≤ (↑32768 + ↑16384 + ∑ x ∈ range 27, 1) / 2
  rw [sum_add_distrib] at s; simp only [abs_le, sum_const, card_range, nsmul_eq_mul, Nat.cast_ofNat] at p q s z; generalize kPU_5 _ _ _ _ = w at z ⊢
  --> p : ↑D ≤ 27 * 134217728
  --> q : -((32768 + 16384 + 27 * 1) / 2) ≤ … ∧ ∑ x ∈ range 27, (↑(lP_5 u x) - 8192) * (↑(lU_5 v x) - 4096) - (∑ i, sP u ↑i * sU v ↑i) / 268435456 ≤ (32768 + 16384 + 27 * 1) / 2
  --> s : ↑D = ∑ x ∈ range 27, (↑(lP_5 u x) - 8192) * (↑(lU_5 v x) - 4096) + 27 * (3 * 33554432);  w : ℕ
  --> z : -(1024 * 27) ≤ (↑w - 364791569817010176) * 1024 - ∑ l, sP u ↑l * sU v ↑l ∧ (↑w - 364791569817010176) * 1024 - ∑ l, sP u ↑l * sU v ↑l ≤ 1024 * 27
  --> ⊢ D < 4294967296 ∧ w / 262144 + 8589934592 ≤ D + 1397441429504 + 24700 ∧ D + 1397441429504 ≤ w / 262144 + 8589934592 + 24700
  have := div_apx w (d := 262144) (by simp); generalize w / _ = d at this ⊢; clear * - p q s z this; push_cast at this; rify; /-> d : ℕ;  this : ↑d * 262144 ≤ ↑w ∧ ↑w ≤ ↑d * 262144 + 262144  ⊢ ↑D < 4294967296 ∧ ↑d + 8589934592 ≤ ↑D + 1397441429504 + 24700 ∧ ↑D + 1397441429504 ≤ ↑d + 8589934592 + 24700 -/ and_intros <;> linarith

lemma blk0 (P : Can b c 1 (2 * j)) (e : Adj a b) (f : Adj a c) (h : need_5 (yi_5 j a) = 1) :
    Blk (fun i k => sg_5 (nent_5 (yi_5 j a) i k)) (fun l m => EN_5 (yi_5 j a) (2 * l + m)) a b c := by
  constructor
  --> ⊢ ∑ i, ∑ k, (sg_5 (nent_5 (yi_5 j ↑a) ↑i ↑k) * 32 - Nb a b c i k) ^ 2 ≤ eN_5 ^ 2
  · have p := (cok a).apx KP_pos e.P.1 f.P.1 f.P.2.1 e.P.2.2 f.P.2.2
    --> p : ‖(mq sP a b)ᵀ * 512 • mq sU a c - KP_5 • (Vm b a * (Cm a)⁻¹ * (Vm c a)ᵀ)‖ ≤ rp_5 6 * 6912 + rp_5 7 * (rp_5 6 + rp_5 7 / rp_5 2) / KP_5
    generalize hZ : _ - KP_5 • (_ : Mat) = Z at p
    --> Z : Mat;  hZ : (mq sP a b)ᵀ * 512 • mq sU a c - KP_5 • (Vm b a * (Cm a)⁻¹ * (Vm c a)ᵀ) = Z
    --> p : ‖Z‖ ≤ rp_5 6 * 6912 + rp_5 7 * (rp_5 6 + rp_5 7 / rp_5 2) / KP_5
    refine (fro_sq (.of fun i k : Ix => sg_5 (nent_5 _ i k) * 32 - Nb a b c i k)).ge.trans (pow_le_pow_left₀ (norm_nonneg _) ?_ 2)
    --> ⊢ ‖Matrix.of fun i k => sg_5 (nent_5 (yi_5 j ↑a) ↑i ↑k) * 32 - Nb a b c i k‖ ≤ eN_5
    unfold eN_5; grw [← p, norm_le_add_norm_add _ ((137438953472 : ℝ)⁻¹ • Z)]
    --> ⊢ ‖(Matrix.of …) + 137438953472⁻¹ • Z‖ + ‖137438953472⁻¹ • Z‖ ≤ 27 * (1.51 * 4 + 34) + ‖Z‖ / 137438953472
    refine add_le_add (fro_le (by norm_num) ?_) (by norm_num [norm_smul]; /-> ⊢ 1 / 137438953472 * ‖Z‖ ≤ ‖Z‖ / 137438953472 -/ linarith)
    --> ⊢ ∑ i, ∑ j_1, (… + 137438953472⁻¹ • Z) i j_1 ^ 2 ≤ (27 * (1.51 * 4 + 34)) ^ 2
    refine le_trans ?_ (by norm_num : ∑ i : Ix, ∑ k : Ix, (1.51 * 4 + 34 : ℝ) ^ 2 ≤ _)
    --> ⊢ … ≤ ∑ i, ∑ k, (1.51 * 4 + 34) ^ 2
    gcongr 2 with i _ k; rw [← sq_abs]; gcongr
    --> i : Ix;  a✝¹ : i ∈ univ;  k : Ix;  a✝ : k ∈ univ  ⊢ |… i k| ≤ 1.51 * 4 + 34
    have t := TI_eq P e f; have u := ce_ok.1 a a.2; have v := hh_spec a b c
    --> t : ∀ (h : ℕ), TI (key_5 j h) (tp_5 (↑a) h) < nt_5 j h ∧ TL (key_5 j h) (TI (key_5 j h) (tp_5 (↑a) h)) = tp_5 (↑a) h
    --> u : mi_5 ↑a < 6 ∧ ce_5 (tp_5 (↑a) 0) (tp_5 (↑a) 1) (mi_5 ↑a) = ↑a
    --> v : if Adj a b ∧ Adj a c then hh_5 ↑a ↑b ↑c < 9223372036854775808 ∧ hh_5 ↑a ↑b ↑c / 4294967296 = hd_5 ↑a ↑b ∧ hh_5 ↑a ↑b ↑c % 4294967296 = hd_5 ↑a ↑c else hh_5 ↑a ↑b ↑c = 9223372036854775808
    rw [if_pos ⟨e, f⟩] at v
    --> v : hh_5 ↑a ↑b ↑c < 9223372036854775808 ∧ hh_5 ↑a ↑b ↑c / 4294967296 = hd_5 ↑a ↑b ∧ hh_5 ↑a ↑b ↑c % 4294967296 = hd_5 ↑a ↑c
    have x := abs_le.1 (sv_spec P e f i k); have y := abs_le.1 (kPU_spec (hd_5 a b) i (hd_5 a c) k)
    --> x : -(1.51 * if i = 0 ∧ k = 0 then 4 else 1) ≤ ↑(sv_5 (zW_5 1 (zi_5 j ↑a)) (zB_5 1 (zi_5 j ↑a)) (↑i * 27 + ↑k)) - 8589934592 - M0.S a b c i k / 217833321121810994417369088 ∧ ↑(sv_5 (zW_5 1 (zi_5 j ↑a)) (zB_5 1 (zi_5 j ↑a)) (↑i * 27 + ↑k)) - 8589934592 - M0.S a b c i k / 217833321121810994417369088 ≤ 1.51 * if i = 0 ∧ k = 0 then 4 else 1
    --> y : -(↑1024 * ↑27) ≤ (↑(kPU_5 (hd_5 ↑a ↑b) (↑i) (hd_5 ↑a ↑c) ↑k) - 364791569817010176) * ↑1024 - ∑ l, sP (row_5 (hd_5 ↑a ↑b) ↑i) ↑l * sU (row_5 (hd_5 ↑a ↑c) ↑k) ↑l ∧ (↑(kPU_5 (hd_5 ↑a ↑b) (↑i) (hd_5 ↑a ↑c) ↑k) - 364791569817010176) * ↑1024 - ∑ l, sP (row_5 (hd_5 ↑a ↑b) ↑i) ↑l * sU (row_5 (hd_5 ↑a ↑c) ↑k) ↑l ≤ ↑1024 * ↑27
    have w := div_apx (kPU_5 (hd_5 a b) i (hd_5 a c) k) (d := 262144) (by simp)
    --> w : ↑(kPU_5 (hd_5 ↑a ↑b) (↑i) (hd_5 ↑a ↑c) ↑k / 262144) * ↑262144 ≤ ↑(kPU_5 (hd_5 ↑a ↑b) (↑i) (hd_5 ↑a ↑c) ↑k) ∧ ↑(kPU_5 (hd_5 ↑a ↑b) (↑i) (hd_5 ↑a ↑c) ↑k) ≤ ↑(kPU_5 (hd_5 ↑a ↑b) (↑i) (hd_5 ↑a ↑c) ↑k / 262144) * ↑262144 + ↑262144
    have s : |sg_5 (nent_5 (yi_5 j a) i k) * 32 - _| ≤ _ := (smag_eq ..).1
    --> s : |sg_5 (nent_5 (yi_5 j ↑a) ↑i ↑k) * 32 - (↑(sn_5 (zW_5 1 (yi_5 j ↑a / 6)) (zB_5 1 (yi_5 j ↑a / 6)) (↑i * 27 + ↑k)) - ↑(pv_5 (EA_5 (yi_5 j ↑a)) ↑i ↑k))| ≤ 32
    rw [abs_le] at s; revert s; unfold sn_5 pv_5
    simp only [yi_5, dm u.1, show EA_5 (zi_5 j a * 6 + mi_5 a) = _ from EA_eq P (t 1).1 (t 0).1 u.1, t, u, v, ← hZ, Matrix.mul_smul, Matrix.add_apply, Matrix.smul_apply, Matrix.sub_apply]
    rw [Matrix.mul_apply]; simp only [mq, Matrix.of_apply, Matrix.transpose_apply, smul_eq_mul, Nb, KP_5]
    push_cast at y w ⊢; intro; split_ifs at x <;> abs_lin
  --> ⊢ ∀ l < 2, ∀ m < 2, (sq2 (dim_5 l) (dim_5 m) fun i k => sg_5 (nent_5 (yi_5 j ↑a) (l + i) (m + k))) < ↑(EN_5 (yi_5 j ↑a) (2 * l + m)) - 27
  intro l hl m hm; have v := hh_spec a b c; rw [if_pos ⟨e, f⟩, ← show EA_5 (yi_5 j a) = hh_5 a b c from
    (EA_eq P (TI_eq P e f 1).1 (TI_eq P e f 0).1 (ce_ok.1 a a.2).1).trans (by simp only [TI_eq P e f, ce_ok.1 a a.2])] at v
  --> l : ℕ;  hl : l < 2;  m : ℕ;  hm : m < 2
  --> v : EA_5 (yi_5 j ↑a) < 9223372036854775808 ∧ EA_5 (yi_5 j ↑a) / 4294967296 = hd_5 ↑a ↑b ∧ EA_5 (yi_5 j ↑a) % 4294967296 = hd_5 ↑a ↑c
  have D := @DD_spec _ _ _ _ e f
  --> D : ∀ {i k : ℕ}, i < 26 → k < 26 → row_5 (hd_5 ↑a ↑b) (1 + i) ≤ 1289276 ∧ ∀ (D : ℕ), DD (row_5 (hd_5 ↑a ↑b) (1 + i)) (row_5 (hd_5 ↑a ↑c) (1 + k)) = D → D < 4294967296 ∧ kPU_5 (hd_5 ↑a ↑b) (1 + i) (hd_5 ↑a ↑c) (1 + k) / 262144 + 8589934592 ≤ D + 1397441429504 + 24700 ∧ D + 1397441429504 ≤ kPU_5 (hd_5 ↑a ↑b) (1 + i) (hd_5 ↑a ↑c) (1 + k) / 262144 + 8589934592 + 24700
  generalize yi_5 j a = y at h v
  --> y : ℕ;  h : need_5 y = 1
  --> v : EA_5 y < 9223372036854775808 ∧ EA_5 y / 4294967296 = hd_5 ↑a ↑b ∧ EA_5 y % 4294967296 = hd_5 ↑a ↑c
  --> ⊢ (sq2 (dim_5 l) (dim_5 m) fun i k => sg_5 (nent_5 y (l + i) (m + k))) < ↑(EN_5 y (2 * l + m)) - 27
  trans (nf_5 (zW_5 1 (y / 6)) (zB_5 1 (y / 6)) (EA_5 y) l m : ℝ) / 1024 + 1 / 2048
  --> ⊢ … < ↑(nf_5 (zW_5 1 (y / 6)) (zB_5 1 (y / 6)) (EA_5 y) l m) / 1024 + 1 / 2048
  · unfold nf_5 sq2 nent_5; grw [(smag_eq ..).2]; simp only [Nat.cast_sum, sum_div]; /-> ⊢ ∑ i ∈ range (dim_5 l), ∑ k ∈ range (dim_5 m), ↑(nsq_5 (sn_5 (zW_5 1 (y / 6)) (zB_5 1 (y / 6)) ((l + i) * 27 + (m + k))) (pv_5 (EA_5 y) (l + i) (m + k))) / 1024 < ∑ x ∈ range (dim_5 l), ∑ i ∈ range (dim_5 m), ↑(nsq_5 (sn_5 (zW_5 1 (y / 6)) (zB_5 1 (y / 6)) ((l + x) * 27 + (m + i))) (pv_5 (EA_5 y) (l + x) (m + i))) / 1024 + 1 / 2048 -/ linarith
  --> ⊢ ↑(nf_5 (zW_5 1 (y / 6)) (zB_5 1 (y / 6)) (EA_5 y) l m) / 1024 + 1 / 2048 < ↑(EN_5 y (2 * l + m)) - 27
  have : nf_5 (zW_5 1 (y / 6)) (zB_5 1 (y / 6)) (EA_5 y) 1 1 ≤ EM_5 (y / 6) := by
    obtain ⟨z, m, hm, rfl⟩ : ∃ z, ∃ m < 6, y = z * 6 + m := ⟨y / 6, y % 6, by omega⟩
    --> ⊢ nf_5 (zW_5 1 ((z * 6 + m) / 6)) (zB_5 1 ((z * 6 + m) / 6)) (EA_5 (z * 6 + m)) 1 1 ≤ EM_5 ((z * 6 + m) / 6)
    unfold EM_5; rw [(dm hm z).1, if_pos (sum_pos_iff.2 ⟨m, mem_range.2 hm, by omega⟩)]
    --> ⊢ nf_5 (zW_5 1 z) (zB_5 1 z) (EA_5 (z * 6 + m)) 1 1 ≤ nmax_5 z (zW_5 1 z) (zB_5 1 z)
    unfold nmax_5; extract_lets S e f; trans f m
    --> S e f : ℕ → ℕ  ⊢ nf_5 (zW_5 1 z) (zB_5 1 z) (EA_5 (z * 6 + m)) 1 1 ≤ f m
    · simp only [f, h, if_true]; generalize EA_5 _ = w at v




      --> w : ℕ;  v : w < 9223372036854775808 ∧ w / 4294967296 = hd_5 ↑a ↑b ∧ w % 4294967296 = hd_5 ↑a ↑c
      --> ⊢ nf_5 (zW_5 1 z) (zB_5 1 z) w 1 1 ≤ e w
      simp -zeta only [e, nf_5, show dim_5 1 = 26 from rfl]; extract_lets V U lu LU dt d; gcongr 1 with i hi
      --> V U lu LU : ℕ → ℕ;  dt d : ℕ → ℕ → ℕ;  i : ℕ;  hi : i ∈ range 26
      --> ⊢ ∑ x ∈ range 26, nsq_5 (sn_5 (zW_5 1 z) (zB_5 1 z) ((1 + i) * 27 + (1 + x))) (pv_5 w (1 + i) (1 + x)) ≤ ∑ k ∈ range 13, if w % 2 = 0 then d i k else d i k
      rw [show ∀ f : ℕ → ℕ, (range 26).sum f = ∑ k ∈ range 13, (f (k * 2 + 0) + f (k * 2 + 1)) by simp [sum_range_succ, add_assoc]]; gcongr with k hk; rw [mem_range] at hi hk
      --> hi : i < 26;  k : ℕ;  hk : k < 13
      --> ⊢ nsq_5 (sn_5 (zW_5 1 z) (zB_5 1 z) ((1 + i) * 27 + (1 + (k * 2 + 0)))) (pv_5 w (1 + i) (1 + (k * 2 + 0))) + nsq_5 (sn_5 (zW_5 1 z) (zB_5 1 z) ((1 + i) * 27 + (1 + (k * 2 + 1)))) (pv_5 w (1 + i) (1 + (k * 2 + 1))) ≤ if w % 2 = 0 then d i k else d i k
      have p := D hi (idx_lt hk two_pos); have q := (D hi (idx_lt hk one_lt_two)).2 _ rfl
      --> p : row_5 (hd_5 ↑a ↑b) (1 + i) ≤ 1289276 ∧ ∀ (D : ℕ), DD (row_5 (hd_5 ↑a ↑b) (1 + i)) (row_5 (hd_5 ↑a ↑c) (1 + (k * 2 + 0))) = D → D < 4294967296 ∧ kPU_5 (hd_5 ↑a ↑b) (1 + i) (hd_5 ↑a ↑c) (1 + (k * 2 + 0)) / 262144 + 8589934592 ≤ D + 1397441429504 + 24700 ∧ D + 1397441429504 ≤ kPU_5 (hd_5 ↑a ↑b) (1 + i) (hd_5 ↑a ↑c) (1 + (k * 2 + 0)) / 262144 + 8589934592 + 24700
      have s : ∑ l ∈ range 29, LP_5 (U i + l) * LU (k * 29 + l) = DD (row_5 (hd_5 a b) (1 + i)) (row_5 (hd_5 a c) (1 + (k * 2 + 0))) + 4294967296 * DD (row_5 (hd_5 a b) (1 + i)) (row_5 (hd_5 a c) (1 + (k * 2 + 1))) := by
        simp only [DD, mul_sum, ← sum_add_distrib]; sums 0; simp only [LU, lu, ne_eq, ite_not, ite_self, U, V, junk_ne, false_and, if_false, dm (mem_range.1 ‹_›), v]; /-> x✝ : x✝¹ ∈ range 29  ⊢ LP_5 (row_5 (hd_5 ↑a ↑b) (1 + i) * 29 + x✝¹) * (GU_5 (row_5 (hd_5 ↑a ↑c) (1 + k * 2) * 29 + x✝¹) + 4294967296 * GU_5 (row_5 (hd_5 ↑a ↑c) (1 + (k * 2 + 1)) * 29 + x✝¹)) = LP_5 (row_5 (hd_5 ↑a ↑b) (1 + i) * 29 + x✝¹) * GU_5 (row_5 (hd_5 ↑a ↑c) (1 + (k * 2 + 0)) * 29 + x✝¹) + 4294967296 * (LP_5 (row_5 (hd_5 ↑a ↑b) (1 + i) * 29 + x✝¹) * GU_5 (row_5 (hd_5 ↑a ↑c) (1 + (k * 2 + 1)) * 29 + x✝¹)) -/ ring_nf
      have u : min (U i) 37389004 = U i := min_eq_left (by simp only [U, v]; /-> ⊢ row_5 (hd_5 ↑a ↑b) (1 + i) * 29 ≤ 37389004 -/ grw [p.1])
      replace p := p.2 _ rfl; clear * - p q s u v hk
      --> p : … < 4294967296 ∧ … ≤ DD (row_5 (hd_5 ↑a ↑b) (1 + i)) (row_5 (hd_5 ↑a ↑c) (1 + (k * 2 + 0))) + 1397441429504 + 24700 ∧ DD (row_5 (hd_5 ↑a ↑b) (1 + i)) (row_5 (hd_5 ↑a ↑c) (1 + (k * 2 + 0))) + 1397441429504 ≤ …
      simp only [d, dt, ite_self, junk_ne, false_and, if_false, u, min_eq_left (Nat.le_of_lt_succ hk), nsq_5, pv_5, v, S]
      generalize E : _ + ∑ x ∈ range 7, (_ : ℕ) = t
      --> t : ℕ
      --> E : LP_5 (U i + 29 - 29) * LU (k * 29 + 29 - 29) + ∑ x ∈ range 7, (LP_5 (U i + 29 - x * 4 - 1) * LU (k * 29 + 29 - x * 4 - 1) + LP_5 (U i + 29 - x * 4 - 2) * LU (k * 29 + 29 - x * 4 - 2) + LP_5 (U i + 29 - x * 4 - 3) * LU (k * 29 + 29 - x * 4 - 3) + LP_5 (U i + 29 - x * 4 - 4) * LU (k * 29 + 29 - x * 4 - 4)) = t
      --> ⊢ (long)
      replace s : t = _ := Eq.trans (by simp [← E, sum_range_succ]; omega) s
      --> s : t = DD (row_5 (hd_5 ↑a ↑b) (1 + i)) (row_5 (hd_5 ↑a ↑c) (1 + (k * 2 + 0))) + 4294967296 * DD (row_5 (hd_5 ↑a ↑b) (1 + i)) (row_5 (hd_5 ↑a ↑c) (1 + (k * 2 + 1)))
      --> ⊢ (long)
      have k {x y z c : ℕ} (h : y ≤ z + c ∧ z ≤ y + c) : max x y - min x y ≤ max x z - min x z + c := by clear * - h; omega
      have w {x y} (p : x < 4294967296) (q : y < 4294967296) : (x + 4294967296 * y) / 1 % 4294967296 = x ∧ (x + 4294967296 * y) / 4294967296 % 4294967296 = y := by clear * - p q; omega
      rw [s, (w p.1 q.1).1, (w p.1 q.1).2]
      exact add_le_add (Nat.mul_self_le_mul_self (k p.2)) (Nat.mul_self_le_mul_self (k q.2))

    --> S e f : ℕ → ℕ  ⊢ f m ≤ max (f 0) (max (f 1) (max (f 2) (max (f 3) (max (f 4) (max (f 5) 0)))))
    · clear_value f; interval_cases m <;> simp
  have : nf_5 (zW_5 1 (y / 6)) (zB_5 1 (y / 6)) (EA_5 y) l m + 27649 ≤ EN_5 y (2 * l + m) * 1024 := by
    unfold EN_5; rw [if_pos h]; /-> ⊢ … ≤ ((if 2 * l + m = 3 then EM_5 (y / 6) else nf_5 (zW_5 1 (y / 6)) (zB_5 1 (y / 6)) (EA_5 y) ((2 * l + m) / 2) ((2 * l + m) % 2)) / 1024 + 28) * 1024 -/ interval_cases l <;> interval_cases m <;> simp at this ⊢ <;> omega
  rify at this; /-> this : ↑(nf_5 (zW_5 1 (y / 6)) (zB_5 1 (y / 6)) (EA_5 y) l m) + 27649 ≤ ↑(EN_5 y (2 * l + m)) * 1024 -/ linarith

-- Left out here: 131 repetitive declarations (eX, eQ, eA, …, final).
end E.N5
namespace E
open Numerics Chance Finset MC






… (22 more lines like those above)

lemma grid {x : ℝ} (K : ℕ) [NeZero K] (h : 0 ≤ x) (z : x < DT) : ∃ k < K, YY K k ≤ x ∧ x < YY K (k + 1) := by
  by_contra! p
  have (k : ℕ) : k ≤ K → YY K k ≤ x := by induction k; simp [YY, h]; grind
  simpa [YY, NeZero.ne, z.not_ge] using this K
lemma le_mx3 {s t : ℝ} (_ : 0 ≤ s) (_ : 0 ≤ t) (_ : 0 ≤ 1 - s - t) {a b c} : s * a + t * b + (1 - s - t) * c ≤ mx3 a b c := by
  refine le_of_le_of_eq (b := s * mx3 a b c + t * mx3 a b c + (1 - s - t) * mx3 a b c) ?_ (by ring); /-> ⊢ s * a + t * b + (1 - s - t) * c ≤ s * mx3 a b c + t * mx3 a b c + (1 - s - t) * mx3 a b c -/ gcongr <;> simp [mx3]
instance evsL (s) : Ev (sL s) := by unfold sL; /-> ⊢ Ev (if s = 0 then 32 else if s = 1 then 16 else if s = 2 then 16 else 16) -/ split_ifs <;> constructor <;> decide
instance evsN (s) : Ev (sN s) := by unfold sN; /-> ⊢ Ev (if s = 1 then 16 else if s = 3 then 32 else 32) -/ split_ifs <;> constructor <;> decide

lemma size_ok (s) : 6 ≤ sL s ∧ 6 ≤ sN s := by grind [sL, sN]
variable [Ok] {y Y : ℝ} {a b : ℕ}
lemma budget : dB N3.FA + dA N3.FA + N3.dC + ∑ w ∈ range 6, N3.df w + N5.dC + ∑ w ∈ range 6, N5.df w < DT := by
  have p : (1 : ℝ) / 10 ^ 9 < law.real {d | Passes d} := Ok.out.2.2.2.2.2.2.2.2.2.2.2.2.2.2.2.2.2.2.2.2.2.2.2.2.2.2.2.2.2.2.2.2.2.2.2.2.2.2.2.2.2.2.2.2.2.2.2.2.2.2.2.2.2.2.2.2.2.2.2.2.2.2.2.2.2.2.2.2.2.2.2.2.2.2.2.2.2.2.2.2.2.2.2.2.2.2.2.2.2.2.2.2.2.2.2.2.1
  refine lt_of_eq_of_lt ?_ (((mc_est N3.slab).add (N3.eng_est.add (N5.eng_est))).lt p)
  --> ⊢ … = ∑ t ∈ range 8, mcD N3.FA t + (∑ w ∈ range 10, N3.df w + ∑ w ∈ range 10, N5.df w)
  simp only [dA, dB, sum_range_succ, sum_range_zero, N3.dC, N5.dC]; ring
lemma nonneg : 0 ≤ dB N3.FA ∧ 0 ≤ dA N3.FA ∧ 0 ≤ N3.dC ∧ 0 ≤ ∑ w ∈ range 6, N3.df w ∧ 0 ≤ N5.dC ∧ 0 ≤ ∑ w ∈ range 6, N5.df w := by
  simp only [dA, dB, mcD, N3.dC, N3.df, N3.dfc, N5.dC, N5.df, N5.dfc]; and_intros <;> positivity
lemma AV_ok (s) (h : dA N3.FA < YY 6 (a + 1)) : Pair (layer (sL s) 0 (sN s) 0) 1 6 (AV s 0 a) (AV s 1 a) := lay_pair h (by have := size_ok s; /-> this : 6 ≤ sL s ∧ 6 ≤ sN s  ⊢ 6 ≤ sL s ∧ 4 ≤ sN s -/ omega)
lemma lyr_ok {k s x} (ha : dA N3.FA < YY 6 (a + 1)) (hb : dB N3.FA < YY 20 (b + 1)) (ok : 0 < lyr k s a b x y Y) (z : 0 < Y)
    (hy : N3.dC + N5.dC ≤ y) (hY : ∑ w ∈ range 6, N3.df w + ∑ w ∈ range 6, N5.df w ≤ Y) :




    Lower (lyr 0 s a b x y Y) := by
  have tb : Pair _ 1 6 (BV s 0 b) (BV s 1 b) := row_pair hb (by linarith [size_ok s])
  --> tb : Pair (N3.FA.row (sL s) 0) 1 6 (BV s 0 b) (BV s 1 b)
  have ta := AV_ok s ha; have := budget; have := nonneg
  --> ta : Pair (layer (sL s) 0 (sN s) 0) 1 6 (AV s 0 a) (AV s 1 a)
  --> this✝ : dB N3.FA + dA N3.FA + N3.dC + ∑ w ∈ range 6, N3.df w + N5.dC + ∑ w ∈ range 6, N5.df w < DT
  --> this : 0 ≤ dB N3.FA ∧ 0 ≤ dA N3.FA ∧ 0 ≤ N3.dC ∧ 0 ≤ ∑ w ∈ range 6, N3.df w ∧ 0 ≤ N5.dC ∧ 0 ≤ ∑ w ∈ range 6, N5.df w
  obtain ⟨t3, z3, _⟩ : ∃ t ≥ 0, t * Y = ∑ w ∈ range 6, N3.df w := ⟨_, div_nonneg (by linarith) z.le, div_mul_cancel₀ _ z.ne'⟩; obtain ⟨t4, z4, _⟩ : ∃ t ≥ 0, t * Y = ∑ w ∈ range 6, N5.df w := ⟨_, div_nonneg (by linarith) z.le, div_mul_cancel₀ _ z.ne'⟩
  have z5 : 0 ≤ 1 - t3 - t4 := nonneg_of_mul_nonneg_left (by linarith) z
  replace ok := (ite_ne_right_iff.1 ok.ne').1
  --> ok : 0 < slb_3 1 (sL s) (sN s) (BV s 0 b) (BV s 1 b) y Y 0 ∧ 0 < 1 ∧ 0 < slb_5 0 (sL s) (sN s) (mix (root (AV s 0 a) (sN s) ^ 2) (root (AV s 1 a) (sN s) ^ 2) (BV s 0 b) (BV s 1 b)) (root (AV s 1 a) (sN s) ^ 2 * BV s 1 b) y Y 0 ∧ 1 < 2
  have h3 := N3.slb_ok (t := t3) (by rw [← DT]; and_intros <;> linarith) (by and_intros <;> linarith) (size_ok s) tb ok.1
  --> h3 : (∀ (j : ℕ) [inst : Ev j], sL s ≤ j → Real.exp (↑j * ((1 - t3) * slb_3 0 (sL s) (sN s) (BV s 0 b) (BV s 1 b) y Y 0 + t3 * slb_3 0 (sL s) (sN s) (BV s 0 b) (BV s 1 b) y Y 1)) ≤ ⋯.rad) ∧ (N3.FA.row (sL s) 0).t (sN s) 0 ≤ Real.exp (↑(sN s) * (↑(sL s) * ((1 - t3) * slb_3 1 (sL s) (sN s) (BV s 0 b) (BV s 1 b) y Y 0 + t3 * slb_3 1 (sL s) (sN s) (BV s 0 b) (BV s 1 b) y Y 1)))
  have h5 := N5.slb_ok (t := t4) (by rw [← DT]; and_intros <;> linarith) (by and_intros <;> linarith) (size_ok s) (slab_pair N3.slab tb ta N5.slab (by simp)) ok.2.2.1
  simp only [lyr, lay, if_pos ok, one_ne_zero, if_true, if_false]

  exact le_trans (by grw [← le_mx3 z3 z4 z5]; linarith) (lower_pipe N3.slab N5.slab h3.2 h5.1)











theorem result : Lower 1.498360836730 := by
  have := budget; have := nonneg
  --> this✝ : dB N3.FA + dA N3.FA + N3.dC + ∑ w ∈ range 6, N3.df w + N5.dC + ∑ w ∈ range 6, N5.df w < DT
  --> this : 0 ≤ dB N3.FA ∧ 0 ≤ dA N3.FA ∧ 0 ≤ N3.dC ∧ 0 ≤ ∑ w ∈ range 6, N3.df w ∧ 0 ≤ N5.dC ∧ 0 ≤ ∑ w ∈ range 6, N5.df w
  obtain ⟨a, ka, _, ua⟩ := grid (x := dA N3.FA) 6 (by linarith) (by linarith); obtain ⟨b, kb, _, ub⟩ := grid (x := dB N3.FA) 20 (by linarith) (by linarith); obtain ⟨c, kc, _, uc⟩ := grid (x := N3.dC + N5.dC) 12 (by linarith) (by linarith)
  --> a : ℕ;  ka : a < 6;  left✝² : YY 6 a ≤ dA N3.FA;  ua : dA N3.FA < YY 6 (a + 1);  b : ℕ;  kb : b < 20
  --> left✝¹ : YY 20 b ≤ dB N3.FA;  ub : dB N3.FA < YY 20 (b + 1);  c : ℕ;  kc : c < 12
  --> left✝ : YY 12 c ≤ N3.dC + N5.dC;  uc : N3.dC + N5.dC < YY 12 (c + 1)
  obtain ⟨u, v⟩ := (ite_one.1 ((final a ka b kb c kc).resolve_left (by rw [rest]; linarith))).1
  --> u : 0 < chk a b c;  v : 1.498360836730 ≤ chk a b c
  have h := @lyr_ok _ _ _ _ _ _ _ _ ua ub u (by positivity) uc.le (by grw [← le_max_left, rest]; /-> ⊢ ∑ w ∈ range 6, N3.df w + ∑ w ∈ range 6, N5.df w ≤ DT - YY 6 a - YY 20 b - YY 12 c -/ linarith)







  --> h : Lower (lyr 0 0 a b 0 (YY 12 (c + 1)) (max (rest a b c) 0.1))
  exact v.trans h
end E
theorem main : Facts → Lower (1.498360836730) := fun h => @E.result ⟨h⟩

end
end
```

## Numerical facts for the upper bound

The proof assumes some finite numerical facts, as the proposition `Facts`, with their definitions in the namespace `Numerics`. They were checked in ball arithmetic by a generated program, which isn't shown.

Some assertions are random. `Passes d` says that those hold for a draw `d` of independent uniform numbers, whose law is `Chance.law`. Of them, `Facts` says only that they hold with probability above 10⁻⁹.

## Proof for the upper bound

What is the same as in the lower bound's proof, or nearly so, is left out.

```lean
-- Left out here: 994 repetitive declarations (Ok, herm_pow, herm_trace, …, dig_eq).
section
noncomputable section
namespace E.N4
open Finset Numerics Chance
variable [Ok]
variable {a b c : Xc} {g h : Γ} {j l : ℕ}
lemma cid_dd (a : Xc) : cid_4 (dd a 0).val (dd a 1).val (dd a 2).val (dd a 3).val = a := by simpa [dig_eq] using (dig_ok a a.2).2.1

-- Left out here: 495 repetitive declarations (dd_inj, vd_iff, dd_valid, …, cdf_NS).
end E.N4
namespace E.N5
open Finset Numerics Chance
theorem NQ_ok [Ok] : ((Numerics.«NQ_5» * (27 : ℕ)) = ((1289276 : ℕ) + (1 : ℕ))) := Ok.out.2.2.2.2.2.2.2.2.2.2.2.2.2.2.2.2.2.2.2.2.2.2.2.2.2.2.2.2.2.2.2.2.2.2.2.2.2.2.2.2.2.2.2.2.2.2.2.2.2.2.2.2.2.2.2.2.2.2.2.2.2.2.2.2.2.2.2.2.2.2.2.2.2.2.2.2.2.2.2.2.2.2.2.2.2.2.2.2.2.2.2.2.2.2.2.2.2.2.2.2.2.2.2.2.2.2.2.2.2.2.2.2.2.2.2.1
-- Left out here: 127 repetitive declarations (lP_ok, lU_ok, CG_ok, …, lb_ok).
 theorem z_ok [Ok] : (((|((((Numerics.«uC_5» ^ (4 : ℕ)) * Numerics.«z12_5») - (1 : ℝ)))|) ≤ (0.0000001 : ℝ)) ∧ (((-(0.0000001 : ℝ)) ≤ Numerics.«dlo_5») ∧ ((Numerics.«dhi_5» ≤ (0.0000001 : ℝ)) ∧ (Numerics.«mE_5» ≤ (0.0001 : ℝ))))) := Ok.out.2.2.2.2.2.2.2.2.2.2.2.2.2.2.2.2.2.2.2.2.2.2.2.2.2.2.2.2.2.2.2.2.2.2.2.2.2.2.2.2.2.2.2.2.2.2.2.2.2.2.2.2.2.2.2.2.2.2.2.2.2.2.2.2.2.2.2.2.2.2.2.2.2.2.2.2.2.2.2.2.2.2.2.2.2.2.2.2.2.2.2.2.2.2.2.2.2.2.2.2.2.2.2.2.2.2.2.2.2.2.2.2.2.2.2.2.2.2.2.2.2.2.2.2.2.2.2.2.2.2.1
-- Left out here: 32 repetitive declarations (eb_ok, QQ, dfc, …, size_ok).
end E.N5
namespace E
open Numerics Chance Finset MC
variable [Ok] {y Y : ℝ} {a b : ℕ}
lemma budget : dB N3.FA + dA N3.FA + N3.dC + ∑ w ∈ range 6, N3.df w + N4.dC + ∑ w ∈ range 6, N4.df w + N5.dC + ∑ w ∈ range 6, N5.df w < DT := …  -- left out, as it's much like another proof
lemma nonneg : 0 ≤ dB N3.FA ∧ 0 ≤ dA N3.FA ∧ 0 ≤ N3.dC ∧ 0 ≤ ∑ w ∈ range 6, N3.df w ∧ 0 ≤ N4.dC ∧ 0 ≤ ∑ w ∈ range 6, N4.df w ∧ 0 ≤ N5.dC ∧ 0 ≤ ∑ w ∈ range 6, N5.df w := …  -- left out, as it's much like another proof
lemma AV_ok (s) (h : dA N3.FA < YY 64 (a + 1)) : Pair (layer (sL s) 0 (sN s) 0) 1 6 (AV s 0 a) (AV s 1 a) := lay_pair h (by have := size_ok s; omega)
lemma lyr_ok {k s x} (ha : dA N3.FA < YY 64 (a + 1)) (hb : dB N3.FA < YY 20 (b + 1)) (ok : 0 < lyr k s a b x y Y) (z : 0 < Y)
    (hy : N3.dC + N4.dC + N5.dC ≤ y) (hY : ∑ w ∈ range 6, N3.df w + ∑ w ∈ range 6, N4.df w + ∑ w ∈ range 6, N5.df w ≤ Y) :

    ∀ {H : Type} [AddCommGroup H] [Fintype H] {σ : H → Lay → Lay} (g : (layer (sL s) 0 (sN s) 0).Grp σ), (∀ h, ∃ a b α, mv a b α = σ h) →
    (∑ h, (layer (sL s) 0 (sN s) 0).tw 6 (σ h)) / Fintype.card H ≤ x → g.rad ∈ Set.Icc (.exp (sN s * (sL s * lyr 0 s a b x y Y))) (.exp (sN s * (sL s * lyr 1 s a b x y Y)))

     := by
  have tb : Pair _ 1 6 (BV s 0 b) (BV s 1 b) := row_pair hb (by linarith [size_ok s])
  --> tb : Pair (N3.FA.row (sL s) 0) 1 6 (BV s 0 b) (BV s 1 b)
  have ta := AV_ok s ha; have := budget; have := nonneg
  --> ta : Pair (layer (sL s) 0 (sN s) 0) 1 6 (AV s 0 a) (AV s 1 a)
  --> this✝ : dB N3.FA + dA N3.FA + N3.dC + ∑ w ∈ range 6, N3.df w + N4.dC + ∑ w ∈ range 6, N4.df w + N5.dC + ∑ w ∈ range 6, N5.df w < DT
  --> this : 0 ≤ dB N3.FA ∧ 0 ≤ dA N3.FA ∧ 0 ≤ N3.dC ∧ 0 ≤ ∑ w ∈ range 6, N3.df w ∧ 0 ≤ N4.dC ∧ 0 ≤ ∑ w ∈ range 6, N4.df w ∧ 0 ≤ N5.dC ∧ 0 ≤ ∑ w ∈ range 6, N5.df w
  obtain ⟨t3, z3, _⟩ : ∃ t ≥ 0, t * Y = ∑ w ∈ range 6, N3.df w := ⟨_, div_nonneg (by linarith) z.le, div_mul_cancel₀ _ z.ne'⟩; obtain ⟨t4, z4, _⟩ : ∃ t ≥ 0, t * Y = ∑ w ∈ range 6, N4.df w := ⟨_, div_nonneg (by linarith) z.le, div_mul_cancel₀ _ z.ne'⟩
  have z5 : 0 ≤ 1 - t3 - t4 := nonneg_of_mul_nonneg_left (by linarith) z
  replace ok := (ite_ne_right_iff.1 ok.ne').1
  have h3 := N3.slb_ok (t := t3) (by rw [← DT]; and_intros <;> linarith) (by and_intros <;> linarith) (size_ok s) tb ok.1
  --> h3 : (∀ (j : ℕ) [inst : Ev j], sL s ≤ j → Real.exp (↑j * ((1 - t3) * slb_3 0 (sL s) (sN s) (BV s 0 b) (BV s 1 b) y Y 0 + t3 * slb_3 0 (sL s) (sN s) (BV s 0 b) (BV s 1 b) y Y 1)) ≤ ⋯.rad) ∧ (N3.FA.row (sL s) 0).t (sN s) 0 ≤ Real.exp (↑(sN s) * (↑(sL s) * ((1 - t3) * slb_3 1 (sL s) (sN s) (BV s 0 b) (BV s 1 b) y Y 0 + t3 * slb_3 1 (sL s) (sN s) (BV s 0 b) (BV s 1 b) y Y 1)))
  have h4 := N4.slb_ok (t := t4) (by rw [← DT]; and_intros <;> linarith) (by and_intros <;> linarith) (size_ok s) (slab_pair N3.slab tb ta N4.slab (by simp)) ok.2.1
  have h5 := N5.slb_ok (t := 1 - t3 - t4) (by rw [← DT]; and_intros <;> linarith) (by and_intros <;> linarith) (size_ok s) (slab_pair N3.slab tb ta N5.slab (by simp)) ok.2.2.1
  simp only [lyr, lay, if_pos ok, one_ne_zero, if_true, if_false]




  intro H _ _ σ g hσ hx
  --> H : Type;  σ : H → Lay → Lay;  g : (layer (sL s) 0 (sN s) 0).Grp σ
  --> hσ : ∀ (h : H), ∃ a b α, ⇑(mv a b α) = σ h
  --> hx : (∑ h, (layer (sL s) 0 (sN s) 0).tw 6 (σ h)) / ↑(Fintype.card H) ≤ x  ⊢ (long)
  have i (h x) (hx : x ∈ (layer (sL s) 0 (sN s) 0).S) : psi (sL s) 0 (sN s) 0 (1 = 1) WW (σ h x) = psi (sL s) 0 (sN s) 0 (1 = 1) WW x := by
    obtain ⟨a, b, α, h⟩ := hσ h; rw [← h, psi_inv (layer_tor.le hx)]
  replace h3 := h3.2; replace h5 := h5.2; replace h4 := Sys.t_log (n := sN s) (h4.1 _ le_rfl)
  --> h3 : (N3.FA.row (sL s) 0).t (sN s) 0 ≤ Real.exp (↑(sN s) * (↑(sL s) * ((1 - t3) * slb_3 1 (sL s) (sN s) (BV s 0 b) (BV s 1 b) y Y 0 + t3 * slb_3 1 (sL s) (sN s) (BV s 0 b) (BV s 1 b) y Y 1)))
  --> h5 : (N5.FA.row (sL s) 0).t (sN s) 0 ≤ Real.exp (↑(sN s) * (↑(sL s) * ((1 - (1 - t3 - t4)) * slb_5 1 (sL s) (sN s) (mix (root (AV s 0 a) (sN s) ^ 2) (root (AV s 1 a) (sN s) ^ 2) (BV s 0 b) (BV s 1 b)) (root (AV s 1 a) (sN s) ^ 2 * BV s 1 b) y Y 0 + (1 - t3 - t4) * slb_5 1 (sL s) (sN s) (mix (root (AV s 0 a) (sN s) ^ 2) (root (AV s 1 a) (sN s) ^ 2) (BV s 0 b) (BV s 1 b)) (root (AV s 1 a) (sN s) ^ 2 * BV s 1 b) y Y 1)))
  --> h4 : Real.exp (↑(sN s) * (↑(sL s) * ((1 - t4) * slb_4 0 (sL s) (sN s) (mix (root (AV s 0 a) (sN s) ^ 1) (root (AV s 1 a) (sN s) ^ 1) (BV s 0 b) (BV s 1 b)) (root (AV s 1 a) (sN s) ^ 1 * BV s 1 b) y Y 0 + t4 * slb_4 0 (sL s) (sN s) (mix (root (AV s 0 a) (sN s) ^ 1) (root (AV s 1 a) (sN s) ^ 1) (BV s 0 b) (BV s 1 b)) (root (AV s 1 a) (sN s) ^ 1 * BV s 1 b) y Y 1))) ≤ (N4.FA.row (sL s) 0).t (sN s) 0
  --> ⊢ (long)
  rw [N3.slab.eq (by simp)] at h3; rw [N4.slab.eq (by simp)] at h4; rw [N5.slab.eq (by simp)] at h5
  --> h3 : (layer (sL s) 0 (sN s) 0).mom (psi (sL s) 0 (sN s) 0 (1 = 1) WW) 0 ≤ …
  --> h5 : (layer (sL s) 0 (sN s) 0).mom (psi (sL s) 0 (sN s) 0 (1 = 1) WW) 2 ≤ …
  --> h4 : … ≤ (layer (sL s) 0 (sN s) 0).mom (psi (sL s) 0 (sN s) 0 (1 = 1) WW) 1  ⊢ (long)
  refine ⟨g.low i h3 h4 ?lo, g.log i ok.2.2.2 hx h3 h4 h5 ?lo ?_⟩
  · grw [← le_mx3 z3 z4 z5]; linarith
  · generalize amp _ _ = B; grw [← le_mx3 z3 z4 z5]; unfold tmf; /-> B : ℝ  ⊢ (long) -/ linarith

theorem result : Upper 1.498360854763 := by
  have := budget; have := nonneg
  --> this✝ : dB N3.FA + dA N3.FA + N3.dC + ∑ w ∈ range 6, N3.df w + N4.dC + ∑ w ∈ range 6, N4.df w + N5.dC + ∑ w ∈ range 6, N5.df w < DT
  --> this : 0 ≤ dB N3.FA ∧ 0 ≤ dA N3.FA ∧ 0 ≤ N3.dC ∧ 0 ≤ ∑ w ∈ range 6, N3.df w ∧ 0 ≤ N4.dC ∧ 0 ≤ ∑ w ∈ range 6, N4.df w ∧ 0 ≤ N5.dC ∧ 0 ≤ ∑ w ∈ range 6, N5.df w
  obtain ⟨a, ka, _, ua⟩ := grid (x := dA N3.FA) 64 (by linarith) (by linarith); obtain ⟨b, kb, _, ub⟩ := grid (x := dB N3.FA) 20 (by linarith) (by linarith); obtain ⟨c, kc, _, uc⟩ := grid (x := N3.dC + N4.dC + N5.dC) 12 (by linarith) (by linarith)
  --> a : ℕ;  ka : a < 64;  left✝² : YY 64 a ≤ dA N3.FA;  ua : dA N3.FA < YY 64 (a + 1);  b : ℕ
  --> kb : b < 20;  left✝¹ : YY 20 b ≤ dB N3.FA;  ub : dB N3.FA < YY 20 (b + 1);  c : ℕ;  kc : c < 12
  --> left✝ : YY 12 c ≤ N3.dC + N4.dC + N5.dC;  uc : N3.dC + N4.dC + N5.dC < YY 12 (c + 1)
  obtain ⟨u, v⟩ := (ite_one.1 ((final a ka b kb c kc).resolve_left (by rw [rest]; linarith))).1
  --> u : 0 < chk a b c;  v : chk a b c ≤ 1.498360854763
  have h := @lyr_ok _ _ _ _ _ _ _ _ ua ub u (by positivity) uc.le (by grw [← le_max_left, rest]; /-> ⊢ ∑ w ∈ range 6, N3.df w + ∑ w ∈ range 6, N4.df w + ∑ w ∈ range 6, N5.df w ≤ DT - YY 64 a - YY 20 b - YY 12 c -/ linarith)

  have r := lyr_ok ua ub (XR_ok a ka b kb) (by positivity) (by grw [← le_max_left, rest, show YY _ 0 = 0 by simp [YY]]; linarith) (by grw [← le_max_left, rest, show YY _ 0 = 0 by simp [YY]]; linarith) (Sys.z7 _) (fun h => ⟨0, 0, h, mv_zero⟩) ((Sys.s_avg _).ge.trans (by simpa using (AV_ok 1 ua).1))
  --> r : ⋯.rad ∈ Set.Icc (Real.exp (↑(sN 1) * (↑(sL 1) * lyr 0 1 a b (AV 1 0 a) (max (rest a b 0) 0.1) (max (rest a b 0) 0.1)))) (Real.exp (↑(sN 1) * (↑(sL 1) * lyr 1 1 a b (AV 1 0 a) (max (rest a b 0) 0.1) (max (rest a b 0) 0.1))))
  have t (s) (l) : _ ≤ thn s a b := thin_pipe ((AV_ok 1 ua).log layer_full (size_ok s).1 r.1 r.2) l (AV_ok s ua).swap
  --> t : ∀ (s : ℕ), sL 1 ≤ sN s → (layer (sN s) 0 (sL s) 0).s 12 ≤ thn s a b
  have : Ev 14 := ⟨by decide, by decide⟩; have : Ev 16 := ⟨by decide, by decide⟩
  refine le_trans (upper_pipe (n := 14) (m := 16) (h (half_grp 14 16) (fun _ => ⟨_, _, _, rfl⟩) ((half_le (n := 14) (m := 16)).trans ?_)).2) v
  --> ⊢ ((layer (2 * 14) 0 (2 * 16) 0).s 6 + (layer (2 * 16) 0 14 0).s 12 + 2 * (layer (2 * 14) 0 16 0).s 12) / 4 ≤ XA a b
  grw [XA, ← t 2 (by decide), ← t 3 (by decide), ← (AV_ok 0 ua).1.trans_eq (c := AV 0 0 a) (by simp)]; /-> ⊢ … ≤ ((layer (sL 0) 0 (sN 0) 0).s 6 + (layer (sN 2) 0 (sL 2) 0).s 12 + 2 * (layer (sN 3) 0 (sL 3) 0).s 12) / 4 -/ rfl

  
end E
theorem main : Facts → Upper (1.498360854763) := fun h => @E.result ⟨h⟩

end
end
```
